# AlBH₂O in a plasma: bounds proved in Lean

## Problem

I want rigorous lower and upper bounds on the ground-state energy of the molecule AlBH₂O (SMILES O[B]=[AlH]) in a plasma, in hartree. Between every two charges, 1/r becomes exp(−μr)/r, as in Debye's theory, with μ = 0.16 per bohr. Otherwise the Hamiltonian is the nonrelativistic Coulomb one, with fixed point nuclei, and the energy includes their repulsion. The Lean file below gives their positions in bohr.

## Result

The exact value is between -325.556 and -321.001. The bounds differ by 1.4% of the size of the lower one.

## The claim in Lean 4

```lean
import Mathlib

open MeasureTheory

abbrev Space := EuclideanSpace ℝ (Fin 3)

/-- `N` quantum particles: their masses, their potential energy, and a condition on their wave function. -/
structure Particles (N : ℕ) where
  mass : Fin N → ℝ
  potential : (Fin N → Space) → ℝ
  Allowed : ((Fin N → Space) → ℝ) → Prop

def Particles.IsState {N : ℕ} (S : Particles N) (ψ : (Fin N → Space) → ℝ) : Prop :=
  ContDiff ℝ (⊤ : ℕ∞) ψ ∧ HasCompactSupport ψ ∧ S.Allowed ψ ∧ ∫ x, ψ x ^ 2 = 1

noncomputable def kinetic {N : ℕ} (mass : Fin N → ℝ) (ψ : (Fin N → Space) → ℝ)
    (x : Fin N → Space) : ℝ :=
  ∑ i, ∑ k, fderiv ℝ ψ x (Pi.single i (EuclideanSpace.single k 1)) ^ 2 / (2 * mass i)

noncomputable def Particles.energy {N : ℕ} (S : Particles N) (ψ : (Fin N → Space) → ℝ) : ℝ :=
  ∫ x, (kinetic S.mass ψ x + S.potential x * ψ x ^ 2)

noncomputable def Particles.groundEnergy {N : ℕ} (S : Particles N) : ℝ :=
  sInf (S.energy '' {ψ | S.IsState ψ})

/-- The Pauli principle for electrons, of which the first `up` have spin up and the rest spin down. -/
def Pauli {N : ℕ} (up : ℕ) (ψ : (Fin N → Space) → ℝ) : Prop :=
  ∀ i j : Fin N, i ≠ j → (i.val < up ↔ j.val < up) → ∀ x, ψ (x ∘ Equiv.swap i j) = -ψ x

/-- The Coulomb energy of electrons at `x`, among nuclei given as (charge, position). -/
noncomputable def coulomb {N : ℕ} (nuclei : List (ℝ × Space)) (x : Fin N → Space) : ℝ :=
  ∑ i, ((∑ j ∈ Finset.Iio i, 1 / ‖x i - x j‖) - (nuclei.map fun n => n.1 / ‖x i - n.2‖).sum)

/-- The Coulomb repulsion of the nuclei, with each pair counted once. -/
noncomputable def nuclearRepulsion : List (ℝ × Space) → ℝ
  | [] => 0
  | n :: rest => (rest.map fun m => n.1 * m.1 / ‖n.2 - m.2‖).sum + nuclearRepulsion rest

/-- `N` electrons, `up` of them with spin up, among fixed nuclei. -/
noncomputable def molecule (N up : ℕ) (nuclei : List (ℝ × Space)) : Particles N where
  mass _ := 1
  potential x := coulomb nuclei x + nuclearRepulsion nuclei
  Allowed := Pauli up

/-- The same particles, with a further condition on their wave function. -/
def Particles.restrict {N : ℕ} (S : Particles N) (P : ((Fin N → Space) → ℝ) → Prop) : Particles N :=
  { S with Allowed := fun ψ => S.Allowed ψ ∧ P ψ }

/-- The same particles, with `V` added to their potential energy. -/
def Particles.perturb {N : ℕ} (S : Particles N) (V : (Fin N → Space) → ℝ) : Particles N :=
  { S with potential := fun x => S.potential x + V x }

/-- The energy levels, by the min-max principle. They are counted from 0, with multiplicity. -/
noncomputable def Particles.level {N : ℕ} (S : Particles N) (k : ℕ) : ℝ :=
  sInf {E | ∃ ψ : Fin (k + 1) → (Fin N → Space) → ℝ, ∀ c : Fin (k + 1) → ℝ, ∑ a, c a ^ 2 = 1 →
    S.IsState (∑ a, c a • ψ a) ∧ S.energy (∑ a, c a • ψ a) ≤ E}

noncomputable def mean {N : ℕ} (f ψ : (Fin N → Space) → ℝ) : ℝ :=
  ∫ x, f x * ψ x ^ 2

/-- The value of `A` in the ground state, or its least value if there are several: the lower limit of
`A ψ` as the energy of `ψ` tends to the lowest. -/
noncomputable def Particles.groundValue {N : ℕ} (S : Particles N) (A : ((Fin N → Space) → ℝ) → ℝ) : ℝ :=
  sSup {a | ∃ ε > 0, ∀ ψ, S.IsState ψ → S.energy ψ ≤ S.groundEnergy + ε → a ≤ A ψ}

/-- The repulsion of the nuclei, if two unit charges a distance `r` apart have the energy `v r`. -/
noncomputable def screenedRepulsion (v : ℝ → ℝ) : List (ℝ × Space) → ℝ
  | [] => 0
  | n :: rest => (rest.map fun m => n.1 * m.1 * v ‖n.2 - m.2‖).sum + screenedRepulsion v rest

/-- `molecule`, with `v r` in place of every `1 / r`. -/
noncomputable def screened (v : ℝ → ℝ) (N up : ℕ) (nuclei : List (ℝ × Space)) : Particles N where
  mass _ := 1
  potential x := screenedRepulsion v nuclei +
    ∑ i, ((∑ j ∈ Finset.Iio i, v ‖x i - x j‖) - (nuclei.map fun n => n.1 * v ‖x i - n.2‖).sum)
  Allowed := Pauli up

noncomputable def nuclei : List (ℝ × Space) :=
  [(8, !₂[0.179, -0.01, 3.606]), (5, !₂[0.05, -0.217, 1.123]), (13, !₂[-0.012, 0.238, -2.643]),
   (1, !₂[-1.415, 0.085, 4.515]), (1, !₂[-0.113, -2.019, -4.617])]

noncomputable def quantity : ℝ :=
  (screened (fun r => Real.exp (-0.16 * r) / r) 28 14 nuclei).groundEnergy

def Claim (bound : ℝ) : Prop :=
  bound ≤ quantity
```

## Numerical facts

These assertions were checked in ball arithmetic. The proof assumes them, as the proposition `Facts` about exact real numbers, with their definitions in the namespace `Numerics`. A body of `...` stands for an array in the certificate.

```python
# Left out here: 67 repetitive lines, which define qm_gauss_derivative, qm_gauss_coefficient, qm_boys_down, qm_hermite_coulomb, qm_expansion, qm_product, qm_overlap, qm_slopes, qm_triple, qm_cell.

def qm_below_gaussian(c: Real, a: Real, n: Nat, r: Real, R: Real, k: Nat) -> Real:
    d = c * (-a)**k * exp(-a * r**2)
    return qm_cell(n, r, R, k, d, d if a == 0 else min(0, d))

# Left out here: 31 repetitive lines, which define qm_below_shell, qm_below_soft, qm_below_power, qm_below_poles, qm_oscillator, nucZ, nucX.

@table(5, 5)
def nucD(a: Nat, b: Nat) -> Real:
    return sum((nucX(a, k) - nucX(b, k)) ** 2 for k in range(3))
nucE = sum(nucZ(b) * nucZ(a) * (exp(-0.16 * sqrt(nucD(b, a))) / sqrt(nucD(b, a))) for a in range(5) for b in range(a))

# Triangular indices.
def triSize() -> Nat: ...
def tnum(a: Nat) -> Nat:
    return a * (a + 1) // 2
def tri(a: Nat, b: Nat) -> Nat:
    return tnum(b) + a if a < b else tnum(a) + b
def tstep(r: Nat, i: Nat) -> Nat:
    return r if i < tnum(r + 1) else r + 1
@table(triSize())
def thi(i: Nat) -> Nat:
    return 0 if i == 0 else tstep(thi(i - 1), i)
def tlo(i: Nat) -> Nat:
    return i - tnum(thi(i))

# Triples of exponents, by degree.
def hT(j: Nat, k: Nat) -> Nat: ...
def hPos(t: Nat, u: Nat, v: Nat) -> Nat: ...
@table(84, 84)
def hAdd(i: Nat, j: Nat) -> Nat:
    return hPos(hT(i, 0) + hT(j, 0), hT(i, 1) + hT(j, 1), hT(i, 2) + hT(j, 2))
assert all(hT(hAdd(i, j), k) == hT(i, k) + hT(j, k) for i in range(84) for j in range(84) for k in range(3))
piSq = pi * pi

# Two-electron integrals of contracted Gaussians, for a kernel that is a sum of Gaussians.
def Unsh() -> Nat: ...
def Unao() -> Nat: ...
def Unw() -> Nat: ...
def Unk() -> Nat: ...
def Unh() -> Nat: ...
def Unmo() -> Nat: ...
def UshLog(s: Nat) -> Real: ...
def UshAt(s: Nat) -> Nat: ...
def UaoN(a: Nat) -> Nat: ...
def UaoC(a: Nat, i: Nat) -> Real: ...
def UaoS(a: Nat, i: Nat) -> Nat: ...
def UaoL(a: Nat, i: Nat, k: Nat) -> Nat: ...
def UwB0(w: Nat) -> Real: ...
def UwC(w: Nat) -> Real: ...
def UwAt(w: Nat) -> Nat: ...
def UkC(k: Nat) -> Real: ...
def UkT0(k: Nat) -> Real: ...
def UhC(h: Nat) -> Nat: ...
def UhJ0(h: Nat) -> Nat: ...
def UdN(d: Nat) -> Nat: ...
def UdH(d: Nat, s: Nat) -> Nat: ...
def UdMax() -> Nat: ...
def UrOff(q: Nat) -> Nat: ...
def UrL(c: Nat, e: Nat) -> Nat: ...
def UxOff(d: Nat) -> Nat: ...
def UmoN(p: Nat) -> Nat: ...
def UmoI(p: Nat, s: Nat) -> Nat: ...
def UmoC(p: Nat, s: Nat) -> Real: ...
Unc = tnum(Unsh())
Und = tnum(Unao())
@table(Unsh())
def UshA(s: Nat) -> Real:
    return 0.02 + exp(UshLog(s))
def UwB(w: Nat) -> Real:
    return abs(UwB0(w))
@table(Unk())
def UkT(k: Nat) -> Real:
    return abs(UkT0(k))
def UhJ(h: Nat) -> Nat:
    return UhJ0(h) % 84
def Up2(w: Nat, s: Nat, r: Nat) -> Real:
    return UshA(s) + UshA(r) + UwB(w)
def UP2(w: Nat, s: Nat, r: Nat, k: Nat) -> Real:
    return (UshA(s) * nucX(UshAt(s), k) + UshA(r) * nucX(UshAt(r), k) + UwB(w) * nucX(UwAt(w), k)) / Up2(w, s, r)
@table(Unw(), Unc)
def Up(w: Nat, c: Nat) -> Real:
    return Up2(w, thi(c), tlo(c))
@table(Unw(), Unc, 3)
def UP(w: Nat, c: Nat, k: Nat) -> Real:
    return UP2(w, thi(c), tlo(c), k)
@table(Unw(), Unsh(), Unsh(), 3, 4, 4, 7)
def UE1(w: Nat, s: Nat, r: Nat, k: Nat, i: Nat, j: Nat, t: Nat) -> Real:
    A = nucX(UshAt(s), k)
    B = nucX(UshAt(r), k)
    C = nucX(UwAt(w), k)
    return exp(-(UshA(s) * UshA(r) * (A - B) ** 2 + UshA(s) * UwB(w) * (A - C) ** 2 + UshA(r) * UwB(w) * (B - C) ** 2) / Up2(w, s, r)) * qm_expansion(
        i, j, t, 1 / (2 * Up2(w, s, r)), UP2(w, s, r, k) - A, UP2(w, s, r, k) - B)
def Uhit(h: Nat, c: Nat, t: Nat, u: Nat, v: Nat) -> Nat:
    return 1 if UhC(h) == c and hT(UhJ(h), 0) == t and hT(UhJ(h), 1) == u and hT(UhJ(h), 2) == v else 0
def UE3(w: Nat, a: Nat, b: Nat, h: Nat) -> Real:
    return sum((sum((UaoC(a, i) * UaoC(b, j) * (UE1(w, UaoS(a, i), UaoS(b, j), 0, UaoL(a, i, 0), UaoL(b, j, 0), t)
        * UE1(w, UaoS(a, i), UaoS(b, j), 1, UaoL(a, i, 1), UaoL(b, j, 1), u) * UE1(w, UaoS(a, i), UaoS(b, j), 2, UaoL(a, i, 2), UaoL(b, j, 2), v))
        if Uhit(h, tri(UaoS(a, i), UaoS(b, j)), t, u, v) == 1 else 0)
        for t in range(UaoL(a, i, 0) + UaoL(b, j, 0) + 1) for u in range(UaoL(a, i, 1) + UaoL(b, j, 1) + 1) for v in range(UaoL(a, i, 2) + UaoL(b, j, 2) + 1)))
        for i in range(UaoN(a)) for j in range(UaoN(b)))
assert all(sum(1 if Uhit(UdH(tri(a, b), s), tri(UaoS(a, i), UaoS(b, j)), t, u, v) == 1 else 0 for s in range(UdN(tri(a, b)))) == 1
    for a in range(Unao()) for b in range(Unao()) for i in range(UaoN(a)) for j in range(UaoN(b))
    for t in range(UaoL(a, i, 0) + UaoL(b, j, 0) + 1) for u in range(UaoL(a, i, 1) + UaoL(b, j, 1) + 1) for v in range(UaoL(a, i, 2) + UaoL(b, j, 2) + 1))
assert all(UmoI(p, s) < Unao() for p in range(Unmo()) for s in range(UmoN(p)))
def UE(w: Nat, d: Nat, s: Nat) -> Real:
    return UE3(w, thi(d), tlo(d), UdH(d, s)) if s < UdN(d) else 0
def UEs(w: Nat, d: Nat, s: Nat) -> Real:
    j = UhJ(UdH(d, s))
    return UE(w, d, s) * (-real(1)) ** (hT(j, 0) + hT(j, 1) + hT(j, 2))
def UF0(w: Nat, c: Nat, e: Nat, m: Nat) -> Real:
    pq = Up(w, c) * Up(w, e)
    s = Up(w, c) + Up(w, e)
    r = sum((UP(w, c, k) - UP(w, e, k)) ** 2 for k in range(3))
    def term(k: Nat) -> Real:
        d = pq + UkT(k) * s
        a = pq * UkT(k) / d
        return UkC(k) * sqrt(piSq / d) ** 3 * (-2 * a) ** m * exp(-a * r)
    return sum(term(k) for k in range(Unk()))
@table(Unw(), Unc, Unc, 13)
def UF(w: Nat, c: Nat, e: Nat, m: Nat) -> Real:
    return UF0(w, c, e, m) if m < UrL(c, e) else 0
def URr(t: Nat, u: Nat, v: Nat, m: Nat, w: Nat, c: Nat, e: Nat, x: Real, y: Real, z: Real) -> Real:
    return ((x * URr(t - 1, u, v, m + 1, w, c, e, x, y, z) if t == 1 else x * URr(t - 1, u, v, m + 1, w, c, e, x, y, z) + (t - 1) * URr(t - 2, u, v, m + 1, w, c, e, x, y, z)) if 0 < t else
        (y * URr(t, u - 1, v, m + 1, w, c, e, x, y, z) if u == 1 else y * URr(t, u - 1, v, m + 1, w, c, e, x, y, z) + (u - 1) * URr(t, u - 2, v, m + 1, w, c, e, x, y, z)) if 0 < u else
        (z * URr(t, u, v - 1, m + 1, w, c, e, x, y, z) if v == 1 else z * URr(t, u, v - 1, m + 1, w, c, e, x, y, z) + (v - 1) * URr(t, u, v - 2, m + 1, w, c, e, x, y, z)) if 0 < v else
        UF(w, c, e, m) if m < UrL(c, e) else UF0(w, c, e, m))
def UR0(w: Nat, c: Nat, e: Nat, j: Nat) -> Real:
    return URr(hT(j, 0), hT(j, 1), hT(j, 2), 0, w, c, e, UP(w, c, 0) - UP(w, e, 0), UP(w, c, 1) - UP(w, e, 1), UP(w, c, 2) - UP(w, e, 2))
def UrFind(f: Nat, i: Nat, lo: Nat, hi: Nat) -> Nat:
    return lo if f == 0 else UrFind(f - 1, i, lo, (lo + hi) // 2) if i < UrOff((lo + hi) // 2) else UrFind(f - 1, i, (lo + hi) // 2, hi)
@table(UrOff(Unc * Unc))
def UrRow(i: Nat) -> Nat:
    return UrFind(20, i, 0, Unc * Unc)
def URt(w: Nat, i: Nat) -> Real:
    return UR0(w, UrRow(i) % Unc, UrRow(i) // Unc, i - UrOff(UrRow(i)))
def URmul(x: Real, w: Nat, c: Nat, e: Nat, j: Nat) -> Real:
    i = UrOff(c + e * Unc) + j
    return x * URt(w, i) if c < Unc and UrRow(i) == c + e * Unc else x * UR0(w, c, e, j)
def UX0(w: Nat, d: Nat, h: Nat) -> Real:
    c = UhC(h)
    j = UhJ(h)
    return sum(URmul(UEs(w, d, s), w, c, UhC(UdH(d, s)), hAdd(j, UhJ(UdH(d, s)))) for s in range(UdN(d)))
def UxRow(b: Nat) -> Nat: ...
def UXt(w: Nat, i: Nat) -> Real:
    return UX0(w, UxRow(i // 16), i - UxOff(UxRow(i // 16)))
def UXmul(x: Real, w: Nat, d: Nat, h: Nat) -> Real:
    i = UxOff(d) + h
    return x * UXt(w, i) if UxRow(i // 16) == d else x * UX0(w, d, h)
def UDD0(d: Nat, e: Nat) -> Real:
    return sum(UwC(w) * sum(UXmul(UE(w, e, s), w, d, UdH(e, s)) for s in range(UdN(e))) for w in range(Unw()))
def UDD(i: Nat) -> Real:
    return UDD0(thi(i), tlo(i))
# The transformation to a sparse basis of the orbitals' span.
Unp = tnum(Unmo())
def UT1(d: Nat, p: Nat, b: Nat) -> Real:
    return sum(UmoC(p, s) * UDD(tri(tri(UmoI(p, s), b), d)) for s in range(UmoN(p)))
def UT2(d: Nat, x: Nat) -> Real:
    p = thi(x)
    q = tlo(x)
    return sum(UmoC(q, s) * UT1(d, p, UmoI(q, s)) for s in range(UmoN(q)))
def UT3(x: Nat, p: Nat, b: Nat) -> Real:
    return sum(UmoC(p, s) * UT2(tri(UmoI(p, s), b), x) for s in range(UmoN(p))) if p <= thi(x) else 0
def UT4(x: Nat, y: Nat) -> Real:
    p = thi(y)
    q = tlo(y)
    return sum(UmoC(q, s) * UT3(x, p, UmoI(q, s)) for s in range(UmoN(q)))
def UT5(i: Nat) -> Real:
    return UT4(thi(i), tlo(i)) if thi(tlo(i)) <= thi(thi(i)) else UT4(tlo(i), thi(i))
@table(Unao(), Unao())
def US0(a: Nat, b: Nat) -> Real:
    return sum(UaoC(a, i) * prod(qm_overlap(UshA(UaoS(a, i)), nucX(UshAt(UaoS(a, i)), k), UaoL(a, i, k), UshA(UaoS(b, j)), nucX(UshAt(UaoS(b, j)), k), UaoL(b, j, k))
        for k in range(3)) * UaoC(b, j) for i in range(UaoN(a)) for j in range(UaoN(b)))
@table(Unmo(), Unmo())
def US1(p: Nat, q: Nat) -> Real:
    return sum(UmoC(p, s) * US0(UmoI(p, s), UmoI(q, r)) * UmoC(q, r) for s in range(UmoN(p)) for r in range(UmoN(q)))
# Orthonormal combinations of those.
def UC0(i: Nat, p: Nat) -> Real: ...
@table(Unmo(), Unmo())
def UW(i: Nat, j: Nat) -> Real:
    return sum(UC0(j, p) * sum(US1(p, q) * UC0(i, q) for q in range(Unmo())) for p in range(Unmo())) - sum(UW(k, j) * UW(k, i) / UW(k, k) for k in range(i))
@table(Unmo(), Unmo())
def UC(i: Nat, p: Nat) -> Real:
    return (UC0(i, p) - sum(UW(k, i) / sqrt(UW(k, k)) * UC(k, p) for k in range(i))) / sqrt(UW(i, i))
assert all(0 < UW(i, i) for i in range(Unmo()))
def Ucl(p: Nat) -> Nat: ...
assert all(Ucl(p) <= Unmo() and all(s < Ucl(p) or UC(p, s) == 0 for s in range(Unmo())) for p in range(Unmo()))
def UM1(x: Nat, p: Nat, b: Nat) -> Real:
    return sum(UC(p, s) * UT5(tri(tri(s, b), x)) for s in range(Ucl(p)))
def UM2(y: Nat, x: Nat) -> Real:
    p = thi(x)
    q = tlo(x)
    return sum(UC(q, s) * UM1(y, p, s) for s in range(Ucl(q)))
def UM3(x: Nat, p: Nat, b: Nat) -> Real:
    return sum(UC(p, s) * UM2(tri(s, b), x) for s in range(Ucl(p))) if p <= thi(x) else 0
def UM4(x: Nat, y: Nat) -> Real:
    p = thi(y)
    q = tlo(y)
    return sum(UC(q, s) * UM3(x, p, s) for s in range(Ucl(q)))
def UM5(i: Nat) -> Real:
    return UM4(thi(i), tlo(i)) if thi(tlo(i)) <= thi(thi(i)) else UM4(tlo(i), thi(i))
def Umo4(p: Nat, q: Nat, r: Nat, s: Nat) -> Real:
    return UM5(tri(tri(p, q), tri(r, s)))

# Clebsch-Gordan coefficients of real harmonics.
def cgOk0(J: Nat, a: Nat, b: Nat) -> Nat: ...
def cgNz0(J: Nat, M: Nat, a: Nat, b: Nat, i: Nat, j: Nat) -> Nat: ...
def cgVal(z: Nat, k: Nat) -> Real: ...
def cgA1(K: Nat, J: Nat, a: Nat, b: Nat, c: Nat, d: Nat) -> Real: ...
def cgA2(K: Nat, J: Nat, a: Nat, b: Nat, c: Nat, d: Nat) -> Real: ...
def sign(J: Nat) -> Real:
    return 1 if J % 2 == 0 else -real(1)
@table(17, 5, 5)
def cgOk(J: Nat, a: Nat, b: Nat) -> Nat:
    return cgOk0(J, a, b) * cgOk0(J, b, a)
@table(17, 17, 5, 5, 9, 9)
def cgNz(J: Nat, M: Nat, a: Nat, b: Nat, i: Nat, j: Nat) -> Nat:
    return cgOk(J, a, b) * (cgNz0(J, M, a, b, i, j) * cgNz0(J, M, b, a, j, i))
def cg0(J: Nat, M: Nat, a: Nat, b: Nat, i: Nat, j: Nat) -> Real:
    return sum(cgVal(cgNz0(J, M, a, b, i, j), k) for k in range(3))
@table(17, 17, 5, 5, 9, 9)
def cg(J: Nat, M: Nat, a: Nat, b: Nat, i: Nat, j: Nat) -> Real:
    return 0 if cgNz(J, M, a, b, i, j) == 0 else (cg0(J, M, a, b, i, j) + sign(J) * cg0(J, M, b, a, j, i)) / 2
def cgP(J: Nat, a: Nat, b: Nat, c: Nat, d: Nat, i: Nat, j: Nat, k: Nat, m: Nat) -> Real:
    return 0 if cgOk(J, a, b) == 0 or cgOk(J, c, d) == 0 else sum(
        0 if cgNz(J, M, a, b, i, j) == 0 else cg(J, M, a, b, i, j) * cg(J, M, c, d, k, m) for M in range(2 * (J // 2) + 1))
@table(17, 5, 5, 5, 9, 9)
def cgTr(J: Nat, a: Nat, b: Nat, c: Nat, i: Nat, k: Nat) -> Real:
    return sum(cgP(J, a, b, c, b, i, j, k, j) for j in range(2 * b + 1))
def cgErr(n: Nat, a: Nat, b: Nat, c: Nat, d: Nat, i: Nat, j: Nat, k: Nat, m: Nat) -> Real:
    @table(n)
    def P(J: Nat) -> Real:
        return cgP(J, a, b, c, d, i, j, k, m)
    return sum((0 if cgOk(K, a, c) == 0 or cgOk(K, d, b) == 0 else abs(cgP(K, a, c, d, b, i, k, m, j) - sum(cgA1(K, J, a, b, c, d) * P(J) for J in range(n))))
        + (0 if cgOk(K, a, d) == 0 or cgOk(K, c, b) == 0 else abs(cgP(K, a, d, c, b, i, m, k, j) - sum(cgA2(K, J, a, b, c, d) * P(J) for J in range(n)))) for K in range(n))
def cgErrs(n: Nat, a: Nat, b: Nat, c: Nat, d: Nat) -> Real:
    return sum(cgErr(n, a, b, c, d, i, j, k, m) for i in range(2 * a + 1) for j in range(2 * b + 1) for k in range(2 * c + 1) for m in range(2 * d + 1))
@table(5, 5, 5, 5)
def cgErrT(a: Nat, b: Nat, c: Nat, d: Nat) -> Real:
    return cgErrs(17, a, b, c, d)
assert all(cgErrT(a, b, c, d) <= 0.00000000001 for a in range(5) for b in range(5) for c in range(5) for d in range(5))
assert all(cgErrs(1, a, b, c, d) <= 0.00000000001 for a in range(1) for b in range(1) for c in range(1) for d in range(1))
AnJ = 17
OnJ = 17
BnJ = 17
Bnl = 5
VnJ = 1
Anl = 5
Onl = 5
Vnl = 1

# Gram matrices of rows of whole numbers.
def gRows() -> Nat: ...
def gLen0(u: Nat) -> Nat: ...
def gOff(u: Nat) -> Nat: ...
def gHi(i: Nat) -> Nat: ...
def gLo(i: Nat) -> Nat: ...
def gSc(u: Nat) -> Real: ...
def gTOff(u: Nat) -> Nat: ...
def gTRow(b: Nat) -> Nat: ...
def gLen(u: Nat) -> Nat:
    return min(gLen0(u), 4096)
@table(gOff(gRows()))
def gF(i: Nat) -> Nat:
    return (256 * gHi(i) + gLo(i) + 128) % 65536
def gMac(x: Nat, y: Nat) -> Nat:
    return x * y + (65536 - x) * (65536 - y)
def gVal(u: Nat, v: Nat) -> Real:
    a = gOff(u)
    b = gOff(v)
    n = min(gLen(u), gLen(v))
    return (sum(gMac(gF(a + r), gF(b + r)) for r in range(n)) / 2 - 1073741824 * n) * gSc(u) * gSc(v)
@table(gTOff(gRows()))
def gTab(i: Nat) -> Real:
    u = gTRow(i // 16)
    return gVal(u, u - (i - gTOff(u)))
def gGet(u: Nat, v: Nat) -> Real:
    return gTab(gTOff(u) + (u - v)) if gTRow((gTOff(u) + (u - v)) // 16) == u else gVal(u, v)
def gram(u: Nat, v: Nat) -> Real:
    return 0 if u == 0 or v == 0 else gGet(v, u) if u < v else gGet(u, v)

# A whole number near x. Nothing about it needs proof.
def whole(f: Nat, x: Real, lo: Nat, step: Nat) -> Nat:
    return lo if f == 0 else whole(f - 1, x, lo if x < lo + step else lo + step, step // 2)

# Meshes for inequalities between radial functions.
def meshN(z: Nat) -> Nat: ...
def mesh0(z: Nat, i: Nat) -> Real: ...
def mesh(z: Nat, i: Nat) -> Real:
    return 0 if i == 0 or i == meshN(z) + 1 else mesh0(z, i)
def belowYuk(n: Nat, r: Real, R: Real, k: Nat) -> Real:
    return qm_below_poles(0, 1, n, r, R, k) + qm_below_gaussian(-0.16, 0, n, r, R, k) if r < 0.00001 else qm_below_gaussian(
        exp(0.5 - 0.08 * r) / r, 0.08 / r + 0.5 / r ** 2, n, r, R, k)
def aboveYuk(d: Real, n: Nat, r: Real, R: Real, k: Nat) -> Real:
    return qm_below_poles(d, -real(1), n, r, R, k) if r < 0.00001 else qm_below_poles(d, 0, n, r, R, k) + (qm_below_gaussian(
        -(exp(-0.16 * r + (0.16 / (r + R) + 0.5 / R ** 2) * r ** 2) / r), 0.16 / (r + R) + 0.5 / R ** 2, n, r, R, k) if r < R else
        qm_below_gaussian(-(exp(-0.16 * r) / r), 0, n, r, R, k))
# Gaussians below the Yukawa potential.
def loN() -> Nat: ...
def loC(j: Nat) -> Real: ...
def loT0(j: Nat) -> Real: ...
def loT(j: Nat) -> Real:
    return abs(loT0(j))
def loP(r: Real, R: Real, k: Nat) -> Real:
    return belowYuk(3, r, R, k) + sum(qm_below_gaussian(-loC(j), loT(j), 3, r, R, k) for j in range(loN()))
assert all(0 <= loP(mesh(0, i), mesh(0, i + 1), 0) + sum(min(0, loP(mesh(0, i), mesh(0, i + 1), k + 1)) for k in range(3)) for i in range(meshN(0) + 1))

# A closed shell with double excitations.
def uTipLog() -> Real: ...
def uVirt() -> Nat: ...
def uUnit0() -> Real: ...
def uT0(a: Nat, b: Nat, i: Nat, j: Nat) -> Nat: ...
def uShL(s: Nat) -> Nat: ...
uTip = exp(uTipLog())
uGain = 1 + 224 * uTip
uUnit = uUnit0()
def ukP(r: Real, R: Real, k: Nat) -> Real:
    return aboveYuk(uTip, 3, r, R, k) + sum(qm_below_gaussian(uGain * UkC(j), UkT(j), 3, r, R, k) for j in range(Unk()))
assert all(0 <= ukP(mesh(3, i), mesh(3, i + 1), 0) + sum(min(0, ukP(mesh(3, i), mesh(3, i + 1), k + 1)) for k in range(3)) for i in range(meshN(3) + 1))
assert Unmo() == 14 + uVirt() and Unw() == 1 and UwC(0) == 1 and UwB(0) == 0
def uTr0(s: Nat, i: Nat, r: Nat, j: Nat, k: Nat, A: Nat, t: Nat) -> Real:
    return qm_triple(UshA(s), nucX(UshAt(s), k), i, UshA(r), nucX(UshAt(r), k), j, loT(t), nucX(A, k), 0)
@table(uVirt(), uVirt(), 14, 14)
def uTn(a: Nat, b: Nat, i: Nat, j: Nat) -> Nat:
    return (uT0(a, b, i, j) + uT0(b, a, j, i)) % 65536
@table(uVirt(), uVirt(), 14, 14)
def uUn(a: Nat, b: Nat, i: Nat, j: Nat) -> Nat:
    return (2 * uTn(a, b, i, j) - uTn(b, a, i, j)) % 65536
assert all(uUn(a, b, i, j) + uTn(b, a, i, j) == 2 * uTn(a, b, i, j) for a in range(uVirt()) for b in range(uVirt()) for i in range(14) for j in range(14))
def uDot(s: Nat, n: Nat) -> Real:
    return 8 * uUnit ** 2 * (s / 2 - 1073741824 * n)
@table(uVirt(), uVirt())
def uPv(a: Nat, b: Nat) -> Real:
    return sum(uDot(sum(gMac(uTn(b, c, i, j), uUn(a, c, i, j)) for j in range(14) for c in range(uVirt())), 14 * uVirt()) for i in range(14))
@table(14, 14)
def uPo(k: Nat, l: Nat) -> Real:
    return sum(uDot(sum(gMac(uTn(a, c, k, j), uUn(a, c, l, j)) for j in range(14) for c in range(uVirt())), 14 * uVirt()) for a in range(uVirt()))
uNorm = 1 + sum(uPo(i, i) for i in range(14)) / 2
def uOO(i: Nat, j: Nat) -> Real:
    return (2 * uNorm if i == j else 0) - uPo(i, j)
@table(14, 14, uVirt(), uVirt())
def uOOVV(m: Nat, n: Nat, a: Nat, b: Nat) -> Real:
    return (2 * uPv(a, b) if m == n else 0) - (uDot(sum(gMac(uTn(b, c, m, j), uUn(a, c, n, j)) for j in range(14) for c in range(uVirt())), 14 * uVirt())
        + uDot(sum(gMac(uTn(b, c, i, m), uUn(a, c, i, n)) for i in range(14) for c in range(uVirt())), 14 * uVirt()))
@table(uVirt(), 14, 14, uVirt())
def uVOOV(a: Nat, i: Nat, j: Nat, b: Nat) -> Real:
    return uDot(sum(gMac(uUn(b, c, j, k), uUn(a, c, i, k)) for k in range(14) for c in range(uVirt())), 14 * uVirt())
def uF1(p: Nat, q: Nat) -> Real:
    return (uOO(p, q) if q < 14 else 0) if p < 14 else (0 if q < 14 else uPv(p - 14, q - 14))
def uKind(p: Nat) -> Nat:
    return 0 if p < 14 else 1
def uF2(p: Nat, q: Nat, r: Nat, s: Nat) -> Real:
    z = 8 * uKind(p) + 4 * uKind(q) + 2 * uKind(r) + uKind(s)
    return ((uPv(p - 14, s - 14) if q == r else 0) + uDot(sum(gMac(uTn(s - 14, q - 14, i, j), uUn(r - 14, p - 14, i, j)) for i in range(14) for j in range(14)), 14 * 14) if z == 15 else
        uOOVV(p, q, r - 14, s - 14) if z == 3 else uOOVV(r, s, p - 14, q - 14) if z == 12 else
        (2 * uOO(r, s) if p == q else 0) - (2 * uPo(p, q) if r == s else 0) + (uPo(r, q) if p == s else 0)
            + uDot(sum(gMac(uTn(a, c, r, p), uUn(a, c, s, q)) for a in range(uVirt()) for c in range(uVirt())), uVirt() * uVirt()) if z == 0 else
        uVOOV(p - 14, q, r, s - 14) if z == 9 else
        uVOOV(r - 14, s, p, q - 14) + (uOO(p, s) if q == r else 0) - (uPv(r - 14, q - 14) if p == s else 0) if z == 6 else
        4 * (uUnit * (real(uUn(p - 14, r - 14, q, s)) - 32768)) if z == 10 else 4 * (uUnit * (real(uUn(s - 14, q - 14, r, p)) - 32768)) if z == 5 else 0)
def uTr(s: Nat, i: Nat, r: Nat, j: Nat, k: Nat, A: Nat, t: Nat) -> Real:
    return uTr0(s, i, r, j, k, A, t) if i <= uShL(s) and j <= uShL(r) else 0
def uH0(a: Nat, b: Nat) -> Real:
    return sum(UaoC(a, i) * (sum(prod(qm_slopes(UshA(UaoS(a, i)), nucX(UshAt(UaoS(a, i)), m), UaoL(a, i, m), UshA(UaoS(b, j)), nucX(UshAt(UaoS(b, j)), m), UaoL(b, j, m)) if m == k else
        qm_overlap(UshA(UaoS(a, i)), nucX(UshAt(UaoS(a, i)), m), UaoL(a, i, m), UshA(UaoS(b, j)), nucX(UshAt(UaoS(b, j)), m), UaoL(b, j, m)) for m in range(3)) / 2 for k in range(3))
        + sum(-nucZ(A) / uGain * sum(loC(t) * prod(uTr(UaoS(a, i), UaoL(a, i, k), UaoS(b, j), UaoL(b, j, k), k, A, t) for k in range(3)) for t in range(loN())) for A in range(5)))
        * UaoC(b, j) for i in range(UaoN(a)) for j in range(UaoN(b)))
def uH1(p: Nat, q: Nat) -> Real:
    return sum(UmoC(p, s) * uH0(UmoI(p, s), UmoI(q, r)) * UmoC(q, r) for s in range(UmoN(p)) for r in range(UmoN(q)))
def uH2(p: Nat, q: Nat) -> Real:
    return sum(UC(p, s) * uH1(s, r) * UC(q, r) for s in range(Ucl(p)) for r in range(Ucl(q)))
def uTotal(n: Nat) -> Real:
    return nucE / uGain * uNorm + sum(uH2(p, q) * uF1(p, q) for p in range(n) for q in range(n)) + sum(
        Umo4(p, q, r, s) * (uF2(p, q, r, s) - (uF1(p, s) if q == r else 0)) for p in range(n) for q in range(n) for r in range(n) for s in range(n)) / 2
def uRun(size: Nat) -> Real:
    @table(Unw(), Und, UdMax())
    def UEi(w: Nat, d: Nat, s: Nat) -> Real:
        return UE3(w, thi(d), tlo(d), UdH(d, s)) if s < UdN(d) else 0
    @table(Unw(), Und, UdMax())
    def UEsi(w: Nat, d: Nat, s: Nat) -> Real:
        j = UhJ(UdH(d, s))
        return UEi(w, d, s) * (-real(1)) ** (hT(j, 0) + hT(j, 1) + hT(j, 2))
    @table(Unw(), UrOff(Unc * Unc))
    def URti(w: Nat, i: Nat) -> Real:
        return UR0(w, UrRow(i) % Unc, UrRow(i) // Unc, i - UrOff(UrRow(i)))
    def URmuli(x: Real, w: Nat, c: Nat, e: Nat, j: Nat) -> Real:
        i = UrOff(c + e * Unc) + j
        return x * URti(w, i) if c < Unc and UrRow(i) == c + e * Unc else x * UR0(w, c, e, j)
    def UX0i(w: Nat, d: Nat, h: Nat) -> Real:
        c = UhC(h)
        j = UhJ(h)
        return sum(URmuli(UEsi(w, d, s), w, c, UhC(UdH(d, s)), hAdd(j, UhJ(UdH(d, s)))) for s in range(UdN(d)))
    @table(Unw(), UxOff(Und))
    def UXti(w: Nat, i: Nat) -> Real:
        return UX0i(w, UxRow(i // 16), i - UxOff(UxRow(i // 16)))
    def UXmuli(x: Real, w: Nat, d: Nat, h: Nat) -> Real:
        i = UxOff(d) + h
        return x * UXti(w, i) if UxRow(i // 16) == d else x * UX0i(w, d, h)
    def UDD0i(d: Nat, e: Nat) -> Real:
        return sum(UwC(w) * sum(UXmuli(UEi(w, e, s), w, d, UdH(e, s)) for s in range(UdN(e))) for w in range(Unw()))
    @table(tnum(Und))
    def UDDi(i: Nat) -> Real:
        return UDD0i(thi(i), tlo(i))
    @table(Und, Unmo(), Unao())
    def UT1i(d: Nat, p: Nat, b: Nat) -> Real:
        return sum(UmoC(p, s) * UDDi(tri(tri(UmoI(p, s), b), d)) for s in range(UmoN(p)))
    @table(Und, Unp)
    def UT2i(d: Nat, x: Nat) -> Real:
        p = thi(x)
        q = tlo(x)
        return sum(UmoC(q, s) * UT1i(d, p, UmoI(q, s)) for s in range(UmoN(q)))
    @table(Unp, Unmo(), Unao())
    def UT3i(x: Nat, p: Nat, b: Nat) -> Real:
        return sum(UmoC(p, s) * UT2i(tri(UmoI(p, s), b), x) for s in range(UmoN(p))) if p <= thi(x) else 0
    def UT4i(x: Nat, y: Nat) -> Real:
        p = thi(y)
        q = tlo(y)
        return sum(UmoC(q, s) * UT3i(x, p, UmoI(q, s)) for s in range(UmoN(q)))
    @table(tnum(Unp))
    def UT5i(i: Nat) -> Real:
        return UT4i(thi(i), tlo(i)) if thi(tlo(i)) <= thi(thi(i)) else UT4i(tlo(i), thi(i))
    @table(Unp, Unmo(), Unmo())
    def UM1i(x: Nat, p: Nat, b: Nat) -> Real:
        return sum(UC(p, s) * UT5i(tri(tri(s, b), x)) for s in range(Ucl(p)))
    @table(Unp, Unp)
    def UM2i(y: Nat, x: Nat) -> Real:
        p = thi(x)
        q = tlo(x)
        return sum(UC(q, s) * UM1i(y, p, s) for s in range(Ucl(q)))
    @table(Unp, Unmo(), Unmo())
    def UM3i(x: Nat, p: Nat, b: Nat) -> Real:
        return sum(UC(p, s) * UM2i(tri(s, b), x) for s in range(Ucl(p))) if p <= thi(x) else 0
    def UM4i(x: Nat, y: Nat) -> Real:
        p = thi(y)
        q = tlo(y)
        return sum(UC(q, s) * UM3i(x, p, s) for s in range(Ucl(q)))
    @table(tnum(Unp))
    def UM5i(i: Nat) -> Real:
        return UM4i(thi(i), tlo(i)) if thi(tlo(i)) <= thi(thi(i)) else UM4i(tlo(i), thi(i))
    def Umo4i(p: Nat, q: Nat, r: Nat, s: Nat) -> Real:
        return UM5i(tri(tri(p, q), tri(r, s)))
    @table(Unsh(), 3, Unsh(), 3, 3, 5, loN())
    def uTri(s: Nat, i: Nat, r: Nat, j: Nat, k: Nat, A: Nat, t: Nat) -> Real:
        return uTr0(s, i, r, j, k, A, t) if i <= uShL(s) and j <= uShL(r) else 0
    @table(Unao(), Unao())
    def uH0i(a: Nat, b: Nat) -> Real:
        return sum(UaoC(a, i) * (sum(prod(qm_slopes(UshA(UaoS(a, i)), nucX(UshAt(UaoS(a, i)), m), UaoL(a, i, m), UshA(UaoS(b, j)), nucX(UshAt(UaoS(b, j)), m), UaoL(b, j, m)) if m == k else
            qm_overlap(UshA(UaoS(a, i)), nucX(UshAt(UaoS(a, i)), m), UaoL(a, i, m), UshA(UaoS(b, j)), nucX(UshAt(UaoS(b, j)), m), UaoL(b, j, m)) for m in range(3)) / 2 for k in range(3))
            + sum(-nucZ(A) / uGain * sum(loC(t) * prod(uTri(UaoS(a, i), UaoL(a, i, k), UaoS(b, j), UaoL(b, j, k), k, A, t) for k in range(3)) for t in range(loN())) for A in range(5)))
            * UaoC(b, j) for i in range(UaoN(a)) for j in range(UaoN(b)))
    @table(Unmo(), Unmo())
    def uH1i(p: Nat, q: Nat) -> Real:
        return sum(UmoC(p, s) * uH0i(UmoI(p, s), UmoI(q, r)) * UmoC(q, r) for s in range(UmoN(p)) for r in range(UmoN(q)))
    def uH2i(p: Nat, q: Nat) -> Real:
        return sum(UC(p, s) * uH1i(s, r) * UC(q, r) for s in range(Ucl(p)) for r in range(Ucl(q)))
    def uTotali(n: Nat) -> Real:
        return nucE / uGain * uNorm + sum(uH2i(p, q) * uF1(p, q) for p in range(n) for q in range(n)) + sum(
            Umo4i(p, q, r, s) * (uF2(p, q, r, s) - (uF1(p, s) if q == r else 0)) for p in range(n) for q in range(n) for r in range(n) for s in range(n)) / 2
    return uTotali(size)
assert all(UaoL(a, i, k) <= uShL(UaoS(a, i)) for a in range(Unao()) for i in range(UaoN(a)) for k in range(3))
upperE = show(uGain * uRun(Unmo()) / uNorm)
assert 0 < uNorm

# Two-electron integrals of contracted Gaussians, for a kernel that is a sum of Gaussians.
def Vnsh() -> Nat: ...
def Vnao() -> Nat: ...
def Vnw() -> Nat: ...
def Vnk() -> Nat: ...
def Vnh() -> Nat: ...
def Vnmo() -> Nat: ...
def VshLog(s: Nat) -> Real: ...
def VshAt(s: Nat) -> Nat: ...
def VaoN(a: Nat) -> Nat: ...
def VaoC(a: Nat, i: Nat) -> Real: ...
def VaoS(a: Nat, i: Nat) -> Nat: ...
def VaoL(a: Nat, i: Nat, k: Nat) -> Nat: ...
def VwB0(w: Nat) -> Real: ...
def VwC(w: Nat) -> Real: ...
def VwAt(w: Nat) -> Nat: ...
def VkC(k: Nat) -> Real: ...
def VkT0(k: Nat) -> Real: ...
def VhC(h: Nat) -> Nat: ...
def VhJ0(h: Nat) -> Nat: ...
def VdN(d: Nat) -> Nat: ...
def VdH(d: Nat, s: Nat) -> Nat: ...
def VdMax() -> Nat: ...
def VrOff(q: Nat) -> Nat: ...
def VrL(c: Nat, e: Nat) -> Nat: ...
def VxOff(d: Nat) -> Nat: ...
def VmoN(p: Nat) -> Nat: ...
def VmoI(p: Nat, s: Nat) -> Nat: ...
def VmoC(p: Nat, s: Nat) -> Real: ...
Vnc = tnum(Vnsh())
Vnd = tnum(Vnao())
@table(Vnsh())
def VshA(s: Nat) -> Real:
    return 0.02 + exp(VshLog(s))
def VwB(w: Nat) -> Real:
    return abs(VwB0(w))
@table(Vnk())
def VkT(k: Nat) -> Real:
    return abs(VkT0(k))
def VhJ(h: Nat) -> Nat:
    return VhJ0(h) % 84
def Vp2(w: Nat, s: Nat, r: Nat) -> Real:
    return VshA(s) + VshA(r) + VwB(w)
def VP2(w: Nat, s: Nat, r: Nat, k: Nat) -> Real:
    return (VshA(s) * nucX(VshAt(s), k) + VshA(r) * nucX(VshAt(r), k) + VwB(w) * nucX(VwAt(w), k)) / Vp2(w, s, r)
@table(Vnw(), Vnc)
def Vp(w: Nat, c: Nat) -> Real:
    return Vp2(w, thi(c), tlo(c))
@table(Vnw(), Vnc, 3)
def VP(w: Nat, c: Nat, k: Nat) -> Real:
    return VP2(w, thi(c), tlo(c), k)
@table(Vnw(), Vnsh(), Vnsh(), 3, 4, 4, 7)
def VE1(w: Nat, s: Nat, r: Nat, k: Nat, i: Nat, j: Nat, t: Nat) -> Real:
    A = nucX(VshAt(s), k)
    B = nucX(VshAt(r), k)
    C = nucX(VwAt(w), k)
    return exp(-(VshA(s) * VshA(r) * (A - B) ** 2 + VshA(s) * VwB(w) * (A - C) ** 2 + VshA(r) * VwB(w) * (B - C) ** 2) / Vp2(w, s, r)) * qm_expansion(
        i, j, t, 1 / (2 * Vp2(w, s, r)), VP2(w, s, r, k) - A, VP2(w, s, r, k) - B)
def Vhit(h: Nat, c: Nat, t: Nat, u: Nat, v: Nat) -> Nat:
    return 1 if VhC(h) == c and hT(VhJ(h), 0) == t and hT(VhJ(h), 1) == u and hT(VhJ(h), 2) == v else 0
def VE3(w: Nat, a: Nat, b: Nat, h: Nat) -> Real:
    return sum((sum((VaoC(a, i) * VaoC(b, j) * (VE1(w, VaoS(a, i), VaoS(b, j), 0, VaoL(a, i, 0), VaoL(b, j, 0), t)
        * VE1(w, VaoS(a, i), VaoS(b, j), 1, VaoL(a, i, 1), VaoL(b, j, 1), u) * VE1(w, VaoS(a, i), VaoS(b, j), 2, VaoL(a, i, 2), VaoL(b, j, 2), v))
        if Vhit(h, tri(VaoS(a, i), VaoS(b, j)), t, u, v) == 1 else 0)
        for t in range(VaoL(a, i, 0) + VaoL(b, j, 0) + 1) for u in range(VaoL(a, i, 1) + VaoL(b, j, 1) + 1) for v in range(VaoL(a, i, 2) + VaoL(b, j, 2) + 1)))
        for i in range(VaoN(a)) for j in range(VaoN(b)))
assert all(sum(1 if Vhit(VdH(tri(a, b), s), tri(VaoS(a, i), VaoS(b, j)), t, u, v) == 1 else 0 for s in range(VdN(tri(a, b)))) == 1
    for a in range(Vnao()) for b in range(Vnao()) for i in range(VaoN(a)) for j in range(VaoN(b))
    for t in range(VaoL(a, i, 0) + VaoL(b, j, 0) + 1) for u in range(VaoL(a, i, 1) + VaoL(b, j, 1) + 1) for v in range(VaoL(a, i, 2) + VaoL(b, j, 2) + 1))
assert all(VmoI(p, s) < Vnao() for p in range(Vnmo()) for s in range(VmoN(p)))
@table(Vnw(), Vnd, VdMax())
def VE(w: Nat, d: Nat, s: Nat) -> Real:
    return VE3(w, thi(d), tlo(d), VdH(d, s)) if s < VdN(d) else 0
@table(Vnw(), Vnd, VdMax())
def VEs(w: Nat, d: Nat, s: Nat) -> Real:
    j = VhJ(VdH(d, s))
    return VE(w, d, s) * (-real(1)) ** (hT(j, 0) + hT(j, 1) + hT(j, 2))
def VF0(w: Nat, c: Nat, e: Nat, m: Nat) -> Real:
    pq = Vp(w, c) * Vp(w, e)
    s = Vp(w, c) + Vp(w, e)
    r = sum((VP(w, c, k) - VP(w, e, k)) ** 2 for k in range(3))
    def term(k: Nat) -> Real:
        d = pq + VkT(k) * s
        a = pq * VkT(k) / d
        return VkC(k) * sqrt(piSq / d) ** 3 * (-2 * a) ** m * exp(-a * r)
    return sum(term(k) for k in range(Vnk()))
@table(Vnw(), Vnc, Vnc, 13)
def VF(w: Nat, c: Nat, e: Nat, m: Nat) -> Real:
    return VF0(w, c, e, m) if m < VrL(c, e) else 0
def VRr(t: Nat, u: Nat, v: Nat, m: Nat, w: Nat, c: Nat, e: Nat, x: Real, y: Real, z: Real) -> Real:
    return ((x * VRr(t - 1, u, v, m + 1, w, c, e, x, y, z) if t == 1 else x * VRr(t - 1, u, v, m + 1, w, c, e, x, y, z) + (t - 1) * VRr(t - 2, u, v, m + 1, w, c, e, x, y, z)) if 0 < t else
        (y * VRr(t, u - 1, v, m + 1, w, c, e, x, y, z) if u == 1 else y * VRr(t, u - 1, v, m + 1, w, c, e, x, y, z) + (u - 1) * VRr(t, u - 2, v, m + 1, w, c, e, x, y, z)) if 0 < u else
        (z * VRr(t, u, v - 1, m + 1, w, c, e, x, y, z) if v == 1 else z * VRr(t, u, v - 1, m + 1, w, c, e, x, y, z) + (v - 1) * VRr(t, u, v - 2, m + 1, w, c, e, x, y, z)) if 0 < v else
        VF(w, c, e, m) if m < VrL(c, e) else VF0(w, c, e, m))
def VR0(w: Nat, c: Nat, e: Nat, j: Nat) -> Real:
    return VRr(hT(j, 0), hT(j, 1), hT(j, 2), 0, w, c, e, VP(w, c, 0) - VP(w, e, 0), VP(w, c, 1) - VP(w, e, 1), VP(w, c, 2) - VP(w, e, 2))
def VrFind(f: Nat, i: Nat, lo: Nat, hi: Nat) -> Nat:
    return lo if f == 0 else VrFind(f - 1, i, lo, (lo + hi) // 2) if i < VrOff((lo + hi) // 2) else VrFind(f - 1, i, (lo + hi) // 2, hi)
@table(VrOff(Vnc * Vnc))
def VrRow(i: Nat) -> Nat:
    return VrFind(20, i, 0, Vnc * Vnc)
@table(Vnw(), VrOff(Vnc * Vnc))
def VRt(w: Nat, i: Nat) -> Real:
    return VR0(w, VrRow(i) % Vnc, VrRow(i) // Vnc, i - VrOff(VrRow(i)))
def VRmul(x: Real, w: Nat, c: Nat, e: Nat, j: Nat) -> Real:
    i = VrOff(c + e * Vnc) + j
    return x * VRt(w, i) if c < Vnc and VrRow(i) == c + e * Vnc else x * VR0(w, c, e, j)
def VX0(w: Nat, d: Nat, h: Nat) -> Real:
    c = VhC(h)
    j = VhJ(h)
    return sum(VRmul(VEs(w, d, s), w, c, VhC(VdH(d, s)), hAdd(j, VhJ(VdH(d, s)))) for s in range(VdN(d)))
def VxRow(b: Nat) -> Nat: ...
@table(Vnw(), VxOff(Vnd))
def VXt(w: Nat, i: Nat) -> Real:
    return VX0(w, VxRow(i // 16), i - VxOff(VxRow(i // 16)))
def VXmul(x: Real, w: Nat, d: Nat, h: Nat) -> Real:
    i = VxOff(d) + h
    return x * VXt(w, i) if VxRow(i // 16) == d else x * VX0(w, d, h)
def VDD0(d: Nat, e: Nat) -> Real:
    return sum(VwC(w) * sum(VXmul(VE(w, e, s), w, d, VdH(e, s)) for s in range(VdN(e))) for w in range(Vnw()))
@table(tnum(Vnd))
def VDD(i: Nat) -> Real:
    return VDD0(thi(i), tlo(i))
# The transformation to a sparse basis of the orbitals' span.
Vnp = tnum(Vnmo())
@table(Vnd, Vnmo(), Vnao())
def VT1(d: Nat, p: Nat, b: Nat) -> Real:
    return sum(VmoC(p, s) * VDD(tri(tri(VmoI(p, s), b), d)) for s in range(VmoN(p)))
@table(Vnd, Vnp)
def VT2(d: Nat, x: Nat) -> Real:
    p = thi(x)
    q = tlo(x)
    return sum(VmoC(q, s) * VT1(d, p, VmoI(q, s)) for s in range(VmoN(q)))
@table(Vnp, Vnmo(), Vnao())
def VT3(x: Nat, p: Nat, b: Nat) -> Real:
    return sum(VmoC(p, s) * VT2(tri(VmoI(p, s), b), x) for s in range(VmoN(p))) if p <= thi(x) else 0
def VT4(x: Nat, y: Nat) -> Real:
    p = thi(y)
    q = tlo(y)
    return sum(VmoC(q, s) * VT3(x, p, VmoI(q, s)) for s in range(VmoN(q)))
@table(tnum(Vnp))
def VT5(i: Nat) -> Real:
    return VT4(thi(i), tlo(i)) if thi(tlo(i)) <= thi(thi(i)) else VT4(tlo(i), thi(i))
@table(Vnao(), Vnao())
def VS0(a: Nat, b: Nat) -> Real:
    return sum(VaoC(a, i) * prod(qm_overlap(VshA(VaoS(a, i)), nucX(VshAt(VaoS(a, i)), k), VaoL(a, i, k), VshA(VaoS(b, j)), nucX(VshAt(VaoS(b, j)), k), VaoL(b, j, k))
        for k in range(3)) * VaoC(b, j) for i in range(VaoN(a)) for j in range(VaoN(b)))
@table(Vnmo(), Vnmo())
def VS1(p: Nat, q: Nat) -> Real:
    return sum(VmoC(p, s) * VS0(VmoI(p, s), VmoI(q, r)) * VmoC(q, r) for s in range(VmoN(p)) for r in range(VmoN(q)))
# Orthonormal combinations of those.
def VC0(i: Nat, p: Nat) -> Real: ...
@table(Vnmo(), Vnmo())
def VW(i: Nat, j: Nat) -> Real:
    return sum(VC0(j, p) * sum(VS1(p, q) * VC0(i, q) for q in range(Vnmo())) for p in range(Vnmo())) - sum(VW(k, j) * VW(k, i) / VW(k, k) for k in range(i))
@table(Vnmo(), Vnmo())
def VC(i: Nat, p: Nat) -> Real:
    return (VC0(i, p) - sum(VW(k, i) / sqrt(VW(k, k)) * VC(k, p) for k in range(i))) / sqrt(VW(i, i))
assert all(0 < VW(i, i) for i in range(Vnmo()))
def Vcl(p: Nat) -> Nat: ...
assert all(Vcl(p) <= Vnmo() and all(s < Vcl(p) or VC(p, s) == 0 for s in range(Vnmo())) for p in range(Vnmo()))
@table(Vnp, Vnmo(), Vnmo())
def VM1(x: Nat, p: Nat, b: Nat) -> Real:
    return sum(VC(p, s) * VT5(tri(tri(s, b), x)) for s in range(Vcl(p)))
@table(Vnp, Vnp)
def VM2(y: Nat, x: Nat) -> Real:
    p = thi(x)
    q = tlo(x)
    return sum(VC(q, s) * VM1(y, p, s) for s in range(Vcl(q)))
@table(Vnp, Vnmo(), Vnmo())
def VM3(x: Nat, p: Nat, b: Nat) -> Real:
    return sum(VC(p, s) * VM2(tri(s, b), x) for s in range(Vcl(p))) if p <= thi(x) else 0
def VM4(x: Nat, y: Nat) -> Real:
    p = thi(y)
    q = tlo(y)
    return sum(VC(q, s) * VM3(x, p, s) for s in range(Vcl(q)))
@table(tnum(Vnp))
def VM5(i: Nat) -> Real:
    return VM4(thi(i), tlo(i)) if thi(tlo(i)) <= thi(thi(i)) else VM4(tlo(i), thi(i))
def Vmo4(p: Nat, q: Nat, r: Nat, s: Nat) -> Real:
    return VM5(tri(tri(p, q), tri(r, s)))

# Solid harmonics, and the shells of the one-electron basis.
def bLog(s: Nat) -> Real: ...
def bAt(s: Nat) -> Nat: ...
def bNs() -> Nat: ...
@table(bNs())
def bA(s: Nat) -> Real:
    return 0.02 + exp(bLog(s))
def pN(x: Nat) -> Nat: ...
def pL(x: Nat) -> Nat: ...
def pI(x: Nat, s: Nat) -> Real: ...
def pE(x: Nat, s: Nat, k: Nat) -> Nat: ...
def xid(l: Nat, m: Nat) -> Nat:
    return l * l + m if m <= 2 * l else 36
@table(16)
def dfac(k: Nat) -> Real:
    return prod(2 * real(i) + 1 for i in range(k))
@table(16, 8)
def mco(n: Nat, k: Nat) -> Real:
    return choose(n, 2 * k) * dfac(k)
def mom(n: Nat, h: Real, u: Real) -> Real:
    return sum(mco(n, k) * h ** k * u ** (n - 2 * k) for k in range(n // 2 + 1))
@table(57)
def pNorm(x: Nat) -> Real:
    return 0 if x == 36 else 1 if 36 < x else 1 / sqrt(sum(pI(x, s) * pI(x, r) * prod(sqrt(pi) * mom(pE(x, s, k) + pE(x, r, k), 0.5, 0) for k in range(3))
        for s in range(pN(x)) for r in range(pN(x))))
@table(57, 6)
def pC(x: Nat, s: Nat) -> Real:
    return pNorm(x) * pI(x, s)
assert all(pE(x, s, 0) + pE(x, s, 1) + pE(x, s, 2) == pL(x) for x in range(37) for s in range(pN(x)))
assert all(pL(xid(l, m)) == l for l in range(6) for m in range(2 * l + 1))
def pLow(x: Nat, s: Nat, k: Nat, j: Nat) -> Nat:
    return pE(x, s, j) - 2 if j == k else pE(x, s, j)
assert all(sum(pI(x, s) * (pE(x, s, k) * (real(pE(x, s, k)) - 1)) if pLow(x, s, k, 0) == t and pLow(x, s, k, 1) == u and pLow(x, s, k, 2) == v else 0
    for s in range(pN(x)) for k in range(3)) == 0 for x in range(37) for t in range(pL(x) + 1) for u in range(pL(x) + 1) for v in range(pL(x) + 1))

# The angular factors of one-centre integrals.
@table(11, 11, 6)
def wk1(i: Nat, j: Nat, k: Nat) -> Real:
    return mco(j, k) * dfac((i + j) // 2 - k)
def wk3(k: Nat, a: Nat, b: Nat, c: Nat, d: Nat, e: Nat, f: Nat) -> Real:
    return sum(wk1(a, d, t) * wk1(b, e, u) * wk1(c, f, v) if t + u + v == k else 0 for t in range(d // 2 + 1) for u in range(e // 2 + 1)
        for v in range(f // 2 + 1)) if (a + d) % 2 == 0 and (b + e) % 2 == 0 and (c + f) % 2 == 0 else 0
def wkH0(x: Nat, y: Nat, k: Nat, a: Nat, b: Nat, c: Nat) -> Real:
    return sum(pC(x, s) * sum(pC(y, r) * wk3(k, a, b, c, pE(x, s, 0) + pE(y, r, 0), pE(x, s, 1) + pE(y, r, 1), pE(x, s, 2) + pE(y, r, 2))
        for r in range(pN(y))) for s in range(pN(x)))
@table(25, 25, 5, 165)
def wkHt(x: Nat, y: Nat, k: Nat, j: Nat) -> Real:
    return wkH0(x, y, k, hT(j, 0), hT(j, 1), hT(j, 2))
def wkH(x: Nat, y: Nat, k: Nat, a: Nat, b: Nat, c: Nat) -> Real:
    j = hPos(a, b, c)
    return wkHt(x, y, k, j) if hT(j, 0) == a and hT(j, 1) == b and hT(j, 2) == c else wkH0(x, y, k, a, b, c)
@table(5, 25, 25, 25, 25)
def wkA(k: Nat, x3: Nat, x4: Nat, x1: Nat, x2: Nat) -> Real:
    return sum(pC(x1, s) * sum(pC(x3, r) * wkH(x2, x4, k, pE(x1, s, 0) + pE(x3, r, 0), pE(x1, s, 1) + pE(x3, r, 1), pE(x1, s, 2) + pE(x3, r, 2))
        for r in range(pN(x3))) for s in range(pN(x1)))
def wkU(J: Nat, M: Nat, a: Nat, b: Nat, k: Nat, x3: Nat, x4: Nat) -> Real:
    return sum(0 if cgNz(J, M, a, b, i, j) == 0 else cg(J, M, a, b, i, j) * wkA(k, x3, x4, xid(a, i), xid(b, j)) for i in range(2 * a + 1) for j in range(2 * b + 1))
@table(17, 5, 5, 5, 5, 5)
def wkK(J: Nat, a: Nat, b: Nat, c: Nat, d: Nat, k: Nat) -> Real:
    return 0 if cgOk(J, a, b) == 0 or cgOk(J, c, d) == 0 else sum(0 if cgNz(J, 0, c, d, i, j) == 0 else
        cg(J, 0, c, d, i, j) * wkU(J, 0, a, b, k, xid(c, i), xid(d, j)) for i in range(2 * c + 1) for j in range(2 * d + 1))
def wkErr(J: Nat, M: Nat, a: Nat, b: Nat, c: Nat, d: Nat, k: Nat) -> Real:
    @table(2 * c + 1, 2 * d + 1)
    def U(i: Nat, j: Nat) -> Real:
        return wkU(J, M, a, b, k, xid(c, i), xid(d, j))
    return sum(0 if cgOk(K, c, d) == 0 else sum(abs(sum(0 if cgNz(K, N, c, d, i, j) == 0 else cg(K, N, c, d, i, j) * U(i, j)
        for i in range(2 * c + 1) for j in range(2 * d + 1)) - (wkK(J, a, b, c, d, k) if J == K and M == N else 0)) for N in range(2 * (K // 2) + 1)) for K in range(17))
wkEps = 1 / real(10) ** 27
assert all(cgOk(J, a, b) == 0 or (a + c + (b + d)) % 2 == 1 or wkErr(J, M, a, b, c, d, k) <= wkEps for J in range(17) for M in range(2 * (J // 2) + 1)
    for a in range(5) for b in range(5) for c in range(5) for d in range(5) for k in range((b + d) // 2 + 1))
def wkQ(q: Real, t: Real, n: Nat, k: Nat) -> Real:
    return sqrt(pi / (q + t)) ** 3 * (1 / (2 * (q + t))) ** k * (t / (q + t)) ** (n - 2 * k)
def wkP(p: Real, n: Nat) -> Real:
    return sqrt(pi / p) ** 3 * (1 / (2 * p)) ** n

# A sum of squares of pair operators.
def An() -> Nat: ...
def Al0(a: Nat) -> Nat: ...
def Apos(t: Nat, K: Nat, a: Nat, b: Nat) -> Nat: ...
def Ay(a: Nat, b: Nat) -> Real: ...
def Acnt(J: Nat) -> Nat: ...
def Acmax() -> Nat: ...
def Apa(J: Nat, k: Nat) -> Nat: ...
def Apb(J: Nat, k: Nat) -> Nat: ...
@table(An())
def Al(a: Nat) -> Nat:
    return Al0(a) % Anl
@table(An(), An(), AnJ)
def Alive(a: Nat, b: Nat, K: Nat) -> Nat:
    return cgOk(K, Al(a), Al(b)) * (Apos(0, K, a, b) + Apos(1, K, a, b))
def Ag(t: Nat, K: Nat, a: Nat, b: Nat, c: Nat, d: Nat) -> Real:
    return gram(Apos(t, K, a, b), Apos(t, K, c, d))
def AgQ(K: Nat, a: Nat, b: Nat, c: Nat, d: Nat) -> Real:
    return Ag(2, K, a, b, c, d) + sign(1 if a < b else 0) * sign(1 if c < d else 0) * Ag(3, K, a, b, c, d)
@table(An(), An())
def Alin(a: Nat, b: Nat) -> Real:
    return sum(Ag(0, 0, a, b, c, d) * Ay(c, d) for c in range(An()) for d in range(An()))
@table(AnJ, An(), An(), An())
def Agc(K: Nat, a: Nat, b: Nat, c: Nat) -> Real:
    return Ag(0, K, a, b, c, b) + 3 * Ag(1, K, a, b, c, b) - 2 * (AgQ(K, a, b, c, b) + AgQ(K, b, a, b, c)) + sign(K) * (AgQ(K, b, a, c, b) + AgQ(K, a, b, b, c))
def AX(a: Nat, i: Nat, c: Nat, k: Nat) -> Real:
    return sum(Agc(K, a, b, c) * cgTr(K, Al(a), Al(b), Al(c), i, k) for K in range(AnJ) for b in range(An())) - 2 * Alin(a, c) * cg(0, 0, Al(a), Al(c), i, k)
Aconst = sum((4 * AgQ(K, a, b, a, b) - 2 * sign(K) * AgQ(K, a, b, b, a)) * sum(cgTr(K, Al(a), Al(b), Al(a), i, i) for i in range(2 * Al(a) + 1))
    for K in range(AnJ) for a in range(An()) for b in range(An())) + sum(Alin(a, b) * Ay(a, b) for a in range(An()) for b in range(An())) + 0.00000000004 * sum(
    0 if Apos(0, K, a, b) + Apos(1, K, a, b) == 0 or Apos(0, K, c, d) + Apos(1, K, c, d) == 0 else abs(Ag(0, K, a, b, c, d) - Ag(1, K, a, b, c, d)) + abs(2 * Ag(1, K, a, b, c, d))
    for a in range(An()) for b in range(An()) for c in range(An()) for d in range(An()) for K in range(AnJ))
def Az(J: Nat, a: Nat, b: Nat, c: Nat, d: Nat) -> Real:
    return AgQ(J, a, b, c, d) + (sum(0 if Alive(a, c, K) == 0 or Alive(d, b, K) == 0 else
        cgA1(K, J, Al(a), Al(b), Al(c), Al(d)) * (Ag(0, K, a, c, d, b) - Ag(1, K, a, c, d, b)) for K in range(AnJ)) - sum(
        0 if Alive(a, d, K) == 0 or Alive(c, b, K) == 0 else cgA2(K, J, Al(a), Al(b), Al(c), Al(d)) * (2 * Ag(1, K, a, d, c, b)) for K in range(AnJ)))
def Aw(J: Nat, k: Nat) -> Nat:
    return 1 if Apa(J, k) == Apb(J, k) else 2
def Azd(J: Nat, k: Nat, m: Nat) -> Real:
    return Az(J, Apa(J, k), Apb(J, k), Apa(J, m), Apb(J, m)) + Az(J, Apb(J, k), Apa(J, k), Apb(J, m), Apa(J, m))
def Azx(J: Nat, k: Nat, m: Nat) -> Real:
    return Az(J, Apb(J, k), Apa(J, k), Apa(J, m), Apb(J, m)) + Az(J, Apa(J, k), Apb(J, k), Apb(J, m), Apa(J, m))
def Azz(J: Nat, s: Nat, k: Nat, m: Nat) -> Real:
    return Azd(J, k, m) + Azd(J, m, k) if s == 0 else Azx(J, k, m) + Azx(J, m, k)
@table(AnJ, 2, tnum(Acmax()))
def Azt(J: Nat, s: Nat, i: Nat) -> Real:
    return Azz(J, s, thi(i), tlo(i)) if thi(i) < Acnt(J) else 0
def AZ(J: Nat, s: Nat, k: Nat, m: Nat) -> Real:
    return (Azt(J, 0, tri(k, m)) + sign(s) * Azt(J, 1, tri(k, m))) * (Aw(J, k) * Aw(J, m)) / 8
assert all(Apa(J, k) < An() and Apb(J, k) < An() for J in range(AnJ) for k in range(Acnt(J)))
assert all(cgOk(J, Al(a), Al(b)) == 0 or sum(Aw(J, k) * ((1 if Apa(J, k) == a and Apb(J, k) == b else 0) + (1 if Apb(J, k) == a and Apa(J, k) == b else 0))
    for k in range(Acnt(J))) == 2 for J in range(AnJ) for a in range(An()) for b in range(An()))
assert sum((2 * (J // 2) + 1) * Acnt(J) for J in range(AnJ)) <= 100000

# One-centre integrals of a fragment's inverse interaction.
def Aat() -> Nat: ...
def Abeta0() -> Real: ...
def Aamp0() -> Real: ...
def Ane() -> Nat: ...
def Ash(i: Nat) -> Nat: ...
def Alo(a: Nat) -> Nat: ...
def Alen(a: Nat) -> Nat: ...
def Aco(a: Nat, i: Nat) -> Real: ...
Abeta = exp(Abeta0())
Aamp = exp(Aamp0())
def Aex(i: Nat) -> Real:
    return max(bA(Ash(i)), 0.51 * Abeta)
def Abw(w: Nat) -> Real:
    return 0 if w == 0 else -Abeta
def Ac(w: Nat) -> Real:
    return 1 if w == 0 else 1 / Aamp
@table(tnum(Ane()), 2)
def Ape(p: Nat, w: Nat) -> Real:
    return Aex(thi(p)) + Aex(tlo(p)) + Abw(w)
@table(tnum(Ane()), 9, 5, 2, Vnk())
def AQf(q: Nat, n: Nat, k: Nat, w: Nat, j: Nat) -> Real:
    return VkC(j) * wkQ(Ape(q, w), VkT(j), n, k)
@table(tnum(Ane()), tnum(Ane()), 9, 2, Vnk())
def APf(q: Nat, p: Nat, n: Nat, w: Nat, j: Nat) -> Real:
    return wkP(Ape(p, w) + Ape(q, w) * VkT(j) / (Ape(q, w) + VkT(j)), n)
@table(9, 5, tnum(Ane()), 9, tnum(Ane()))
def Abs(m: Nat, k: Nat, q: Nat, n: Nat, p: Nat) -> Real:
    return sum(Ac(w) * sum(AQf(q, m, k, w, j) * APf(q, p, (n + m) // 2 - k, w, j) for j in range(Vnk())) for w in range(2)) if (n + m) % 2 == 0 and k < m // 2 + 1 else 0
def AH0(m: Nat, k: Nat, q: Nat, a: Nat, c: Nat) -> Real:
    n = Al(a) + Al(c)
    return sum(Aco(a, i) * sum(Aco(c, j) * Abs(m, k, q, n, tri(Alo(a) + i, Alo(c) + j)) for j in range(Alen(c)))
        for i in range(Alen(a))) if (n + m) % 2 == 0 and k < m // 2 + 1 else 0
@table(tnum(An()), 9, 5, tnum(Ane()))
def AH(x: Nat, m: Nat, k: Nat, q: Nat) -> Real:
    return AH0(m, k, q, thi(x), tlo(x))
def ARad0(x: Nat, k: Nat, b: Nat, d: Nat) -> Real:
    m = Al(b) + Al(d)
    return sum(Aco(b, i) * sum(Aco(d, j) * AH(x, m, k, tri(Alo(b) + i, Alo(d) + j)) for j in range(Alen(d)))
        for i in range(Alen(b))) if (Al(thi(x)) + Al(tlo(x)) + m) % 2 == 0 and k < m // 2 + 1 else 0
@table(tnum(An()), tnum(An()), 6)
def ARad(x: Nat, y: Nat, k: Nat) -> Real:
    return ARad0(x, k, thi(y), tlo(y))
assert all(sum(abs(ARad(tri(a, c), tri(b, d), k)) for k in range((Al(b) + Al(d)) // 2 + 1)) * wkEps <= 0.000000000001
    for a in range(An()) for b in range(An()) for c in range(An()) for d in range(An()))
def Ar(J: Nat, a: Nat, b: Nat, c: Nat, d: Nat) -> Real:
    return sum(wkK(J, Al(a), Al(b), Al(c), Al(d), k) * ARad(tri(a, c), tri(b, d), k) for k in range((Al(b) + Al(d)) // 2 + 1))
@table(AnJ, 2, Acmax(), Acmax())
def AR(J: Nat, s: Nat, k: Nat, m: Nat) -> Real:
    return (Ar(J, Apa(J, k), Apb(J, k), Apa(J, m), Apb(J, m)) + Ar(J, Apb(J, k), Apa(J, k), Apb(J, m), Apa(J, m))
        + sign(s) * (Ar(J, Apb(J, k), Apa(J, k), Apa(J, m), Apb(J, m)) + Ar(J, Apa(J, k), Apb(J, k), Apb(J, m), Apa(J, m)))) / 4 + (
        0.0000001 if k == m else 0) if k < Acnt(J) and m < Acnt(J) else 0
@table(AnJ, 2, tnum(Acmax()))
def AZt(J: Nat, s: Nat, i: Nat) -> Real:
    return AZ(J, s, thi(i), tlo(i))
def ARZ0(J: Nat, s: Nat, i: Nat, l: Nat) -> Real:
    return sum(AR(J, s, i, k) * AZt(J, s, tri(l, k)) for k in range(Acnt(J)))
@table(AnJ, 2, Acmax(), Acmax())
def ARZ(J: Nat, s: Nat, i: Nat, l: Nat) -> Real:
    return ARZ0(J, s, i, l) if i < Acnt(J) and l < Acnt(J) else 0
def ARZR(J: Nat, s: Nat, i: Nat, j: Nat) -> Real:
    return sum(ARZ(J, s, i, l) * AR(J, s, j, l) for l in range(Acnt(J)))
assert all(psd(Acnt(J), lambda i, j: AR(J, s, i, j) - (2 * ARZR(J, s, i, j) if j < i else ARZR(J, s, i, j) + 0.000000001 if i == j else 0))
    for J in range(AnJ) for s in range(2))

# A sum of squares of pair operators.
def On() -> Nat: ...
def Ol0(a: Nat) -> Nat: ...
def Opos(t: Nat, K: Nat, a: Nat, b: Nat) -> Nat: ...
def Oy(a: Nat, b: Nat) -> Real: ...
def Ocnt(J: Nat) -> Nat: ...
def Ocmax() -> Nat: ...
def Opa(J: Nat, k: Nat) -> Nat: ...
def Opb(J: Nat, k: Nat) -> Nat: ...
@table(On())
def Ol(a: Nat) -> Nat:
    return Ol0(a) % Onl
@table(On(), On(), OnJ)
def Olive(a: Nat, b: Nat, K: Nat) -> Nat:
    return cgOk(K, Ol(a), Ol(b)) * (Opos(0, K, a, b) + Opos(1, K, a, b))
def Og(t: Nat, K: Nat, a: Nat, b: Nat, c: Nat, d: Nat) -> Real:
    return gram(Opos(t, K, a, b), Opos(t, K, c, d))
def OgQ(K: Nat, a: Nat, b: Nat, c: Nat, d: Nat) -> Real:
    return Og(2, K, a, b, c, d) + sign(1 if a < b else 0) * sign(1 if c < d else 0) * Og(3, K, a, b, c, d)
@table(On(), On())
def Olin(a: Nat, b: Nat) -> Real:
    return sum(Og(0, 0, a, b, c, d) * Oy(c, d) for c in range(On()) for d in range(On()))
@table(OnJ, On(), On(), On())
def Ogc(K: Nat, a: Nat, b: Nat, c: Nat) -> Real:
    return Og(0, K, a, b, c, b) + 3 * Og(1, K, a, b, c, b) - 2 * (OgQ(K, a, b, c, b) + OgQ(K, b, a, b, c)) + sign(K) * (OgQ(K, b, a, c, b) + OgQ(K, a, b, b, c))
def OX(a: Nat, i: Nat, c: Nat, k: Nat) -> Real:
    return sum(Ogc(K, a, b, c) * cgTr(K, Ol(a), Ol(b), Ol(c), i, k) for K in range(OnJ) for b in range(On())) - 2 * Olin(a, c) * cg(0, 0, Ol(a), Ol(c), i, k)
Oconst = sum((4 * OgQ(K, a, b, a, b) - 2 * sign(K) * OgQ(K, a, b, b, a)) * sum(cgTr(K, Ol(a), Ol(b), Ol(a), i, i) for i in range(2 * Ol(a) + 1))
    for K in range(OnJ) for a in range(On()) for b in range(On())) + sum(Olin(a, b) * Oy(a, b) for a in range(On()) for b in range(On())) + 0.00000000004 * sum(
    0 if Opos(0, K, a, b) + Opos(1, K, a, b) == 0 or Opos(0, K, c, d) + Opos(1, K, c, d) == 0 else abs(Og(0, K, a, b, c, d) - Og(1, K, a, b, c, d)) + abs(2 * Og(1, K, a, b, c, d))
    for a in range(On()) for b in range(On()) for c in range(On()) for d in range(On()) for K in range(OnJ))
def Oz(J: Nat, a: Nat, b: Nat, c: Nat, d: Nat) -> Real:
    return OgQ(J, a, b, c, d) + (sum(0 if Olive(a, c, K) == 0 or Olive(d, b, K) == 0 else
        cgA1(K, J, Ol(a), Ol(b), Ol(c), Ol(d)) * (Og(0, K, a, c, d, b) - Og(1, K, a, c, d, b)) for K in range(OnJ)) - sum(
        0 if Olive(a, d, K) == 0 or Olive(c, b, K) == 0 else cgA2(K, J, Ol(a), Ol(b), Ol(c), Ol(d)) * (2 * Og(1, K, a, d, c, b)) for K in range(OnJ)))
def Ow(J: Nat, k: Nat) -> Nat:
    return 1 if Opa(J, k) == Opb(J, k) else 2
def Ozd(J: Nat, k: Nat, m: Nat) -> Real:
    return Oz(J, Opa(J, k), Opb(J, k), Opa(J, m), Opb(J, m)) + Oz(J, Opb(J, k), Opa(J, k), Opb(J, m), Opa(J, m))
def Ozx(J: Nat, k: Nat, m: Nat) -> Real:
    return Oz(J, Opb(J, k), Opa(J, k), Opa(J, m), Opb(J, m)) + Oz(J, Opa(J, k), Opb(J, k), Opb(J, m), Opa(J, m))
def Ozz(J: Nat, s: Nat, k: Nat, m: Nat) -> Real:
    return Ozd(J, k, m) + Ozd(J, m, k) if s == 0 else Ozx(J, k, m) + Ozx(J, m, k)
@table(OnJ, 2, tnum(Ocmax()))
def Ozt(J: Nat, s: Nat, i: Nat) -> Real:
    return Ozz(J, s, thi(i), tlo(i)) if thi(i) < Ocnt(J) else 0
def OZ(J: Nat, s: Nat, k: Nat, m: Nat) -> Real:
    return (Ozt(J, 0, tri(k, m)) + sign(s) * Ozt(J, 1, tri(k, m))) * (Ow(J, k) * Ow(J, m)) / 8
assert all(Opa(J, k) < On() and Opb(J, k) < On() for J in range(OnJ) for k in range(Ocnt(J)))
assert all(cgOk(J, Ol(a), Ol(b)) == 0 or sum(Ow(J, k) * ((1 if Opa(J, k) == a and Opb(J, k) == b else 0) + (1 if Opb(J, k) == a and Opa(J, k) == b else 0))
    for k in range(Ocnt(J))) == 2 for J in range(OnJ) for a in range(On()) for b in range(On()))
assert sum((2 * (J // 2) + 1) * Ocnt(J) for J in range(OnJ)) <= 100000

# One-centre integrals of a fragment's inverse interaction.
def Oat() -> Nat: ...
def Obeta0() -> Real: ...
def Oamp0() -> Real: ...
def One() -> Nat: ...
def Osh(i: Nat) -> Nat: ...
def Olo(a: Nat) -> Nat: ...
def Olen(a: Nat) -> Nat: ...
def Oco(a: Nat, i: Nat) -> Real: ...
Obeta = exp(Obeta0())
Oamp = exp(Oamp0())
def Oex(i: Nat) -> Real:
    return max(bA(Osh(i)), 0.51 * Obeta)
def Obw(w: Nat) -> Real:
    return 0 if w == 0 else -Obeta
def Oc(w: Nat) -> Real:
    return 1 if w == 0 else 1 / Oamp
@table(tnum(One()), 2)
def Ope(p: Nat, w: Nat) -> Real:
    return Oex(thi(p)) + Oex(tlo(p)) + Obw(w)
@table(tnum(One()), 9, 5, 2, Vnk())
def OQf(q: Nat, n: Nat, k: Nat, w: Nat, j: Nat) -> Real:
    return VkC(j) * wkQ(Ope(q, w), VkT(j), n, k)
@table(tnum(One()), tnum(One()), 9, 2, Vnk())
def OPf(q: Nat, p: Nat, n: Nat, w: Nat, j: Nat) -> Real:
    return wkP(Ope(p, w) + Ope(q, w) * VkT(j) / (Ope(q, w) + VkT(j)), n)
@table(9, 5, tnum(One()), 9, tnum(One()))
def Obs(m: Nat, k: Nat, q: Nat, n: Nat, p: Nat) -> Real:
    return sum(Oc(w) * sum(OQf(q, m, k, w, j) * OPf(q, p, (n + m) // 2 - k, w, j) for j in range(Vnk())) for w in range(2)) if (n + m) % 2 == 0 and k < m // 2 + 1 else 0
def OH0(m: Nat, k: Nat, q: Nat, a: Nat, c: Nat) -> Real:
    n = Ol(a) + Ol(c)
    return sum(Oco(a, i) * sum(Oco(c, j) * Obs(m, k, q, n, tri(Olo(a) + i, Olo(c) + j)) for j in range(Olen(c)))
        for i in range(Olen(a))) if (n + m) % 2 == 0 and k < m // 2 + 1 else 0
@table(tnum(On()), 9, 5, tnum(One()))
def OH(x: Nat, m: Nat, k: Nat, q: Nat) -> Real:
    return OH0(m, k, q, thi(x), tlo(x))
def ORad0(x: Nat, k: Nat, b: Nat, d: Nat) -> Real:
    m = Ol(b) + Ol(d)
    return sum(Oco(b, i) * sum(Oco(d, j) * OH(x, m, k, tri(Olo(b) + i, Olo(d) + j)) for j in range(Olen(d)))
        for i in range(Olen(b))) if (Ol(thi(x)) + Ol(tlo(x)) + m) % 2 == 0 and k < m // 2 + 1 else 0
@table(tnum(On()), tnum(On()), 6)
def ORad(x: Nat, y: Nat, k: Nat) -> Real:
    return ORad0(x, k, thi(y), tlo(y))
assert all(sum(abs(ORad(tri(a, c), tri(b, d), k)) for k in range((Ol(b) + Ol(d)) // 2 + 1)) * wkEps <= 0.000000000001
    for a in range(On()) for b in range(On()) for c in range(On()) for d in range(On()))
def Or(J: Nat, a: Nat, b: Nat, c: Nat, d: Nat) -> Real:
    return sum(wkK(J, Ol(a), Ol(b), Ol(c), Ol(d), k) * ORad(tri(a, c), tri(b, d), k) for k in range((Ol(b) + Ol(d)) // 2 + 1))
@table(OnJ, 2, Ocmax(), Ocmax())
def OR(J: Nat, s: Nat, k: Nat, m: Nat) -> Real:
    return (Or(J, Opa(J, k), Opb(J, k), Opa(J, m), Opb(J, m)) + Or(J, Opb(J, k), Opa(J, k), Opb(J, m), Opa(J, m))
        + sign(s) * (Or(J, Opb(J, k), Opa(J, k), Opa(J, m), Opb(J, m)) + Or(J, Opa(J, k), Opb(J, k), Opb(J, m), Opa(J, m)))) / 4 + (
        0.0000001 if k == m else 0) if k < Ocnt(J) and m < Ocnt(J) else 0
@table(OnJ, 2, tnum(Ocmax()))
def OZt(J: Nat, s: Nat, i: Nat) -> Real:
    return OZ(J, s, thi(i), tlo(i))
def ORZ0(J: Nat, s: Nat, i: Nat, l: Nat) -> Real:
    return sum(OR(J, s, i, k) * OZt(J, s, tri(l, k)) for k in range(Ocnt(J)))
@table(OnJ, 2, Ocmax(), Ocmax())
def ORZ(J: Nat, s: Nat, i: Nat, l: Nat) -> Real:
    return ORZ0(J, s, i, l) if i < Ocnt(J) and l < Ocnt(J) else 0
def ORZR(J: Nat, s: Nat, i: Nat, j: Nat) -> Real:
    return sum(ORZ(J, s, i, l) * OR(J, s, j, l) for l in range(Ocnt(J)))
assert all(psd(Ocnt(J), lambda i, j: OR(J, s, i, j) - (2 * ORZR(J, s, i, j) if j < i else ORZR(J, s, i, j) + 0.000000001 if i == j else 0))
    for J in range(OnJ) for s in range(2))

# A sum of squares of pair operators.
def Bn() -> Nat: ...
def Bl0(a: Nat) -> Nat: ...
def Bpos(t: Nat, K: Nat, a: Nat, b: Nat) -> Nat: ...
def By(a: Nat, b: Nat) -> Real: ...
def Bcnt(J: Nat) -> Nat: ...
def Bcmax() -> Nat: ...
def Bpa(J: Nat, k: Nat) -> Nat: ...
def Bpb(J: Nat, k: Nat) -> Nat: ...
@table(Bn())
def Bl(a: Nat) -> Nat:
    return Bl0(a) % Bnl
@table(Bn(), Bn(), BnJ)
def Blive(a: Nat, b: Nat, K: Nat) -> Nat:
    return cgOk(K, Bl(a), Bl(b)) * (Bpos(0, K, a, b) + Bpos(1, K, a, b))
def Bg(t: Nat, K: Nat, a: Nat, b: Nat, c: Nat, d: Nat) -> Real:
    return gram(Bpos(t, K, a, b), Bpos(t, K, c, d))
def BgQ(K: Nat, a: Nat, b: Nat, c: Nat, d: Nat) -> Real:
    return Bg(2, K, a, b, c, d) + sign(1 if a < b else 0) * sign(1 if c < d else 0) * Bg(3, K, a, b, c, d)
@table(Bn(), Bn())
def Blin(a: Nat, b: Nat) -> Real:
    return sum(Bg(0, 0, a, b, c, d) * By(c, d) for c in range(Bn()) for d in range(Bn()))
@table(BnJ, Bn(), Bn(), Bn())
def Bgc(K: Nat, a: Nat, b: Nat, c: Nat) -> Real:
    return Bg(0, K, a, b, c, b) + 3 * Bg(1, K, a, b, c, b) - 2 * (BgQ(K, a, b, c, b) + BgQ(K, b, a, b, c)) + sign(K) * (BgQ(K, b, a, c, b) + BgQ(K, a, b, b, c))
def BX(a: Nat, i: Nat, c: Nat, k: Nat) -> Real:
    return sum(Bgc(K, a, b, c) * cgTr(K, Bl(a), Bl(b), Bl(c), i, k) for K in range(BnJ) for b in range(Bn())) - 2 * Blin(a, c) * cg(0, 0, Bl(a), Bl(c), i, k)
Bconst = sum((4 * BgQ(K, a, b, a, b) - 2 * sign(K) * BgQ(K, a, b, b, a)) * sum(cgTr(K, Bl(a), Bl(b), Bl(a), i, i) for i in range(2 * Bl(a) + 1))
    for K in range(BnJ) for a in range(Bn()) for b in range(Bn())) + sum(Blin(a, b) * By(a, b) for a in range(Bn()) for b in range(Bn())) + 0.00000000004 * sum(
    0 if Bpos(0, K, a, b) + Bpos(1, K, a, b) == 0 or Bpos(0, K, c, d) + Bpos(1, K, c, d) == 0 else abs(Bg(0, K, a, b, c, d) - Bg(1, K, a, b, c, d)) + abs(2 * Bg(1, K, a, b, c, d))
    for a in range(Bn()) for b in range(Bn()) for c in range(Bn()) for d in range(Bn()) for K in range(BnJ))
def Bz(J: Nat, a: Nat, b: Nat, c: Nat, d: Nat) -> Real:
    return BgQ(J, a, b, c, d) + (sum(0 if Blive(a, c, K) == 0 or Blive(d, b, K) == 0 else
        cgA1(K, J, Bl(a), Bl(b), Bl(c), Bl(d)) * (Bg(0, K, a, c, d, b) - Bg(1, K, a, c, d, b)) for K in range(BnJ)) - sum(
        0 if Blive(a, d, K) == 0 or Blive(c, b, K) == 0 else cgA2(K, J, Bl(a), Bl(b), Bl(c), Bl(d)) * (2 * Bg(1, K, a, d, c, b)) for K in range(BnJ)))
def Bw(J: Nat, k: Nat) -> Nat:
    return 1 if Bpa(J, k) == Bpb(J, k) else 2
def Bzd(J: Nat, k: Nat, m: Nat) -> Real:
    return Bz(J, Bpa(J, k), Bpb(J, k), Bpa(J, m), Bpb(J, m)) + Bz(J, Bpb(J, k), Bpa(J, k), Bpb(J, m), Bpa(J, m))
def Bzx(J: Nat, k: Nat, m: Nat) -> Real:
    return Bz(J, Bpb(J, k), Bpa(J, k), Bpa(J, m), Bpb(J, m)) + Bz(J, Bpa(J, k), Bpb(J, k), Bpb(J, m), Bpa(J, m))
def Bzz(J: Nat, s: Nat, k: Nat, m: Nat) -> Real:
    return Bzd(J, k, m) + Bzd(J, m, k) if s == 0 else Bzx(J, k, m) + Bzx(J, m, k)
@table(BnJ, 2, tnum(Bcmax()))
def Bzt(J: Nat, s: Nat, i: Nat) -> Real:
    return Bzz(J, s, thi(i), tlo(i)) if thi(i) < Bcnt(J) else 0
def BZ(J: Nat, s: Nat, k: Nat, m: Nat) -> Real:
    return (Bzt(J, 0, tri(k, m)) + sign(s) * Bzt(J, 1, tri(k, m))) * (Bw(J, k) * Bw(J, m)) / 8
assert all(Bpa(J, k) < Bn() and Bpb(J, k) < Bn() for J in range(BnJ) for k in range(Bcnt(J)))
assert all(cgOk(J, Bl(a), Bl(b)) == 0 or sum(Bw(J, k) * ((1 if Bpa(J, k) == a and Bpb(J, k) == b else 0) + (1 if Bpb(J, k) == a and Bpa(J, k) == b else 0))
    for k in range(Bcnt(J))) == 2 for J in range(BnJ) for a in range(Bn()) for b in range(Bn()))
assert sum((2 * (J // 2) + 1) * Bcnt(J) for J in range(BnJ)) <= 100000

# One-centre integrals of a fragment's inverse interaction.
def Bat() -> Nat: ...
def Bbeta0() -> Real: ...
def Bamp0() -> Real: ...
def Bne() -> Nat: ...
def Bsh(i: Nat) -> Nat: ...
def Blo(a: Nat) -> Nat: ...
def Blen(a: Nat) -> Nat: ...
def Bco(a: Nat, i: Nat) -> Real: ...
Bbeta = exp(Bbeta0())
Bamp = exp(Bamp0())
def Bex(i: Nat) -> Real:
    return max(bA(Bsh(i)), 0.51 * Bbeta)
def Bbw(w: Nat) -> Real:
    return 0 if w == 0 else -Bbeta
def Bc(w: Nat) -> Real:
    return 1 if w == 0 else 1 / Bamp
@table(tnum(Bne()), 2)
def Bpe(p: Nat, w: Nat) -> Real:
    return Bex(thi(p)) + Bex(tlo(p)) + Bbw(w)
@table(tnum(Bne()), 9, 5, 2, Vnk())
def BQf(q: Nat, n: Nat, k: Nat, w: Nat, j: Nat) -> Real:
    return VkC(j) * wkQ(Bpe(q, w), VkT(j), n, k)
@table(tnum(Bne()), tnum(Bne()), 9, 2, Vnk())
def BPf(q: Nat, p: Nat, n: Nat, w: Nat, j: Nat) -> Real:
    return wkP(Bpe(p, w) + Bpe(q, w) * VkT(j) / (Bpe(q, w) + VkT(j)), n)
@table(9, 5, tnum(Bne()), 9, tnum(Bne()))
def Bbs(m: Nat, k: Nat, q: Nat, n: Nat, p: Nat) -> Real:
    return sum(Bc(w) * sum(BQf(q, m, k, w, j) * BPf(q, p, (n + m) // 2 - k, w, j) for j in range(Vnk())) for w in range(2)) if (n + m) % 2 == 0 and k < m // 2 + 1 else 0
def BH0(m: Nat, k: Nat, q: Nat, a: Nat, c: Nat) -> Real:
    n = Bl(a) + Bl(c)
    return sum(Bco(a, i) * sum(Bco(c, j) * Bbs(m, k, q, n, tri(Blo(a) + i, Blo(c) + j)) for j in range(Blen(c)))
        for i in range(Blen(a))) if (n + m) % 2 == 0 and k < m // 2 + 1 else 0
@table(tnum(Bn()), 9, 5, tnum(Bne()))
def BH(x: Nat, m: Nat, k: Nat, q: Nat) -> Real:
    return BH0(m, k, q, thi(x), tlo(x))
def BRad0(x: Nat, k: Nat, b: Nat, d: Nat) -> Real:
    m = Bl(b) + Bl(d)
    return sum(Bco(b, i) * sum(Bco(d, j) * BH(x, m, k, tri(Blo(b) + i, Blo(d) + j)) for j in range(Blen(d)))
        for i in range(Blen(b))) if (Bl(thi(x)) + Bl(tlo(x)) + m) % 2 == 0 and k < m // 2 + 1 else 0
@table(tnum(Bn()), tnum(Bn()), 6)
def BRad(x: Nat, y: Nat, k: Nat) -> Real:
    return BRad0(x, k, thi(y), tlo(y))
assert all(sum(abs(BRad(tri(a, c), tri(b, d), k)) for k in range((Bl(b) + Bl(d)) // 2 + 1)) * wkEps <= 0.000000000001
    for a in range(Bn()) for b in range(Bn()) for c in range(Bn()) for d in range(Bn()))
def Br(J: Nat, a: Nat, b: Nat, c: Nat, d: Nat) -> Real:
    return sum(wkK(J, Bl(a), Bl(b), Bl(c), Bl(d), k) * BRad(tri(a, c), tri(b, d), k) for k in range((Bl(b) + Bl(d)) // 2 + 1))
@table(BnJ, 2, Bcmax(), Bcmax())
def BR(J: Nat, s: Nat, k: Nat, m: Nat) -> Real:
    return (Br(J, Bpa(J, k), Bpb(J, k), Bpa(J, m), Bpb(J, m)) + Br(J, Bpb(J, k), Bpa(J, k), Bpb(J, m), Bpa(J, m))
        + sign(s) * (Br(J, Bpb(J, k), Bpa(J, k), Bpa(J, m), Bpb(J, m)) + Br(J, Bpa(J, k), Bpb(J, k), Bpb(J, m), Bpa(J, m)))) / 4 + (
        0.0000001 if k == m else 0) if k < Bcnt(J) and m < Bcnt(J) else 0
@table(BnJ, 2, tnum(Bcmax()))
def BZt(J: Nat, s: Nat, i: Nat) -> Real:
    return BZ(J, s, thi(i), tlo(i))
def BRZ0(J: Nat, s: Nat, i: Nat, l: Nat) -> Real:
    return sum(BR(J, s, i, k) * BZt(J, s, tri(l, k)) for k in range(Bcnt(J)))
@table(BnJ, 2, Bcmax(), Bcmax())
def BRZ(J: Nat, s: Nat, i: Nat, l: Nat) -> Real:
    return BRZ0(J, s, i, l) if i < Bcnt(J) and l < Bcnt(J) else 0
def BRZR(J: Nat, s: Nat, i: Nat, j: Nat) -> Real:
    return sum(BRZ(J, s, i, l) * BR(J, s, j, l) for l in range(Bcnt(J)))
assert all(psd(Bcnt(J), lambda i, j: BR(J, s, i, j) - (2 * BRZR(J, s, i, j) if j < i else BRZR(J, s, i, j) + 0.000000001 if i == j else 0))
    for J in range(BnJ) for s in range(2))

# A sum of squares of pair operators.
def Vn() -> Nat: ...
def Vl0(a: Nat) -> Nat: ...
def Vpos(t: Nat, K: Nat, a: Nat, b: Nat) -> Nat: ...
def Vy(a: Nat, b: Nat) -> Real: ...
def Vcnt(J: Nat) -> Nat: ...
def Vcmax() -> Nat: ...
def Vpa(J: Nat, k: Nat) -> Nat: ...
def Vpb(J: Nat, k: Nat) -> Nat: ...
@table(Vn())
def Vl(a: Nat) -> Nat:
    return Vl0(a) % Vnl
@table(Vn(), Vn(), VnJ)
def Vlive(a: Nat, b: Nat, K: Nat) -> Nat:
    return cgOk(K, Vl(a), Vl(b)) * (Vpos(0, K, a, b) + Vpos(1, K, a, b))
def Vg(t: Nat, K: Nat, a: Nat, b: Nat, c: Nat, d: Nat) -> Real:
    return gram(Vpos(t, K, a, b), Vpos(t, K, c, d))
def VgQ(K: Nat, a: Nat, b: Nat, c: Nat, d: Nat) -> Real:
    return Vg(2, K, a, b, c, d) + sign(1 if a < b else 0) * sign(1 if c < d else 0) * Vg(3, K, a, b, c, d)
@table(Vn(), Vn())
def Vlin(a: Nat, b: Nat) -> Real:
    return sum(Vg(0, 0, a, b, c, d) * Vy(c, d) for c in range(Vn()) for d in range(Vn()))
@table(VnJ, Vn(), Vn(), Vn())
def Vgc(K: Nat, a: Nat, b: Nat, c: Nat) -> Real:
    return Vg(0, K, a, b, c, b) + 3 * Vg(1, K, a, b, c, b) - 2 * (VgQ(K, a, b, c, b) + VgQ(K, b, a, b, c)) + sign(K) * (VgQ(K, b, a, c, b) + VgQ(K, a, b, b, c))
def VX(a: Nat, i: Nat, c: Nat, k: Nat) -> Real:
    return sum(Vgc(K, a, b, c) * cgTr(K, Vl(a), Vl(b), Vl(c), i, k) for K in range(VnJ) for b in range(Vn())) - 2 * Vlin(a, c) * cg(0, 0, Vl(a), Vl(c), i, k)
Vconst = sum((4 * VgQ(K, a, b, a, b) - 2 * sign(K) * VgQ(K, a, b, b, a)) * sum(cgTr(K, Vl(a), Vl(b), Vl(a), i, i) for i in range(2 * Vl(a) + 1))
    for K in range(VnJ) for a in range(Vn()) for b in range(Vn())) + sum(Vlin(a, b) * Vy(a, b) for a in range(Vn()) for b in range(Vn())) + 0.00000000004 * sum(
    0 if Vpos(0, K, a, b) + Vpos(1, K, a, b) == 0 or Vpos(0, K, c, d) + Vpos(1, K, c, d) == 0 else abs(Vg(0, K, a, b, c, d) - Vg(1, K, a, b, c, d)) + abs(2 * Vg(1, K, a, b, c, d))
    for a in range(Vn()) for b in range(Vn()) for c in range(Vn()) for d in range(Vn()) for K in range(VnJ))
def Vz(J: Nat, a: Nat, b: Nat, c: Nat, d: Nat) -> Real:
    return VgQ(J, a, b, c, d) + (sum(0 if Vlive(a, c, K) == 0 or Vlive(d, b, K) == 0 else
        cgA1(K, J, Vl(a), Vl(b), Vl(c), Vl(d)) * (Vg(0, K, a, c, d, b) - Vg(1, K, a, c, d, b)) for K in range(VnJ)) - sum(
        0 if Vlive(a, d, K) == 0 or Vlive(c, b, K) == 0 else cgA2(K, J, Vl(a), Vl(b), Vl(c), Vl(d)) * (2 * Vg(1, K, a, d, c, b)) for K in range(VnJ)))
def Vw(J: Nat, k: Nat) -> Nat:
    return 1 if Vpa(J, k) == Vpb(J, k) else 2
def Vzd(J: Nat, k: Nat, m: Nat) -> Real:
    return Vz(J, Vpa(J, k), Vpb(J, k), Vpa(J, m), Vpb(J, m)) + Vz(J, Vpb(J, k), Vpa(J, k), Vpb(J, m), Vpa(J, m))
def Vzx(J: Nat, k: Nat, m: Nat) -> Real:
    return Vz(J, Vpb(J, k), Vpa(J, k), Vpa(J, m), Vpb(J, m)) + Vz(J, Vpa(J, k), Vpb(J, k), Vpb(J, m), Vpa(J, m))
def Vzz(J: Nat, s: Nat, k: Nat, m: Nat) -> Real:
    return Vzd(J, k, m) + Vzd(J, m, k) if s == 0 else Vzx(J, k, m) + Vzx(J, m, k)
@table(VnJ, 2, tnum(Vcmax()))
def Vzt(J: Nat, s: Nat, i: Nat) -> Real:
    return Vzz(J, s, thi(i), tlo(i)) if thi(i) < Vcnt(J) else 0
def VZ(J: Nat, s: Nat, k: Nat, m: Nat) -> Real:
    return (Vzt(J, 0, tri(k, m)) + sign(s) * Vzt(J, 1, tri(k, m))) * (Vw(J, k) * Vw(J, m)) / 8
assert all(Vpa(J, k) < Vn() and Vpb(J, k) < Vn() for J in range(VnJ) for k in range(Vcnt(J)))
assert all(cgOk(J, Vl(a), Vl(b)) == 0 or sum(Vw(J, k) * ((1 if Vpa(J, k) == a and Vpb(J, k) == b else 0) + (1 if Vpb(J, k) == a and Vpa(J, k) == b else 0))
    for k in range(Vcnt(J))) == 2 for J in range(VnJ) for a in range(Vn()) for b in range(Vn()))
assert sum((2 * (J // 2) + 1) * Vcnt(J) for J in range(VnJ)) <= 100000

# The valence fragment. Its matrices are bounded by matrices of whole numbers, which multiply faster.
def VuR0() -> Real: ...
def VuZ0() -> Real: ...
def VoR() -> Nat: ...
def VoZ() -> Nat: ...
VuR = VuR0()
VuZ = VuZ0()
Vm = Vcnt(0)
def Vr(J: Nat, a: Nat, b: Nat, c: Nat, d: Nat) -> Real:
    return Vmo4(a, c, b, d)
def VR(s: Nat, k: Nat, m: Nat) -> Real:
    return (Vr(0, Vpa(0, k), Vpb(0, k), Vpa(0, m), Vpb(0, m)) + Vr(0, Vpb(0, k), Vpa(0, k), Vpb(0, m), Vpa(0, m))
        + sign(s) * (Vr(0, Vpb(0, k), Vpa(0, k), Vpa(0, m), Vpb(0, m)) + Vr(0, Vpa(0, k), Vpb(0, k), Vpb(0, m), Vpa(0, m)))) / 4 + (0.0000001 if k == m else 0)
@table(2, tnum(Vm))
def VRw(s: Nat, i: Nat) -> Nat:
    return whole(28, VR(s, thi(i), tlo(i)) / VuR + VoR() + (30.4321 if thi(i) == tlo(i) else 0.5000123), 0, 134217728)
@table(2, tnum(Vm))
def VZw(s: Nat, i: Nat) -> Nat:
    return whole(25, VZ(0, s, thi(i), tlo(i)) / VuZ + VoZ() + (30.4321 if thi(i) == tlo(i) else 0.5000123), 0, 16777216)
@table(2 * Vm, Vm)
def VRn(i: Nat, j: Nat) -> Nat:
    return VRw(i % 2, tri(i // 2, j))
@table(2 * Vm, Vm)
def VZn(i: Nat, j: Nat) -> Nat:
    return VZw(i % 2, tri(i // 2, j))
@table(2 * Vm, Vm)
def VPn(i: Nat, l: Nat) -> Nat:
    j = 2 * l + i % 2
    return sum(VRn(i, k) * VZn(j, k) for k in range(Vm))
@table(2 * Vm)
def VRs(i: Nat) -> Real:
    return sum(real(VRn(i, k)) - VoR() for k in range(Vm))
@table(2 * Vm)
def VZs(i: Nat) -> Real:
    return sum(real(VZn(i, k)) for k in range(Vm))
@table(2 * Vm)
def VPs(i: Nat) -> Real:
    return sum(real(VPn(i, k)) for k in range(Vm))
@table(2, Vm)
def VQs(s: Nat, j: Nat) -> Real:
    return sum(VZs(2 * l + s) * (real(VRn(2 * j + s, l)) - VoR()) for l in range(Vm))
def VTn(i: Nat, j: Nat) -> Real:
    return (real(sum(VPn(i, l) // 4194304 // 4194304 * VRn(j, l) for l in range(Vm))) * 4194304
        + sum(VPn(i, l) // 4194304 % 4194304 * VRn(j, l) for l in range(Vm))) * 4194304 + sum(VPn(i, l) % 4194304 * VRn(j, l) for l in range(Vm))
def VT(s: Nat, i: Nat, j: Nat) -> Real:
    return VuR * VuZ * VuR * (VTn(2 * i + s, 2 * j + s) - VoR() * (VPs(2 * i + s) + VQs(s, j)) - VoZ() * VRs(2 * i + s) * VRs(2 * j + s))
def VRq(s: Nat, i: Nat, j: Nat) -> Real:
    return VuR * (real(VRn(2 * i + s, j)) - VoR())
def VZq(s: Nat, i: Nat, j: Nat) -> Real:
    return VuZ * (real(VZn(2 * i + s, j)) - VoZ())
assert all(psd(Vm, lambda i, j: VRq(s, i, j) - VR(s, i, j)) and psd(Vm, lambda i, j: VZq(s, i, j) - VZ(0, s, i, j)) for s in range(2))
assert all(psd(Vm, lambda i, j: VRq(s, i, j) - (2 * VT(s, i, j) if j < i else VT(s, i, j) + 0.000000001 if i == j else 0)) for s in range(2))
assert Vn() == Vnmo()
assert cg(0, 0, 0, 0, 0, 0) == 1

# The one-electron potential as Gaussians: a smooth part v, a tight part ut, and a weight.
def vN() -> Nat: ...
def vC(t: Nat) -> Real: ...
def vA0(t: Nat) -> Real: ...
def vAt(t: Nat) -> Nat: ...
def utN() -> Nat: ...
def utC0(t: Nat) -> Real: ...
def utA0(t: Nat) -> Real: ...
def utAt(t: Nat) -> Nat: ...
def omLog() -> Real: ...
def vA(t: Nat) -> Real:
    return abs(vA0(t))
def utA(t: Nat) -> Real:
    return abs(utA0(t))
def utC(t: Nat) -> Real:
    return abs(utC0(t))
omC = exp(omLog())
# Natural parameters: exp(-g(3) |x|^2 + 2 g(0..2).x - g(4)).
def natG(a: Real, A: Nat, k: Nat) -> Real:
    return a if k == 3 else a * (nucX(A, 0) ** 2 + nucX(A, 1) ** 2 + nucX(A, 2) ** 2) if k == 4 else a * nucX(A, k)
ItN = 1
def ItC(t: Nat) -> Real:
    return 1
def ItG(t: Nat, k: Nat) -> Real:
    return natG(0, 0, k)
WtN = 1
def WtC(t: Nat) -> Real:
    return omC
@table(1, 5)
def WtG(t: Nat, k: Nat) -> Real:
    return natG(-0.002, 1, k)
PtN = vN() + utN()
def PtC(t: Nat) -> Real:
    return vC(t) if t < vN() else -2 * utC(t - vN())
@table(PtN, 5)
def PtG(t: Nat, k: Nat) -> Real:
    return natG(vA(t), vAt(t), k) if t < vN() else natG(utA(t - vN()), utAt(t - vN()), k)
LtN = vN()
def LtC(t: Nat) -> Real:
    return omC * vC(t)
@table(LtN, 5)
def LtG(t: Nat, k: Nat) -> Real:
    return natG(-0.002, 1, k) + natG(vA(t), vAt(t), k)
QtN = tnum(vN())
def QtC(t: Nat) -> Real:
    return (1 if thi(t) == tlo(t) else real(2)) * (omC * vC(thi(t)) * vC(tlo(t)))
@table(QtN, 5)
def QtG(t: Nat, k: Nat) -> Real:
    return natG(-0.002, 1, k) + natG(vA(thi(t)), vAt(thi(t)), k) + natG(vA(tlo(t)), vAt(tlo(t)), k)
@table(bNs(), bNs(), 5)
def bG(s: Nat, r: Nat, k: Nat) -> Real:
    return natG(bA(s), bAt(s), k) + natG(bA(r), bAt(r), k)
@table(5, 5, 3, 8, 8)
def shift(A: Nat, B: Nat, k: Nat, n: Nat, i: Nat) -> Real:
    return (nucX(A, k) - nucX(B, k)) ** (n - i) * choose(n, i)
def bS(j: Nat) -> Nat: ...
def bX(j: Nat) -> Nat: ...
def pUp(x: Nat, s: Nat, d: Nat, k: Nat, j: Nat) -> Nat:
    return pE(x, s, j) + 2 * d if j == k else pE(x, s, j)

# Matrix elements of one of the potentials, from its moments on each pair of shells.
def ImRows() -> Nat: ...
def ImOff(s: Nat, r: Nat) -> Nat: ...
def ImS(i: Nat, k: Nat) -> Nat: ...
def IpRows() -> Nat: ...
def IpOff(s: Nat, r: Nat) -> Nat: ...
def IpS(i: Nat, k: Nat) -> Nat: ...
def IoRows() -> Nat: ...
def IoOff(s: Nat, r: Nat) -> Nat: ...
def IoS(i: Nat, k: Nat) -> Nat: ...
def Ipf0(s: Nat, r: Nat, t: Nat) -> Real:
    return ItC(t) * (exp(((bG(s, r, 0) + ItG(t, 0)) ** 2 + (bG(s, r, 1) + ItG(t, 1)) ** 2 + (bG(s, r, 2) + ItG(t, 2)) ** 2) / (bG(s, r, 3) + ItG(t, 3))
        - (bG(s, r, 4) + ItG(t, 4))) * sqrt(pi / (bG(s, r, 3) + ItG(t, 3))) ** 3)
@table(IpRows(), ItN)
def Ipf(i: Nat, t: Nat) -> Real:
    return Ipf0(IpS(i, 0), IpS(i, 1), t)
def Im0(s: Nat, r: Nat, n: Nat, k: Nat, t: Nat) -> Real:
    p = bG(s, r, 3) + ItG(t, 3)
    return mom(n, 1 / (2 * p), (bG(s, r, k) + ItG(t, k)) / p - nucX(bAt(s), k))
@table(ImRows(), 3, ItN)
def Im1(i: Nat, k: Nat, t: Nat) -> Real:
    return Im0(ImS(i, 0), ImS(i, 1), i - ImOff(ImS(i, 0), ImS(i, 1)), k, t)
def Imm(x: Real, i: Nat, n: Nat, k: Nat, t: Nat) -> Real:
    return x if n == 0 else x * Im1(i + n, k, t)
def Ihas(s: Nat, r: Nat, n: Nat) -> Nat:
    return 1 if n == 0 or (ImS(ImOff(s, r) + n, 0) == s and ImS(ImOff(s, r) + n, 1) == r) else 0
def IMom0(s: Nat, r: Nat, a: Nat, b: Nat, c: Nat) -> Real:
    i = ImOff(s, r)
    j = IpOff(s, r)
    return (sum(Imm(Imm(Imm(Ipf(j, t), i, a, 0, t), i, b, 1, t), i, c, 2, t) for t in range(ItN))
        if IpS(j, 0) == s and IpS(j, 1) == r and Ihas(s, r, a) == 1 and Ihas(s, r, b) == 1 and Ihas(s, r, c) == 1 else
        sum(Ipf0(s, r, t) * Im0(s, r, a, 0, t) * Im0(s, r, b, 1, t) * Im0(s, r, c, 2, t) for t in range(ItN)))
@table(IoRows())
def IMomt(i: Nat) -> Real:
    j = i - IoOff(IoS(i, 0), IoS(i, 1))
    return IMom0(IoS(i, 0), IoS(i, 1), hT(j, 0), hT(j, 1), hT(j, 2))
def IMom(s: Nat, r: Nat, a: Nat, b: Nat, c: Nat) -> Real:
    j = hPos(a, b, c)
    i = IoOff(s, r) + j
    return IMomt(i) if IoS(i, 0) == s and IoS(i, 1) == r and hT(j, 0) == a and hT(j, 1) == b and hT(j, 2) == c else IMom0(s, r, a, b, c)
def Iraw(s: Nat, r: Nat, a: Nat, b: Nat, c: Nat, d: Nat, e: Nat, f: Nat) -> Real:
    return IMom(s, r, a + d, b + e, c + f) if bAt(r) == bAt(s) else sum(shift(bAt(s), bAt(r), 0, d, t) * sum(shift(bAt(s), bAt(r), 1, e, u) * sum(
        shift(bAt(s), bAt(r), 2, f, v) * IMom(s, r, a + t, b + u, c + v) for v in range(f + 1)) for u in range(e + 1)) for t in range(d + 1))
def Iel0(i: Nat, d: Nat, j: Nat, e: Nat) -> Real:
    x = bX(i)
    y = bX(j)
    return sum(pC(x, s) * sum(pC(y, r) * sum(Iraw(bS(i), bS(j), pUp(x, s, d, k, 0), pUp(x, s, d, k, 1), pUp(x, s, d, k, 2),
        pUp(y, r, e, m, 0), pUp(y, r, e, m, 1), pUp(y, r, e, m, 2)) for k in range(2 * d + 1) for m in range(2 * e + 1)) for r in range(pN(y))) for s in range(pN(x)))
def Iel(i: Nat, d: Nat, j: Nat, e: Nat) -> Real:
    return Iel0(j, e, i, d) if bS(i) < bS(j) else Iel0(i, d, j, e)

# Matrix elements of one of the potentials, from its moments on each pair of shells.
def WmRows() -> Nat: ...
def WmOff(s: Nat, r: Nat) -> Nat: ...
def WmS(i: Nat, k: Nat) -> Nat: ...
def WpRows() -> Nat: ...
def WpOff(s: Nat, r: Nat) -> Nat: ...
def WpS(i: Nat, k: Nat) -> Nat: ...
def WoRows() -> Nat: ...
def WoOff(s: Nat, r: Nat) -> Nat: ...
def WoS(i: Nat, k: Nat) -> Nat: ...
def Wpf0(s: Nat, r: Nat, t: Nat) -> Real:
    return WtC(t) * (exp(((bG(s, r, 0) + WtG(t, 0)) ** 2 + (bG(s, r, 1) + WtG(t, 1)) ** 2 + (bG(s, r, 2) + WtG(t, 2)) ** 2) / (bG(s, r, 3) + WtG(t, 3))
        - (bG(s, r, 4) + WtG(t, 4))) * sqrt(pi / (bG(s, r, 3) + WtG(t, 3))) ** 3)
@table(WpRows(), WtN)
def Wpf(i: Nat, t: Nat) -> Real:
    return Wpf0(WpS(i, 0), WpS(i, 1), t)
def Wm0(s: Nat, r: Nat, n: Nat, k: Nat, t: Nat) -> Real:
    p = bG(s, r, 3) + WtG(t, 3)
    return mom(n, 1 / (2 * p), (bG(s, r, k) + WtG(t, k)) / p - nucX(bAt(s), k))
@table(WmRows(), 3, WtN)
def Wm1(i: Nat, k: Nat, t: Nat) -> Real:
    return Wm0(WmS(i, 0), WmS(i, 1), i - WmOff(WmS(i, 0), WmS(i, 1)), k, t)
def Wmm(x: Real, i: Nat, n: Nat, k: Nat, t: Nat) -> Real:
    return x if n == 0 else x * Wm1(i + n, k, t)
def Whas(s: Nat, r: Nat, n: Nat) -> Nat:
    return 1 if n == 0 or (WmS(WmOff(s, r) + n, 0) == s and WmS(WmOff(s, r) + n, 1) == r) else 0
def WMom0(s: Nat, r: Nat, a: Nat, b: Nat, c: Nat) -> Real:
    i = WmOff(s, r)
    j = WpOff(s, r)
    return (sum(Wmm(Wmm(Wmm(Wpf(j, t), i, a, 0, t), i, b, 1, t), i, c, 2, t) for t in range(WtN))
        if WpS(j, 0) == s and WpS(j, 1) == r and Whas(s, r, a) == 1 and Whas(s, r, b) == 1 and Whas(s, r, c) == 1 else
        sum(Wpf0(s, r, t) * Wm0(s, r, a, 0, t) * Wm0(s, r, b, 1, t) * Wm0(s, r, c, 2, t) for t in range(WtN)))
@table(WoRows())
def WMomt(i: Nat) -> Real:
    j = i - WoOff(WoS(i, 0), WoS(i, 1))
    return WMom0(WoS(i, 0), WoS(i, 1), hT(j, 0), hT(j, 1), hT(j, 2))
def WMom(s: Nat, r: Nat, a: Nat, b: Nat, c: Nat) -> Real:
    j = hPos(a, b, c)
    i = WoOff(s, r) + j
    return WMomt(i) if WoS(i, 0) == s and WoS(i, 1) == r and hT(j, 0) == a and hT(j, 1) == b and hT(j, 2) == c else WMom0(s, r, a, b, c)
def Wraw(s: Nat, r: Nat, a: Nat, b: Nat, c: Nat, d: Nat, e: Nat, f: Nat) -> Real:
    return WMom(s, r, a + d, b + e, c + f) if bAt(r) == bAt(s) else sum(shift(bAt(s), bAt(r), 0, d, t) * sum(shift(bAt(s), bAt(r), 1, e, u) * sum(
        shift(bAt(s), bAt(r), 2, f, v) * WMom(s, r, a + t, b + u, c + v) for v in range(f + 1)) for u in range(e + 1)) for t in range(d + 1))
def Wel0(i: Nat, d: Nat, j: Nat, e: Nat) -> Real:
    x = bX(i)
    y = bX(j)
    return sum(pC(x, s) * sum(pC(y, r) * sum(Wraw(bS(i), bS(j), pUp(x, s, d, k, 0), pUp(x, s, d, k, 1), pUp(x, s, d, k, 2),
        pUp(y, r, e, m, 0), pUp(y, r, e, m, 1), pUp(y, r, e, m, 2)) for k in range(2 * d + 1) for m in range(2 * e + 1)) for r in range(pN(y))) for s in range(pN(x)))
def Wel(i: Nat, d: Nat, j: Nat, e: Nat) -> Real:
    return Wel0(j, e, i, d) if bS(i) < bS(j) else Wel0(i, d, j, e)

# Matrix elements of one of the potentials, from its moments on each pair of shells.
def PmRows() -> Nat: ...
def PmOff(s: Nat, r: Nat) -> Nat: ...
def PmS(i: Nat, k: Nat) -> Nat: ...
def PpRows() -> Nat: ...
def PpOff(s: Nat, r: Nat) -> Nat: ...
def PpS(i: Nat, k: Nat) -> Nat: ...
def PoRows() -> Nat: ...
def PoOff(s: Nat, r: Nat) -> Nat: ...
def PoS(i: Nat, k: Nat) -> Nat: ...
def Ppf0(s: Nat, r: Nat, t: Nat) -> Real:
    return PtC(t) * (exp(((bG(s, r, 0) + PtG(t, 0)) ** 2 + (bG(s, r, 1) + PtG(t, 1)) ** 2 + (bG(s, r, 2) + PtG(t, 2)) ** 2) / (bG(s, r, 3) + PtG(t, 3))
        - (bG(s, r, 4) + PtG(t, 4))) * sqrt(pi / (bG(s, r, 3) + PtG(t, 3))) ** 3)
@table(PpRows(), PtN)
def Ppf(i: Nat, t: Nat) -> Real:
    return Ppf0(PpS(i, 0), PpS(i, 1), t)
def Pm0(s: Nat, r: Nat, n: Nat, k: Nat, t: Nat) -> Real:
    p = bG(s, r, 3) + PtG(t, 3)
    return mom(n, 1 / (2 * p), (bG(s, r, k) + PtG(t, k)) / p - nucX(bAt(s), k))
@table(PmRows(), 3, PtN)
def Pm1(i: Nat, k: Nat, t: Nat) -> Real:
    return Pm0(PmS(i, 0), PmS(i, 1), i - PmOff(PmS(i, 0), PmS(i, 1)), k, t)
def Pmm(x: Real, i: Nat, n: Nat, k: Nat, t: Nat) -> Real:
    return x if n == 0 else x * Pm1(i + n, k, t)
def Phas(s: Nat, r: Nat, n: Nat) -> Nat:
    return 1 if n == 0 or (PmS(PmOff(s, r) + n, 0) == s and PmS(PmOff(s, r) + n, 1) == r) else 0
def PMom0(s: Nat, r: Nat, a: Nat, b: Nat, c: Nat) -> Real:
    i = PmOff(s, r)
    j = PpOff(s, r)
    return (sum(Pmm(Pmm(Pmm(Ppf(j, t), i, a, 0, t), i, b, 1, t), i, c, 2, t) for t in range(PtN))
        if PpS(j, 0) == s and PpS(j, 1) == r and Phas(s, r, a) == 1 and Phas(s, r, b) == 1 and Phas(s, r, c) == 1 else
        sum(Ppf0(s, r, t) * Pm0(s, r, a, 0, t) * Pm0(s, r, b, 1, t) * Pm0(s, r, c, 2, t) for t in range(PtN)))
@table(PoRows())
def PMomt(i: Nat) -> Real:
    j = i - PoOff(PoS(i, 0), PoS(i, 1))
    return PMom0(PoS(i, 0), PoS(i, 1), hT(j, 0), hT(j, 1), hT(j, 2))
def PMom(s: Nat, r: Nat, a: Nat, b: Nat, c: Nat) -> Real:
    j = hPos(a, b, c)
    i = PoOff(s, r) + j
    return PMomt(i) if PoS(i, 0) == s and PoS(i, 1) == r and hT(j, 0) == a and hT(j, 1) == b and hT(j, 2) == c else PMom0(s, r, a, b, c)
def Praw(s: Nat, r: Nat, a: Nat, b: Nat, c: Nat, d: Nat, e: Nat, f: Nat) -> Real:
    return PMom(s, r, a + d, b + e, c + f) if bAt(r) == bAt(s) else sum(shift(bAt(s), bAt(r), 0, d, t) * sum(shift(bAt(s), bAt(r), 1, e, u) * sum(
        shift(bAt(s), bAt(r), 2, f, v) * PMom(s, r, a + t, b + u, c + v) for v in range(f + 1)) for u in range(e + 1)) for t in range(d + 1))
def Pel0(i: Nat, d: Nat, j: Nat, e: Nat) -> Real:
    x = bX(i)
    y = bX(j)
    return sum(pC(x, s) * sum(pC(y, r) * sum(Praw(bS(i), bS(j), pUp(x, s, d, k, 0), pUp(x, s, d, k, 1), pUp(x, s, d, k, 2),
        pUp(y, r, e, m, 0), pUp(y, r, e, m, 1), pUp(y, r, e, m, 2)) for k in range(2 * d + 1) for m in range(2 * e + 1)) for r in range(pN(y))) for s in range(pN(x)))
def Pel(i: Nat, d: Nat, j: Nat, e: Nat) -> Real:
    return Pel0(j, e, i, d) if bS(i) < bS(j) else Pel0(i, d, j, e)

# Matrix elements of one of the potentials, from its moments on each pair of shells.
def LmRows() -> Nat: ...
def LmOff(s: Nat, r: Nat) -> Nat: ...
def LmS(i: Nat, k: Nat) -> Nat: ...
def LpRows() -> Nat: ...
def LpOff(s: Nat, r: Nat) -> Nat: ...
def LpS(i: Nat, k: Nat) -> Nat: ...
def LoRows() -> Nat: ...
def LoOff(s: Nat, r: Nat) -> Nat: ...
def LoS(i: Nat, k: Nat) -> Nat: ...
def Lpf0(s: Nat, r: Nat, t: Nat) -> Real:
    return LtC(t) * (exp(((bG(s, r, 0) + LtG(t, 0)) ** 2 + (bG(s, r, 1) + LtG(t, 1)) ** 2 + (bG(s, r, 2) + LtG(t, 2)) ** 2) / (bG(s, r, 3) + LtG(t, 3))
        - (bG(s, r, 4) + LtG(t, 4))) * sqrt(pi / (bG(s, r, 3) + LtG(t, 3))) ** 3)
@table(LpRows(), LtN)
def Lpf(i: Nat, t: Nat) -> Real:
    return Lpf0(LpS(i, 0), LpS(i, 1), t)
def Lm0(s: Nat, r: Nat, n: Nat, k: Nat, t: Nat) -> Real:
    p = bG(s, r, 3) + LtG(t, 3)
    return mom(n, 1 / (2 * p), (bG(s, r, k) + LtG(t, k)) / p - nucX(bAt(s), k))
@table(LmRows(), 3, LtN)
def Lm1(i: Nat, k: Nat, t: Nat) -> Real:
    return Lm0(LmS(i, 0), LmS(i, 1), i - LmOff(LmS(i, 0), LmS(i, 1)), k, t)
def Lmm(x: Real, i: Nat, n: Nat, k: Nat, t: Nat) -> Real:
    return x if n == 0 else x * Lm1(i + n, k, t)
def Lhas(s: Nat, r: Nat, n: Nat) -> Nat:
    return 1 if n == 0 or (LmS(LmOff(s, r) + n, 0) == s and LmS(LmOff(s, r) + n, 1) == r) else 0
def LMom0(s: Nat, r: Nat, a: Nat, b: Nat, c: Nat) -> Real:
    i = LmOff(s, r)
    j = LpOff(s, r)
    return (sum(Lmm(Lmm(Lmm(Lpf(j, t), i, a, 0, t), i, b, 1, t), i, c, 2, t) for t in range(LtN))
        if LpS(j, 0) == s and LpS(j, 1) == r and Lhas(s, r, a) == 1 and Lhas(s, r, b) == 1 and Lhas(s, r, c) == 1 else
        sum(Lpf0(s, r, t) * Lm0(s, r, a, 0, t) * Lm0(s, r, b, 1, t) * Lm0(s, r, c, 2, t) for t in range(LtN)))
@table(LoRows())
def LMomt(i: Nat) -> Real:
    j = i - LoOff(LoS(i, 0), LoS(i, 1))
    return LMom0(LoS(i, 0), LoS(i, 1), hT(j, 0), hT(j, 1), hT(j, 2))
def LMom(s: Nat, r: Nat, a: Nat, b: Nat, c: Nat) -> Real:
    j = hPos(a, b, c)
    i = LoOff(s, r) + j
    return LMomt(i) if LoS(i, 0) == s and LoS(i, 1) == r and hT(j, 0) == a and hT(j, 1) == b and hT(j, 2) == c else LMom0(s, r, a, b, c)
def Lraw(s: Nat, r: Nat, a: Nat, b: Nat, c: Nat, d: Nat, e: Nat, f: Nat) -> Real:
    return LMom(s, r, a + d, b + e, c + f) if bAt(r) == bAt(s) else sum(shift(bAt(s), bAt(r), 0, d, t) * sum(shift(bAt(s), bAt(r), 1, e, u) * sum(
        shift(bAt(s), bAt(r), 2, f, v) * LMom(s, r, a + t, b + u, c + v) for v in range(f + 1)) for u in range(e + 1)) for t in range(d + 1))
def Lel0(i: Nat, d: Nat, j: Nat, e: Nat) -> Real:
    x = bX(i)
    y = bX(j)
    return sum(pC(x, s) * sum(pC(y, r) * sum(Lraw(bS(i), bS(j), pUp(x, s, d, k, 0), pUp(x, s, d, k, 1), pUp(x, s, d, k, 2),
        pUp(y, r, e, m, 0), pUp(y, r, e, m, 1), pUp(y, r, e, m, 2)) for k in range(2 * d + 1) for m in range(2 * e + 1)) for r in range(pN(y))) for s in range(pN(x)))
def Lel(i: Nat, d: Nat, j: Nat, e: Nat) -> Real:
    return Lel0(j, e, i, d) if bS(i) < bS(j) else Lel0(i, d, j, e)

# Matrix elements of one of the potentials, from its moments on each pair of shells.
def QmRows() -> Nat: ...
def QmOff(s: Nat, r: Nat) -> Nat: ...
def QmS(i: Nat, k: Nat) -> Nat: ...
def QpRows() -> Nat: ...
def QpOff(s: Nat, r: Nat) -> Nat: ...
def QpS(i: Nat, k: Nat) -> Nat: ...
def QoRows() -> Nat: ...
def QoOff(s: Nat, r: Nat) -> Nat: ...
def QoS(i: Nat, k: Nat) -> Nat: ...
def Qpf0(s: Nat, r: Nat, t: Nat) -> Real:
    return QtC(t) * (exp(((bG(s, r, 0) + QtG(t, 0)) ** 2 + (bG(s, r, 1) + QtG(t, 1)) ** 2 + (bG(s, r, 2) + QtG(t, 2)) ** 2) / (bG(s, r, 3) + QtG(t, 3))
        - (bG(s, r, 4) + QtG(t, 4))) * sqrt(pi / (bG(s, r, 3) + QtG(t, 3))) ** 3)
@table(QpRows(), QtN)
def Qpf(i: Nat, t: Nat) -> Real:
    return Qpf0(QpS(i, 0), QpS(i, 1), t)
def Qm0(s: Nat, r: Nat, n: Nat, k: Nat, t: Nat) -> Real:
    p = bG(s, r, 3) + QtG(t, 3)
    return mom(n, 1 / (2 * p), (bG(s, r, k) + QtG(t, k)) / p - nucX(bAt(s), k))
@table(QmRows(), 3, QtN)
def Qm1(i: Nat, k: Nat, t: Nat) -> Real:
    return Qm0(QmS(i, 0), QmS(i, 1), i - QmOff(QmS(i, 0), QmS(i, 1)), k, t)
def Qmm(x: Real, i: Nat, n: Nat, k: Nat, t: Nat) -> Real:
    return x if n == 0 else x * Qm1(i + n, k, t)
def Qhas(s: Nat, r: Nat, n: Nat) -> Nat:
    return 1 if n == 0 or (QmS(QmOff(s, r) + n, 0) == s and QmS(QmOff(s, r) + n, 1) == r) else 0
def QMom0(s: Nat, r: Nat, a: Nat, b: Nat, c: Nat) -> Real:
    i = QmOff(s, r)
    j = QpOff(s, r)
    return (sum(Qmm(Qmm(Qmm(Qpf(j, t), i, a, 0, t), i, b, 1, t), i, c, 2, t) for t in range(QtN))
        if QpS(j, 0) == s and QpS(j, 1) == r and Qhas(s, r, a) == 1 and Qhas(s, r, b) == 1 and Qhas(s, r, c) == 1 else
        sum(Qpf0(s, r, t) * Qm0(s, r, a, 0, t) * Qm0(s, r, b, 1, t) * Qm0(s, r, c, 2, t) for t in range(QtN)))
@table(QoRows())
def QMomt(i: Nat) -> Real:
    j = i - QoOff(QoS(i, 0), QoS(i, 1))
    return QMom0(QoS(i, 0), QoS(i, 1), hT(j, 0), hT(j, 1), hT(j, 2))
def QMom(s: Nat, r: Nat, a: Nat, b: Nat, c: Nat) -> Real:
    j = hPos(a, b, c)
    i = QoOff(s, r) + j
    return QMomt(i) if QoS(i, 0) == s and QoS(i, 1) == r and hT(j, 0) == a and hT(j, 1) == b and hT(j, 2) == c else QMom0(s, r, a, b, c)
def Qraw(s: Nat, r: Nat, a: Nat, b: Nat, c: Nat, d: Nat, e: Nat, f: Nat) -> Real:
    return QMom(s, r, a + d, b + e, c + f) if bAt(r) == bAt(s) else sum(shift(bAt(s), bAt(r), 0, d, t) * sum(shift(bAt(s), bAt(r), 1, e, u) * sum(
        shift(bAt(s), bAt(r), 2, f, v) * QMom(s, r, a + t, b + u, c + v) for v in range(f + 1)) for u in range(e + 1)) for t in range(d + 1))
def Qel0(i: Nat, d: Nat, j: Nat, e: Nat) -> Real:
    x = bX(i)
    y = bX(j)
    return sum(pC(x, s) * sum(pC(y, r) * sum(Qraw(bS(i), bS(j), pUp(x, s, d, k, 0), pUp(x, s, d, k, 1), pUp(x, s, d, k, 2),
        pUp(y, r, e, m, 0), pUp(y, r, e, m, 1), pUp(y, r, e, m, 2)) for k in range(2 * d + 1) for m in range(2 * e + 1)) for r in range(pN(y))) for s in range(pN(x)))
def Qel(i: Nat, d: Nat, j: Nat, e: Nat) -> Real:
    return Qel0(j, e, i, d) if bS(i) < bS(j) else Qel0(i, d, j, e)

# Functionals: constraints, then the atoms' orbitals, then the valence orbitals.
def bU() -> Nat: ...
def bP() -> Nat: ...
def eZ() -> Nat: ...
def eV() -> Nat: ...
def zN() -> Nat: ...
def zJ(i: Nat) -> Nat: ...
def eN0(e: Nat) -> Nat: ...
def eI0(e: Nat, i: Nat) -> Nat: ...
def eC0(e: Nat, i: Nat) -> Real: ...
def VJ(a: Nat, t: Nat) -> Nat: ...
def uU(e: Nat, j: Nat) -> Real: ...
def uF(e: Nat, g: Nat) -> Real: ...
eM = eV() + Vnmo()
bN = bU() + bP()
@table(Vnmo(), bP())
def VeS(q: Nat, i: Nat) -> Real:
    return sum(VmoC(q, s) * sum(VaoC(VmoI(q, s), t) if VJ(VmoI(q, s), t) == i else 0 for t in range(VaoN(VmoI(q, s)))) for s in range(VmoN(q)))
def eN(e: Nat) -> Nat:
    return (zN() if e < eZ() else eN0(e)) if e < eV() else bP()
def eI(e: Nat, i: Nat) -> Nat:
    return (zJ(i) if e < eZ() else eI0(e, i)) if e < eV() else bU() + i
@table(Vnmo(), bP())
def VeC(p: Nat, i: Nat) -> Real:
    return sum(VC(p, q) * VeS(q, i) for q in range(Vnmo()))
def eC(e: Nat, i: Nat) -> Real:
    return eC0(e, i) if e < eV() else VeC(e - eV(), i)
assert all(VJ(a, t) < bP() and bLog(bS(bU() + VJ(a, t))) == VshLog(VaoS(a, t)) and bAt(bS(bU() + VJ(a, t))) == VshAt(VaoS(a, t))
    and pN(bX(bU() + VJ(a, t))) == 1 and pC(bX(bU() + VJ(a, t)), 0) == 1 and all(pE(bX(bU() + VJ(a, t)), 0, k) == VaoL(a, t, k) for k in range(3))
    for a in range(Vnao()) for t in range(VaoN(a)))
assert all(bX(j) < 37 for j in range(bU()))
assert eZ() <= eV()
@table(bU(), 2)
def tc(j: Nat, d: Nat) -> Real:
    return bA(bS(j)) * (2 * real(pL(bX(j))) + 3) if d == 0 else -2 * bA(bS(j)) ** 2
@table(tnum(bN))
def oneS(i: Nat) -> Real:
    return Iel(thi(i), 0, tlo(i), 0)
@table(tnum(bN))
def oneC(i: Nat) -> Real:
    return Wel(thi(i), 0, tlo(i), 0)
@table(tnum(bN))
def oneL(i: Nat) -> Real:
    return Lel(thi(i), 0, tlo(i), 0)
def oneH0(i: Nat, j: Nat) -> Real:
    return sum(tc(i, d) * Iel(i, d, j, 0) for d in range(2)) + Pel(i, 0, j, 0) - (sum(tc(i, d) * sum(tc(j, e) * Wel(i, d, j, e) for e in range(2)) for d in range(2))
        + sum(tc(i, d) * Lel(i, d, j, 0) for d in range(2)) + sum(tc(j, d) * Lel(i, 0, j, d) for d in range(2)) + Qel(i, 0, j, 0))
@table(tnum(bU()))
def oneH(i: Nat) -> Real:
    return oneH0(thi(i), tlo(i))
@table(bU(), bU())
def oneHf(i: Nat, j: Nat) -> Real:
    return oneH(tri(i, j))
@table(bU(), bN)
def oneB(i: Nat, j: Nat) -> Real:
    return sum(tc(i, d) * Wel(i, d, j, 0) for d in range(2)) + oneL(tri(i, j)) - oneS(tri(i, j))
@table(bU(), eM)
def oneBl(j: Nat, e: Nat) -> Real:
    return sum(eC(e, i) * oneB(j, eI(e, i)) for i in range(eN(e)))
@table(eM, bN)
def oneSl(e: Nat, j: Nat) -> Real:
    return sum(eC(e, i) * oneS(tri(j, eI(e, i))) for i in range(eN(e)))
@table(eM, bN)
def oneCl(e: Nat, j: Nat) -> Real:
    return sum(eC(e, i) * oneC(tri(j, eI(e, i))) for i in range(eN(e)))
@table(eM, eM)
def oneSe(e: Nat, g: Nat) -> Real:
    return sum(eC(e, i) * oneSl(g, eI(e, i)) for i in range(eN(e)))
@table(eM, eM)
def oneCe(e: Nat, g: Nat) -> Real:
    return sum(eC(e, i) * oneCl(g, eI(e, i)) for i in range(eN(e)))
@table(eM, bU())
def oneP1(e: Nat, i: Nat) -> Real:
    return sum(oneHf(i, j) * uU(e, j) for j in range(bU())) + 2 * sum(oneBl(i, g) * uF(e, g) for g in range(eM))
@table(eM, eM)
def oneP2(e: Nat, i: Nat) -> Real:
    return sum(oneCe(i, g) * uF(e, g) for g in range(eM))
@table(eM, eZ())
def oneD(e: Nat, k: Nat) -> Real:
    return (real(1) if e == k else 0) - sum(uU(e, j) * oneSl(k, j) for j in range(bU()))
@table(eM, eM)
def oneM(e: Nat, g: Nat) -> Real:
    return (sum(uU(e, i) * oneP1(g, i) for i in range(bU())) - sum(uF(e, i) * oneP2(g, i) for i in range(eM)) + 2 * uF(e, g)
        - 5000 * sum(oneD(e, k) * oneD(g, k) for k in range(eZ())))

# A rough bound on the one-electron operator, from weighted oscillators and the free resolvent.
def rN() -> Nat: ...
def rLev() -> Nat: ...
def rTop() -> Nat: ...
def rW0(s: Nat) -> Real: ...
def rOm0(s: Nat) -> Real: ...
def rGa0(s: Nat) -> Real: ...
def rAt0(s: Nat) -> Nat: ...
def rDeg(s: Nat) -> Nat: ...
def rSh(s: Nat) -> Nat: ...
def rM(A: Nat) -> Real: ...
def rKap() -> Real: ...
def hN() -> Nat: ...
def hC0(t: Nat) -> Real: ...
def hB0(t: Nat) -> Real: ...
def hDelta0() -> Real: ...
def fN() -> Nat: ...
def fS(f: Nat) -> Nat: ...
def fD(f: Nat) -> Nat: ...
def fPos(s: Nat, n: Nat) -> Nat: ...
def oN() -> Nat: ...
def oR(o: Nat) -> Nat: ...
def oM(o: Nat, k: Nat) -> Nat: ...
def zR(i: Nat) -> Nat: ...
def rW(s: Nat) -> Real:
    return abs(rW0(s))
def rOm(s: Nat) -> Real:
    return exp(rOm0(s))
def rGa(s: Nat) -> Real:
    return exp(rGa0(s))
@table(rN())
def rA(s: Nat) -> Real:
    return rOm(s) / 2 + rGa(s) / 2 if s < rLev() else bA(rSh(s))
def rAt(s: Nat) -> Nat:
    return rAt0(s) if s < rLev() else bAt(rSh(s))
def rE(s: Nat) -> Real:
    return rOm(s) * (rDeg(s) + 1.5) - 1.5 * rGa(s)
def rQ(s: Nat) -> Real:
    return (rGa(s) ** 2 - rOm(s) ** 2) / 2
assert all(vAt(t) < 5 for t in range(vN())) and all(utAt(t) < 5 for t in range(utN())) and all(rAt0(t) < 5 for t in range(rLev()))
def rP(A: Nat, r: Real, R: Real, k: Nat) -> Real:
    return (sum(qm_below_gaussian(vC(t) if vAt(t) == A else 0, vA(t), 5, r, R, k) for t in range(vN()))
        + sum(qm_below_gaussian(-2 * utC(t) if utAt(t) == A else 0, utA(t), 5, r, R, k) for t in range(utN()))
        + qm_below_gaussian(-(1 / omC) if 1 == A else 0, 0.002, 5, r, R, k)
        + sum(qm_below_gaussian(rW(s) * rE(s) if rAt0(s) == A else 0, rGa(s), 5, r, R, k) for s in range(rLev()))
        + sum(qm_below_shell(rW(s) * rQ(s) if rAt0(s) == A else 0, rGa(s), 5, r, R, k) for s in range(rLev())))
assert all(rM(A) <= rP(A, mesh(1, i), mesh(1, i + 1), 0) + sum(min(0, rP(A, mesh(1, i), mesh(1, i + 1), k + 1)) for k in range(5))
    for i in range(meshN(1) + 1) for A in range(5))
assert all(sum(rW(s) * exp(-rGa(s) * max(0, abs(i / 500 - 5 - nucX(rAt0(s), 2)) - 0.002) ** 2) for s in range(rLev())) <= 1 - 2 * rKap() for i in range(5001))
rMass = sum(rM(A) for A in range(5))
@table(hN() + 1)
def hC(t: Nat) -> Real:
    return abs(hC0(t)) if t < hN() else exp(hDelta0())
def hB(t: Nat) -> Real:
    return abs(hB0(t)) if t < hN() else 0
def hK(i: Nat) -> Real:
    return (exp(i / 1000) - 1) / 10
assert 0 <= rKap() and 0 <= rMass and 1 <= hC(hN()) * (rKap() * hK(25000) ** 2 + rMass)
assert all(1 <= sum(hC(t) * exp(-hB(t) * hK(i + 1) ** 2) for t in range(hN() + 1)) * (rKap() * hK(i) ** 2 + rMass) for i in range(25000))
@table(rN(), rTop(), rTop() + 1)
def rEx(s: Nat, j: Nat, t: Nat) -> Real:
    return 0 if j < t else (0 if t == 0 else 1 / (2 * rA(s)) * rEx(s, j - 1, t - 1)) + (t + 1) * rEx(s, j - 1, t + 1) if j > 0 else 1
@table(rN(), rTop(), rTop())
def rCo(s: Nat, n: Nat, t: Nat) -> Real:
    return sum(qm_oscillator(rOm(s), n, j) * rEx(s, j, t) for j in range(n + 1)) if s < rLev() else rEx(s, n, t)
@table(rN(), rTop(), rTop())
def rCs(s: Nat, n: Nat, t: Nat) -> Real:
    return rCo(s, n, t) * (-real(1)) ** t
def rDen(s: Nat, r: Nat, t: Nat) -> Real:
    return rA(s) + rA(r) + 4 * hB(t) * rA(s) * rA(r)
@table(rN(), rN(), hN() + 1)
def rAl(s: Nat, r: Nat, t: Nat) -> Real:
    return rA(s) * rA(r) / rDen(s, r, t)
@table(rN(), rN(), 3, hN() + 1, 2 * rTop())
def rH(s: Nat, r: Nat, k: Nat, t: Nat, n: Nat) -> Real:
    return sqrt(pi / rDen(s, r, t)) * exp(-rAl(s, r, t) * (nucX(rAt(s), k) - nucX(rAt(r), k)) ** 2) if n == 0 else -2 * rAl(s, r, t) * (
        (nucX(rAt(s), k) - nucX(rAt(r), k)) * rH(s, r, k, t, n - 1) + (n - 1) * rH(s, r, k, t, n - 2))
def rG10(s: Nat, n: Nat, r: Nat, m: Nat, k: Nat, t: Nat) -> Real:
    return sum(rCo(s, n, i) * sum(rCs(r, m, j) * rH(s, r, k, t, i + j) for j in range(m + 1)) for i in range(n + 1))
@table(fN(), fN(), 3, hN() + 1)
def rG1(f: Nat, g: Nat, k: Nat, t: Nat) -> Real:
    return (hC(t) if k == 0 else 1) * rG10(fS(f), fD(f), fS(g), fD(g), k, t)
def fOk(s: Nat, n: Nat) -> Nat:
    return 1 if fS(fPos(s, n)) == s and fD(fPos(s, n)) == n else 0
def rG3f(a: Nat, b: Nat, c: Nat, d: Nat, e: Nat, f: Nat) -> Real:
    return sum(rG1(a, d, 0, t) * rG1(b, e, 1, t) * rG1(c, f, 2, t) for t in range(hN() + 1))
def rG3(s: Nat, a: Nat, b: Nat, c: Nat, r: Nat, d: Nat, e: Nat, f: Nat) -> Real:
    return (rG3f(fPos(s, a), fPos(s, b), fPos(s, c), fPos(r, d), fPos(r, e), fPos(r, f))
        if fOk(s, a) == 1 and fOk(s, b) == 1 and fOk(s, c) == 1 and fOk(r, d) == 1 and fOk(r, e) == 1 and fOk(r, f) == 1 else
        sum(hC(t) * rG10(s, a, r, d, 0, t) * rG10(s, b, r, e, 1, t) * rG10(s, c, r, f, 2, t) for t in range(hN() + 1)))
assert all(sum(1 if oR(o) == s and oM(o, 0) == i and oM(o, 1) == j and oM(o, 2) == k else 0 for o in range(oN())) == 1
    for s in range(rLev()) for i in range(rDeg(s)) for j in range(rDeg(s) - i) for k in range(rDeg(s) - i - j))
assert all(rLev() <= zR(i) and rSh(zR(i)) == bS(zJ(i)) for i in range(zN()))
@table(oN())
def oW(o: Nat) -> Real:
    return sqrt(rW(oR(o)) * (rOm(oR(o)) * (real(rDeg(oR(o))) - oM(o, 0) - oM(o, 1) - oM(o, 2))))
def rGx(s: Nat, a: Nat, b: Nat, c: Nat, i: Nat) -> Real:
    x = bX(zJ(i))
    return sum(pC(x, u) * rG3(s, a, b, c, zR(i), pE(x, u, 0), pE(x, u, 1), pE(x, u, 2)) for u in range(pN(x)))
@table(oN(), zN())
def rGox(o: Nat, i: Nat) -> Real:
    return rGx(oR(o), oM(o, 0), oM(o, 1), oM(o, 2), i)
@table(oN(), eZ())
def rF(o: Nat, k: Nat) -> Real:
    return oW(o) * sum(eC0(k, i) * rGox(o, i) for i in range(zN()))
@table(zN(), zN())
def rGxx(i: Nat, j: Nat) -> Real:
    x = bX(zJ(i))
    return sum(pC(x, u) * rGx(zR(i), pE(x, u, 0), pE(x, u, 1), pE(x, u, 2), j) for u in range(pN(x)))
@table(eZ(), zN())
def rGxz(k: Nat, i: Nat) -> Real:
    return sum(eC0(k, j) * rGxx(i, j) for j in range(zN()))
assert psd(eZ(), lambda k, l: (real(1) if k == l else 0) - sum(eC0(k, i) * rGxz(l, i) for i in range(zN())))
@table(oN(), eZ())
def rFn(o: Nat, k: Nat) -> Nat:
    return whole(26, rF(o, k) * 4194304 + 33554432.4999, 0, 33554432) % 67108864
def rFq(o: Nat, k: Nat) -> Real:
    return (real(rFn(o, k)) - 33554432) / 4194304
def rMac(x: Nat, y: Nat) -> Nat:
    return x * y + (67108864 - x) * (67108864 - y)
def rK(o: Nat, p: Nat) -> Real:
    return oW(o) * oW(p) * rG3(oR(o), oM(o, 0), oM(o, 1), oM(o, 2), oR(p), oM(p, 0), oM(p, 1), oM(p, 2)) - 0.9997 * (sum(rMac(rFn(o, k), rFn(p, k)) for k in range(eZ())) / 35184372088832 - 64 * eZ())
assert psd(oN(), lambda o, p: (0.999 if o == p else 0) - (2 * rK(o, p) if p < o else rK(o, p) if o == p else 0))
assert sum((rF(o, k) - rFq(o, k)) ** 2 for k in range(eZ()) for o in range(oN())) <= 0.0000001

# The long-range part of the repulsion, with Onsager's reference charges.
def lN() -> Nat: ...
def lR() -> Nat: ...
def lW0(t: Nat) -> Real: ...
def lE0(t: Nat) -> Real: ...
def lS0(t: Nat, j: Nat) -> Real: ...
def lQ(t: Nat, A: Nat, j: Nat) -> Real: ...
def lFloor() -> Real: ...
def tipLog() -> Real: ...
def vB(A: Nat) -> Real: ...
tip = exp(tipLog())
def lW(t: Nat) -> Real:
    return abs(lW0(t))
def lE(t: Nat) -> Real:
    return exp(lE0(t))
def lS(t: Nat, j: Nat) -> Real:
    return exp(lS0(t, j))
@table(lN())
def lC(t: Nat) -> Real:
    return lW(t) / sqrt(lE(t) + lE(t)) ** 3
@table(lN())
def lT(t: Nat) -> Real:
    return 1 / (lE(t) + lE(t))
@table(5, lN(), lR())
def lVc(A: Nat, t: Nat, j: Nat) -> Real:
    return lW(t) * lQ(t, A, j) / sqrt(lE(t) + lS(t, j)) ** 3
@table(lN(), lR())
def lVt(t: Nat, j: Nat) -> Real:
    return 1 / (lE(t) + lS(t, j))
lConst = sum(14 * lC(t) + lW(t) * sum(lQ(t, A, j) * (exp(-nucD(A, B) / (lS(t, j) + lS(t, k))) / sqrt(lS(t, j) + lS(t, k)) ** 3) * lQ(t, B, k)
    for A in range(5) for j in range(lR()) for B in range(5) for k in range(lR())) / 2 for t in range(lN()))
# The inverse of the short-range part.
def krP(r: Real, R: Real, k: Nat) -> Real:
    return sum(sum(qm_below_gaussian(VkC(j) * loC(i), VkT(j) + loT(i), 8, r, R, k) for i in range(loN()))
        + sum(qm_below_gaussian(VkC(j) * -lC(i), VkT(j) + lT(i), 8, r, R, k) for i in range(lN()))
        + qm_below_gaussian(VkC(j) * lFloor(), VkT(j), 8, r, R, k) for j in range(Vnk()))
assert all(1.0001 <= krP(mesh(2, i), mesh(2, i + 1), 0) + sum(min(0, krP(mesh(2, i), mesh(2, i + 1), k + 1)) for k in range(8)) for i in range(meshN(2) + 1))
assert 0 <= sum(VkC(j) for j in range(Vnk()))
# Gaussians above the Yukawa potential, apart from its tip.
def upN() -> Nat: ...
def upC(j: Nat) -> Real: ...
def upT0(j: Nat) -> Real: ...
def upT(j: Nat) -> Real:
    return abs(upT0(j))
def upP(r: Real, R: Real, k: Nat) -> Real:
    return aboveYuk(tip, 3, r, R, k) + sum(qm_below_gaussian(upC(j), upT(j), 3, r, R, k) for j in range(upN()))
assert all(0 <= upP(mesh(3, i), mesh(3, i + 1), 0) + sum(min(0, upP(mesh(3, i), mesh(3, i + 1), k + 1)) for k in range(3)) for i in range(meshN(3) + 1))
keep = 1 - 224 * tip
assert 0 <= keep
def nvP(A: Nat, r: Real, R: Real, k: Nat) -> Real:
    return (sum(qm_below_gaussian(-nucZ(A) * upC(j), upT(j), 5, r, R, k) for j in range(upN()))
        + sum(qm_below_gaussian(lVc(A, t, j), lVt(t, j), 5, r, R, k) for t in range(lN()) for j in range(lR()))
        + sum(qm_below_gaussian(-keep * vC(t) if vAt(t) == A else 0, vA(t), 5, r, R, k) for t in range(vN()))
        + sum(qm_below_gaussian(keep * utC(t) if utAt(t) == A else 0, utA(t), 5, r, R, k) for t in range(utN())))
assert all(vB(A) <= nvP(A, mesh(1, i), mesh(1, i + 1), 0) + sum(min(0, nvP(A, mesh(1, i), mesh(1, i + 1), k + 1)) for k in range(5))
    for i in range(meshN(1) + 1) for A in range(5))
# The fragments' shares add up to at most 1.0001.
assert (Vnw() == 5 and VwC(0) == 1 and VwB(0) == 0 and VwAt(1) == Aat() and VwAt(2) == Oat() and VwAt(3) == Bat() and VwAt(4) == Bat()
    and Aamp <= VwC(1) and Oamp <= VwC(2) and 0 <= VwC(3) and 0 <= VwC(4) and VwB(1) <= Abeta and VwB(2) <= Obeta)
def win(c: Real, b: Real, t: Real) -> Real:
    return c * exp(-b * max(0, t) ** 2)
def share(s: Real) -> Real:
    return s / (1 + s)
assert win(Oamp, Obeta, 3.4) <= 0.00004 and win(Aamp, Abeta, sqrt(2 * nucD(Aat(), Oat())) - 3.4) <= 0.00004 and win(Bamp, Bbeta, 3) <= 0.00006
def shares(t: Real, u: Real) -> Real:
    s = max(win(Aamp, Abeta, sqrt(2 * nucD(Aat(), Bat())) - u), win(Oamp, Obeta, sqrt(2 * nucD(Oat(), Bat())) - u))
    return share(s) + 1 / (1 + (win(VwC(3), VwB(3), u) + win(VwC(4), VwB(4), u)) + s) + share(win(Bamp, Bbeta, t))
assert all(shares(i / 10000, (real(i) + 1) / 10000) <= 1.00006 for i in range(30000))

# The fragment's orbitals among the functionals.
def Ae(a: Nat, m: Nat) -> Nat: ...
assert all(Ae(a, m) < eM and eN(Ae(a, m)) == Alen(a) and all(eC(Ae(a, m), i) == Aco(a, i) and bS(eI(Ae(a, m), i)) == Ash(Alo(a) + i)
    and bAt(Ash(Alo(a) + i)) == Aat() and bX(eI(Ae(a, m), i)) == xid(Al(a), m) and 0.51 * Abeta <= bA(Ash(Alo(a) + i)) for i in range(Alen(a)))
    for a in range(An()) for m in range(2 * Al(a) + 1))
def Aov(a: Nat, i: Nat, c: Nat, k: Nat) -> Real:
    return oneSe(Ae(a, i), Ae(c, k)) if i <= 2 * Al(a) and k <= 2 * Al(c) else 0
assert psd(2 * (An() * 9), lambda p, q: (real(1) if p == q else 0) - (Aov(p // 2 // 9, p // 2 % 9, q // 2 // 9, q // 2 % 9) if p % 2 == q % 2 else 0))
@table(An(), 9, eM)
def AXh(a: Nat, i: Nat, g: Nat) -> Real:
    return sum(AX(a, i, c, k) if Ae(c, k) == g else 0 for c in range(An()) for k in range(2 * Al(c) + 1)) if i < 2 * Al(a) + 1 else 0
def AXg(e: Nat, g: Nat) -> Real:
    return sum(AXh(a, i, g) if Ae(a, i) == e else 0 for a in range(An()) for i in range(2 * Al(a) + 1))

# The fragment's orbitals among the functionals.
def Oe(a: Nat, m: Nat) -> Nat: ...
assert all(Oe(a, m) < eM and eN(Oe(a, m)) == Olen(a) and all(eC(Oe(a, m), i) == Oco(a, i) and bS(eI(Oe(a, m), i)) == Osh(Olo(a) + i)
    and bAt(Osh(Olo(a) + i)) == Oat() and bX(eI(Oe(a, m), i)) == xid(Ol(a), m) and 0.51 * Obeta <= bA(Osh(Olo(a) + i)) for i in range(Olen(a)))
    for a in range(On()) for m in range(2 * Ol(a) + 1))
def Oov(a: Nat, i: Nat, c: Nat, k: Nat) -> Real:
    return oneSe(Oe(a, i), Oe(c, k)) if i <= 2 * Ol(a) and k <= 2 * Ol(c) else 0
assert psd(2 * (On() * 9), lambda p, q: (real(1) if p == q else 0) - (Oov(p // 2 // 9, p // 2 % 9, q // 2 // 9, q // 2 % 9) if p % 2 == q % 2 else 0))
@table(On(), 9, eM)
def OXh(a: Nat, i: Nat, g: Nat) -> Real:
    return sum(OX(a, i, c, k) if Oe(c, k) == g else 0 for c in range(On()) for k in range(2 * Ol(c) + 1)) if i < 2 * Ol(a) + 1 else 0
def OXg(e: Nat, g: Nat) -> Real:
    return sum(OXh(a, i, g) if Oe(a, i) == e else 0 for a in range(On()) for i in range(2 * Ol(a) + 1))

# The fragment's orbitals among the functionals.
def Be(a: Nat, m: Nat) -> Nat: ...
assert all(Be(a, m) < eM and eN(Be(a, m)) == Blen(a) and all(eC(Be(a, m), i) == Bco(a, i) and bS(eI(Be(a, m), i)) == Bsh(Blo(a) + i)
    and bAt(Bsh(Blo(a) + i)) == Bat() and bX(eI(Be(a, m), i)) == xid(Bl(a), m) and 0.51 * Bbeta <= bA(Bsh(Blo(a) + i)) for i in range(Blen(a)))
    for a in range(Bn()) for m in range(2 * Bl(a) + 1))
def Bov(a: Nat, i: Nat, c: Nat, k: Nat) -> Real:
    return oneSe(Be(a, i), Be(c, k)) if i <= 2 * Bl(a) and k <= 2 * Bl(c) else 0
assert psd(2 * (Bn() * 9), lambda p, q: (real(1) if p == q else 0) - (Bov(p // 2 // 9, p // 2 % 9, q // 2 // 9, q // 2 % 9) if p % 2 == q % 2 else 0))
@table(Bn(), 9, eM)
def BXh(a: Nat, i: Nat, g: Nat) -> Real:
    return sum(BX(a, i, c, k) if Be(c, k) == g else 0 for c in range(Bn()) for k in range(2 * Bl(c) + 1)) if i < 2 * Bl(a) + 1 else 0
def BXg(e: Nat, g: Nat) -> Real:
    return sum(BXh(a, i, g) if Be(a, i) == e else 0 for a in range(Bn()) for i in range(2 * Bl(a) + 1))

def yN() -> Nat: ...
def yC(k: Nat, e: Nat) -> Real: ...
@table(eM, eM)
def yM(e: Nat, g: Nat) -> Real:
    return sum(yC(k, e) * yC(k, g) for k in range(yN()))
def VXg(e: Nat, g: Nat) -> Real:
    return 0 if e < eV() or g < eV() else VX(e - eV(), 0, g - eV(), 0)
assert psd(eM, lambda e, g: keep * oneM(e, g) + yM(e, g) - 0.5 * (AXg(e, g) + OXg(e, g) + BXg(e, g) + VXg(e, g)))
lowerE = show(nucE - 378 * lFloor() - lConst + 28 * sum(vB(A) for A in range(5)) - (Aconst + Oconst + Bconst + Vconst) / 2
    - 2 * sum(yM(e, g) * oneSe(e, g) for e in range(eM) for g in range(eM)))

assert -325.556 <= lowerE
assert upperE < -321.001
```

## Proof

Comments that start with `-->` or `/->` are Lean's own output: what is new in the first goal and its hypotheses before the next tactic, apart from very long entries. In them, … is a subterm that hasn't changed since that goal or hypothesis was last shown.

```lean
-- Left out here: 966 repetitive declarations (Config, unit, unitOf, …, min_le).
section
noncomputable section
namespace QM
open Real Set
variable {f f' f'' : ℝ → ℝ} {a b r₀ x B : ℝ} {n m : ℕ} {P Q : ℝ → ℝ → ℕ → ℝ}

/-- A Gaussian. -/
theorem minorant_gaussian (c : ℝ) (ha : 0 ≤ a) :
    Minorant r₀ n (fun x => c * exp (-a * x ^ 2)) (Numerics.qm_below_gaussian c a n) := by
  have := minorant_of_derivs (r₀ := r₀) (n := n) (fun k s => c * (-a) ^ k * exp (-a * s))
    (fun k s => if a = 0 then c * (-a) ^ k * exp (-a * s) else min 0 (c * (-a) ^ k * exp (-a * s)))
    (fun k s _ => (((hasDerivAt_id' s).const_mul (-a)).exp.const_mul _).congr_deriv (by ring))
    (fun k s t _ h => by
      --> k : ℕ;  s t : ℝ;  x✝ : r₀ ^ 2 ≤ s;  h : s ≤ t
      --> ⊢ (if a = 0 then c * (-a) ^ k * rexp (-a * s) else min 0 (c * (-a) ^ k * rexp (-a * s))) ≤ c * (-a) ^ k * rexp (-a * t)
      split_ifs with z
      --> z : a = 0  ⊢ c * (-a) ^ k * rexp (-a * s) ≤ c * (-a) ^ k * rexp (-a * t)
      · simp [z]
      --> z : ¬a = 0  ⊢ min 0 (c * (-a) ^ k * rexp (-a * s)) ≤ c * (-a) ^ k * rexp (-a * t)
      · exact Mesh.min_le _ (exp_pos _).le (exp_le_exp.2 (by nlinarith)))
  --> this : Minorant r₀ n (fun x => c * (-a) ^ 0 * rexp (-a * x ^ 2)) fun r R k => Numerics.qm_cell n r R k (c * (-a) ^ k * rexp (-a * r ^ 2)) (if a = 0 then c * (-a) ^ k * rexp (-a * r ^ 2) else min 0 (c * (-a) ^ k * rexp (-a * r ^ 2)))
  rwa [pow_zero, mul_one] at this

-- Left out here: 309 repetitive declarations (minorant_shell, hasDerivAt_boys, minorant_soft, …, gaussian_poincare).
end QM
namespace Sol
open Finset QM

/-- The bordered matrix `[[E, v], [v, R]]` is positive. -/
def Baz {α : Type} (v : α → ℝ) (R : α → α → ℝ) (E : ℝ) : Prop :=
  ∀ (κ : Type) (s : Finset κ) (c : κ → ℝ) (e : κ → α) (t : ℝ),
    2 * t * ∑ i ∈ s, c i * v (e i) ≤ t ^ 2 * E + ∑ i ∈ s, c i * ∑ j ∈ s, c j * R (e i) (e j)

theorem Baz.comp {α β κ : Type} {v : α → ℝ} {R E} (h : Baz v R E) (t : β → Finset κ) (c : β → κ → ℝ)
    (e : β → κ → α) : Baz (fun b => ∑ i ∈ t b, c b i * v (e b i))
      (fun b b' => ∑ i ∈ t b, c b i * ∑ j ∈ t b', c b' j * R (e b i) (e b' j)) E := by
  intro ι s d f x
  --> ι : Type;  s : Finset ι;  d : ι → ℝ;  f : ι → β;  x : ℝ
  --> ⊢ 2 * x * ∑ i ∈ s, d i * … (f i) ≤ x ^ 2 * E + ∑ i ∈ s, d i * ∑ j ∈ s, d j * … (f i) (f j)
  have := h ((_ : ι) × κ) (s.sigma fun i => t (f i)) (fun i => d i.1 * c (f i.1) i.2) (fun i => e (f i.1) i.2) x
  --> this : 2 * x * ∑ i ∈ s.sigma fun i => t (f i), d i.fst * c (f i.fst) i.snd * v (e (f i.fst) i.snd) ≤ x ^ 2 * E + ∑ i ∈ s.sigma fun i => t (f i), d i.fst * c (f i.fst) i.snd * ∑ j ∈ s.sigma fun i => t (f i), d j.fst * c (f j.fst) j.snd * R (e (f i.fst) i.snd) (e (f j.fst) j.snd)
  simp only [sum_sigma] at this
  --> this : 2 * x * ∑ x ∈ s, ∑ x_1 ∈ t (f x), d x * c (f x) x_1 * v (e (f x) x_1) ≤ x ^ 2 * E + ∑ x ∈ s, ∑ x_1 ∈ t (f x), d x * c (f x) x_1 * ∑ x_2 ∈ s, ∑ x_3 ∈ t (f x_2), d x_2 * c (f x_2) x_3 * R (e (f x) x_1) (e (f x_2) x_3)
  convert this using 2
  --> ⊢ … = ∑ x ∈ s, ∑ x_1 ∈ t (f x), d x * c (f x) x_1 * v (e (f x) x_1)
  · simp only [mul_sum, mul_assoc]
  --> ⊢ … = ∑ x ∈ s, ∑ x_1 ∈ t (f x), d x * c (f x) x_1 * ∑ x_2 ∈ s, ∑ x_3 ∈ t (f x_2), d x_2 * c (f x_2) x_3 * R (e (f x) x_1) (e (f x_2) x_3)
  · refine sum_congr rfl fun i _ => ?_
    --> i : ι;  x✝ : i ∈ s
    --> ⊢ … = ∑ x ∈ t (f i), d i * c (f i) x * ∑ x_1 ∈ s, ∑ x_2 ∈ t (f x_1), d x_1 * c (f x_1) x_2 * R (e (f i) x) (e (f x_1) x_2)
    simp only [mul_sum]
    --> ⊢ ∑ x ∈ s, ∑ x_1 ∈ t (f i), ∑ i_1 ∈ t (f x), d i * (d x * (c (f i) x_1 * (c (f x) i_1 * R (e (f i) x_1) (e (f x) i_1)))) = ∑ x ∈ t (f i), ∑ x_1 ∈ s, ∑ i_1 ∈ t (f x_1), d i * c (f i) x * (d x_1 * c (f x_1) i_1 * R (e (f i) x) (e (f x_1) i_1))
    rw [sum_comm]
    --> ⊢ ∑ y ∈ t (f i), ∑ x ∈ s, ∑ i_1 ∈ t (f x), d i * (d x * (c (f i) y * (c (f x) i_1 * R (e (f i) y) (e (f x) i_1)))) = …
    exact sum_congr rfl fun _ _ => sum_congr rfl fun _ _ => sum_congr rfl fun _ _ => by ring

theorem Baz.congr {α : Type} {v v' : α → ℝ} {R R' E E'} (h : Baz v R E) (hv : ∀ a, v a = v' a)
    (hR : ∀ a b, R a b = R' a b) (hE : E = E') : Baz v' R' E' := by
  rwa [← funext hv, ← funext₂ hR, ← hE]

theorem Baz.add {α : Type} {v v' : α → ℝ} {R R' E E'} (h : Baz v R E) (h' : Baz v' R' E') :
    Baz (fun a => v a + v' a) (fun a b => R a b + R' a b) (E + E') := by
  intro ι s d f x
  --> ι : Type;  s : Finset ι;  d : ι → ℝ;  f : ι → α;  x : ℝ
  --> ⊢ 2 * x * ∑ i ∈ s, d i * (fun a => v a + v' a) (f i) ≤ x ^ 2 * (E + E') + ∑ i ∈ s, d i * ∑ j ∈ s, d j * (fun a b => R a b + R' a b) (f i) (f j)
  have := h ι s d f x
  --> this : 2 * x * ∑ i ∈ s, d i * v (f i) ≤ x ^ 2 * E + ∑ i ∈ s, d i * ∑ j ∈ s, d j * R (f i) (f j)
  have := h' ι s d f x
  --> this : 2 * x * ∑ i ∈ s, d i * v' (f i) ≤ x ^ 2 * E' + ∑ i ∈ s, d i * ∑ j ∈ s, d j * R' (f i) (f j)
  simp only [mul_add, sum_add_distrib]
  --> ⊢ 2 * x * ∑ x ∈ s, d x * v (f x) + 2 * x * ∑ x ∈ s, d x * v' (f x) ≤ x ^ 2 * E + x ^ 2 * E' + (∑ x ∈ s, d x * ∑ x_1 ∈ s, d x_1 * R (f x) (f x_1) + ∑ x ∈ s, d x * ∑ x_1 ∈ s, d x_1 * R' (f x) (f x_1))
  linarith

theorem baz_inner {α : Type} (u : α → Fock) (x : Fock) :
    Baz (fun a => inner ℝ x (u a)) (fun a b => inner ℝ (u a) (u b)) (inner ℝ x x) := by
  intro ι s d f t
  --> ι : Type;  s : Finset ι;  d : ι → ℝ;  f : ι → α;  t : ℝ
  --> ⊢ 2 * t * ∑ i ∈ s, d i * (fun a => inner ℝ x (u a)) (f i) ≤ t ^ 2 * inner ℝ x x + ∑ i ∈ s, d i * ∑ j ∈ s, d j * (fun a b => inner ℝ (u a) (u b)) (f i) (f j)
  have h := real_inner_self_nonneg (x := t • x - ∑ i ∈ s, d i • u (f i))
  --> h : 0 ≤ inner ℝ (t • x - ∑ i ∈ s, d i • u (f i)) (t • x - ∑ i ∈ s, d i • u (f i))
  rw [real_inner_sub_sub_self, sum_inner] at h
  --> h : 0 ≤ inner ℝ (t • x) (t • x) - 2 * inner ℝ (t • x) (∑ i ∈ s, d i • u (f i)) + ∑ i ∈ s, inner ℝ (d i • u (f i)) (∑ i ∈ s, d i • u (f i))
  simp only [real_inner_smul_left] at h
  --> h : 0 ≤ t * inner ℝ x (t • x) - 2 * (t * inner ℝ x (∑ i ∈ s, d i • u (f i))) + ∑ x ∈ s, d x * inner ℝ (u (f x)) (∑ i ∈ s, d i • u (f i))
  simp only [inner_sum, real_inner_smul_right] at h
  --> h : 0 ≤ t * (t * inner ℝ x x) - 2 * (t * ∑ x_1 ∈ s, d x_1 * inner ℝ x (u (f x_1))) + ∑ x ∈ s, d x * ∑ x_1 ∈ s, d x_1 * inner ℝ (u (f x)) (u (f x_1))
  linarith

theorem baz_integral {α X : Type} [MeasureSpace X] {v : X → α → ℝ} {R : X → α → α → ℝ} {E : X → ℝ}
    (h : ∀ x, Baz (v x) (R x) (E x)) (hv : ∀ a, Integrable fun x => v x a)
    (hR : ∀ a b, Integrable fun x => R x a b) (hE : Integrable E) :
    Baz (fun a => ∫ x, v x a) (fun a b => ∫ x, R x a b) (∫ x, E x) := by
  intro ι s d f t
  --> ι : Type;  s : Finset ι;  d : ι → ℝ;  f : ι → α;  t : ℝ
  --> ⊢ 2 * t * ∑ i ∈ s, d i * (fun a => ∫ (x : X), v x a) (f i) ≤ (t ^ 2 * ∫ (x : X), E x) + ∑ i ∈ s, d i * ∑ j ∈ s, d j * (fun a b => ∫ (x : X), R x a b) (f i) (f j)
  have I {g : ι → X → ℝ} (hg : ∀ i, Integrable (g i)) : Integrable (fun x => ∑ i ∈ s, d i * g i x) ∧
      ∫ x, ∑ i ∈ s, d i * g i x = ∑ i ∈ s, d i * ∫ x, g i x :=
    ⟨integrable_finsetSum _ fun i _ => (hg i).const_mul _, by
      --> g : ι → X → ℝ;  hg : ∀ (i : ι), Integrable (g i) volume
      --> ⊢ ∫ (x : X), ∑ i ∈ s, d i * g i x = ∑ i ∈ s, d i * ∫ (x : X), g i x
      rw [integral_finsetSum _ fun i _ => (hg i).const_mul _]; /-> ⊢ ∑ i ∈ s, ∫ (a : X), d i * g i a = ∑ i ∈ s, d i * ∫ (x : X), g i x -/ simp only [integral_const_mul]⟩
  have h1 := I fun i => hv (f i)
  --> h1 : Integrable (fun x => ∑ i ∈ s, d i * v x (f i)) volume ∧ ∫ (x : X), ∑ i ∈ s, d i * v x (f i) = ∑ i ∈ s, d i * ∫ (x : X), v x (f i)
  have h2 := fun i => I fun j => hR (f i) (f j)
  --> h2 : ∀ (i : ι), Integrable (fun x => ∑ i_1 ∈ s, d i_1 * R x (f i) (f i_1)) volume ∧ ∫ (x : X), ∑ i_1 ∈ s, d i_1 * R x (f i) (f i_1) = ∑ i_1 ∈ s, d i_1 * ∫ (x : X), R x (f i) (f i_1)
  have h3 := I fun i => (h2 i).1
  --> h3 : Integrable (fun x => ∑ i ∈ s, d i * ∑ i_1 ∈ s, d i_1 * R x (f i) (f i_1)) volume ∧ ∫ (x : X), ∑ i ∈ s, d i * ∑ i_1 ∈ s, d i_1 * R x (f i) (f i_1) = ∑ i ∈ s, d i * ∫ (x : X), ∑ i_1 ∈ s, d i_1 * R x (f i) (f i_1)
  have := integral_mono (h1.1.const_mul (2 * t)) ((hE.const_mul (t ^ 2)).add h3.1) fun x => h x ι s d f t
  --> this : ∫ (x : X), 2 * t * ∑ i ∈ s, d i * v x (f i) ≤ ∫ (x : X), ((fun x => t ^ 2 * E x) + fun x => ∑ i ∈ s, d i * ∑ i_1 ∈ s, d i_1 * R x (f i) (f i_1)) x
  simp only [Pi.add_apply] at this
  --> this : … ≤ ∫ (x : X), t ^ 2 * E x + …
  rw [integral_add (hE.const_mul _) h3.1, integral_const_mul, integral_const_mul, h1.2, h3.2] at this
  --> this : 2 * t * ∑ i ∈ s, d i * ∫ (x : X), v x (f i) ≤ (t ^ 2 * ∫ (a : X), E a) + ∑ i ∈ s, d i * ∫ (x : X), …
  simpa only [fun i => (h2 i).2] using this

theorem baz_point {α : Type} (φ : α → ℝ) (u : ℝ) {ρ : ℝ} (hρ : 0 < ρ) :
    Baz (fun a => φ a * u) (fun a b => ρ * (φ a * φ b)) (ρ⁻¹ * u ^ 2) := by
  intro ι s d f t
  --> ι : Type;  s : Finset ι;  d : ι → ℝ;  f : ι → α;  t : ℝ
  --> ⊢ 2 * t * ∑ i ∈ s, d i * (fun a => φ a * u) (f i) ≤ t ^ 2 * (ρ⁻¹ * u ^ 2) + ∑ i ∈ s, d i * ∑ j ∈ s, d j * (fun a b => ρ * (φ a * φ b)) (f i) (f j)
  have h1 : ∑ i ∈ s, d i * (φ (f i) * u) = (∑ i ∈ s, d i * φ (f i)) * u := by simp only [sum_mul, mul_assoc]
  have h2 : ∑ i ∈ s, d i * ∑ j ∈ s, d j * (ρ * (φ (f i) * φ (f j))) = ρ * (∑ i ∈ s, d i * φ (f i)) ^ 2 := by
    rw [sq, sum_mul_sum]; simp only [mul_sum]
    --> ⊢ ∑ x ∈ s, ∑ i ∈ s, d x * (d i * (ρ * (φ (f x) * φ (f i)))) = ∑ x ∈ s, ∑ i ∈ s, ρ * (d x * φ (f x) * (d i * φ (f i)))
    exact sum_congr rfl fun _ _ => sum_congr rfl fun _ _ => by ring
  simp only [h1, h2]
  --> ⊢ 2 * t * ((∑ i ∈ s, d i * φ (f i)) * u) ≤ t ^ 2 * (ρ⁻¹ * u ^ 2) + ρ * (∑ i ∈ s, d i * φ (f i)) ^ 2
  generalize ∑ i ∈ s, d i * φ (f i) = y
  --> y : ℝ  ⊢ 2 * t * (y * u) ≤ t ^ 2 * (ρ⁻¹ * u ^ 2) + ρ * y ^ 2
  have : t ^ 2 * (ρ⁻¹ * u ^ 2) + ρ * y ^ 2 - 2 * t * (y * u) = (t * u - ρ * y) ^ 2 / ρ := by field_simp; /-> ⊢ t ^ 2 * u ^ 2 + ρ ^ 2 * y ^ 2 - t * ρ * u * y * 2 = (t * u - ρ * y) ^ 2 -/ ring
  have : 0 ≤ (t * u - ρ * y) ^ 2 / ρ := by positivity
  linarith

/-- `Z ≤ R⁻¹`. -/
def Good (m : ℕ) (Z R : ℕ → ℕ → ℝ) : Prop :=
  ∀ v : ℕ → ℝ, ∃ η : ℕ → ℝ, quad m Z v ≤ 2 * ∑ i ∈ range m, η i * v i - quad m R η

theorem Good.mono {m Z R Z' R'} (h : Good m Z R) (hZ : ∀ v, quad m Z' v ≤ quad m Z v)
    (hR : ∀ v, quad m R' v ≤ quad m R v) : Good m Z' R' := fun v =>
  (h v).imp fun η h => by linarith [hZ v, hR η]

theorem quad_diag (m : ℕ) (ε : ℝ) (x : ℕ → ℝ) :
    quad m (fun i j => if i = j then ε else 0) x = ε * ∑ i ∈ range m, x i ^ 2 := by
  rw [quad, mul_sum]
  refine sum_congr rfl fun i hi => ?_
  simp [mem_range.1 hi]; ring

theorem good_of {m : ℕ} {Z R : ℕ → ℕ → ℝ} {ε : ℝ} (hε : 0 < ε)
    (h : ∀ x, quad m Z (fun j => ∑ i ∈ range m, x i * R i j) + ε * ∑ i ∈ range m, x i ^ 2 ≤ quad m R x) :
    Good m Z R := by
  let ex (x : Fin m → ℝ) (i : ℕ) : ℝ := if h : i < m then x ⟨i, h⟩ else 0
  let L := Matrix.vecMulLinear (Matrix.of fun i j : Fin m => R i j)
  have key (x : Fin m → ℝ) (v : ℕ → ℝ) (hv : L x = fun j => v j.1) :
      quad m R (ex x) = ∑ i ∈ range m, ex x i * v i ∧
      quad m Z v + ε * ∑ i ∈ range m, ex x i ^ 2 ≤ quad m R (ex x) := by
    have e (j) (hj : j ∈ range m) : ∑ i ∈ range m, ex x i * R i j = v j := by
      have := congrFun hv ⟨j, mem_range.1 hj⟩
      --> this : L x ⟨j, ⋯⟩ = v ↑⟨j, ⋯⟩
      rw [sum_range]; /-> ⊢ ∑ i, ex x ↑i * R (↑i) j = v j -/ simpa [L, ex, Matrix.vecMul, dotProduct] using this
    constructor
    --> ⊢ quad m R (ex x) = ∑ i ∈ range m, ex x i * v i
    · rw [quad, sum_comm]
      --> ⊢ ∑ y ∈ range m, ∑ x_1 ∈ range m, ex x x_1 * R x_1 y * ex x y = ∑ i ∈ range m, ex x i * v i
      exact sum_congr rfl fun j hj => by rw [← sum_mul, e j hj, mul_comm]
    --> ⊢ quad m Z v + ε * ∑ i ∈ range m, ex x i ^ 2 ≤ quad m R (ex x)
    · refine le_trans (le_of_eq ?_) (h _)
      --> ⊢ … = (quad m Z fun j => ∑ i ∈ range m, ex x i * R i j) + ε * ∑ i ∈ range m, ex x i ^ 2
      congr 1
      --> ⊢ quad m Z v = quad m Z fun j => ∑ i ∈ range m, ex x i * R i j
      exact sum_congr rfl fun i hi => sum_congr rfl fun j hj => by simp only [e i hi, e j hj]
  have inj : Function.Injective L := (injective_iff_map_eq_zero L).2 fun x hx => by
    --> x : Fin m → ℝ;  hx : L x = 0  ⊢ x = 0
    obtain ⟨h1, h2⟩ := key x (fun _ => 0) hx
    --> h1 : quad m R (ex x) = ∑ i ∈ range m, ex x i * 0
    --> h2 : (quad m Z fun x => 0) + ε * ∑ i ∈ range m, ex x i ^ 2 ≤ quad m R (ex x)
    rw [h1] at h2
    --> h2 : (quad m Z fun x => 0) + ε * ∑ i ∈ range m, ex x i ^ 2 ≤ ∑ i ∈ range m, ex x i * 0
    simp only [quad, mul_zero, sum_const_zero, zero_add] at h2
    --> h2 : ε * ∑ i ∈ range m, ex x i ^ 2 ≤ 0
    have h3 := (sum_eq_zero_iff_of_nonneg fun i _ => sq_nonneg (ex x i)).1
      (le_antisymm (nonpos_of_mul_nonpos_right h2 hε) (by positivity))
    --> h3 : ∀ i ∈ range m, ex x i ^ 2 = 0
    funext i
    --> i : Fin m  ⊢ x i = 0 i
    simpa [ex] using h3 i (by simp)
  intro v
  --> v : ℕ → ℝ  ⊢ ∃ η, quad m Z v ≤ 2 * ∑ i ∈ range m, η i * v i - quad m R η
  obtain ⟨x, hx⟩ := LinearMap.injective_iff_surjective.1 inj fun j => v j.1
  --> x : Fin m → ℝ;  hx : L x = fun j => v ↑j
  obtain ⟨h1, h2⟩ := key x v hx
  --> h1 : quad m R (ex x) = ∑ i ∈ range m, ex x i * v i
  --> h2 : quad m Z v + ε * ∑ i ∈ range m, ex x i ^ 2 ≤ quad m R (ex x)
  have : 0 ≤ ε * ∑ i ∈ range m, ex x i ^ 2 := by positivity
  exact ⟨ex x, by linarith⟩

theorem Baz.blocks {α β : Type} [DecidableEq β] {v : α → ℝ} {R E} (h : Baz v R E) (B : Finset β) (n : β → ℕ)
    (e : β → ℕ → α) (r Z : β → ℕ → ℕ → ℝ) {ε δ : ℝ} (hε : 0 ≤ ε) (hδ : ε * ∑ b ∈ B, (n b : ℝ) ≤ δ)
    (hR : ∀ b ∈ B, ∀ b' ∈ B, ∀ k < n b, ∀ l < n b', |R (e b k) (e b' l) - if b = b' then r b k l else 0| ≤ ε)
    (hG : ∀ b ∈ B, Good (n b) (Z b) fun k l => r b k l + if k = l then δ else 0) :
    ∑ b ∈ B, quad (n b) (Z b) (fun k => v (e b k)) ≤ E := by
  choose! η hη using fun b hb => hG b hb fun k => v (e b k)
  --> η : β → ℕ → ℝ
  --> hη : ∀ b ∈ B, (quad (n b) (Z b) fun k => v (e b k)) ≤ 2 * ∑ i ∈ range (n b), η b i * v (e b i) - quad (n b) (fun k l => r b k l + if k = l then δ else 0) (η b)
  let s : Finset ((_ : β) × ℕ) := B.sigma fun b => range (n b)
  have h1 := h _ s (fun i => η i.1 i.2) (fun i => e i.1 i.2) 1
  --> h1 : 2 * 1 * ∑ i ∈ s, η i.fst i.snd * v (e i.fst i.snd) ≤ 1 ^ 2 * E + ∑ i ∈ s, η i.fst i.snd * ∑ j ∈ s, η j.fst j.snd * R (e i.fst i.snd) (e j.fst j.snd)
  have h2 : ∑ i ∈ s, η i.1 i.2 * ∑ j ∈ s, η j.1 j.2 * R (e i.1 i.2) (e j.1 j.2) ≤
      ∑ i ∈ s, ∑ j ∈ s, (if i.1 = j.1 then η i.1 i.2 * r i.1 i.2 j.2 * η j.1 j.2 else 0) +
        ε * (∑ i ∈ s, |η i.1 i.2|) ^ 2 := by
    rw [sq, sum_mul_sum]
    --> ⊢ … ≤ … + ε * ∑ i ∈ s, ∑ j ∈ s, |η i.fst i.snd| * |η j.fst j.snd|
    simp only [mul_sum, ← sum_add_distrib]
    --> ⊢ ∑ x ∈ s, ∑ i ∈ s, η x.fst x.snd * (η i.fst i.snd * R (e x.fst x.snd) (e i.fst i.snd)) ≤ ∑ x ∈ s, ∑ x_1 ∈ s, ((if x.fst = x_1.fst then η x.fst x.snd * r x.fst x.snd x_1.snd * η x_1.fst x_1.snd else 0) + ε * (|η x.fst x.snd| * |η x_1.fst x_1.snd|))
    refine sum_le_sum fun i hi => sum_le_sum fun j hj => ?_
    --> i : (_ : β) × ℕ;  hi : i ∈ s;  j : (_ : β) × ℕ;  hj : j ∈ s
    --> ⊢ η i.fst i.snd * (η j.fst j.snd * R (e i.fst i.snd) (e j.fst j.snd)) ≤ (if i.fst = j.fst then η i.fst i.snd * r i.fst i.snd j.snd * η j.fst j.snd else 0) + ε * (|η i.fst i.snd| * |η j.fst j.snd|)
    simp only [s, mem_sigma, mem_range] at hi hj
    --> hi : i.fst ∈ B ∧ i.snd < n i.fst;  hj : j.fst ∈ B ∧ j.snd < n j.fst
    have := mul_le_mul_of_nonneg_left (hR _ hi.1 _ hj.1 _ hi.2 _ hj.2) (abs_nonneg (η i.1 i.2 * η j.1 j.2))
    --> this : |η i.fst i.snd * η j.fst j.snd| * |R (e i.fst i.snd) (e j.fst j.snd) - if i.fst = j.fst then r i.fst i.snd j.snd else 0| ≤ |η i.fst i.snd * η j.fst j.snd| * ε
    rw [← abs_mul] at this
    --> this : |η i.fst i.snd * η j.fst j.snd * (R (e i.fst i.snd) (e j.fst j.snd) - …)| ≤ |η i.fst i.snd * η j.fst j.snd| * ε
    have := (le_abs_self _).trans this
    --> this : … ≤ |η i.fst i.snd * η j.fst j.snd| * ε
    rw [abs_mul] at this
    --> this : … ≤ |η i.fst i.snd| * |η j.fst j.snd| * ε
    split_ifs at this ⊢ <;> linarith
  have h3 : ∑ i ∈ s, ∑ j ∈ s, (if i.1 = j.1 then η i.1 i.2 * r i.1 i.2 j.2 * η j.1 j.2 else 0) =
      ∑ b ∈ B, quad (n b) (r b) (η b) := by
    simp only [s, sum_sigma, quad]
    --> ⊢ (∑ x ∈ B, ∑ x_1 ∈ range (n x), ∑ x_2 ∈ B, ∑ x_3 ∈ range (n x_2), if x = x_2 then η x x_1 * r x x_1 x_3 * η x_2 x_3 else 0) = ∑ b ∈ B, ∑ i ∈ range (n b), ∑ j ∈ range (n b), η b i * r b i j * η b j
    refine sum_congr rfl fun b hb => sum_congr rfl fun k _ => ?_
    --> b : β;  hb : b ∈ B;  k : ℕ;  x✝ : k ∈ range (n b)
    --> ⊢ (∑ x ∈ B, ∑ x_1 ∈ range (n x), if b = x then η b k * r b k x_1 * η x x_1 else 0) = ∑ j ∈ range (n b), η b k * r b k j * η b j
    simp [hb]
  have h4 := mul_le_mul_of_nonneg_left (sq_sum_le_card_mul_sum_sq (s := s) (f := fun i => |η i.1 i.2|)) hε
  --> h4 : ε * (∑ i ∈ s, |η i.fst i.snd|) ^ 2 ≤ ε * (↑(#s) * ∑ i ∈ s, |η i.fst i.snd| ^ 2)
  have h5 := mul_le_mul_of_nonneg_right hδ (show 0 ≤ ∑ i ∈ s, η i.1 i.2 ^ 2 by positivity)
  --> h5 : (ε * ∑ b ∈ B, ↑(n b)) * ∑ i ∈ s, η i.fst i.snd ^ 2 ≤ δ * ∑ i ∈ s, η i.fst i.snd ^ 2
  have h6 := sum_le_sum hη
  --> h6 : (∑ i ∈ B, quad (n i) (Z i) fun k => v (e i k)) ≤ ∑ i ∈ B, (2 * ∑ i_1 ∈ range (n i), η i i_1 * v (e i i_1) - quad (n i) (fun k l => r i k l + if k = l then δ else 0) (η i))
  rw [h3] at h2
  --> h2 : … ≤ ∑ b ∈ B, quad (n b) (r b) (η b) + ε * (∑ i ∈ s, |η i.fst i.snd|) ^ 2
  simp only [quad_add, quad_diag, sum_sub_distrib, sum_add_distrib, ← mul_sum] at h6
  --> h6 : … ≤ 2 * ∑ i ∈ B, … - (∑ x ∈ B, quad (n x) (r x) (η x) + δ * ∑ i ∈ B, ∑ i_1 ∈ range (n i), η i i_1 ^ 2)
  simp only [s, sum_sigma, card_sigma, card_range, Nat.cast_sum, sq_abs] at h1 h2 h4 h5
  --> h1 : 2 * 1 * ∑ x ∈ B, ∑ x_1 ∈ range (n x), η x x_1 * v (e x x_1) ≤ 1 ^ 2 * E + ∑ x ∈ B, ∑ x_1 ∈ range (n x), η x x_1 * ∑ x_2 ∈ B, ∑ x_3 ∈ range (n x_2), η x_2 x_3 * R (e x x_1) (e x_2 x_3)
  --> h2 : ∑ x ∈ B, ∑ x_1 ∈ range (n x), η x x_1 * ∑ x_2 ∈ B, ∑ x_3 ∈ range (n x_2), η x_2 x_3 * R (e x x_1) (e x_2 x_3) ≤ ∑ b ∈ B, quad (n b) (r b) (η b) + ε * (∑ x ∈ B, ∑ x_1 ∈ range (n x), |η x x_1|) ^ 2
  --> h4 : ε * (∑ x ∈ B, ∑ x_1 ∈ range (n x), |η x x_1|) ^ 2 ≤ ε * ((∑ x ∈ B, ↑(n x)) * ∑ x ∈ B, ∑ x_1 ∈ range (n x), η x x_1 ^ 2)
  --> h5 : (ε * ∑ b ∈ B, ↑(n b)) * ∑ x ∈ B, ∑ x_1 ∈ range (n x), η x x_1 ^ 2 ≤ δ * ∑ x ∈ B, ∑ x_1 ∈ range (n x), η x x_1 ^ 2
  linarith

section
variable {α β γ δ : Type} {A : Finset α} {B : Finset β} {C : Finset γ} {D : Finset δ}
theorem sw23 (f : α → β → γ → ℝ) :
    ∑ a ∈ A, ∑ b ∈ B, ∑ c ∈ C, f a b c = ∑ a ∈ A, ∑ c ∈ C, ∑ b ∈ B, f a b c :=
  sum_congr rfl fun _ _ => sum_comm
theorem sw34 (f : α → β → γ → δ → ℝ) :
    ∑ a ∈ A, ∑ b ∈ B, ∑ c ∈ C, ∑ d ∈ D, f a b c d = ∑ a ∈ A, ∑ b ∈ B, ∑ d ∈ D, ∑ c ∈ C, f a b c d :=
  sum_congr rfl fun _ _ => sw23 _
theorem in3 (f : α → β → γ → ℝ) :
    ∑ a ∈ A, ∑ b ∈ B, ∑ c ∈ C, f a b c = ∑ b ∈ B, ∑ c ∈ C, ∑ a ∈ A, f a b c := by
  rw [sum_comm, sw23]
theorem in5 {ι : Type} {I : Finset ι} (f : ι → α → β → γ → δ → ℝ) :
    ∑ i ∈ I, ∑ a ∈ A, ∑ b ∈ B, ∑ c ∈ C, ∑ d ∈ D, f i a b c d =
      ∑ a ∈ A, ∑ b ∈ B, ∑ c ∈ C, ∑ d ∈ D, ∑ i ∈ I, f i a b c d := by
  rw [in3]; /-> ⊢ ∑ b ∈ A, ∑ c ∈ B, ∑ a ∈ I, ∑ c_1 ∈ C, ∑ d ∈ D, f a b c c_1 d = … -/ exact sum_congr rfl fun _ _ => sum_congr rfl fun _ _ => in3 _
end

/-- Goes under matching sums. -/
macro "under" : tactic => `(tactic| repeat (with_reducible refine Finset.sum_congr rfl fun _ _ => ?_))

end Sol
end
end

-- Module Base
def Base.Facts : Prop :=
  (∀ «i» : ℕ, «i» < (84 : ℕ) → (∀ «j» : ℕ, «j» < (84 : ℕ) → (∀ «k» : ℕ, «k» < (3 : ℕ) → ((Numerics.«hT» (Numerics.«hAdd» «i» «j») «k») = ((Numerics.«hT» «i» «k») + (Numerics.«hT» «j» «k»)))))) ∧
  True
section
noncomputable section
namespace Sol
set_option maxHeartbeats 400000
open Finset QM Numerics HermiteGaussian

def pt (P : ℕ → ℝ) : Space := !₂[P 0, P 1, P 2]
def nuc (a : ℕ) : Space := pt (nucX a)
def ga (a : ℝ) (A x : Space) : ℝ := Real.exp (-a * ‖x - A‖ ^ 2)
def yuk (r : ℝ) : ℝ := Real.exp (-0.16 * r) / r
def gsum (n : ℕ) (c t : ℕ → ℝ) (r : ℝ) : ℝ := ∑ k ∈ range n, c k * Real.exp (-t k * r ^ 2)
def eri (K : ℝ → ℝ) (f g : Space → ℝ) : ℝ := ∫ x, ∫ y, f x * g y * K ‖x - y‖

theorem pt_apply (P : ℕ → ℝ) (k : Fin 3) : pt P k = P k := by fin_cases k <;> rfl
theorem nsq (x y : Space) : ‖x - y‖ ^ 2 = (x 0 - y 0) ^ 2 + (x 1 - y 1) ^ 2 + (x 2 - y 2) ^ 2 := by
  simp [EuclideanSpace.norm_sq_eq, Fin.sum_univ_three]
theorem nucD_eq (a b : ℕ) : nucD a b = ‖nuc a - nuc b‖ ^ 2 := by
  simp [nsq, nucD, sum_range_succ, nuc, pt]
theorem ga_prod (a : ℝ) (A x : Space) : ga a A x = ∏ k, Real.exp (-a * (x k - A k) ^ 2) := exp_norm_sq _ _

theorem tnum_succ (a : ℕ) : tnum (a + 1) = tnum a + a + 1 := by
  unfold tnum
  rw [show (a + 1) * (a + 1 + 1) = a * (a + 1) + 2 * (a + 1) by ring]; omega
theorem thi_eq (a b : ℕ) (h : b ≤ a) : thi (tnum a + b) = a := by
  have st i : thi (i + 1) = tstep (thi i) (i + 1) := by rw [thi]; /-> ⊢ (if i + 1 = 0 then 0 else tstep (thi (i + 1 - 1)) (i + 1)) = tstep (thi i) (i + 1) -/ simp
  induction a generalizing b with
  --> h : b ≤ 0  ⊢ thi (tnum 0 + b) = 0
  | zero => obtain rfl : b = 0 := by omega
            --> ⊢ thi (tnum 0 + 0) = 0
            rw [thi]; /-> ⊢ (if tnum 0 + 0 = 0 then 0 else tstep (thi (tnum 0 + 0 - 1)) (tnum 0 + 0)) = 0 -/ rfl
  --> ih : ∀ b ≤ a, thi (tnum a + b) = a;  h : b ≤ a + 1  ⊢ thi (tnum (a + 1) + b) = a + 1
  | succ a ih => induction b with
    --> h : 0 ≤ a + 1  ⊢ thi (tnum (a + 1) + 0) = a + 1
    | zero => rw [add_zero, tnum_succ, st, ih a le_rfl, tstep, tnum_succ]; /-> ⊢ (if tnum a + a + 1 < tnum a + a + 1 then a else a + 1) = a + 1 -/ simp
    --> jh : b ≤ a + 1 → thi (tnum (a + 1) + b) = a + 1;  h : b + 1 ≤ a + 1
    --> ⊢ thi (tnum (a + 1) + (b + 1)) = a + 1
    | succ b jh => rw [← add_assoc, st, jh (by omega), tstep, tnum_succ (a + 1), if_pos (by omega)]
theorem tri_cases (a b : ℕ) : thi (tri a b) = a ∧ tlo (tri a b) = b ∨ thi (tri a b) = b ∧ tlo (tri a b) = a := by
  unfold tlo tri
  --> ⊢ thi (if a < b then tnum b + a else tnum a + b) = a ∧ (if a < b then tnum b + a else tnum a + b) - tnum (thi (if a < b then tnum b + a else tnum a + b)) = b ∨ thi (if a < b then tnum b + a else tnum a + b) = b ∧ (if a < b then tnum b + a else tnum a + b) - tnum (thi (if a < b then tnum b + a else tnum a + b)) = a
  split_ifs <;> rw [thi_eq _ _ (by omega)] <;> simp
theorem tri_sym {α : Sort*} (f : ℕ → ℕ → α) (h : ∀ a b, f a b = f b a) (a b : ℕ) :
    f (thi (tri a b)) (tlo (tri a b)) = f a b := by
  rcases tri_cases a b with e | e <;> rw [e.1, e.2]; /-> e : thi (tri a b) = b ∧ tlo (tri a b) = a  ⊢ f b a = f a b -/ exact h _ _

theorem slow_ga {a : ℝ} (h : 0 ≤ a) (A : Space) : Slow (ga a A) := by
  refine Slow.of_bounded (by unfold ga; fun_prop) 1 fun x => ?_
  rw [ga, Real.abs_exp, Real.exp_le_one_iff]; nlinarith [sq_nonneg ‖x - A‖]
theorem slow_gsum {n : ℕ} {c t : ℕ → ℝ} (h : ∀ k, 0 ≤ t k) (A : Space) : Slow fun x : Space => gsum n c t ‖x - A‖ := by
  have := fun k => slow_ga (h k) A
  --> this : ∀ (k : ℕ), Slow (ga (t k) A)
  show Slow fun x => ∑ k ∈ range n, c k * ga (t k) A x
  fun_prop
theorem weight_gsum {n : ℕ} {c t : ℕ → ℝ} (h : ∀ k, 0 ≤ t k) : Weight fun x : Space => gsum n c t ‖x‖ := by
  simpa using (slow_gsum (n := n) (c := c) h 0).weight

section
variable {K : ℝ → ℝ} (hK : Weight fun x : Space => K ‖x‖) {f g : Space → ℝ}
include hK
theorem eri_comm (hf : Rapid f) (hg : Rapid g) : eri K f g = eri K g f := by
  rw [eri, integral_integral_swap, eri]
  · simp only [mul_comm (f _)]; congr 1; funext x; congr 1; funext y; rw [norm_sub_rev]
  · exact (integrable_pair hK hf hg).congr (.of_forall fun _ => mul_comm _ _)
theorem eri_sum {ι : Type} (s : Finset ι) (c : ι → ℝ) {u : ι → Space → ℝ} (hu : ∀ i, Rapid (u i)) (hg : Rapid g) :
    ∑ i ∈ s, c i * eri K (u i) g = eri K (fun x => ∑ i ∈ s, c i * u i x) g := by
  simpa only [sum_singleton, one_mul, eri] using
    (interaction_sum_sum hK s {0} c (fun _ => 1) (fun i _ => hu i) fun _ _ => hg).symm
theorem eri_config (hf : Rapid f) (hg : Rapid g) :
    Integrable (fun x : Config 2 => K ‖x 0 - x 1‖ * (f (x 0) * g (x 1))) ∧
      ∫ x : Config 2, K ‖x 0 - x 1‖ * (f (x 0) * g (x 1)) = eri K f g := by
  have : Integrable (fun x : Config 2 => K ‖x 0 - x 1‖ * (f (x 0) * g (x 1))) :=
    (volume_preserving_finTwoArrow Space).integrable_comp_of_integrable (integrable_pair hK hf hg)
  refine ⟨this, ?_⟩
  --> ⊢ ∫ (x : Config 2), K ‖x 0 - x 1‖ * (f (x 0) * g (x 1)) = eri K f g
  rw [(integral_two_particles this).1]
  --> ⊢ ∫ (y : Space) (z : Space), K ‖![y, z] 0 - ![y, z] 1‖ * (f (![y, z] 0) * g (![y, z] 1)) = eri K f g
  simp [eri, mul_comm (K _)]
end

def herm (p : ℝ) (P : ℕ → ℝ) (l : ℕ → ℕ) (x : Space) : ℝ := hermiteGauss p (fun k => l k) (pt P - x)
theorem herm_eq (p P l x) : herm p P l x = D (l 0) p (P 0 - x 0) * D (l 1) p (P 1 - x 1) * D (l 2) p (P 2 - x 2) := by
  rw [herm, hermiteGauss_eq_prod, Fin.prod_univ_three]; /-> ⊢ D (l ↑0) p ((pt P - x).ofLp 0) * D (l ↑1) p ((pt P - x).ofLp 1) * D (l ↑2) p ((pt P - x).ofLp 2) = … -/ rfl
theorem rapid_herm {p} (h : 0 < p) (P l) : Rapid (herm p P l) := HermiteGaussian.rapid h

def Rsum (n : ℕ) (w a : ℕ → ℝ) (X : ℕ → ℝ) (m t u v : ℕ) : ℝ :=
  ∑ k ∈ range n, w k * (-2 * a k) ^ m * (D t (a k) (X 0) * D u (a k) (X 1) * D v (a k) (X 2))

theorem Rsum_unique {n w a X} (R : ℕ → ℕ → ℕ → ℕ → ℝ)
    (h : ∀ t u v m, R t u v m =
      if 0 < t then (if t = 1 then X 0 * R (t - 1) u v (m + 1) else X 0 * R (t - 1) u v (m + 1) + (t - 1 : ℕ) * R (t - 2) u v (m + 1))
      else if 0 < u then (if u = 1 then X 1 * R t (u - 1) v (m + 1) else X 1 * R t (u - 1) v (m + 1) + (u - 1 : ℕ) * R t (u - 2) v (m + 1))
      else if 0 < v then (if v = 1 then X 2 * R t u (v - 1) (m + 1) else X 2 * R t u (v - 1) (m + 1) + (v - 1 : ℕ) * R t u (v - 2) (m + 1))
      else Rsum n w a X m 0 0 0) (t u v m) : R t u v m = Rsum n w a X m t u v := by
  induction' hs : t + u + v using Nat.strong_induction_on with s ih generalizing t u v m
  --> s : ℕ;  ih : ∀ m < s, ∀ (t u v m_1 : ℕ), t + u + v = m → R t u v m_1 = Rsum n w a X m_1 t u v
  --> hs : t + u + v = s
  have ih t u v m (h : t + u + v < s) := ih _ h t u v m rfl
  --> ih : ∀ (t u v m : ℕ), t + u + v < s → R t u v m = Rsum n w a X m t u v
  have e (t : ℕ) (x y : ℝ) : (if t = 1 then x else x + (t - 1 : ℕ) * y) = x + (t - 1 : ℕ) * y := by
    split_ifs with h <;> simp [h]
  rw [h]; simp only [e]
  --> ⊢ (if 0 < t then X 0 * R (t - 1) u v (m + 1) + ↑(t - 1) * R (t - 2) u v (m + 1) else if 0 < u then X 1 * R t (u - 1) v (m + 1) + ↑(u - 1) * R t (u - 2) v (m + 1) else if 0 < v then X 2 * R t u (v - 1) (m + 1) + ↑(v - 1) * R t u (v - 2) (m + 1) else Rsum n w a X m 0 0 0) = Rsum n w a X m t u v
  split_ifs with h1 h2 h3
  --> h1 : 0 < t  ⊢ X 0 * R (t - 1) u v (m + 1) + ↑(t - 1) * R (t - 2) u v (m + 1) = Rsum n w a X m t u v
  · obtain ⟨t, rfl⟩ := Nat.exists_eq_add_one.2 h1
    --> hs : t + 1 + u + v = s;  h1 : 0 < t + 1
    --> ⊢ X 0 * R (t + 1 - 1) u v (m + 1) + ↑(t + 1 - 1) * R (t + 1 - 2) u v (m + 1) = Rsum n w a X m (t + 1) u v
    rw [ih _ _ _ _ (by omega), ih _ _ _ _ (by omega)]
    --> ⊢ X 0 * Rsum n w a X (m + 1) (t + 1 - 1) u v + ↑(t + 1 - 1) * Rsum n w a X (m + 1) (t + 1 - 2) u v = Rsum n w a X m (t + 1) u v
    simp only [Rsum, mul_sum, ← sum_add_distrib, Nat.add_sub_cancel, show t + 1 - 2 = t - 1 by omega, D_succ]; /-> ⊢ ∑ x ∈ range n, (X 0 * (w x * (-2 * a x) ^ (m + 1) * (D t (a x) (X 0) * D u (a x) (X 1) * D v (a x) (X 2))) + ↑t * (w x * (-2 * a x) ^ (m + 1) * (D (t - 1) (a x) (X 0) * D u (a x) (X 1) * D v (a x) (X 2)))) = ∑ x ∈ range n, w x * (-2 * a x) ^ m * (-2 * a x * (X 0 * D t (a x) (X 0) + ↑t * D (t - 1) (a x) (X 0)) * D u (a x) (X 1) * D v (a x) (X 2)) -/ exact sum_congr rfl fun _ _ => by ring
  --> h1 : ¬0 < t;  h2 : 0 < u
  --> ⊢ X 1 * R t (u - 1) v (m + 1) + ↑(u - 1) * R t (u - 2) v (m + 1) = Rsum n w a X m t u v
  · obtain ⟨u, rfl⟩ := Nat.exists_eq_add_one.2 h2
    --> hs : t + (u + 1) + v = s;  h2 : 0 < u + 1
    --> ⊢ X 1 * R t (u + 1 - 1) v (m + 1) + ↑(u + 1 - 1) * R t (u + 1 - 2) v (m + 1) = Rsum n w a X m t (u + 1) v
    rw [ih _ _ _ _ (by omega), ih _ _ _ _ (by omega)]
    --> ⊢ X 1 * Rsum n w a X (m + 1) t (u + 1 - 1) v + ↑(u + 1 - 1) * Rsum n w a X (m + 1) t (u + 1 - 2) v = Rsum n w a X m t (u + 1) v
    simp only [Rsum, mul_sum, ← sum_add_distrib, Nat.add_sub_cancel, show u + 1 - 2 = u - 1 by omega, D_succ]; /-> ⊢ ∑ x ∈ range n, (X 1 * (w x * (-2 * a x) ^ (m + 1) * (D t (a x) (X 0) * D u (a x) (X 1) * D v (a x) (X 2))) + ↑u * (w x * (-2 * a x) ^ (m + 1) * (D t (a x) (X 0) * D (u - 1) (a x) (X 1) * D v (a x) (X 2)))) = ∑ x ∈ range n, w x * (-2 * a x) ^ m * (D t (a x) (X 0) * (-2 * a x * (X 1 * D u (a x) (X 1) + ↑u * D (u - 1) (a x) (X 1))) * D v (a x) (X 2)) -/ exact sum_congr rfl fun _ _ => by ring
  --> h1 : ¬0 < t;  h2 : ¬0 < u;  h3 : 0 < v
  --> ⊢ X 2 * R t u (v - 1) (m + 1) + ↑(v - 1) * R t u (v - 2) (m + 1) = Rsum n w a X m t u v
  · obtain ⟨v, rfl⟩ := Nat.exists_eq_add_one.2 h3
    --> hs : t + u + (v + 1) = s;  h3 : 0 < v + 1
    --> ⊢ X 2 * R t u (v + 1 - 1) (m + 1) + ↑(v + 1 - 1) * R t u (v + 1 - 2) (m + 1) = Rsum n w a X m t u (v + 1)
    rw [ih _ _ _ _ (by omega), ih _ _ _ _ (by omega)]
    --> ⊢ X 2 * Rsum n w a X (m + 1) t u (v + 1 - 1) + ↑(v + 1 - 1) * Rsum n w a X (m + 1) t u (v + 1 - 2) = Rsum n w a X m t u (v + 1)
    simp only [Rsum, mul_sum, ← sum_add_distrib, Nat.add_sub_cancel, show v + 1 - 2 = v - 1 by omega, D_succ]; /-> ⊢ ∑ x ∈ range n, (X 2 * (w x * (-2 * a x) ^ (m + 1) * (D t (a x) (X 0) * D u (a x) (X 1) * D v (a x) (X 2))) + ↑v * (w x * (-2 * a x) ^ (m + 1) * (D t (a x) (X 0) * D u (a x) (X 1) * D (v - 1) (a x) (X 2)))) = ∑ x ∈ range n, w x * (-2 * a x) ^ m * (D t (a x) (X 0) * D u (a x) (X 1) * (-2 * a x * (X 2 * D v (a x) (X 2) + ↑v * D (v - 1) (a x) (X 2)))) -/ exact sum_congr rfl fun _ _ => by ring
  --> h1 : ¬0 < t;  h2 : ¬0 < u;  h3 : ¬0 < v  ⊢ Rsum n w a X m 0 0 0 = Rsum n w a X m t u v
  · congr 1 <;> omega

theorem eri_herm {n c t p q} (ht : ∀ k, 0 ≤ t k) (hp : 0 < p) (hq : 0 < q) (P Q l m) :
    (-1) ^ (m 0 + m 1 + m 2) * Rsum n (fun k => c k * √(piSq / (p * q + t k * (p + q))) ^ 3)
      (fun k => p * q * t k / (p * q + t k * (p + q))) (fun k => P k - Q k) 0 (l 0 + m 0) (l 1 + m 1) (l 2 + m 2) =
    eri (gsum n c t) (herm p P l) (herm q Q m) := by
  refine Eq.trans ?_ (hermiteGauss_interaction hp hq (weight_gsum ht)).symm
  --> ⊢ … = (-1) ^ (m ↑0 + m ↑1 + m ↑2) * √(Real.pi / (p + q)) ^ 3 * ∫ (x : Space), gsum n c t ‖x - pt Q‖ * hermiteGauss (p * q / (p + q)) ((fun k => l ↑k) + fun k => m ↑k) (pt P - x)
  have hr : 0 < p * q / (p + q) := by positivity
  simp only [gsum, sum_mul, mul_assoc (c _), mul_assoc ((-1 : ℝ) ^ _)]
  --> ⊢ … = (-1) ^ (m ↑0 + m ↑1 + m ↑2) * (√(Real.pi / (p + q)) ^ 3 * ∫ (x : Space), ∑ x_1 ∈ range n, c x_1 * (Real.exp (-t x_1 * ‖x - pt Q‖ ^ 2) * …))
  refine congrArg₂ _ rfl ?_
  --> ⊢ … = √(Real.pi / (p + q)) ^ 3 * …
  rw [integral_finsetSum, mul_sum, Rsum]
  · refine sum_congr rfl fun k _ => ?_
    --> k : ℕ;  x✝ : k ∈ range n  ⊢ (long)
    have := ht k
    --> this : 0 ≤ t k  ⊢ (long)
    rw [integral_const_mul, hermiteGauss_gaussian hr this, hermiteGauss_eq_prod, Fin.prod_univ_three,
      show p * q / (p + q) * t k / (p * q / (p + q) + t k) = p * q * t k / (p * q + t k * (p + q)) by field_simp,
      show piSq / (p * q + t k * (p + q)) = Real.pi / (p + q) * (Real.pi / (p * q / (p + q) + t k)) by unfold piSq; /-> ⊢ Real.pi * Real.pi / (p * q + t k * (p + q)) = Real.pi / (p + q) * (Real.pi / (p * q / (p + q) + t k)) -/ field_simp,
      Real.sqrt_mul (by positivity)]
    simp only [Pi.add_apply, PiLp.sub_apply, pt_apply, Fin.val_zero, Fin.val_one, Fin.val_two]; ring
  --> ⊢ ∀ i ∈ range n, Integrable (fun x => c i * (Real.exp (-t i * ‖x - pt Q‖ ^ 2) * …)) volume
  · exact fun k _ => (((slow_ga (ht k) (pt Q)).weight.mul_rapid (HermiteGaussian.rapid hr)).integrable).const_mul _

theorem three_sq {a b c : ℝ} (h : a + b + c ≠ 0) (A B C x : ℝ) :
    Real.exp (-a * (x - A) ^ 2) * Real.exp (-b * (x - B) ^ 2) * Real.exp (-c * (x - C) ^ 2) =
    Real.exp (-(a * b * (A - B) ^ 2 + a * c * (A - C) ^ 2 + b * c * (B - C) ^ 2) / (a + b + c)) *
      Real.exp (-(a + b + c) * ((a * A + b * B + c * C) / (a + b + c) - x) ^ 2) := by
  simp only [← Real.exp_add]; congr 1; field_simp; /-> ⊢ (-(a * (x - A) ^ 2) + -(b * (x - B) ^ 2) + -(c * (x - C) ^ 2)) * (a + b + c) = -(a * (b * (A - B) ^ 2 + c * (A - C) ^ 2) + b * c * (B - C) ^ 2) + -(a * A + b * B + c * C - x * (a + b + c)) ^ 2 -/ ring

/-- A Cartesian Gaussian. -/
def cart (a : ℝ) (A : ℕ → ℝ) (l : ℕ → ℕ) : Space → ℝ := gto a (pt A) fun k => l k
theorem cart_eq (a A l x) : cart a A l x = Gaussian.line a (A 0) (l 0) (x 0) * Gaussian.line a (A 1) (l 1) (x 1) *
    Gaussian.line a (A 2) (l 2) (x 2) := by rw [cart, gto_eq_prod]; simp only [Fin.prod_univ_three]; /-> ⊢ Gaussian.line a ((pt A).ofLp 0) (l ↑0) (x.ofLp 0) * Gaussian.line a ((pt A).ofLp 1) (l ↑1) (x.ofLp 1) * Gaussian.line a ((pt A).ofLp 2) (l ↑2) (x.ofLp 2) = … -/ rfl

/-- Collecting a term at the one place of a list where it belongs. -/
theorem collect {n : ℕ} {p : ℕ → Prop} [DecidablePred p] (h : (∑ s ∈ range n, if p s then 1 else 0) = 1)
    (c y : ℝ) (F : ℕ → ℝ) (e : ∀ s, p s → F s = y) : ∑ s ∈ range n, (if p s then c else 0) * F s = c * y := by
  have h := congrArg (fun k : ℕ => (k : ℝ) * (c * y)) h
  --> h : ↑(∑ s ∈ range n, if p s then 1 else 0) * (c * y) = ↑1 * (c * y)
  simp only [Nat.cast_sum, sum_mul, Nat.cast_one, one_mul] at h
  --> h : ∑ i ∈ range n, ↑(if p i then 1 else 0) * (c * y) = c * y
  rw [← h]; refine sum_congr rfl fun s _ => ?_
  --> s : ℕ;  x✝ : s ∈ range n  ⊢ (if p s then c else 0) * F s = ↑(if p s then 1 else 0) * (c * y)
  split_ifs with z
  --> z : p s  ⊢ c * F s = ↑1 * (c * y)
  · simp [e s z]
  --> z : ¬p s  ⊢ 0 * F s = ↑0 * (c * y)
  · simp

theorem tri_comm (a b : ℕ) : tri a b = tri b a := by
  unfold tri; /-> ⊢ (if a < b then tnum b + a else tnum a + b) = if b < a then tnum a + b else tnum b + a -/ split_ifs <;> first | rfl | omega | rw [show a = b by omega]

structure Bil (G : (Space → ℝ) → (Space → ℝ) → ℝ) : Prop where
  comm : ∀ f g, Rapid f → Rapid g → G f g = G g f
  sum : ∀ (s : Finset ℕ) (c : ℕ → ℝ) (u : ℕ → Space → ℝ) g, (∀ i, Rapid (u i)) → Rapid g →
    ∑ i ∈ s, c i * G (u i) g = G (fun x => ∑ i ∈ s, c i * u i x) g

theorem trans4 {G} (hG : Bil G) {b φ : ℕ → Space → ℝ} (hb : ∀ a, Rapid (b a)) (n : ℕ → ℕ) (c : ℕ → ℕ → ℝ)
    (e : ℕ → ℕ → ℕ) (hφ : ∀ p, φ p = fun x => ∑ s ∈ range (n p), c p s * b (e p s) x) (DD T5 : ℕ → ℝ)
    (I J : ℕ → Prop) (hI : ∀ p, J p → ∀ s < n p, I (e p s))
    (hD : ∀ p q r s, I p → I q → I r → I s → DD (tri (tri p q) (tri r s)) = G (b p * b q) (b r * b s)) (T2 T4 : ℕ → ℕ → ℝ)
    (h2 : ∀ d x, T2 d x = ∑ s ∈ range (n (tlo x)), c (tlo x) s * ∑ r ∈ range (n (thi x)), c (thi x) r *
      DD (tri (tri (e (thi x) r) (e (tlo x) s)) d))
    (h4 : ∀ x y, T4 x y = ∑ s ∈ range (n (tlo y)), c (tlo y) s * if thi y ≤ thi x then
      ∑ r ∈ range (n (thi y)), c (thi y) r * T2 (tri (e (thi y) r) (e (tlo y) s)) x else 0)
    (h5 : ∀ i, T5 i = if thi (tlo i) ≤ thi (thi i) then T4 (thi i) (tlo i) else T4 (tlo i) (thi i))
    (p q r s) (jp : J p) (jq : J q) (jr : J r) (js : J s) : T5 (tri (tri p q) (tri r s)) = G (φ p * φ q) (φ r * φ s) := by
  have hr p : Rapid (φ p) := by rw [hφ]; /-> ⊢ Rapid fun x => ∑ s ∈ range (n p), c p s * b (e p s) x -/ fun_prop
  have bb p q : Rapid (b p * b q) := (hb p).mul_slow (hb q).slow
  have ff p q : Rapid (φ p * φ q) := (hr p).mul_slow (hr q).slow
  have key p q g (hg : Rapid g) : ∑ s ∈ range (n q), c q s * ∑ r ∈ range (n p), c p r * G (b (e p r) * b (e q s)) g =
      G (φ p * φ q) g := by
    have k1 p (f) (hf : Rapid f) : ∑ r ∈ range (n p), c p r * G (b (e p r) * f) g = G (f * φ p) g := by
      rw [hG.sum _ _ (fun r => b (e p r) * f) _ (fun _ => (hb _).mul_slow hf.slow) hg]
      --> ⊢ G (fun x => ∑ i ∈ range (n p), c p i * (b (e p i) * f) x) g = G (f * φ p) g
      congr 1; funext x; simp only [hφ, Pi.mul_apply, mul_sum]; /-> x : Space  ⊢ ∑ x_1 ∈ range (n p), c p x_1 * (b (e p x_1) x * f x) = ∑ i ∈ range (n p), f x * (c p i * b (e p i) x) -/ exact sum_congr rfl fun _ _ => by ring
    simp only [k1 p _ (hb _), k1 q _ (hr _)]
  let K x := J (thi x) ∧ J (tlo x)
  have kt {p q} (a : J p) (b : J q) : K (tri p q) := by
    rcases tri_cases p q with e | e <;> simp only [K, e.1, e.2, a, b, and_self]
  have k1 {x u v} (hx : K x) (hu : I u) (hv : I v) : T2 (tri u v) x = G (b u * b v) (φ (thi x) * φ (tlo x)) := by
    rw [h2, hG.comm _ _ (bb _ _) (ff _ _), ← key _ _ _ (bb _ _)]
    --> ⊢ ∑ s ∈ range (n (tlo x)), c (tlo x) s * ∑ r ∈ range (n (thi x)), c (thi x) r * DD (tri (tri (e (thi x) r) (e (tlo x) s)) (tri u v)) = ∑ s ∈ range (n (tlo x)), c (tlo x) s * ∑ r ∈ range (n (thi x)), c (thi x) r * G (b (e (thi x) r) * b (e (tlo x) s)) (b u * b v)
    exact sum_congr rfl fun s hs => congrArg _ <| sum_congr rfl fun r hr => by
      --> jr : J r✝;  js : J s✝;  hs : s ∈ range (n (tlo x));  hr : r ∈ range (n (thi x))
      --> ⊢ c (thi x) r * DD (tri (tri (e (thi x) r) (e (tlo x) s)) (tri u v)) = c (thi x) r * G (b (e (thi x) r) * b (e (tlo x) s)) (b u * b v)
      rw [hD _ _ _ _ (hI _ hx.1 _ (mem_range.1 hr)) (hI _ hx.2 _ (mem_range.1 hs)) hu hv]
  have k2 {x y} (hx : K x) (hy : K y) (h : thi y ≤ thi x) : T4 x y = G (φ (thi y) * φ (tlo y)) (φ (thi x) * φ (tlo x)) := by
    rw [h4, ← key _ _ _ (ff _ _)]
    --> ⊢ (∑ s ∈ range (n (tlo y)), c (tlo y) s * if thi y ≤ thi x then ∑ r ∈ range (n (thi y)), c (thi y) r * T2 (tri (e (thi y) r) (e (tlo y) s)) x else 0) = ∑ s ∈ range (n (tlo y)), c (tlo y) s * ∑ r ∈ range (n (thi y)), c (thi y) r * G (b (e (thi y) r) * b (e (tlo y) s)) (φ (thi x) * φ (tlo x))
    simp only [if_pos h]
    --> ⊢ ∑ x_1 ∈ range (n (tlo y)), c (tlo y) x_1 * ∑ r ∈ range (n (thi y)), c (thi y) r * T2 (tri (e (thi y) r) (e (tlo y) x_1)) x = …
    exact sum_congr rfl fun s hs => congrArg _ <| sum_congr rfl fun r hr => by
      --> jr : J r✝;  js : J s✝;  hs : s ∈ range (n (tlo y));  hr : r ∈ range (n (thi y))
      --> ⊢ c (thi y) r * T2 (tri (e (thi y) r) (e (tlo y) s)) x = …
      rw [k1 hx (hI _ hy.1 _ (mem_range.1 hr)) (hI _ hy.2 _ (mem_range.1 hs))]
  have k3 {x y} (hx : K x) (hy : K y) : T5 (tri x y) = G (φ (thi x) * φ (tlo x)) (φ (thi y) * φ (tlo y)) := by
    rw [h5]
    --> ⊢ (if thi (tlo (tri x y)) ≤ thi (thi (tri x y)) then T4 (thi (tri x y)) (tlo (tri x y)) else T4 (tlo (tri x y)) (thi (tri x y))) = …
    rcases tri_cases x y with e | e <;> rw [e.1, e.2] <;> split_ifs
    --> hφ : ∀ (p : ℕ), φ p = fun x => ∑ s ∈ range (n p), c p s * b (e✝ p s) x
    --> hI : ∀ (p : ℕ), J p → ∀ s < n p, I (e✝ p s)
    --> h2 : ∀ (d x : ℕ), T2 d x = ∑ s ∈ range (n (tlo x)), c (tlo x) s * ∑ r ∈ range (n (thi x)), c (thi x) r * DD (tri (tri (e✝ (thi x) r) (e✝ (tlo x) s)) d)
    --> h4 : ∀ (x y : ℕ), T4 x y = ∑ s ∈ range (n (tlo y)), c (tlo y) s * if thi y ≤ thi x then ∑ r ∈ range (n (thi y)), c (thi y) r * T2 (tri (e✝ (thi y) r) (e✝ (tlo y) s)) x else 0
    --> key : ∀ (p q : ℕ) (g : Space → ℝ), Rapid g → ∑ s ∈ range (n q), c q s * ∑ r ∈ range (n p), c p r * G (b (e✝ p r) * b (e✝ q s)) g = G (φ p * φ q) g
    --> e : thi (tri x y) = x ∧ tlo (tri x y) = y;  h✝ : thi y ≤ thi x
    --> ⊢ T4 x y = G (φ (thi x) * φ (tlo x)) (φ (thi y) * φ (tlo y))
    · rw [k2 hx hy (by omega), hG.comm _ _ (ff _ _) (ff _ _)]
    --> hφ : ∀ (p : ℕ), φ p = fun x => ∑ s ∈ range (n p), c p s * b (e✝ p s) x
    --> hI : ∀ (p : ℕ), J p → ∀ s < n p, I (e✝ p s)
    --> h2 : ∀ (d x : ℕ), T2 d x = ∑ s ∈ range (n (tlo x)), c (tlo x) s * ∑ r ∈ range (n (thi x)), c (thi x) r * DD (tri (tri (e✝ (thi x) r) (e✝ (tlo x) s)) d)
    --> h4 : ∀ (x y : ℕ), T4 x y = ∑ s ∈ range (n (tlo y)), c (tlo y) s * if thi y ≤ thi x then ∑ r ∈ range (n (thi y)), c (thi y) r * T2 (tri (e✝ (thi y) r) (e✝ (tlo y) s)) x else 0
    --> key : ∀ (p q : ℕ) (g : Space → ℝ), Rapid g → ∑ s ∈ range (n q), c q s * ∑ r ∈ range (n p), c p r * G (b (e✝ p r) * b (e✝ q s)) g = G (φ p * φ q) g
    --> e : thi (tri x y) = x ∧ tlo (tri x y) = y;  h✝ : ¬thi y ≤ thi x
    --> ⊢ T4 y x = G (φ (thi x) * φ (tlo x)) (φ (thi y) * φ (tlo y))
    · rw [k2 hy hx (by omega)]
    --> hφ : ∀ (p : ℕ), φ p = fun x => ∑ s ∈ range (n p), c p s * b (e✝ p s) x
    --> hI : ∀ (p : ℕ), J p → ∀ s < n p, I (e✝ p s)
    --> h2 : ∀ (d x : ℕ), T2 d x = ∑ s ∈ range (n (tlo x)), c (tlo x) s * ∑ r ∈ range (n (thi x)), c (thi x) r * DD (tri (tri (e✝ (thi x) r) (e✝ (tlo x) s)) d)
    --> h4 : ∀ (x y : ℕ), T4 x y = ∑ s ∈ range (n (tlo y)), c (tlo y) s * if thi y ≤ thi x then ∑ r ∈ range (n (thi y)), c (thi y) r * T2 (tri (e✝ (thi y) r) (e✝ (tlo y) s)) x else 0
    --> key : ∀ (p q : ℕ) (g : Space → ℝ), Rapid g → ∑ s ∈ range (n q), c q s * ∑ r ∈ range (n p), c p r * G (b (e✝ p r) * b (e✝ q s)) g = G (φ p * φ q) g
    --> e : thi (tri x y) = y ∧ tlo (tri x y) = x;  h✝ : thi x ≤ thi y
    --> ⊢ T4 y x = G (φ (thi x) * φ (tlo x)) (φ (thi y) * φ (tlo y))
    · rw [k2 hy hx (by omega)]
    --> hφ : ∀ (p : ℕ), φ p = fun x => ∑ s ∈ range (n p), c p s * b (e✝ p s) x
    --> hI : ∀ (p : ℕ), J p → ∀ s < n p, I (e✝ p s)
    --> h2 : ∀ (d x : ℕ), T2 d x = ∑ s ∈ range (n (tlo x)), c (tlo x) s * ∑ r ∈ range (n (thi x)), c (thi x) r * DD (tri (tri (e✝ (thi x) r) (e✝ (tlo x) s)) d)
    --> h4 : ∀ (x y : ℕ), T4 x y = ∑ s ∈ range (n (tlo y)), c (tlo y) s * if thi y ≤ thi x then ∑ r ∈ range (n (thi y)), c (thi y) r * T2 (tri (e✝ (thi y) r) (e✝ (tlo y) s)) x else 0
    --> key : ∀ (p q : ℕ) (g : Space → ℝ), Rapid g → ∑ s ∈ range (n q), c q s * ∑ r ∈ range (n p), c p r * G (b (e✝ p r) * b (e✝ q s)) g = G (φ p * φ q) g
    --> e : thi (tri x y) = y ∧ tlo (tri x y) = x;  h✝ : ¬thi x ≤ thi y
    --> ⊢ T4 x y = G (φ (thi x) * φ (tlo x)) (φ (thi y) * φ (tlo y))
    · rw [k2 hx hy (by omega), hG.comm _ _ (ff _ _) (ff _ _)]
  rw [k3 (kt jp jq) (kt jr js)]
  --> ⊢ G (φ (thi (tri p q)) * φ (tlo (tri p q))) (φ (thi (tri r s)) * φ (tlo (tri r s))) = G (φ p * φ q) (φ r * φ s)
  simp only [tri_sym (fun p q => φ p * φ q) fun _ _ => mul_comm _ _]

end Sol
end
end

-- Module EngU
def EngU.Facts : Prop :=
  (∀ «a» : ℕ, «a» < (Numerics.«Unao») → (∀ «b» : ℕ, «b» < (Numerics.«Unao») → (∀ «i» : ℕ, «i» < (Numerics.«UaoN» «a») → (∀ «j» : ℕ, «j» < (Numerics.«UaoN» «b») → (∀ «t» : ℕ, «t» < (((Numerics.«UaoL» «a» «i» (0 : ℕ)) + (Numerics.«UaoL» «b» «j» (0 : ℕ))) + (1 : ℕ)) → (∀ «u» : … (the rest restates the numerics in Lean)
section
noncomputable section
namespace Sol.EU
set_option maxHeartbeats 400000
open Finset QM Numerics HermiteGaussian

def prim (a i : ℕ) : Space → ℝ := cart (UshA (UaoS a i)) (nucX (UshAt (UaoS a i))) (UaoL a i)
def ao (a : ℕ) (x : Space) : ℝ := ∑ i ∈ range (UaoN a), UaoC a i * prim a i x
def wt (w : ℕ) : Space → ℝ := ga (UwB w) (nuc (UwAt w))
def ker : ℝ → ℝ := gsum Unk UkC UkT
def hf (w h : ℕ) : Space → ℝ := herm (Up w (UhC h)) (UP w (UhC h)) (hT (UhJ h))
def sp (p : ℕ) (x : Space) : ℝ := ∑ s ∈ range (UmoN p), UmoC p s * ao (UmoI p s) x
def mo : ℕ → Space → ℝ := combine Unmo sp UC
def G (f g : Space → ℝ) : ℝ := ∑ w ∈ range Unw, UwC w * eri ker (fun x => f x * wt w x) (fun x => g x * wt w x)

theorem shA_pos (s) : 0 < UshA s := by unfold UshA; /-> ⊢ 0 < 2e-2 + Real.exp (UshLog s) -/ positivity
theorem p2_pos (w s r) : 0 < Up2 w s r := add_pos_of_pos_of_nonneg (add_pos (shA_pos _) (shA_pos _)) (abs_nonneg _)
theorem trial_prim (a i) : Trial (prim a i) := trial_gto (shA_pos _)
theorem trial_ao (a) : Trial (ao a) := by have := trial_prim a; unfold ao; /-> this : ∀ (i : ℕ), Trial (prim a i)  ⊢ Trial fun x => ∑ i ∈ range (UaoN a), UaoC a i * prim a i x -/ fun_prop
theorem trial_sp (a) : Trial (sp a) := by have := trial_ao; unfold sp; /-> this : ∀ (a : ℕ), Trial (ao a)  ⊢ Trial fun x => ∑ s ∈ range (UmoN a), UmoC a s * ao (UmoI a s) x -/ fun_prop
theorem trial_mo (a) : Trial (mo a) := by have := trial_sp; unfold mo combine; /-> this : ∀ (a : ℕ), Trial (sp a)  ⊢ Trial fun y => ∑ p ∈ range Unmo, UC a p * sp p y -/ fun_prop
theorem wker : Weight fun x : Space => ker ‖x‖ := weight_gsum fun _ => abs_nonneg _
theorem rapid_wt {f} (h : Rapid f) (w) : Rapid fun x => f x * wt w x := h.mul_slow (slow_ga (abs_nonneg _) _)
theorem rapid_hf (w h) : Rapid (hf w h) := rapid_herm (p2_pos ..) _ _
theorem bil : Bil G where
  comm f g hf hg := sum_congr rfl fun w _ => by rw [eri_comm wker (rapid_wt hf w) (rapid_wt hg w)]
  sum s c u g hu hg := by
    --> ⊢ ∑ i ∈ s, c i * G (u i) g = G (fun x => ∑ i ∈ s, c i * u i x) g
    simp only [G, mul_sum, sum_mul, mul_assoc]
    --> ⊢ ∑ i ∈ s, ∑ i_1 ∈ range Unw, c i * (UwC i_1 * eri ker (fun x => u i x * wt i_1 x) fun x => g x * wt i_1 x) = ∑ x ∈ range Unw, UwC x * eri ker (fun x_1 => ∑ x_2 ∈ s, c x_2 * (u x_2 x_1 * wt x x_1)) fun x_1 => g x_1 * wt x x_1
    rw [sum_comm]
    --> ⊢ ∑ y ∈ range Unw, ∑ x ∈ s, c x * (UwC y * eri ker (fun x_1 => u x x_1 * wt y x_1) fun x => g x * wt y x) = …
    refine sum_congr rfl fun w _ => ?_
    --> w : ℕ;  x✝ : w ∈ range Unw
    --> ⊢ ∑ x ∈ s, c x * (UwC w * eri ker (fun x_1 => u x x_1 * wt w x_1) fun x => g x * wt w x) = UwC w * eri ker (fun x => ∑ x_1 ∈ s, c x_1 * (u x_1 x * wt w x)) fun x => g x * wt w x
    rw [← eri_sum wker s c (fun i => rapid_wt (hu i) w) (rapid_wt hg w), mul_sum]
    --> ⊢ … = ∑ i ∈ s, UwC w * (c i * eri ker (fun x => u i x * wt w x) fun x => g x * wt w x)
    exact sum_congr rfl fun _ _ => by ring

theorem line3 (w s r k i j) (x : ℝ) : ∑ t ∈ range (i + j + 1), UE1 w s r k i j t * D t (Up2 w s r) (UP2 w s r k - x) =
    Gaussian.line (UshA s) (nucX (UshAt s) k) i x * Gaussian.line (UshA r) (nucX (UshAt r) k) j x *
      Real.exp (-UwB w * (x - nucX (UwAt w) k) ^ 2) := by
  simp only [UE1, mul_assoc (Real.exp _), ← mul_sum, Gaussian.expand (p2_pos w s r).ne', sub_sub_sub_cancel_left, Gaussian.line]
  have := three_sq (p2_pos w s r).ne' (nucX (UshAt s) k) (nucX (UshAt r) k) (nucX (UwAt w) k) x
  simp only [UP2, Up2]
  linear_combination -((x - nucX (UshAt s) k) ^ i * (x - nucX (UshAt r) k) ^ j) * this

theorem dens0 (h : EngU.Facts) (w) {a b} (ha : a < Unao) (hb : b < Unao) (x) :
    ∑ s ∈ range (UdN (tri a b)), UE3 w a b (UdH (tri a b) s) * hf w (UdH (tri a b) s) x = ao a x * ao b x * wt w x := by
  rw [ao, ao, sum_mul_sum]
  --> ⊢ … = (∑ i ∈ range (UaoN a), ∑ j ∈ range (UaoN b), UaoC a i * prim a i x * (UaoC b j * prim b j x)) * wt w x
  simp only [UE3, sum_mul]
  rw [in3]
  refine sum_congr rfl fun i hi => sum_congr rfl fun j hj => ?_
  --> i : ℕ;  hi : i ∈ range (UaoN a);  j : ℕ;  hj : j ∈ range (UaoN b)  ⊢ (long)
  let f (k : Fin 3) t := UE1 w (UaoS a i) (UaoS b j) k (UaoL a i k) (UaoL b j k) t *
    D t (Up2 w (UaoS a i) (UaoS b j)) (UP2 w (UaoS a i) (UaoS b j) k - x k)
  trans ∑ t ∈ range (UaoL a i 0 + UaoL b j 0 + 1), ∑ u ∈ range (UaoL a i 1 + UaoL b j 1 + 1),
    ∑ v ∈ range (UaoL a i 2 + UaoL b j 2 + 1), UaoC a i * UaoC b j * f 0 t * f 1 u * f 2 v
  · rw [in3, sw34]
    refine sum_congr rfl fun t ht => sum_congr rfl fun u hu => sum_congr rfl fun v hv => ?_
    --> t : ℕ;  ht : t ∈ range (UaoL a i 0 + UaoL b j 0 + 1);  u : ℕ
    --> hu : u ∈ range (UaoL a i 1 + UaoL b j 1 + 1);  v : ℕ;  hv : v ∈ range (UaoL a i 2 + UaoL b j 2 + 1)
    --> ⊢ ∑ c ∈ range (UdN (tri a b)), (if Uhit (UdH (tri a b) c) (tri (UaoS a i) (UaoS b j)) t u v = 1 then UaoC a i * UaoC b j * (UE1 w (UaoS a i) (UaoS b j) 0 (UaoL a i 0) (UaoL b j 0) t * UE1 w (UaoS a i) (UaoS b j) 1 (UaoL a i 1) (UaoL b j 1) u * UE1 w (UaoS a i) (UaoS b j) 2 (UaoL a i 2) (UaoL b j 2) v) else 0) * hf w (UdH (tri a b) c) x = UaoC a i * UaoC b j * f 0 t * f 1 u * f 2 v
    rw [mem_range] at *
    --> hi : i < UaoN a;  hj : j < UaoN b;  ht : t < UaoL a i 0 + UaoL b j 0 + 1
    --> hu : u < UaoL a i 1 + UaoL b j 1 + 1;  hv : v < UaoL a i 2 + UaoL b j 2 + 1
    rw [collect (h.1 a ha b hb i hi j hj t ht u hu v hv) _ (D t (Up2 w (UaoS a i) (UaoS b j)) (UP2 w (UaoS a i) (UaoS b j) 0 - x 0) *
      D u (Up2 w (UaoS a i) (UaoS b j)) (UP2 w (UaoS a i) (UaoS b j) 1 - x 1) *
      D v (Up2 w (UaoS a i) (UaoS b j)) (UP2 w (UaoS a i) (UaoS b j) 2 - x 2))]
    --> ⊢ … * (D t (Up2 w (UaoS a i) (UaoS b j)) (UP2 w (UaoS a i) (UaoS b j) 0 - x.ofLp 0) * D u (Up2 w (UaoS a i) (UaoS b j)) (UP2 w (UaoS a i) (UaoS b j) 1 - x.ofLp 1) * D v (Up2 w (UaoS a i) (UaoS b j)) (UP2 w (UaoS a i) (UaoS b j) 2 - x.ofLp 2)) = …
    · simp only [f, Fin.val_zero, Fin.val_one, Fin.val_two]; ring
    --> ⊢ ∀ (s : ℕ), Uhit (UdH (tri a b) s) (tri (UaoS a i) (UaoS b j)) t u v = 1 → hf w (UdH (tri a b) s) x = D t (Up2 w (UaoS a i) (UaoS b j)) (UP2 w (UaoS a i) (UaoS b j) 0 - x.ofLp 0) * D u (Up2 w (UaoS a i) (UaoS b j)) (UP2 w (UaoS a i) (UaoS b j) 1 - x.ofLp 1) * D v (Up2 w (UaoS a i) (UaoS b j)) (UP2 w (UaoS a i) (UaoS b j) 2 - x.ofLp 2)
    · intro s hs
      --> s : ℕ;  hs : Uhit (UdH (tri a b) s) (tri (UaoS a i) (UaoS b j)) t u v = 1
      unfold Uhit at hs
      --> hs : (if UhC (UdH (tri a b) s) = tri (UaoS a i) (UaoS b j) ∧ hT (UhJ (UdH (tri a b) s)) 0 = t ∧ hT (UhJ (UdH (tri a b) s)) 1 = u ∧ hT (UhJ (UdH (tri a b) s)) 2 = v then 1 else 0) = 1
      split_ifs at hs with z
      --> z : UhC (UdH (tri a b) s) = tri (UaoS a i) (UaoS b j) ∧ hT (UhJ (UdH (tri a b) s)) 0 = t ∧ hT (UhJ (UdH (tri a b) s)) 1 = u ∧ hT (UhJ (UdH (tri a b) s)) 2 = v
      --> hs : 1 = 1
      simp only [hf, herm_eq, z.1, z.2.1, z.2.2.1, z.2.2.2, Up, UP,
        tri_sym (Up2 w) fun _ _ => by unfold Up2; /-> ⊢ UshA x✝¹ + UshA x✝ + UwB w = UshA x✝ + UshA x✝¹ + UwB w -/ ring,
        fun k => tri_sym (fun s r => UP2 w s r k) fun _ _ => by unfold UP2 Up2; /-> k : ℕ  ⊢ (UshA x✝¹ * nucX (UshAt x✝¹) k + UshA x✝ * nucX (UshAt x✝) k + UwB w * nucX (UwAt w) k) / (UshA x✝¹ + UshA x✝ + UwB w) = (UshA x✝ * nucX (UshAt x✝) k + UshA x✝¹ * nucX (UshAt x✝¹) k + UwB w * nucX (UwAt w) k) / (UshA x✝ + UshA x✝¹ + UwB w) -/ ring]
  --> ⊢ ∑ t ∈ range (UaoL a i 0 + UaoL b j 0 + 1), ∑ u ∈ range (UaoL a i 1 + UaoL b j 1 + 1), ∑ v ∈ range (UaoL a i 2 + UaoL b j 2 + 1), UaoC a i * UaoC b j * f 0 t * f 1 u * f 2 v = … * wt w x
  · simp only [← mul_sum, ← sum_mul]
    --> ⊢ ((UaoC a i * UaoC b j * ∑ i ∈ range (UaoL a i 0 + UaoL b j 0 + 1), f 0 i) * ∑ i ∈ range (UaoL a i 1 + UaoL b j 1 + 1), f 1 i) * ∑ i ∈ range (UaoL a i 2 + UaoL b j 2 + 1), f 2 i = …
    simp only [f, Fin.val_zero, Fin.val_one, Fin.val_two, line3, prim, cart_eq, wt, ga_prod, Fin.prod_univ_three, nuc, pt_apply]
    ring

theorem dens (h : EngU.Facts) (w) {a b} (ha : a < Unao) (hb : b < Unao) :
    (fun x => ∑ s ∈ range (UdN (tri a b)), UE w (tri a b) s * hf w (UdH (tri a b) s) x) = fun x => ao a x * ao b x * wt w x := by
  funext x
  --> x : Space
  --> ⊢ ∑ s ∈ range (UdN (tri a b)), UE w (tri a b) s * hf w (UdH (tri a b) s) x = ao a x * ao b x * wt w x
  rw [sum_congr rfl fun s hs => by rw [UE, if_pos (mem_range.1 hs)]]
  --> ⊢ ∑ s ∈ range (UdN (tri a b)), UE3 w (thi (tri a b)) (tlo (tri a b)) (UdH (tri a b) s) * hf w (UdH (tri a b) s) x = ao a x * ao b x * wt w x
  rcases tri_cases a b with e | e <;> rw [e.1, e.2]
  --> e : thi (tri a b) = a ∧ tlo (tri a b) = b
  --> ⊢ ∑ s ∈ range (UdN (tri a b)), UE3 w a b (UdH (tri a b) s) * hf w (UdH (tri a b) s) x = ao a x * ao b x * wt w x
  · exact dens0 h w ha hb x
  --> e : thi (tri a b) = b ∧ tlo (tri a b) = a
  --> ⊢ ∑ s ∈ range (UdN (tri a b)), UE3 w b a (UdH (tri a b) s) * hf w (UdH (tri a b) s) x = ao a x * ao b x * wt w x
  · rw [tri_comm, dens0 h w hb ha x]; /-> ⊢ ao b x * ao a x * wt w x = ao a x * ao b x * wt w x -/ ring

theorem Rmul_eq (x w c e j) : URmul x w c e j = x * UR0 w c e j := by
  simp only [URmul]
  --> ⊢ (if c < Unc ∧ UrRow (UrOff (c + e * Unc) + j) = c + e * Unc then x * URt w (UrOff (c + e * Unc) + j) else x * UR0 w c e j) = x * UR0 w c e j
  split_ifs with z
  --> z : c < Unc ∧ UrRow (UrOff (c + e * Unc) + j) = c + e * Unc
  --> ⊢ x * URt w (UrOff (c + e * Unc) + j) = x * UR0 w c e j
  · rw [URt, z.2, Nat.add_mul_mod_self_right, Nat.mod_eq_of_lt z.1, Nat.add_mul_div_right _ _ (by omega),
      Nat.div_eq_of_lt z.1, zero_add, Nat.add_sub_cancel_left]
  --> z : ¬(c < Unc ∧ UrRow (UrOff (c + e * Unc) + j) = c + e * Unc)  ⊢ x * UR0 w c e j = x * UR0 w c e j
  · rfl

theorem X0_eq (hB : Base.Facts) (w d h) :
    UX0 w d h = eri ker (fun x => ∑ s ∈ range (UdN d), UE w d s * hf w (UdH d s) x) (hf w h) := by
  rw [← eri_sum wker _ _ (fun _ => rapid_hf _ _) (rapid_hf _ _)]
  --> ⊢ UX0 w d h = ∑ i ∈ range (UdN d), UE w d i * eri ker (hf w (UdH d i)) (hf w h)
  refine sum_congr rfl fun s _ => ?_
  --> s : ℕ;  x✝ : s ∈ range (UdN d)
  --> ⊢ URmul (UEs w d s) w (UhC h) (UhC (UdH d s)) (hAdd (UhJ h) (UhJ (UdH d s))) = UE w d s * eri ker (hf w (UdH d s)) (hf w h)
  simp only [Rmul_eq, UEs, mul_assoc]
  --> ⊢ UE w d s * ((-1) ^ (hT (UhJ (UdH d s)) 0 + hT (UhJ (UdH d s)) 1 + hT (UhJ (UdH d s)) 2) * UR0 w (UhC h) (UhC (UdH d s)) (hAdd (UhJ h) (UhJ (UdH d s)))) = …
  generalize UdH d s = g
  --> g : ℕ
  --> ⊢ UE w d s * ((-1) ^ (hT (UhJ g) 0 + hT (UhJ g) 1 + hT (UhJ g) 2) * UR0 w (UhC h) (UhC g) (hAdd (UhJ h) (UhJ g))) = UE w d s * eri ker (hf w g) (hf w h)
  have A := hB.1 (UhJ h) (Nat.mod_lt _ (by omega)) (UhJ g) (Nat.mod_lt _ (by omega))
  --> A : ∀ k < 3, hT (hAdd (UhJ h) (UhJ g)) k = hT (UhJ h) k + hT (UhJ g) k
  rw [eri_comm wker (rapid_hf _ _) (rapid_hf _ _)]
  --> ⊢ … = UE w d s * eri ker (hf w h) (hf w g)
  refine congrArg _ (Eq.trans (congrArg _ ?_) (eri_herm (t := UkT) (p := Up w (UhC h)) (q := Up w (UhC g))
    (fun _ => abs_nonneg _) (p2_pos ..) (p2_pos ..) ..))
  --> ⊢ … = Rsum Unk (fun k => UkC k * √(piSq / (Up w (UhC h) * Up w (UhC g) + UkT k * (Up w (UhC h) + Up w (UhC g)))) ^ 3) (fun k => Up w (UhC h) * Up w (UhC g) * UkT k / (Up w (UhC h) * Up w (UhC g) + UkT k * (Up w (UhC h) + Up w (UhC g)))) (fun k => UP w (UhC h) k - UP w (UhC g) k) 0 (hT (UhJ h) 0 + hT (UhJ g) 0) (hT (UhJ h) 1 + hT (UhJ g) 1) (hT (UhJ h) 2 + hT (UhJ g) 2)
  rw [UR0, A 0 (by omega), A 1 (by omega), A 2 (by omega)]
  --> ⊢ URr (hT (UhJ h) 0 + hT (UhJ g) 0) (hT (UhJ h) 1 + hT (UhJ g) 1) (hT (UhJ h) 2 + hT (UhJ g) 2) 0 w (UhC h) (UhC g) (UP w (UhC h) 0 - UP w (UhC g) 0) (UP w (UhC h) 1 - UP w (UhC g) 1) (UP w (UhC h) 2 - UP w (UhC g) 2) = …
  generalize UhC h = c; generalize UhC g = e
  --> c e : ℕ  ⊢ (long)
  refine Rsum_unique (fun t u v m => URr t u v m w c e (UP w c 0 - UP w e 0) (UP w c 1 - UP w e 1) (UP w c 2 - UP w e 2))
    (fun t u v m => ?_) ..
  --> t u v m : ℕ  ⊢ (long)
  rw [URr]
  refine if_congr .rfl rfl (if_congr .rfl rfl (if_congr .rfl rfl ?_))
  --> ⊢ (if m < UrL c e then UF w c e m else UF0 w c e m) = Rsum Unk (fun k => UkC k * √(piSq / (Up w c * Up w e + UkT k * (Up w c + Up w e))) ^ 3) (fun k => Up w c * Up w e * UkT k / (Up w c * Up w e + UkT k * (Up w c + Up w e))) (fun k => UP w c k - UP w e k) m 0 0 0
  trans UF0 w c e m
  --> ⊢ (if m < UrL c e then UF w c e m else UF0 w c e m) = UF0 w c e m
  · unfold UF; /-> ⊢ (if m < UrL c e then if m < UrL c e then UF0 w c e m else 0 else UF0 w c e m) = UF0 w c e m -/ split_ifs <;> rfl
  --> ⊢ UF0 w c e m = …
  refine sum_congr rfl fun k _ => ?_
  --> k : ℕ;  x✝ : k ∈ range Unk  ⊢ (long)
  simp only [D_zero, ← Real.exp_add, sum_range_succ, sum_range_zero]
  congr 2; /-> ⊢ -(Up w c * Up w e * UkT k / …) * (0 + (UP w c 0 - UP w e 0) ^ 2 + (UP w c 1 - UP w e 1) ^ 2 + (UP w c 2 - UP w e 2) ^ 2) = -(Up w c * Up w e * UkT k / …) * (UP w c 0 - UP w e 0) ^ 2 + -(Up w c * Up w e * UkT k / (Up w c * Up w e + UkT k * (Up w c + Up w e))) * (UP w c 1 - UP w e 1) ^ 2 + -(Up w c * Up w e * UkT k / (Up w c * Up w e + UkT k * (Up w c + Up w e))) * (UP w c 2 - UP w e 2) ^ 2 -/ ring

theorem DD_eq (hB : Base.Facts) (h : EngU.Facts) {a b c d} (ha : a < Unao) (hb : b < Unao) (hc : c < Unao) (hd : d < Unao) :
    UDD (tri (tri a b) (tri c d)) = G (ao a * ao b) (ao c * ao d) := by
  have bb p q : Rapid (ao p * ao q) := (trial_ao p).rapid.mul_slow (trial_ao q).slow
  have xm x w d h : UXmul x w d h = x * UX0 w d h := by
    simp only [UXmul]; split_ifs with z
    --> z : UxRow ((UxOff d + h) / 16) = d  ⊢ x * UXt w (UxOff d + h) = x * UX0 w d h
    · rw [UXt, z, Nat.add_sub_cancel_left]
    --> z : ¬UxRow ((UxOff d + h) / 16) = d  ⊢ x * UX0 w d h = x * UX0 w d h
    · rfl
  have k {a b c d} (ha : a < Unao) (hb : b < Unao) (hc : c < Unao) (hd : d < Unao) :
      UDD0 (tri a b) (tri c d) = G (ao c * ao d) (ao a * ao b) := by
    refine sum_congr rfl fun w _ => congrArg _ ?_
    --> w : ℕ;  x✝ : w ∈ range Unw
    --> ⊢ ∑ s ∈ range (UdN (tri c d)), UXmul (UE w (tri c d) s) w (tri a b) (UdH (tri c d) s) = eri ker (fun x => (ao c * ao d) x * wt w x) fun x => (ao a * ao b) x * wt w x
    have r : Rapid fun x => ao a x * ao b x * wt w x := rapid_wt (bb a b) w
    simp only [xm, X0_eq hB, dens h w ha hb, eri_comm wker r (rapid_hf _ _)]
    --> ⊢ (∑ x ∈ range (UdN (tri c d)), UE w (tri c d) x * eri ker (hf w (UdH (tri c d) x)) fun x => ao a x * ao b x * wt w x) = …
    rw [eri_sum wker _ _ (fun _ => rapid_hf _ _) r, dens h w hc hd]; /-> ⊢ (eri ker (fun x => ao c x * ao d x * wt w x) fun x => ao a x * ao b x * wt w x) = … -/ rfl
  rw [UDD]
  --> ⊢ UDD0 (thi (tri (tri a b) (tri c d))) (tlo (tri (tri a b) (tri c d))) = G (ao a * ao b) (ao c * ao d)
  rcases tri_cases (tri a b) (tri c d) with e | e <;> rw [e.1, e.2]
  --> e : thi (tri (tri a b) (tri c d)) = tri a b ∧ tlo (tri (tri a b) (tri c d)) = tri c d
  --> ⊢ UDD0 (tri a b) (tri c d) = G (ao a * ao b) (ao c * ao d)
  · rw [k ha hb hc hd, bil.comm _ _ (bb _ _) (bb _ _)]
  --> e : thi (tri (tri a b) (tri c d)) = tri c d ∧ tlo (tri (tri a b) (tri c d)) = tri a b
  --> ⊢ UDD0 (tri c d) (tri a b) = G (ao a * ao b) (ao c * ao d)
  · rw [k hc hd ha hb]

theorem mo_eq (h : EngU.Facts) {p} (hp : p < Unmo) : mo p = fun x => ∑ s ∈ range (Ucl p), UC p s * sp s x :=
  funext fun _ => (sum_subset (range_subset_range.2 (h.2.2.2.1 p hp).1) fun s hs z => by
    --> ⊢ UC p s * sp s x✝ = 0
    rw [((h.2.2.2.1 p hp).2 s (mem_range.1 hs)).resolve_left (mt mem_range.2 z), zero_mul]).symm

theorem mo4_eq (hB : Base.Facts) (h : EngU.Facts) {p q r s} (hp : p < Unmo) (hq : q < Unmo) (hr : r < Unmo) (hs : s < Unmo) :
    Umo4 p q r s = G (mo p * mo q) (mo r * mo s) := by
  rw [mo_eq h hp, mo_eq h hq, mo_eq h hr, mo_eq h hs]
  --> ⊢ Umo4 p q r s = G ((fun x => ∑ s ∈ range (Ucl p), UC p s * sp s x) * fun x => ∑ s ∈ range (Ucl q), UC q s * sp s x) ((fun x => ∑ s ∈ range (Ucl r), UC r s * sp s x) * fun x => ∑ s_1 ∈ range (Ucl s), UC s s_1 * sp s_1 x)
  exact trans4 bil (b := sp) (φ := fun p x => ∑ s ∈ range (Ucl p), UC p s * sp s x) (fun a => (trial_sp a).rapid) Ucl UC (fun _ s => s) (fun _ => rfl) UT5 UM5
    (· < Unmo) (· < Unmo) (fun p hp _ z => z.trans_le (h.2.2.2.1 p hp).1)
    (trans4 bil (b := ao) (φ := sp) (fun a => (trial_ao a).rapid) UmoN UmoC UmoI (fun _ => rfl) UDD UT5
      (· < Unao) (· < Unmo) h.2.1 (fun _ _ _ _ => DD_eq hB h) UT2 UT4 (fun _ _ => rfl) (fun _ _ => rfl) fun _ => rfl)
    UM2 UM4 (fun _ _ => rfl) (fun _ _ => rfl) (fun _ => rfl) p q r s hp hq hr hs

theorem orbitals (h : EngU.Facts) : Orbitals Unmo mo := by
  have I {f g : Space → ℝ} (hf : Trial f) (hg : Trial g) : Integrable fun x => f x * g x := by fun_prop
  have s0 a b : ∫ x, ao a x * ao b x = US0 a b := by
    simp only [ao]
    --> ⊢ ∫ (x : Space), (∑ i ∈ range (UaoN a), UaoC a i * prim a i x) * ∑ i ∈ range (UaoN b), UaoC b i * prim b i x = US0 a b
    rw [integral_sum_mul_sum _ _ _ _ fun _ _ _ _ => I (trial_prim _ _) (trial_prim _ _)]
    --> ⊢ ∑ i ∈ range (UaoN a), ∑ j ∈ range (UaoN b), (UaoC a i * ∫ (x : Space), prim a i x * prim b j x) * UaoC b j = US0 a b
    simp only [prim, cart, gto_overlap (add_pos (shA_pos _) (shA_pos _)), US0, prod_range, pt_apply]
  refine orbitals_of_gramSchmidt (fun _ _ => trial_sp _) US1 UC0 UW (fun p _ q _ => ?_)
    (fun j _ i _ => by rw [UW]) (fun i p => by rw [UC]) h.2.2.1
  --> p : ℕ;  x✝¹ : p < Unmo;  q : ℕ;  x✝ : q < Unmo  ⊢ ∫ (y : Space), sp p y * sp q y = US1 p q
  simp only [sp]
  --> ⊢ ∫ (y : Space), (∑ s ∈ range (UmoN p), UmoC p s * ao (UmoI p s) y) * ∑ s ∈ range (UmoN q), UmoC q s * ao (UmoI q s) y = US1 p q
  rw [integral_sum_mul_sum _ _ _ _ fun _ _ _ _ => I (trial_ao _) (trial_ao _)]
  --> ⊢ ∑ i ∈ range (UmoN p), ∑ j ∈ range (UmoN q), (UmoC p i * ∫ (x : Space), ao (UmoI p i) x * ao (UmoI q j) x) * UmoC q j = US1 p q
  simp only [s0, US1]

end Sol.EU
end
end

-- Module Frag
section
noncomputable section
namespace Sol
set_option maxHeartbeats 400000
open Finset QM

abbrev Ix := ℕ × ℕ
abbrev T4 := Ix → Ix → Ix → Ix → ℝ
abbrev R4 := ℕ → ℕ → ℕ → ℕ → ℝ
def kd (p q : Ix) : ℝ := if p = q then 1 else 0

/-- The conditions on spin-summed density matrices. -/
structure Rdm (γ : Ix → Ix → ℝ) (Γ : T4) : Prop where
  S : Baz (fun x : Ix × Ix => γ x.1 x.2) (fun x y => kd x.2 y.2 * γ x.1 y.1 + Γ x.1 y.2 x.2 y.1) 1
  T : Baz (fun _ : Ix × Ix => 0)
    (fun x y => 3 * (kd x.2 y.2 * γ x.1 y.1) + -2 * Γ x.1 y.2 y.1 x.2 + -1 * Γ x.1 y.2 x.2 y.1) 0
  Q : Baz (fun _ : Ix × Ix => 0) (fun x y => 4 * (kd x.2 y.2 * kd x.1 y.1) + -2 * (kd x.2 y.1 * kd x.1 y.2)
    + -2 * (kd x.2 y.2 * γ x.1 y.1) + -2 * (kd x.1 y.1 * γ x.2 y.2) + kd x.1 y.2 * γ x.2 y.1
    + kd x.2 y.1 * γ x.1 y.2 + Γ x.1 x.2 y.1 y.2) 0
  bound : ∀ p q r s, |Γ p q r s| ≤ 4
  swap : ∀ p q r s, Γ q p s r = Γ p q r s

theorem rdm_modes {σ cnt} (m : SpinOrbitals σ cnt) (e : Ix → ℕ → ℕ)
    (he : ∀ p q s t, s < 2 → t < 2 → SpinOrbitals.δ (e p s) (e q t) = if s = t then kd p q else 0) :
    Rdm (fun p q => ∑ s ∈ range 2, m.γ (e p s) (e q s))
      (fun p q r u => ∑ s ∈ range 2, ∑ t ∈ range 2, m.Γ (e p s) (e q t) (e r s) (e u t)) := by
  have e00 p q := he p q 0 0 (by omega) (by omega)
  --> e00 : ∀ (p q : Ix), SpinOrbitals.δ (e p 0) (e q 0) = if 0 = 0 then kd p q else 0
  have e01 p q := he p q 0 1 (by omega) (by omega)
  --> e01 : ∀ (p q : Ix), SpinOrbitals.δ (e p 0) (e q 1) = if 0 = 1 then kd p q else 0
  have e10 p q := he p q 1 0 (by omega) (by omega)
  --> e10 : ∀ (p q : Ix), SpinOrbitals.δ (e p 1) (e q 0) = if 1 = 0 then kd p q else 0
  have e11 p q := he p q 1 1 (by omega) (by omega)
  --> e11 : ∀ (p q : Ix), SpinOrbitals.δ (e p 1) (e q 1) = if 1 = 1 then kd p q else 0
  simp only [if_true, zero_ne_one, one_ne_zero, if_false] at e00 e01 e10 e11
  --> e00 : ∀ (p q : Ix), SpinOrbitals.δ (e p 0) (e q 0) = kd p q
  --> e01 : ∀ (p q : Ix), SpinOrbitals.δ (e p 0) (e q 1) = 0
  --> e10 : ∀ (p q : Ix), SpinOrbitals.δ (e p 1) (e q 0) = 0
  --> e11 : ∀ (p q : Ix), SpinOrbitals.δ (e p 1) (e q 1) = kd p q
  let u (s t : ℕ) (x : Ix × Ix) := m.c (e x.2 t) (m.a (e x.1 s) m.Ψ)
  constructor
  --> ⊢ Baz (fun x => ∑ s ∈ range 2, m.γ (e x.1 s) (e x.2 s)) (fun x y => kd x.2 y.2 * ∑ s ∈ range 2, m.γ (e x.1 s) (e y.1 s) + ∑ s ∈ range 2, ∑ t ∈ range 2, m.Γ (e x.1 s) (e y.2 t) (e x.2 s) (e y.1 t)) 1
  · refine (baz_inner (fun x => u 0 0 x + u 1 1 x) m.Ψ).congr (fun x => ?_) (fun x y => ?_) m.normal
    --> x : Ix × Ix  ⊢ inner ℝ m.Ψ (u 0 0 x + u 1 1 x) = ∑ s ∈ range 2, m.γ (e x.1 s) (e x.2 s)
    · simp only [u, inner_add_right, sum_range_succ, sum_range_zero, zero_add, SpinOrbitals.γ]
      --> ⊢ inner ℝ m.Ψ ((m.c (e x.2 0)) ((m.a (e x.1 0)) m.Ψ)) + inner ℝ m.Ψ ((m.c (e x.2 1)) ((m.a (e x.1 1)) m.Ψ)) = inner ℝ ((m.a (e x.1 0)) m.Ψ) ((m.a (e x.2 0)) m.Ψ) + inner ℝ ((m.a (e x.1 1)) m.Ψ) ((m.a (e x.2 1)) m.Ψ)
      congr 1 <;> rw [real_inner_comm, m.adjoint]
    --> x y : Ix × Ix  ⊢ inner ℝ (u 0 0 x + u 1 1 x) (u 0 0 y + u 1 1 y) = …
    · have h a b s t := m.Γ_swap_right a b (e y.1 s) (e x.2 t)
      --> h : ∀ (a b s t : ℕ), m.Γ a b (e y.1 s) (e x.2 t) = -m.Γ a b (e x.2 t) (e y.1 s)
      simp only [u, inner_add_right, inner_add_left, m.G, sum_range_succ, sum_range_zero, e00, e01, e10, e11, h]
      ring
  --> ⊢ Baz (fun x => 0) (fun x y => 3 * (kd x.2 y.2 * ∑ s ∈ range 2, m.γ (e x.1 s) (e y.1 s)) + -2 * ∑ s ∈ range 2, ∑ t ∈ range 2, m.Γ (e x.1 s) (e y.2 t) (e y.1 s) (e x.2 t) + -1 * ∑ s ∈ range 2, ∑ t ∈ range 2, m.Γ (e x.1 s) (e y.2 t) (e x.2 s) (e y.1 t)) 0
  · have b1 := (baz_inner (u 0 1) 0).add (baz_inner (u 1 0) 0)
    --> b1 : Baz (fun a => inner ℝ 0 (u 0 1 a) + inner ℝ 0 (u 1 0 a)) (fun a b => inner ℝ (u 0 1 a) (u 0 1 b) + inner ℝ (u 1 0 a) (u 1 0 b)) (inner ℝ 0 0 + inner ℝ 0 0)
    refine ((b1.add b1).add (baz_inner (fun x => u 0 0 x - u 1 1 x) 0)).congr (by simp) (fun x y => ?_) (by simp)
    --> x y : Ix × Ix
    --> ⊢ inner ℝ (u 0 1 x) (u 0 1 y) + inner ℝ (u 1 0 x) (u 1 0 y) + (inner ℝ (u 0 1 x) (u 0 1 y) + inner ℝ (u 1 0 x) (u 1 0 y)) + inner ℝ (u 0 0 x - u 1 1 x) (u 0 0 y - u 1 1 y) = …
    have h a b s t := m.Γ_swap_right a b (e y.1 s) (e x.2 t)
    --> h : ∀ (a b s t : ℕ), m.Γ a b (e y.1 s) (e x.2 t) = -m.Γ a b (e x.2 t) (e y.1 s)
    simp only [u, inner_sub_right, inner_sub_left, m.G, sum_range_succ, sum_range_zero, e00, e01, e10, e11, h]
    ring
  --> ⊢ Baz (fun x => 0) (fun x y => 4 * (kd x.2 y.2 * kd x.1 y.1) + -2 * (kd x.2 y.1 * kd x.1 y.2) + -2 * (kd x.2 y.2 * ∑ s ∈ range 2, m.γ (e x.1 s) (e y.1 s)) + -2 * (kd x.1 y.1 * ∑ s ∈ range 2, m.γ (e x.2 s) (e y.2 s)) + kd x.1 y.2 * ∑ s ∈ range 2, m.γ (e x.2 s) (e y.1 s) + kd x.2 y.1 * ∑ s ∈ range 2, m.γ (e x.1 s) (e y.2 s) + ∑ s ∈ range 2, ∑ t ∈ range 2, m.Γ (e x.1 s) (e x.2 t) (e y.1 s) (e y.2 t)) 0
  · have b s t := baz_inner (fun x : Ix × Ix => m.c (e x.1 s) (m.c (e x.2 t) m.Ψ)) 0
    --> b : ∀ (s t : ℕ), Baz (fun a => inner ℝ 0 ((m.c (e a.1 s)) ((m.c (e a.2 t)) m.Ψ))) (fun a b => inner ℝ ((m.c (e a.1 s)) ((m.c (e a.2 t)) m.Ψ)) ((m.c (e b.1 s)) ((m.c (e b.2 t)) m.Ψ))) (inner ℝ 0 0)
    refine ((((b 0 0).add (b 0 1)).add (b 1 0)).add (b 1 1)).congr (by simp) (fun x y => ?_) (by simp)
    --> x y : Ix × Ix
    --> ⊢ inner ℝ ((m.c (e x.1 0)) ((m.c (e x.2 0)) m.Ψ)) ((m.c (e y.1 0)) ((m.c (e y.2 0)) m.Ψ)) + inner ℝ ((m.c (e x.1 0)) ((m.c (e x.2 1)) m.Ψ)) ((m.c (e y.1 0)) ((m.c (e y.2 1)) m.Ψ)) + inner ℝ ((m.c (e x.1 1)) ((m.c (e x.2 0)) m.Ψ)) ((m.c (e y.1 1)) ((m.c (e y.2 0)) m.Ψ)) + inner ℝ ((m.c (e x.1 1)) ((m.c (e x.2 1)) m.Ψ)) ((m.c (e y.1 1)) ((m.c (e y.2 1)) m.Ψ)) = …
    have h1 p s t := m.γ_comm (e p s) (e x.1 t)
    --> h1 : ∀ (p : Ix) (s t : ℕ), m.γ (e p s) (e x.1 t) = m.γ (e x.1 t) (e p s)
    have h2 p s t := m.γ_comm (e p s) (e x.2 t)
    --> h2 : ∀ (p : Ix) (s t : ℕ), m.γ (e p s) (e x.2 t) = m.γ (e x.2 t) (e p s)
    have h3 s t := m.Γ_comm (e y.1 s) (e y.2 t) (e x.1 s) (e x.2 t)
    --> h3 : ∀ (s t : ℕ), m.Γ (e y.1 s) (e y.2 t) (e x.1 s) (e x.2 t) = m.Γ (e x.1 s) (e x.2 t) (e y.1 s) (e y.2 t)
    simp only [m.Q, sum_range_succ, sum_range_zero, e00, e01, e10, e11]
    rw [h1 y.1 0 0, h1 y.1 1 1, h1 y.2 0 0, h1 y.2 1 1, h2 y.1 0 0, h2 y.1 1 1, h2 y.2 0 0, h2 y.2 1 1,
      h3 0 0, h3 0 1, h3 1 0, h3 1 1]
    ring
  --> ⊢ ∀ (p q r s : Ix), |∑ s_1 ∈ range 2, ∑ t ∈ range 2, m.Γ (e p s_1) (e q t) (e r s_1) (e s t)| ≤ 4
  · have h1 p (v : Fock) : inner ℝ (m.a p v) (m.a p v) ≤ inner ℝ v v := by
      have := real_inner_self_nonneg (x := m.c p v)
      --> this : 0 ≤ inner ℝ ((m.c p) v) ((m.c p) v)
      rw [m.inner_c, SpinOrbitals.δ, if_pos rfl] at this
      --> this : 0 ≤ 1 * inner ℝ v v - inner ℝ ((m.a p) v) ((m.a p) v)
      linarith
    have h2 p q : ‖m.a q (m.a p m.Ψ)‖ ≤ 1 := by
      have := (h1 q _).trans (h1 p m.Ψ)
      --> this : inner ℝ ((m.a q) ((m.a p) m.Ψ)) ((m.a q) ((m.a p) m.Ψ)) ≤ inner ℝ m.Ψ m.Ψ
      rw [m.normal, real_inner_self_eq_norm_sq] at this
      --> this : ‖(m.a q) ((m.a p) m.Ψ)‖ ^ 2 ≤ 1
      nlinarith
    have h3 p q r s : |m.Γ p q r s| ≤ 1 :=
      (abs_real_inner_le_norm _ _).trans (mul_le_one₀ (h2 _ _) (norm_nonneg _) (h2 _ _))
    intro p q r s
    --> p q r s : Ix
    refine (abs_sum_le_sum_abs _ _).trans ((sum_le_sum fun _ _ =>
      (abs_sum_le_sum_abs _ _).trans (sum_le_sum fun _ _ => h3 _ _ _ _)).trans (by norm_num))
  --> ⊢ ∀ (p q r s : Ix), ∑ s_1 ∈ range 2, ∑ t ∈ range 2, m.Γ (e q s_1) (e p t) (e s s_1) (e r t) = ∑ s_1 ∈ range 2, ∑ t ∈ range 2, m.Γ (e p s_1) (e q t) (e r s_1) (e s t)
  · intro p q r s
    --> p q r s : Ix
    rw [sum_comm]
    --> ⊢ ∑ y ∈ range 2, ∑ x ∈ range 2, m.Γ (e q x) (e p y) (e s x) (e r y) = …
    under
    --> x✝³ : ℕ;  x✝² : x✝³ ∈ range 2;  x✝¹ : ℕ;  x✝ : x✝¹ ∈ range 2
    --> ⊢ m.Γ (e q x✝¹) (e p x✝³) (e s x✝¹) (e r x✝³) = m.Γ (e p x✝³) (e q x✝¹) (e r x✝³) (e s x✝¹)
    rw [m.Γ_swap_left, m.Γ_swap_right, neg_neg]

/-- Tables for coupling angular momenta. -/
structure Ang where
  (nJ nl : ℕ)
  ok : ℕ → ℕ → ℕ → ℕ
  (cg A1 A2 : ℕ → ℕ → R4)

abbrev mr (l : ℕ) := range (2 * l + 1)
def sgn (J : ℕ) : ℝ := if J % 2 = 0 then 1 else -1
def S4 (n : ℕ) (f : R4) : ℝ := ∑ a ∈ range n, ∑ b ∈ range n, ∑ c ∈ range n, ∑ d ∈ range n, f a b c d

namespace Ang
variable (A : Ang) (l : ℕ → ℕ)
def P (J a b c d i j k m : ℕ) : ℝ := ∑ M ∈ mr (J / 2), A.cg J M a b i j * A.cg J M c d k m
def Tr (J a b c i k : ℕ) : ℝ := ∑ j ∈ mr b, A.P J a b c b i j k j
def hat (J M a b : ℕ) (v : Ix → Ix → ℝ) : ℝ :=
  ∑ i ∈ mr (l a), ∑ j ∈ mr (l b), A.cg J M (l a) (l b) i j * v (a, i) (b, j)
def red (J a b c d : ℕ) (T : T4) : ℝ :=
  ∑ M ∈ mr (J / 2), A.hat l J M a b fun p q => A.hat l J M c d (T p q)

structure Ok : Prop where
  swap : ∀ J M a b i j, A.cg J M b a j i = sgn J * A.cg J M a b i j
  zero : ∀ J M a b i j, A.ok J a b = 0 → A.cg J M a b i j = 0
  recouple : ∀ a < A.nl, ∀ b < A.nl, ∀ c < A.nl, ∀ d < A.nl,
    ∑ i ∈ mr a, ∑ j ∈ mr b, ∑ k ∈ mr c, ∑ m ∈ mr d, ∑ K ∈ range A.nJ,
      (|A.P K a c d b i k m j - ∑ J ∈ range A.nJ, A.A1 K J a b c d * A.P J a b c d i j k m| +
       |A.P K a d c b i m k j - ∑ J ∈ range A.nJ, A.A2 K J a b c d * A.P J a b c d i j k m|) ≤ 0.00000000001

variable {A l} {J M a b c d : ℕ}
theorem red_eq (T : T4) : A.red l J a b c d T = ∑ i ∈ mr (l a), ∑ j ∈ mr (l b), ∑ k ∈ mr (l c), ∑ m ∈ mr (l d),
    A.P J (l a) (l b) (l c) (l d) i j k m * T (a, i) (b, j) (c, k) (d, m) := by
  simp only [red, hat, P, mul_sum, sum_mul, mul_assoc]
  --> ⊢ ∑ M ∈ mr (J / 2), ∑ x ∈ mr (l a), ∑ j ∈ mr (l b), ∑ x_1 ∈ mr (l c), ∑ i ∈ mr (l d), A.cg J M (l a) (l b) x j * (A.cg J M (l c) (l d) x_1 i * T (a, x) (b, j) (c, x_1) (d, i)) = ∑ x ∈ mr (l a), ∑ x_1 ∈ mr (l b), ∑ x_2 ∈ mr (l c), ∑ m ∈ mr (l d), ∑ x_3 ∈ mr (J / 2), A.cg J x_3 (l a) (l b) x x_1 * (A.cg J x_3 (l c) (l d) x_2 m * T (a, x) (b, x_1) (c, x_2) (d, m))
  exact in5 _
theorem red_add (T U : T4) : A.red l J a b c d (fun p q r s => T p q r s + U p q r s) =
    A.red l J a b c d T + A.red l J a b c d U := by simp only [red_eq, mul_add, sum_add_distrib]
theorem red_mul (x : ℝ) (T : T4) : A.red l J a b c d (fun p q r s => x * T p q r s) =
    x * A.red l J a b c d T := by simp only [red_eq, mul_sum]; under; /-> x✝⁶ : x✝⁷ ∈ mr (l a);  x✝⁴ : x✝⁵ ∈ mr (l b);  x✝² : x✝³ ∈ mr (l c);  x✝ : x✝¹ ∈ mr (l d)  ⊢ A.P J (l a) (l b) (l c) (l d) x✝⁷ x✝⁵ x✝³ x✝¹ * (x * T (a, x✝⁷) (b, x✝⁵) (c, x✝³) (d, x✝¹)) = x * (A.P J (l a) (l b) (l c) (l d) x✝⁷ x✝⁵ x✝³ x✝¹ * T (a, x✝⁷) (b, x✝⁵) (c, x✝³) (d, x✝¹)) -/ ring
theorem hat_mul (x : ℝ) (v : Ix → Ix → ℝ) : A.hat l J M a b (fun p q => x * v p q) = x * A.hat l J M a b v := by
  simp only [hat, mul_sum]; under; /-> x✝² : x✝³ ∈ mr (l a);  x✝ : x✝¹ ∈ mr (l b)  ⊢ A.cg J M (l a) (l b) x✝³ x✝¹ * (x * v (a, x✝³) (b, x✝¹)) = x * (A.cg J M (l a) (l b) x✝³ x✝¹ * v (a, x✝³) (b, x✝¹)) -/ ring
theorem hat_swap (h : A.Ok) (v : Ix → Ix → ℝ) :
    A.hat l J M a b (fun p q => v q p) = sgn J * A.hat l J M b a v := by
  simp only [hat, mul_sum]; rw [sum_comm]; under; /-> x✝² : x✝³ ∈ mr (l b);  x✝ : x✝¹ ∈ mr (l a)  ⊢ A.cg J M (l a) (l b) x✝¹ x✝³ * v (b, x✝³) (a, x✝¹) = sgn J * (A.cg J M (l b) (l a) x✝³ x✝¹ * v (b, x✝³) (a, x✝¹)) -/ rw [h.swap, mul_assoc]
theorem red_left (h : A.Ok) (T : T4) :
    A.red l J a b c d (fun p q r s => T q p r s) = sgn J * A.red l J b a c d T := by
  simp only [red, mul_sum]; under; /-> x✝ : x✝¹ ∈ mr (J / 2)  ⊢ (A.hat l J x✝¹ a b fun p q => A.hat l J x✝¹ c d fun r s => T q p r s) = sgn J * A.hat l J x✝¹ b a fun p q => A.hat l J x✝¹ c d (T p q) -/ exact hat_swap h fun p q => A.hat l J _ c d (T p q)
theorem red_right (h : A.Ok) (T : T4) :
    A.red l J a b c d (fun p q r s => T p q s r) = sgn J * A.red l J a b d c T := by
  simp only [red, mul_sum, ← hat_mul (a := a)]; under; congr 1; funext p q; /-> x✝ : x✝¹ ∈ mr (J / 2);  p q : Ix  ⊢ (A.hat l J x✝¹ c d fun r s => T p q s r) = sgn J * A.hat l J x✝¹ d c (T p q) -/ exact hat_swap h _

def ob (A : Ang) (l : ℕ → ℕ) (γ : Ix → Ix → ℝ) (J a b c : ℕ) : ℝ :=
  ∑ i ∈ mr (l a), ∑ k ∈ mr (l c), A.Tr J (l a) (l b) (l c) i k * γ (a, i) (c, k)
theorem red_one (γ : Ix → Ix → ℝ) :
    A.red l J a b c d (fun p q r s => kd q s * γ p r) = if b = d then A.ob l γ J a b c else 0 := by
  rw [red_eq]
  --> ⊢ ∑ i ∈ mr (l a), ∑ j ∈ mr (l b), ∑ k ∈ mr (l c), ∑ m ∈ mr (l d), A.P J (l a) (l b) (l c) (l d) i j k m * (kd (b, j) (d, m) * γ (a, i) (c, k)) = …
  split_ifs with h
  --> h : b = d  ⊢ … = A.ob l γ J a b c
  · subst h
    --> ⊢ ∑ i ∈ mr (l a), ∑ j ∈ mr (l b), ∑ k ∈ mr (l c), ∑ m ∈ mr (l b), A.P J (l a) (l b) (l c) (l b) i j k m * (kd (b, j) (b, m) * γ (a, i) (c, k)) = A.ob l γ J a b c
    simp only [ob, Tr, sum_mul]
    --> ⊢ … = ∑ x ∈ mr (l a), ∑ k ∈ mr (l c), ∑ i ∈ mr (l b), A.P J (l a) (l b) (l c) (l b) x i k i * γ (a, x) (c, k)
    rw [sw23]
    --> ⊢ ∑ a_1 ∈ mr (l a), ∑ c_1 ∈ mr (l c), ∑ b_1 ∈ mr (l b), ∑ m ∈ mr (l b), A.P J (l a) (l b) (l c) (l b) a_1 b_1 c_1 m * (kd (b, b_1) (b, m) * γ (a, a_1) (c, c_1)) = …
    refine sum_congr rfl fun _ _ => sum_congr rfl fun _ _ => sum_congr rfl fun j hj => ?_
    --> x✝² : x✝³ ∈ mr (l a);  x✝ : x✝¹ ∈ mr (l c);  j : ℕ;  hj : j ∈ mr (l b)
    --> ⊢ ∑ m ∈ mr (l b), A.P J (l a) (l b) (l c) (l b) x✝³ j x✝¹ m * (kd (b, j) (b, m) * γ (a, x✝³) (c, x✝¹)) = A.P J (l a) (l b) (l c) (l b) x✝³ j x✝¹ j * γ (a, x✝³) (c, x✝¹)
    simp only [kd, Prod.mk.injEq, true_and, ite_mul, mul_ite, zero_mul, mul_zero, sum_ite_eq, if_pos hj, one_mul]
  --> h : ¬b = d
  --> ⊢ ∑ i ∈ mr (l a), ∑ j ∈ mr (l b), ∑ k ∈ mr (l c), ∑ m ∈ mr (l d), A.P J (l a) (l b) (l c) (l d) i j k m * (kd (b, j) (d, m) * γ (a, i) (c, k)) = 0
  · simp [kd, h]
theorem ob_kd : A.ob l kd J a b c = if a = c then ∑ i ∈ mr (l a), A.Tr J (l a) (l b) (l a) i i else 0 := by
  split_ifs with h
  --> h : a = c  ⊢ A.ob l kd J a b c = ∑ i ∈ mr (l a), A.Tr J (l a) (l b) (l a) i i
  · subst h
    --> ⊢ A.ob l kd J a b a = ∑ i ∈ mr (l a), A.Tr J (l a) (l b) (l a) i i
    refine sum_congr rfl fun j hj => ?_
    --> j : ℕ;  hj : j ∈ mr (l a)
    --> ⊢ ∑ k ∈ mr (l a), A.Tr J (l a) (l b) (l a) j k * kd (a, j) (a, k) = A.Tr J (l a) (l b) (l a) j j
    simp only [kd, Prod.mk.injEq, true_and, mul_ite, mul_zero, sum_ite_eq, if_pos hj, mul_one]
  --> h : ¬a = c  ⊢ A.ob l kd J a b c = 0
  · simp [ob, kd, h]

theorem red_two (h : A.Ok) (hl : ∀ a, l a < A.nl) {Γ : T4} (hΓ : ∀ p q r s, |Γ p q r s| ≤ 4) {K}
    (hK : K ∈ range A.nJ) :
    |A.red l K a c d b (fun p q r s => Γ p s q r) -
      ∑ J ∈ range A.nJ, A.A1 K J (l a) (l b) (l c) (l d) * A.red l J a b c d Γ| ≤ 0.00000000001 * 4 ∧
    |A.red l K a d c b (fun p q r s => Γ p s r q) -
      ∑ J ∈ range A.nJ, A.A2 K J (l a) (l b) (l c) (l d) * A.red l J a b c d Γ| ≤ 0.00000000001 * 4 := by
  have hr := mul_le_mul_of_nonneg_right (h.recouple _ (hl a) _ (hl b) _ (hl c) _ (hl d)) zero_le_four
  --> hr : (∑ i ∈ mr (l a), ∑ j ∈ mr (l b), ∑ k ∈ mr (l c), ∑ m ∈ mr (l d), ∑ K ∈ range A.nJ, (|A.P K (l a) (l c) (l d) (l b) i k m j - ∑ J ∈ range A.nJ, A.A1 K J (l a) (l b) (l c) (l d) * A.P J (l a) (l b) (l c) (l d) i j k m| + |A.P K (l a) (l d) (l c) (l b) i m k j - ∑ J ∈ range A.nJ, A.A2 K J (l a) (l b) (l c) (l d) * A.P J (l a) (l b) (l c) (l d) i j k m|)) * 4 ≤ 1e-11 * 4
  have st {s : Finset ℕ} {f g : ℕ → ℝ} {u : ℕ → ℝ} (h : ∀ i, |f i - g i| ≤ u i * 4) :
      |∑ i ∈ s, f i - ∑ i ∈ s, g i| ≤ (∑ i ∈ s, u i) * 4 := by
    rw [← sum_sub_distrib, sum_mul]; /-> ⊢ |∑ x ∈ s, (f x - g x)| ≤ ∑ i ∈ s, u i * 4 -/ exact (abs_sum_le_sum_abs _ _).trans (sum_le_sum fun i _ => h i)
  constructor <;> refine le_trans ?_ hr <;> simp only [red_eq, mul_sum] <;> rw [in5 (I := range A.nJ)]
  · rw [sw34, sw23]
    refine st fun i => st fun j => st fun k => st fun m => ?_
    --> i j k m : ℕ  ⊢ (long)
    simp only [← mul_assoc, ← sum_mul, ← sub_mul, abs_mul]
    refine mul_le_mul (le_trans ?_ (single_le_sum (fun _ _ => by positivity) hK)) (hΓ ..) (abs_nonneg _) (by positivity)
    --> ⊢ |A.P K (l a) (l c) (l d) (l b) i k m j - ∑ i_1 ∈ range A.nJ, A.A1 K i_1 (l a) (l b) (l c) (l d) * A.P i_1 (l a) (l b) (l c) (l d) i j k m| ≤ |A.P K (l a) (l c) (l d) (l b) i k m j - ∑ J ∈ range A.nJ, A.A1 K J (l a) (l b) (l c) (l d) * A.P J (l a) (l b) (l c) (l d) i j k m| + |A.P K (l a) (l d) (l c) (l b) i m k j - ∑ J ∈ range A.nJ, A.A2 K J (l a) (l b) (l c) (l d) * A.P J (l a) (l b) (l c) (l d) i j k m|
    exact le_add_of_nonneg_right (abs_nonneg _)
  · rw [sw34, sw23, sw34]
    refine st fun i => st fun j => st fun k => st fun m => ?_
    --> i j k m : ℕ  ⊢ (long)
    simp only [← mul_assoc, ← sum_mul, ← sub_mul, abs_mul]
    refine mul_le_mul (le_trans ?_ (single_le_sum (fun _ _ => by positivity) hK)) (hΓ ..) (abs_nonneg _) (by positivity)
    --> ⊢ |A.P K (l a) (l d) (l c) (l b) i m k j - ∑ i_1 ∈ range A.nJ, A.A2 K i_1 (l a) (l b) (l c) (l d) * A.P i_1 (l a) (l b) (l c) (l d) i j k m| ≤ |A.P K (l a) (l c) (l d) (l b) i k m j - ∑ J ∈ range A.nJ, A.A1 K J (l a) (l b) (l c) (l d) * A.P J (l a) (l b) (l c) (l d) i j k m| + |A.P K (l a) (l d) (l c) (l b) i m k j - ∑ J ∈ range A.nJ, A.A2 K J (l a) (l b) (l c) (l d) * A.P J (l a) (l b) (l c) (l d) i j k m|
    exact le_add_of_nonneg_left (abs_nonneg _)

theorem baz_hat (A : Ang) (l : ℕ → ℕ) {v : Ix × Ix → ℝ} {R E} (h : Baz v R E) :
    Baz (fun x : Ix × Ix => A.hat l x.1.1 x.1.2 x.2.1 x.2.2 fun p q => v (p, q))
      (fun x y => A.hat l x.1.1 x.1.2 x.2.1 x.2.2 fun p q =>
        A.hat l y.1.1 y.1.2 y.2.1 y.2.2 fun r s => R (p, q) (r, s)) E := by
  simpa only [sum_product, hat] using h.comp (fun x : Ix × Ix => mr (l x.2.1) ×ˢ mr (l x.2.2))
    (fun x i => A.cg x.1.1 x.1.2 (l x.2.1) (l x.2.2) i.1 i.2) fun x i => ((x.2.1, i.1), (x.2.2, i.2))
end Ang

/-- `g` pairs nonnegatively with every positive kernel on pairs. -/
def Dual (n : ℕ) (g : R4) : Prop := ∀ K : R4,
  (∀ x : ℕ → ℕ → ℝ, 0 ≤ S4 n fun a b c d => x a b * x c d * K a b c d) → 0 ≤ S4 n fun a b c d => g a b c d * K a b c d

theorem S4_add (n) (f g : R4) : S4 n (fun a b c d => f a b c d + g a b c d) = S4 n f + S4 n g := by
  simp only [S4, sum_add_distrib]
theorem S4_sum (n) (s : Finset ℕ) (f : ℕ → R4) : S4 n (fun a b c d => ∑ i ∈ s, f i a b c d) = ∑ i ∈ s, S4 n (f i) :=
  (in5 _).symm
theorem S4_prod (n) (f g : ℕ → ℕ → ℝ) : S4 n (fun a b c d => f a b * g c d) =
    (∑ a ∈ range n, ∑ b ∈ range n, f a b) * ∑ a ∈ range n, ∑ b ∈ range n, g a b := by
  simp only [S4, ← mul_sum, ← sum_mul]

theorem Dual.red {n g} (h : Dual n g) (A : Ang) (l : ℕ → ℕ) (J : ℕ) (y : ℕ → ℕ → ℝ) {v : Ix × Ix → ℝ} {R E}
    (hB : Baz v R E) : 0 ≤ S4 n fun a b c d => g a b c d * (A.red l J a b c d (fun p q r s => R (p, q) (r, s)) +
      y c d * ∑ M ∈ mr (J / 2), (E * y a b - 2 * A.hat l J M a b fun p q => v (p, q))) := by
  refine h _ fun x => ?_
  --> x : ℕ → ℕ → ℝ  ⊢ 0 ≤ S4 n fun a b c d => x a b * x c d * …
  simp only [Ang.red, mul_sum, ← sum_add_distrib]
  --> ⊢ 0 ≤ S4 n fun a b c d => ∑ i ∈ mr (J / 2), x a b * x c d * ((A.hat l J i a b fun p q => A.hat l J i c d fun r s => R (p, q) (r, s)) + y c d * (E * y a b - 2 * A.hat l J i a b fun p q => v (p, q)))
  rw [S4_sum]
  --> ⊢ 0 ≤ ∑ i ∈ mr (J / 2), S4 n fun a b c d => …
  refine sum_nonneg fun M _ => ?_
  --> M : ℕ;  x✝ : M ∈ mr (J / 2)
  --> ⊢ 0 ≤ S4 n fun a b c d => x a b * x c d * ((A.hat l J M a b fun p q => A.hat l J M c d fun r s => R (p, q) (r, s)) + y c d * (E * y a b - 2 * A.hat l J M a b fun p q => v (p, q)))
  have := A.baz_hat l hB Ix (range n ×ˢ range n) (fun i => x i.1 i.2) (fun i => ((J, M), i))
    (∑ a ∈ range n, ∑ b ∈ range n, x a b * y a b)
  simp only [sum_product] at this
  --> this : ((2 * ∑ a ∈ range n, ∑ b ∈ range n, x a b * y a b) * ∑ x_1 ∈ range n, ∑ x_2 ∈ range n, x x_1 x_2 * A.hat l J M x_1 x_2 fun p q => v (p, q)) ≤ (∑ a ∈ range n, ∑ b ∈ range n, x a b * y a b) ^ 2 * E + ∑ x_1 ∈ range n, ∑ x_2 ∈ range n, x x_1 x_2 * ∑ x_3 ∈ range n, ∑ x_4 ∈ range n, x x_3 x_4 * A.hat l J M x_1 x_2 fun p q => A.hat l J M x_3 x_4 fun r s => R (p, q) (r, s)
  have e := S4_prod n (fun a b => E * (x a b * y a b) - 2 * (x a b * A.hat l J M a b fun p q => v (p, q)))
    fun a b => x a b * y a b
  --> e : (S4 n fun a b c d => (E * (x a b * y a b) - 2 * (x a b * A.hat l J M a b fun p q => v (p, q))) * (x c d * y c d)) = (∑ a ∈ range n, ∑ b ∈ range n, (E * (x a b * y a b) - 2 * (x a b * A.hat l J M a b fun p q => v (p, q)))) * ∑ a ∈ range n, ∑ b ∈ range n, x a b * y a b
  simp only [sum_sub_distrib, ← mul_sum] at e
  --> e : … = (E * ∑ i ∈ range n, ∑ i_1 ∈ range n, x i i_1 * y i i_1 - 2 * ∑ i ∈ range n, ∑ i_1 ∈ range n, x i i_1 * A.hat l J M i i_1 fun p q => v (p, q)) * …
  simp only [mul_add]
  --> ⊢ 0 ≤ S4 n fun a b c d => (x a b * x c d * A.hat l J M a b …) + x a b * x c d * (y c d * …)
  rw [S4_add]
  --> ⊢ 0 ≤ (S4 n fun a b c d => x a b * x c d * …) + S4 n fun a b c d => …
  refine le_trans (sub_nonneg.2 this) (le_of_eq ?_)
  --> ⊢ (((∑ a ∈ range n, ∑ b ∈ range n, x a b * y a b) ^ 2 * E + ∑ x_1 ∈ range n, ∑ x_2 ∈ range n, x x_1 x_2 * ∑ x_3 ∈ range n, ∑ x_4 ∈ range n, x x_3 x_4 * A.hat l J M x_1 x_2 fun p q => A.hat l J M x_3 x_4 fun r s => R (p, q) (r, s)) - (2 * ∑ a ∈ range n, ∑ b ∈ range n, x a b * y a b) * ∑ x_1 ∈ range n, ∑ x_2 ∈ range n, x x_1 x_2 * A.hat l J M x_1 x_2 fun p q => v (p, q)) = …
  rw [add_comm, add_sub_assoc]
  --> ⊢ (∑ x_1 ∈ range n, …) + ((∑ a ∈ range n, ∑ b ∈ range n, x a b * y a b) ^ 2 * E - …) = …
  congr 1
  --> ⊢ (∑ x_1 ∈ range n, ∑ x_2 ∈ range n, x x_1 x_2 * ∑ x_3 ∈ range n, ∑ x_4 ∈ range n, x x_3 x_4 * A.hat l J M x_1 x_2 fun p q => A.hat l J M x_3 x_4 fun r s => R (p, q) (r, s)) = S4 n fun a b c d => x a b * x c d * A.hat l J M a b fun p q => A.hat l J M c d fun r s => R (p, q) (r, s)
  · simp only [S4, mul_sum, mul_assoc]
  --> ⊢ ((∑ a ∈ range n, ∑ b ∈ range n, x a b * y a b) ^ 2 * E - (2 * ∑ a ∈ range n, ∑ b ∈ range n, x a b * y a b) * ∑ x_1 ∈ range n, ∑ x_2 ∈ range n, x x_1 x_2 * A.hat l J M x_1 x_2 fun p q => v (p, q)) = S4 n fun a b c d => x a b * x c d * (y c d * (E * y a b - 2 * A.hat l J M a b fun p q => v (p, q)))
  · refine Eq.trans (by ring) (e.symm.trans ?_)
    --> ⊢ (S4 n fun a b c d => (E * (x a b * y a b) - 2 * (x a b * A.hat l J M a b fun p q => v (p, q))) * (x c d * y c d)) = …
    unfold S4; under; /-> x✝⁶ : x✝⁷ ∈ range n;  x✝⁴ : x✝⁵ ∈ range n;  x✝² : x✝³ ∈ range n;  x✝ : x✝¹ ∈ range n  ⊢ (fun a b c d => …) x✝⁷ x✝⁵ x✝³ x✝¹ = (fun a b c d => …) x✝⁷ x✝⁵ x✝³ x✝¹ -/ ring

/-- A sum of squares of pair operators. -/
structure Cert where
  n : ℕ
  l : ℕ → ℕ
  (S T Q : ℕ → R4)
  y : ℕ → ℕ → ℝ

namespace Cert
variable (C : Cert) (A : Ang)
def lin (a b : ℕ) : ℝ := ∑ c ∈ range C.n, ∑ d ∈ range C.n, C.S 0 a b c d * C.y c d
def gc (K a b c : ℕ) : ℝ := C.S K a b c b + 3 * C.T K a b c b - 2 * (C.Q K a b c b + C.Q K b a b c) +
  sgn K * (C.Q K b a c b + C.Q K a b b c)
def X (a i c k : ℕ) : ℝ := ∑ K ∈ range A.nJ, ∑ b ∈ range C.n, C.gc K a b c * A.Tr K (C.l a) (C.l b) (C.l c) i k -
  2 * C.lin a c * A.cg 0 0 (C.l a) (C.l c) i k
def const : ℝ := ∑ K ∈ range A.nJ, ∑ a ∈ range C.n, ∑ b ∈ range C.n,
    (4 * C.Q K a b a b - 2 * sgn K * C.Q K a b b a) * ∑ i ∈ mr (C.l a), A.Tr K (C.l a) (C.l b) (C.l a) i i +
  ∑ a ∈ range C.n, ∑ b ∈ range C.n, C.lin a b * C.y a b +
  0.00000000004 * S4 C.n fun a b c d => ∑ K ∈ range A.nJ, (|C.S K a b c d - C.T K a b c d| + |2 * C.T K a b c d|)
def z (J a b c d : ℕ) : ℝ := C.Q J a b c d + ∑ K ∈ range A.nJ,
  (A.A1 K J (C.l a) (C.l b) (C.l c) (C.l d) * (C.S K a c d b - C.T K a c d b) -
    A.A2 K J (C.l a) (C.l b) (C.l c) (C.l d) * (2 * C.T K a d c b))
def one (γ : Ix → Ix → ℝ) : ℝ := ∑ a ∈ range C.n, ∑ c ∈ range C.n, ∑ i ∈ mr (C.l a), ∑ k ∈ mr (C.l c),
  C.X A a i c k * γ (a, i) (c, k)
def two (Γ : T4) : ℝ := ∑ J ∈ range A.nJ, S4 C.n fun a b c d => C.z A J a b c d * A.red C.l J a b c d Γ

variable {C A}
theorem sos (hA : A.Ok) (h0 : 0 < A.nJ) (hl : ∀ a, C.l a < A.nl)
    (hD : ∀ K, Dual C.n (C.S K) ∧ Dual C.n (C.T K) ∧ Dual C.n (C.Q K)) {γ Γ} (h : Rdm γ Γ) :
    0 ≤ C.const A + C.one A γ + C.two A Γ := by
  let n := C.n
  let tw K := S4 n (fun a b c d => C.Q K a b c d * A.red C.l K a b c d Γ) +
    S4 n (fun a b c d => (C.S K a b c d - C.T K a b c d) * A.red C.l K a b c d fun p q r s => Γ p s q r) +
    S4 n (fun a b c d => -(2 * C.T K a b c d) * A.red C.l K a b c d fun p q r s => Γ p s r q)
  let li := ∑ a ∈ range n, ∑ b ∈ range n, C.lin a b * (C.y a b - 2 * A.hat C.l 0 0 a b γ)
  have h1 (K) : 0 ≤ ∑ a ∈ range n, ∑ b ∈ range n, (4 * C.Q K a b a b - 2 * sgn K * C.Q K a b b a) *
      ∑ i ∈ mr (C.l a), A.Tr K (C.l a) (C.l b) (C.l a) i i +
      ∑ a ∈ range n, ∑ b ∈ range n, ∑ c ∈ range n, C.gc K a b c * A.ob C.l γ K a b c +
      (if K = 0 then li else 0) + tw K := by
    have hS := (hD K).1.red A C.l K (fun a b => if K = 0 then C.y a b else 0) h.S
    --> hS : 0 ≤ S4 C.n fun a b c d => C.S K a b c d * ((A.red C.l K a b c d fun p q r s => kd (p, q).2 (r, s).2 * γ (p, q).1 (r, s).1 + Γ (p, q).1 (r, s).2 (p, q).2 (r, s).1) + (if K = 0 then C.y c d else 0) * ∑ M ∈ mr (K / 2), ((1 * if K = 0 then C.y a b else 0) - 2 * A.hat C.l K M a b fun p q => γ (p, q).1 (p, q).2))
    have hT := (hD K).2.1.red A C.l K (fun _ _ => 0) h.T
    --> hT : 0 ≤ S4 C.n fun a b c d => C.T K a b c d * ((A.red C.l K a b c d fun p q r s => 3 * (kd (p, q).2 (r, s).2 * γ (p, q).1 (r, s).1) + -2 * Γ (p, q).1 (r, s).2 (r, s).1 (p, q).2 + -1 * Γ (p, q).1 (r, s).2 (p, q).2 (r, s).1) + 0 * ∑ M ∈ mr (K / 2), (0 * 0 - 2 * A.hat C.l K M a b fun p q => 0))
    have hQ := (hD K).2.2.red A C.l K (fun _ _ => 0) h.Q
    refine (add_nonneg (add_nonneg hS hT) hQ).trans (le_of_eq ?_)
    let o (γ) (a b c d : ℕ) := if b = d then A.ob C.l γ K a b c else 0
    have e1 (γ) (g : R4) : S4 n (fun a b c d => g a b c d * o γ a b c d) =
        ∑ a ∈ range n, ∑ b ∈ range n, ∑ c ∈ range n, g a b c b * A.ob C.l γ K a b c :=
      sum_congr rfl fun _ _ => sum_congr rfl fun b hb => sum_congr rfl fun _ _ => by
        --> h : Rdm γ✝ Γ
        --> hS : 0 ≤ S4 C.n fun a b c d => C.S K a b c d * ((A.red C.l K a b c d fun p q r s => kd (p, q).2 (r, s).2 * γ✝ (p, q).1 (r, s).1 + …) + (if K = 0 then C.y c d else 0) * ∑ M ∈ mr (K / 2), ((1 * if K = 0 then C.y a b else 0) - 2 * A.hat C.l K M a b fun p q => γ✝ (p, q).1 (p, q).2))
        --> hT : 0 ≤ S4 C.n fun a b c d => C.T K a b c d * ((A.red C.l K a b c d fun p q r s => 3 * (kd (p, q).2 (r, s).2 * γ✝ (p, q).1 (r, s).1) + … + …) + …)
        --> g : R4;  x✝² : x✝³ ∈ range n;  b : ℕ;  hb : b ∈ range n;  x✝ : x✝¹ ∈ range n
        --> ⊢ ∑ d ∈ range n, (fun a b c d => g a b c d * o γ a b c d) x✝³ b x✝¹ d = g x✝³ b x✝¹ b * A.ob C.l γ K x✝³ b x✝¹
        simp only [o, mul_ite, mul_zero, sum_ite_eq, if_pos hb]
    have e2 (g : R4) : S4 n g = S4 n fun a b c d => g b a c d := sum_comm
    have e3 (g : R4) : S4 n g = S4 n fun a b c d => g a b d c := sw34 _
    trans S4 n (fun a b c d => 4 * C.Q K a b c d * o kd a b c d) +
      S4 n (fun a b c d => -2 * sgn K * C.Q K a b c d * o kd a b d c) +
      (S4 n (fun a b c d => (C.S K a b c d + 3 * C.T K a b c d - 2 * C.Q K a b c d) * o γ a b c d) +
      S4 n (fun a b c d => -2 * C.Q K a b c d * o γ b a d c) +
      S4 n (fun a b c d => sgn K * C.Q K a b c d * o γ b a c d) +
      S4 n (fun a b c d => sgn K * C.Q K a b c d * o γ a b d c)) +
      S4 n (fun a b c d => C.S K a b c d * (if K = 0 then C.y c d else 0) *
        ∑ M ∈ mr (K / 2), ((if K = 0 then C.y a b else 0) - 2 * A.hat C.l K M a b γ)) + tw K
    · simp only [tw, ← S4_add, n]
      congr 1; funext a b c d
      --> a b c d : ℕ  ⊢ (long)
      have r1 (γ : Ix → Ix → ℝ) a b c d : A.red C.l K a b c d (fun p q r s => kd q s * γ p r) = o γ a b c d := Ang.red_one γ
      have r2 (γ : Ix → Ix → ℝ) a b : A.red C.l K a b c d (fun p q r s => kd q r * γ p s) = sgn K * o γ a b d c := by
        rw [← r1]; /-> ⊢ … = sgn K * A.red C.l K a b d c fun p q r s => kd q s * γ p r -/ exact Ang.red_right hA fun p q r s => kd q s * γ p r
      have r3 : A.red C.l K a b c d (fun p q r s => kd p s * γ q r) = sgn K * o γ b a c d := by
        rw [← r1]; /-> ⊢ … = sgn K * A.red C.l K b a c d fun p q r s => kd q s * γ p r -/ exact Ang.red_left hA fun p q r s => kd q s * γ p r
      have r4 : A.red C.l K a b c d (fun p q r s => kd p r * γ q s) = o γ b a d c := by
        rw [Ang.red_left hA fun p q r s => kd q r * γ p s, r2, sgn]; /-> ⊢ (if K % 2 = 0 then 1 else -1) * ((if K % 2 = 0 then 1 else -1) * o γ b a d c) = o γ b a d c -/ split_ifs <;> ring
      simp only [Ang.red_add, Ang.red_mul, r1, r2, r3, r4, zero_mul, one_mul]
      ring
    congr 2
    --> ⊢ ((S4 n fun a b c d => 4 * C.Q K a b c d * o kd a b c d) + S4 n fun a b c d => -2 * sgn K * C.Q K a b c d * o kd a b d c) + ((((S4 n fun a b c d => (C.S K a b c d + 3 * C.T K a b c d - 2 * C.Q K a b c d) * o γ a b c d) + S4 n fun a b c d => -2 * C.Q K a b c d * o γ b a d c) + S4 n fun a b c d => sgn K * C.Q K a b c d * o γ b a c d) + S4 n fun a b c d => sgn K * C.Q K a b c d * o γ a b d c) = …
    congr 1
    --> ⊢ ((S4 n fun a b c d => 4 * C.Q K a b c d * o kd a b c d) + S4 n fun a b c d => -2 * sgn K * C.Q K a b c d * o kd a b d c) = ∑ a ∈ range n, ∑ b ∈ range n, (4 * C.Q K a b a b - 2 * sgn K * C.Q K a b b a) * ∑ i ∈ mr (C.l a), A.Tr K (C.l a) (C.l b) (C.l a) i i
    · rw [e3 fun a b c d => -2 * sgn K * C.Q K a b c d * o kd a b d c, e1, e1]
      --> ⊢ ∑ a ∈ range n, ∑ b ∈ range n, ∑ c ∈ range n, 4 * C.Q K a b c b * A.ob C.l kd K a b c + ∑ a ∈ range n, ∑ b ∈ range n, ∑ c ∈ range n, -2 * sgn K * C.Q K a b b c * A.ob C.l kd K a b c = …
      simp only [← sum_add_distrib, ← add_mul, Ang.ob_kd]
      --> ⊢ (∑ x ∈ range n, ∑ x_1 ∈ range n, ∑ x_2 ∈ range n, (4 * C.Q K x x_1 x_2 x_1 + -2 * sgn K * C.Q K x x_1 x_1 x_2) * if x = x_2 then ∑ i ∈ mr (C.l x), A.Tr K (C.l x) (C.l x_1) (C.l x) i i else 0) = …
      refine sum_congr rfl fun a ha => sum_congr rfl fun b _ => ?_
      --> a : ℕ;  ha : a ∈ range n;  b : ℕ;  x✝ : b ∈ range n
      --> ⊢ (∑ x ∈ range n, (4 * C.Q K a b x b + -2 * sgn K * C.Q K a b b x) * if a = x then … else 0) = (4 * C.Q K a b a b - 2 * sgn K * C.Q K a b b a) * ∑ i ∈ mr (C.l a), A.Tr K (C.l a) (C.l b) (C.l a) i i
      simp only [mul_ite, mul_zero, sum_ite_eq, if_pos ha]; /-> ⊢ (4 * C.Q K a b a b + -2 * sgn K * C.Q K a b b a) * … = … -/ ring
    --> ⊢ ((((S4 n fun a b c d => (C.S K a b c d + 3 * C.T K a b c d - 2 * C.Q K a b c d) * o γ a b c d) + S4 n fun a b c d => -2 * C.Q K a b c d * o γ b a d c) + S4 n fun a b c d => sgn K * C.Q K a b c d * o γ b a c d) + S4 n fun a b c d => sgn K * C.Q K a b c d * o γ a b d c) = ∑ a ∈ range n, ∑ b ∈ range n, ∑ c ∈ range n, C.gc K a b c * A.ob C.l γ K a b c
    · rw [e3 fun a b c d => -2 * C.Q K a b c d * o γ b a d c, e2 fun a b c d => -2 * C.Q K a b d c * o γ b a c d,
        e2 fun a b c d => sgn K * C.Q K a b c d * o γ b a c d, e3 fun a b c d => sgn K * C.Q K a b c d * o γ a b d c,
        e1, e1, e1, e1]
      --> ⊢ ∑ a ∈ range n, ∑ b ∈ range n, ∑ c ∈ range n, (C.S K a b c b + 3 * C.T K a b c b - 2 * C.Q K a b c b) * A.ob C.l γ K a b c + ∑ a ∈ range n, ∑ b ∈ range n, ∑ c ∈ range n, -2 * C.Q K b a b c * A.ob C.l γ K a b c + ∑ a ∈ range n, ∑ b ∈ range n, ∑ c ∈ range n, sgn K * C.Q K b a c b * A.ob C.l γ K a b c + ∑ a ∈ range n, ∑ b ∈ range n, ∑ c ∈ range n, sgn K * C.Q K a b b c * A.ob C.l γ K a b c = …
      simp only [← sum_add_distrib, gc]; under; /-> x✝⁴ : x✝⁵ ∈ range n;  x✝² : x✝³ ∈ range n;  x✝ : x✝¹ ∈ range n  ⊢ (long) -/ ring
    --> ⊢ (S4 n fun a b c d => (C.S K a b c d * if K = 0 then C.y c d else 0) * ∑ M ∈ mr (K / 2), ((if K = 0 then C.y a b else 0) - 2 * A.hat C.l K M a b γ)) = if K = 0 then li else 0
    · split_ifs with hK
      --> hK : K = 0
      --> ⊢ (S4 n fun a b c d => C.S K a b c d * C.y c d * ∑ x ∈ mr (K / 2), (C.y a b - 2 * A.hat C.l K x a b γ)) = li
      · subst hK; simp [S4, li, lin, sum_mul, n, show mr 0 = {0} from rfl]
      --> hK : ¬K = 0
      --> ⊢ (S4 n fun a b c d => C.S K a b c d * 0 * ∑ x ∈ mr (K / 2), (0 - 2 * A.hat C.l K x a b γ)) = 0
      · simp [S4]
  have h2 (K) (hK : K ∈ range A.nJ) : tw K ≤ 0.00000000004 * S4 n (fun a b c d =>
      |C.S K a b c d - C.T K a b c d| + |2 * C.T K a b c d|) +
      S4 n (fun a b c d => C.Q K a b c d * A.red C.l K a b c d Γ + ∑ J ∈ range A.nJ,
      (A.A1 K J (C.l a) (C.l b) (C.l c) (C.l d) * (C.S K a c d b - C.T K a c d b) -
      A.A2 K J (C.l a) (C.l b) (C.l c) (C.l d) * (2 * C.T K a d c b)) * A.red C.l J a b c d Γ) := by
    have e1 (g : R4) : S4 n g = S4 n fun a b c d => g a c d b := by unfold S4; /-> ⊢ ∑ a ∈ range n, ∑ b ∈ range n, ∑ c ∈ range n, ∑ d ∈ range n, g a b c d = ∑ a ∈ range n, ∑ b ∈ range n, ∑ c ∈ range n, ∑ d ∈ range n, (fun a b c d => g a c d b) a b c d -/ rw [sw34, sw23]
    have e2 (g : R4) : S4 n g = S4 n fun a b c d => g a d c b := by unfold S4; /-> ⊢ ∑ a ∈ range n, ∑ b ∈ range n, ∑ c ∈ range n, ∑ d ∈ range n, g a b c d = ∑ a ∈ range n, ∑ b ∈ range n, ∑ c ∈ range n, ∑ d ∈ range n, (fun a b c d => g a d c b) a b c d -/ rw [sw34, sw23, sw34]
    simp only [tw]
    --> ⊢ (((S4 n fun a b c d => …) + S4 n fun a b c d => (C.S K a b c d - C.T K a b c d) * A.red C.l K a b c d fun p q r s => Γ p s q r) + S4 n fun a b c d => -(2 * C.T K a b c d) * A.red C.l K a b c d fun p q r s => Γ p s r q) ≤ (4e-11 * S4 n fun a b c d => |C.S K a b c d - C.T K a b c d| + |2 * C.T K a b c d|) + S4 n fun a b c d => C.Q K a b c d * A.red C.l K a b c d Γ + …
    rw [S4_add, e1 fun a b c d => |C.S K a b c d - C.T K a b c d|, e2 fun a b c d => |2 * C.T K a b c d|,
      e1 fun a b c d => (C.S K a b c d - C.T K a b c d) * _, e2 fun a b c d => -(2 * C.T K a b c d) * _]
    --> ⊢ ((… + S4 n fun a b c d => (C.S K a c d b - C.T K a c d b) * A.red C.l K a c d b fun p q r s => Γ p s q r) + S4 n fun a b c d => -(2 * C.T K a d c b) * A.red C.l K a d c b fun p q r s => Γ p s r q) ≤ 4e-11 * ((S4 n fun a b c d => |C.S K a c d b - C.T K a c d b|) + S4 n fun a b c d => |2 * C.T K a d c b|) + …
    simp only [S4, ← sum_add_distrib, mul_sum]
    refine sum_le_sum fun a _ => sum_le_sum fun b _ => sum_le_sum fun c _ => sum_le_sum fun d _ => ?_
    --> a : ℕ;  x✝³ : a ∈ range n;  b : ℕ;  x✝² : b ∈ range n;  c : ℕ;  x✝¹ : c ∈ range n;  d : ℕ
    --> x✝ : d ∈ range n
    --> ⊢ ((… + …) + …) ≤ 4e-11 * (|C.S K a c d b - C.T K a c d b| + |2 * C.T K a d c b|) + (… + …)
    obtain ⟨r1, r2⟩ := Ang.red_two (a := a) (b := b) (c := c) (d := d) hA hl h.bound hK
    --> r1 : |(A.red C.l K a c d b fun p q r s => Γ p s q r) - ∑ J ∈ range A.nJ, A.A1 K J (C.l a) (C.l b) (C.l c) (C.l d) * A.red C.l J a b c d Γ| ≤ 1e-11 * 4
    --> r2 : |(A.red C.l K a d c b fun p q r s => Γ p s r q) - ∑ J ∈ range A.nJ, A.A2 K J (C.l a) (C.l b) (C.l c) (C.l d) * A.red C.l J a b c d Γ| ≤ 1e-11 * 4
    have k (x : ℝ) {y z : ℝ} (h : |y| ≤ z) : x * y ≤ |x| * z :=
      (le_abs_self _).trans (by rw [abs_mul]; /-> x y z : ℝ;  h : |y| ≤ z  ⊢ |x| * |y| ≤ |x| * z -/ gcongr)
    have r1 := k (C.S K a c d b - C.T K a c d b) r1
    --> r1 : (C.S K a c d b - C.T K a c d b) * (… - …) ≤ |C.S K a c d b - C.T K a c d b| * (1e-11 * 4)
    have r2 := k (-(2 * C.T K a d c b)) r2
    --> r2 : -(2 * C.T K a d c b) * (… - …) ≤ |(-(2 * C.T K a d c b))| * (1e-11 * 4)
    rw [abs_neg] at r2
    --> r2 : … ≤ |2 * C.T K a d c b| * (1e-11 * 4)
    have e (x y : ℝ) (f g u : ℕ → ℝ) : ∑ J ∈ range A.nJ, (f J * x - g J * y) * u J =
        x * ∑ J ∈ range A.nJ, f J * u J - y * ∑ J ∈ range A.nJ, g J * u J := by
      simp only [mul_sum, ← sum_sub_distrib]; under; /-> x✝ : x✝¹ ∈ range A.nJ  ⊢ (f x✝¹ * x - g x✝¹ * y) * u x✝¹ = x * (f x✝¹ * u x✝¹) - y * (g x✝¹ * u x✝¹) -/ ring
    rw [e]; /-> ⊢ … ≤ … + (… + ((C.S K a c d b - C.T K a c d b) * ∑ J ∈ range A.nJ, … * A.red C.l J a b c d Γ - 2 * C.T K a d c b * ∑ J ∈ range A.nJ, … * A.red C.l J a b c d Γ)) -/ linarith
  have s1 := sum_nonneg fun K (_ : K ∈ range A.nJ) => h1 K
  --> s1 : 0 ≤ ∑ i ∈ range A.nJ, ((∑ a ∈ range n, ∑ b ∈ range n, (4 * C.Q i a b a b - 2 * sgn i * C.Q i a b b a) * ∑ i_1 ∈ mr (C.l a), A.Tr i (C.l a) (C.l b) (C.l a) i_1 i_1 + ∑ a ∈ range n, ∑ b ∈ range n, ∑ c ∈ range n, C.gc i a b c * A.ob C.l γ i a b c + if i = 0 then li else 0) + tw i)
  have s2 := sum_le_sum h2
  --> s2 : ∑ i ∈ range A.nJ, tw i ≤ ∑ i ∈ range A.nJ, ((4e-11 * S4 n fun a b c d => |C.S i a b c d - C.T i a b c d| + |2 * C.T i a b c d|) + S4 n fun a b c d => C.Q i a b c d * A.red C.l i a b c d Γ + ∑ J ∈ range A.nJ, (A.A1 i J (C.l a) (C.l b) (C.l c) (C.l d) * (C.S i a c d b - C.T i a c d b) - A.A2 i J (C.l a) (C.l b) (C.l c) (C.l d) * (2 * C.T i a d c b)) * A.red C.l J a b c d Γ)
  rw [sum_add_distrib, sum_add_distrib, sum_add_distrib, sum_ite_eq', if_pos (mem_range.2 h0)] at s1
  --> s1 : 0 ≤ ∑ x ∈ range A.nJ, ∑ a ∈ range n, ∑ b ∈ range n, (4 * C.Q x a b a b - 2 * sgn x * C.Q x a b b a) * ∑ i ∈ mr (C.l a), A.Tr x (C.l a) (C.l b) (C.l a) i i + ∑ x ∈ range A.nJ, ∑ a ∈ range n, ∑ b ∈ range n, ∑ c ∈ range n, C.gc x a b c * A.ob C.l γ x a b c + li + ∑ x ∈ range A.nJ, tw x
  rw [sum_add_distrib (f := fun K => (0.00000000004 : ℝ) * _), ← mul_sum, ← S4_sum, ← S4_sum] at s2
  --> s2 : ∑ i ∈ range A.nJ, tw i ≤ (4e-11 * S4 n fun a b c d => ∑ i ∈ range A.nJ, (|C.S i a b c d - C.T i a b c d| + |2 * C.T i a b c d|)) + S4 n fun a b c d => ∑ i ∈ range A.nJ, (… + …)
  have e2 : C.two A Γ = S4 n fun a b c d => ∑ K ∈ range A.nJ, (C.Q K a b c d * A.red C.l K a b c d Γ + ∑ J ∈ range A.nJ,
      (A.A1 K J (C.l a) (C.l b) (C.l c) (C.l d) * (C.S K a c d b - C.T K a c d b) -
      A.A2 K J (C.l a) (C.l b) (C.l c) (C.l d) * (2 * C.T K a d c b)) * A.red C.l J a b c d Γ) := by
    rw [two, ← S4_sum]; congr 1; funext a b c d
    --> a b c d : ℕ  ⊢ ∑ i ∈ range A.nJ, C.z A i a b c d * A.red C.l i a b c d Γ = …
    simp only [z, add_mul, sum_add_distrib, sum_mul]
    congr 1; /-> ⊢ ∑ x ∈ range A.nJ, ∑ i ∈ range A.nJ, (A.A1 i x (C.l a) (C.l b) (C.l c) (C.l d) * (C.S i a c d b - C.T i a c d b) - A.A2 i x (C.l a) (C.l b) (C.l c) (C.l d) * (2 * C.T i a d c b)) * A.red C.l x a b c d Γ = ∑ x ∈ range A.nJ, ∑ J ∈ range A.nJ, (A.A1 x J (C.l a) (C.l b) (C.l c) (C.l d) * (C.S x a c d b - C.T x a c d b) - A.A2 x J (C.l a) (C.l b) (C.l c) (C.l d) * (2 * C.T x a d c b)) * A.red C.l J a b c d Γ -/ exact sum_comm
  have e1 : C.one A γ + ∑ a ∈ range n, ∑ b ∈ range n, C.lin a b * C.y a b = ∑ K ∈ range A.nJ,
      ∑ a ∈ range n, ∑ b ∈ range n, ∑ c ∈ range n, C.gc K a b c * A.ob C.l γ K a b c + li := by
    rw [sw34, in3]
    --> ⊢ … = ∑ b ∈ range n, ∑ c ∈ range n, ∑ a ∈ range A.nJ, ∑ c_1 ∈ range n, C.gc a b c_1 c * A.ob C.l γ a b c_1 c + li
    simp only [one, li, n, ← sum_add_distrib]
    --> ⊢ ∑ x ∈ range C.n, ∑ x_1 ∈ range C.n, (∑ i ∈ mr (C.l x), ∑ k ∈ mr (C.l x_1), C.X A x i x_1 k * γ (x, i) (x_1, k) + C.lin x x_1 * C.y x x_1) = ∑ x ∈ range C.n, ∑ x_1 ∈ range C.n, (∑ x_2 ∈ range A.nJ, ∑ c ∈ range C.n, C.gc x_2 x c x_1 * A.ob C.l γ x_2 x c x_1 + C.lin x x_1 * (C.y x x_1 - 2 * A.hat C.l 0 0 x x_1 γ))
    refine sum_congr rfl fun a _ => sum_congr rfl fun c _ => ?_
    --> a : ℕ;  x✝¹ : a ∈ range C.n;  c : ℕ;  x✝ : c ∈ range C.n
    --> ⊢ ∑ i ∈ mr (C.l a), ∑ k ∈ mr (C.l c), C.X A a i c k * γ (a, i) (c, k) + C.lin a c * C.y a c = ∑ x ∈ range A.nJ, ∑ c_1 ∈ range C.n, C.gc x a c_1 c * A.ob C.l γ x a c_1 c + C.lin a c * (C.y a c - 2 * A.hat C.l 0 0 a c γ)
    simp only [X, sub_mul, sum_sub_distrib, mul_sub]
    --> ⊢ ∑ x ∈ mr (C.l a), ∑ x_1 ∈ mr (C.l c), (∑ K ∈ range A.nJ, ∑ b ∈ range C.n, C.gc K a b c * A.Tr K (C.l a) (C.l b) (C.l c) x x_1) * γ (a, x) (c, x_1) - ∑ x ∈ mr (C.l a), ∑ x_1 ∈ mr (C.l c), 2 * C.lin a c * A.cg 0 0 (C.l a) (C.l c) x x_1 * γ (a, x) (c, x_1) + C.lin a c * C.y a c = … + (C.lin a c * C.y a c - C.lin a c * (2 * A.hat C.l 0 0 a c γ))
    rw [sub_add_eq_add_sub, ← add_sub_assoc]
    --> ⊢ … + C.lin a c * C.y a c - … = … + C.lin a c * C.y a c - …
    congr 1
    --> ⊢ ∑ x ∈ mr (C.l a), ∑ x_1 ∈ mr (C.l c), (∑ K ∈ range A.nJ, ∑ b ∈ range C.n, C.gc K a b c * A.Tr K (C.l a) (C.l b) (C.l c) x x_1) * γ (a, x) (c, x_1) + C.lin a c * C.y a c = ∑ x ∈ range A.nJ, ∑ c_1 ∈ range C.n, C.gc x a c_1 c * A.ob C.l γ x a c_1 c + C.lin a c * C.y a c
    congr 1
    --> ⊢ ∑ x ∈ mr (C.l a), ∑ x_1 ∈ mr (C.l c), (∑ K ∈ range A.nJ, ∑ b ∈ range C.n, C.gc K a b c * A.Tr K (C.l a) (C.l b) (C.l c) x x_1) * γ (a, x) (c, x_1) = ∑ x ∈ range A.nJ, ∑ c_1 ∈ range C.n, C.gc x a c_1 c * A.ob C.l γ x a c_1 c
    · simp only [Ang.ob, mul_sum, sum_mul, mul_assoc]; /-> ⊢ ∑ x ∈ mr (C.l a), ∑ x_1 ∈ mr (C.l c), ∑ x_2 ∈ range A.nJ, ∑ x_3 ∈ range C.n, C.gc x_2 a x_3 c * (A.Tr x_2 (C.l a) (C.l x_3) (C.l c) x x_1 * γ (a, x) (c, x_1)) = ∑ x ∈ range A.nJ, ∑ c_1 ∈ range C.n, ∑ x_1 ∈ mr (C.l a), ∑ i ∈ mr (C.l c), C.gc x a c_1 c * (A.Tr x (C.l a) (C.l c_1) (C.l c) x_1 i * γ (a, x_1) (c, i)) -/ rw [sw23, sum_comm, sw34, sw23]
    --> ⊢ ∑ x ∈ mr (C.l a), ∑ x_1 ∈ mr (C.l c), 2 * C.lin a c * A.cg 0 0 (C.l a) (C.l c) x x_1 * γ (a, x) (c, x_1) = C.lin a c * (2 * A.hat C.l 0 0 a c γ)
    · simp only [Ang.hat, mul_sum]; under; /-> ⊢ … = ∑ x ∈ mr (C.l a), ∑ i ∈ mr (C.l c), C.lin a c * (2 * (A.cg 0 0 (C.l a) (C.l c) x i * γ (a, x) (c, i))) -/ ring
  rw [← e2] at s2
  --> s2 : ∑ i ∈ range A.nJ, tw i ≤ … + C.two A Γ
  unfold const
  --> ⊢ 0 ≤ (∑ K ∈ range A.nJ, ∑ a ∈ range C.n, ∑ b ∈ range C.n, (4 * C.Q K a b a b - 2 * sgn K * C.Q K a b b a) * ∑ i ∈ mr (C.l a), A.Tr K (C.l a) (C.l b) (C.l a) i i + ∑ a ∈ range C.n, ∑ b ∈ range C.n, C.lin a b * C.y a b + 4e-11 * S4 C.n fun a b c d => ∑ K ∈ range A.nJ, (|C.S K a b c d - C.T K a b c d| + |2 * C.T K a b c d|)) + C.one A γ + C.two A Γ
  linarith
end Cert

/-- The unordered pairs of each channel. -/
structure Pairs where
  cnt : ℕ → ℕ
  (a b : ℕ → ℕ → ℕ)

def Pairs.w (P : Pairs) (J k : ℕ) : ℕ := if P.a J k = P.b J k then 1 else 2
def Pairs.sym (P : Pairs) (z : ℕ → R4) (s : ℝ) (J k m : ℕ) : ℝ :=
  (z J (P.a J k) (P.b J k) (P.a J m) (P.b J m) + z J (P.b J k) (P.a J k) (P.b J m) (P.a J m) +
    s * (z J (P.b J k) (P.a J k) (P.a J m) (P.b J m) + z J (P.a J k) (P.b J k) (P.b J m) (P.a J m))) / 4

structure Checks (A : Ang) (C : Cert) (P : Pairs) (r : ℕ → R4) : Prop where
  ang : A.Ok
  pos : 0 < A.nJ
  l : ∀ a, C.l a < A.nl
  dual : ∀ K, Dual C.n (C.S K) ∧ Dual C.n (C.T K) ∧ Dual C.n (C.Q K)
  lt : ∀ J < A.nJ, ∀ k < P.cnt J, P.a J k < C.n ∧ P.b J k < C.n
  cover : ∀ J < A.nJ, ∀ a < C.n, ∀ b < C.n, A.ok J (C.l a) (C.l b) = 0 ∨ ∑ k ∈ range (P.cnt J), P.w J k *
    ((if P.a J k = a ∧ P.b J k = b then 1 else 0) + if P.b J k = a ∧ P.a J k = b then 1 else 0) = 2
  count : ∑ J ∈ range A.nJ, (2 * (J / 2) + 1) * P.cnt J ≤ 100000
  good : ∀ J < A.nJ, ∀ s < 2, Good (P.cnt J) (fun k m => P.w J k * P.w J m * P.sym (C.z A) (sgn s) J k m)
    fun k m => P.sym r (sgn s) J k m + if k = m then 0.0000001 else 0

def Near (A : Ang) (n : ℕ) (l : ℕ → ℕ) (r : ℕ → R4) (R : T4) : Prop :=
  ∀ J < A.nJ, ∀ M ∈ mr (J / 2), ∀ J' < A.nJ, ∀ M' ∈ mr (J' / 2), ∀ a < n, ∀ b < n, ∀ c < n, ∀ d < n,
    |A.hat l J M a b (fun p q => A.hat l J' M' c d (R p q)) - if J = J' ∧ M = M' then r J a b c d else 0| ≤ 1e-12

theorem Checks.scalar {A C P r} (h : Checks A C P r) {R : T4} (hR : Near A C.n C.l r R) {v : Ix → Ix → ℝ} {E} (e : ℕ)
    (hv : ∀ p q, v p q = sgn e * v q p) (hB : Baz (fun x : Ix × Ix => v x.1 x.2) (fun x y => R x.1 x.2 y.1 y.2) E) :
    C.two A (fun p q r s => v p q * v r s) ≤ E := by
  have sq J : sgn J = 1 ∨ sgn J = -1 := by unfold sgn; /-> ⊢ (if J % 2 = 0 then 1 else -1) = 1 ∨ (if J % 2 = 0 then 1 else -1) = -1 -/ split_ifs <;> simp
  have sw J M a b : A.hat C.l J M b a v = sgn (J + e) * A.hat C.l J M a b v := by
    rw [show A.hat C.l J M b a v = A.hat C.l J M b a fun p q => sgn e * v q p from congrArg _ (funext₂ hv),
      Ang.hat_mul, Ang.hat_swap h.ang]
    --> ⊢ sgn e * (sgn J * A.hat C.l J M a b v) = sgn (J + e) * A.hat C.l J M a b v
    unfold sgn; /-> ⊢ (if e % 2 = 0 then 1 else -1) * ((if J % 2 = 0 then 1 else -1) * A.hat C.l J M a b v) = (if (J + e) % 2 = 0 then 1 else -1) * A.hat C.l J M a b v -/ split_ifs <;> first | omega | ring1
  have B := (A.baz_hat C.l hB).comp (fun _ : Ix × Ix => (univ : Finset Bool))
    (fun x i => if i then 1 / 2 else sgn (x.1.1 + e) / 2) fun x i => if i then x else (x.1, x.2.swap)
  have := B.blocks ((range A.nJ).sigma fun J => mr (J / 2)) (fun b => P.cnt b.1)
    (fun b k => ((b.1, b.2), (P.a b.1 k, P.b b.1 k))) (fun b => P.sym r (sgn (b.1 + e)) b.1)
    (fun b k m => P.w b.1 k * P.w b.1 m * P.sym (C.z A) (sgn (b.1 + e)) b.1 k m) (ε := 1e-12) (δ := 0.0000001)
    (by norm_num) ?_ ?_ ?_
  · refine le_trans (le_of_eq ?_) this
    rw [sum_sigma]
    refine sum_congr rfl fun J hJ => ?_
    --> J : ℕ;  hJ : J ∈ range A.nJ  ⊢ (long)
    have hJ := mem_range.1 hJ
    --> hJ : J < A.nJ  ⊢ (long)
    have hr a b c d : A.red C.l J a b c d (fun p q r s => v p q * v r s) =
        ∑ M ∈ mr (J / 2), A.hat C.l J M c d v * A.hat C.l J M a b v := by
      simp only [Ang.red, Ang.hat_mul]; /-> ⊢ (∑ x ∈ mr (J / 2), A.hat C.l J x a b fun p q => v p q * A.hat C.l J x c d v) = … -/ simp only [mul_comm (v _ _), Ang.hat_mul]
    simp only [hr, mul_sum]
    rw [S4_sum]
    refine sum_congr rfl fun M _ => ?_
    --> M : ℕ;  x✝ : M ∈ mr (J / 2)  ⊢ (long)
    have cov (F : ℕ → ℕ → ℝ) : ∑ a ∈ range C.n, ∑ b ∈ range C.n, A.hat C.l J M a b v * F a b =
        ∑ k ∈ range (P.cnt J), P.w J k / 2 * A.hat C.l J M (P.a J k) (P.b J k) v *
          (F (P.a J k) (P.b J k) + sgn (J + e) * F (P.b J k) (P.a J k)) := by
      trans ∑ k ∈ range (P.cnt J), ∑ a ∈ range C.n, ∑ b ∈ range C.n, (P.w J k : ℝ) *
        ((if P.a J k = a ∧ P.b J k = b then 1 else 0) + if P.b J k = a ∧ P.a J k = b then 1 else 0) *
          (A.hat C.l J M a b v * F a b / 2)
      --> ⊢ … = ∑ k ∈ range (P.cnt J), ∑ a ∈ range C.n, ∑ b ∈ range C.n, ↑(P.w J k) * ((if P.a J k = a ∧ P.b J k = b then 1 else 0) + if P.b J k = a ∧ P.a J k = b then 1 else 0) * (A.hat C.l J M a b v * F a b / 2)
      · rw [in3 (A := range (P.cnt J))]
        --> ⊢ … = ∑ b ∈ range C.n, ∑ c ∈ range C.n, ∑ a ∈ range (P.cnt J), ↑(P.w J a) * ((if P.a J a = b ∧ P.b J a = c then 1 else 0) + if P.b J a = b ∧ P.a J a = c then 1 else 0) * (A.hat C.l J M b c v * F b c / 2)
        refine sum_congr rfl fun a ha => sum_congr rfl fun b hb => ?_
        --> a : ℕ;  ha : a ∈ range C.n;  b : ℕ;  hb : b ∈ range C.n
        --> ⊢ A.hat C.l J M a b v * F a b = ∑ a_1 ∈ range (P.cnt J), ↑(P.w J a_1) * ((if P.a J a_1 = a ∧ P.b J a_1 = b then 1 else 0) + if P.b J a_1 = a ∧ P.a J a_1 = b then 1 else 0) * (A.hat C.l J M a b v * F a b / 2)
        rw [← sum_mul]
        --> ⊢ A.hat C.l J M a b v * F a b = (∑ i ∈ range (P.cnt J), ↑(P.w J i) * ((if P.a J i = a ∧ P.b J i = b then 1 else 0) + if P.b J i = a ∧ P.a J i = b then 1 else 0)) * (A.hat C.l J M a b v * F a b / 2)
        rcases h.cover J hJ a (mem_range.1 ha) b (mem_range.1 hb) with z | z
        --> z : A.ok J (C.l a) (C.l b) = 0
        · simp [Ang.hat, h.ang.zero _ _ _ _ _ _ z]
        --> z : ∑ k ∈ range (P.cnt J), P.w J k * ((if P.a J k = a ∧ P.b J k = b then 1 else 0) + if P.b J k = a ∧ P.a J k = b then 1 else 0) = 2
        · have z := congrArg (Nat.cast (R := ℝ)) z
          --> z : ↑(∑ k ∈ range (P.cnt J), …) = ↑2
          push_cast at z
          --> z : ∑ x ∈ range (P.cnt J), ↑(P.w J x) * ((if P.a J x = a ∧ P.b J x = b then 1 else 0) + if P.b J x = a ∧ P.a J x = b then 1 else 0) = 2
          rw [z]; /-> ⊢ A.hat C.l J M a b v * F a b = 2 * (A.hat C.l J M a b v * F a b / 2) -/ ring
      --> ⊢ ∑ k ∈ range (P.cnt J), ∑ a ∈ range C.n, ∑ b ∈ range C.n, ↑(P.w J k) * ((if P.a J k = a ∧ P.b J k = b then 1 else 0) + if P.b J k = a ∧ P.a J k = b then 1 else 0) * (A.hat C.l J M a b v * F a b / 2) = …
      · refine sum_congr rfl fun k hk => ?_
        --> k : ℕ;  hk : k ∈ range (P.cnt J)
        --> ⊢ ∑ a ∈ range C.n, ∑ b ∈ range C.n, ↑(P.w J k) * ((if P.a J k = a ∧ P.b J k = b then 1 else 0) + if P.b J k = a ∧ P.a J k = b then 1 else 0) * (A.hat C.l J M a b v * F a b / 2) = ↑(P.w J k) / 2 * A.hat C.l J M (P.a J k) (P.b J k) v * (F (P.a J k) (P.b J k) + sgn (J + e) * F (P.b J k) (P.a J k))
        obtain ⟨h1, h2⟩ := h.lt J hJ k (mem_range.1 hk)
        --> h1 : P.a J k < C.n;  h2 : P.b J k < C.n
        simp [mul_add, add_mul, sum_add_distrib, ite_and, h1, h2]
        --> ⊢ ↑(P.w J k) * (A.hat C.l J M (P.a J k) (P.b J k) v * F (P.a J k) (P.b J k) / 2) + ↑(P.w J k) * (A.hat C.l J M (P.b J k) (P.a J k) v * F (P.b J k) (P.a J k) / 2) = … * F (P.a J k) (P.b J k) + ↑(P.w J k) / 2 * A.hat C.l J M (P.a J k) (P.b J k) v * (sgn (J + e) * F (P.b J k) (P.a J k))
        rw [sw J M (P.a J k)]; /-> ⊢ … + ↑(P.w J k) * (sgn (J + e) * A.hat C.l J M (P.a J k) (P.b J k) v * F (P.b J k) (P.a J k) / 2) = … -/ ring
    trans ∑ a ∈ range C.n, ∑ b ∈ range C.n, A.hat C.l J M a b v *
      ∑ c ∈ range C.n, ∑ d ∈ range C.n, A.hat C.l J M c d v * C.z A J a b c d
    --> ⊢ (S4 C.n fun a b c d => C.z A J a b c d * (A.hat C.l J M c d v * A.hat C.l J M a b v)) = ∑ a ∈ range C.n, ∑ b ∈ range C.n, A.hat C.l J M a b v * ∑ c ∈ range C.n, ∑ d ∈ range C.n, A.hat C.l J M c d v * C.z A J a b c d
    · simp only [S4, mul_sum]; under; /-> x✝⁶ : x✝⁷ ∈ range C.n;  x✝⁴ : x✝⁵ ∈ range C.n;  x✝² : x✝³ ∈ range C.n;  x✝ : x✝¹ ∈ range C.n  ⊢ C.z A J x✝⁷ x✝⁵ x✝³ x✝¹ * (A.hat C.l J M x✝³ x✝¹ v * A.hat C.l J M x✝⁷ x✝⁵ v) = A.hat C.l J M x✝⁷ x✝⁵ v * (A.hat C.l J M x✝³ x✝¹ v * C.z A J x✝⁷ x✝⁵ x✝³ x✝¹) -/ ring
    simp only [cov, quad, Fintype.sum_bool, if_true, Bool.false_eq_true, if_false, Prod.swap]
    simp only [mul_sum, ← sum_add_distrib]
    refine sum_congr rfl fun k _ => sum_congr rfl fun m _ => ?_
    --> k : ℕ;  x✝¹ : k ∈ range (P.cnt J);  m : ℕ;  x✝ : m ∈ range (P.cnt J)  ⊢ (long)
    rw [sw J M (P.a J k), sw J M (P.a J m), Pairs.sym]
    rcases sq (J + e) with z | z <;> rw [z] <;> ring
  --> ⊢ 1e-12 * ∑ b ∈ (range A.nJ).sigma fun J => mr (J / 2), ↑(P.cnt b.fst) ≤ 1e-7
  · have := (Nat.cast_le (α := ℝ)).2 h.count
    --> this : ↑(∑ J ∈ range A.nJ, (2 * (J / 2) + 1) * P.cnt J) ≤ ↑100000
    push_cast at this
    --> this : ∑ x ∈ range A.nJ, (2 * ↑(x / 2) + 1) * ↑(P.cnt x) ≤ 100000
    simp only [sum_sigma, sum_const, card_range, nsmul_eq_mul]
    --> ⊢ 1e-12 * ∑ x ∈ range A.nJ, ↑(2 * (x / 2) + 1) * ↑(P.cnt x) ≤ 1e-7
    push_cast; /-> ⊢ 1e-12 * ∑ x ∈ range A.nJ, (2 * ↑(x / 2) + 1) * ↑(P.cnt x) ≤ 1e-7 -/ linarith
  · rintro ⟨J, M⟩ hb ⟨J', M'⟩ hb' k hk m hm
    --> J M : ℕ;  hb : ⟨J, M⟩ ∈ (range A.nJ).sigma fun J => mr (J / 2);  J' M' : ℕ
    --> hb' : ⟨J', M'⟩ ∈ (range A.nJ).sigma fun J => mr (J / 2);  k : ℕ;  hk : k < P.cnt ⟨J, M⟩.fst;  m : ℕ
    --> hm : m < P.cnt ⟨J', M'⟩.fst  ⊢ (long)
    rw [mem_sigma, mem_range] at hb hb'
    --> hb : ⟨J, M⟩.fst < A.nJ ∧ ⟨J, M⟩.snd ∈ mr (⟨J, M⟩.fst / 2)
    --> hb' : ⟨J', M'⟩.fst < A.nJ ∧ ⟨J', M'⟩.snd ∈ mr (⟨J', M'⟩.fst / 2)  ⊢ (long)
    obtain ⟨h1, h2⟩ := h.lt J hb.1 k hk
    --> h1 : P.a J k < C.n;  h2 : P.b J k < C.n  ⊢ (long)
    obtain ⟨h3, h4⟩ := h.lt J' hb'.1 m hm
    --> h3 : P.a J' m < C.n;  h4 : P.b J' m < C.n  ⊢ (long)
    have H := hR J hb.1 M hb.2 J' hb'.1 M' hb'.2
    --> H : ∀ a < C.n, ∀ b < C.n, ∀ c < C.n, ∀ d < C.n, |(A.hat C.l J M a b fun p q => A.hat C.l J' M' c d (R p q)) - if J = J' ∧ M = M' then r J a b c d else 0| ≤ 1e-12
    --> ⊢ (long)
    have a1 := abs_le.1 (H _ h1 _ h2 _ h3 _ h4)
    --> a1 : (-1e-12 ≤ (A.hat C.l J M (P.a J k) (P.b J k) fun p q => A.hat C.l J' M' (P.a J' m) (P.b J' m) (R p q)) - if J = J' ∧ M = M' then r J (P.a J k) (P.b J k) (P.a J' m) (P.b J' m) else 0) ∧ ((A.hat C.l J M (P.a J k) (P.b J k) fun p q => A.hat C.l J' M' (P.a J' m) (P.b J' m) (R p q)) - if J = J' ∧ M = M' then r J (P.a J k) (P.b J k) (P.a J' m) (P.b J' m) else 0) ≤ 1e-12
    --> ⊢ (long)
    have a2 := abs_le.1 (H _ h2 _ h1 _ h3 _ h4)
    --> a2 : (-1e-12 ≤ (A.hat C.l J M (P.b J k) (P.a J k) fun p q => A.hat C.l J' M' (P.a J' m) (P.b J' m) (R p q)) - if J = J' ∧ M = M' then r J (P.b J k) (P.a J k) (P.a J' m) (P.b J' m) else 0) ∧ ((A.hat C.l J M (P.b J k) (P.a J k) fun p q => A.hat C.l J' M' (P.a J' m) (P.b J' m) (R p q)) - if J = J' ∧ M = M' then r J (P.b J k) (P.a J k) (P.a J' m) (P.b J' m) else 0) ≤ 1e-12
    --> ⊢ (long)
    have a3 := abs_le.1 (H _ h1 _ h2 _ h4 _ h3)
    --> a3 : (-1e-12 ≤ (A.hat C.l J M (P.a J k) (P.b J k) fun p q => A.hat C.l J' M' (P.b J' m) (P.a J' m) (R p q)) - if J = J' ∧ M = M' then r J (P.a J k) (P.b J k) (P.b J' m) (P.a J' m) else 0) ∧ ((A.hat C.l J M (P.a J k) (P.b J k) fun p q => A.hat C.l J' M' (P.b J' m) (P.a J' m) (R p q)) - if J = J' ∧ M = M' then r J (P.a J k) (P.b J k) (P.b J' m) (P.a J' m) else 0) ≤ 1e-12
    --> ⊢ (long)
    have a4 := abs_le.1 (H _ h2 _ h1 _ h4 _ h3)
    --> a4 : (-1e-12 ≤ (A.hat C.l J M (P.b J k) (P.a J k) fun p q => A.hat C.l J' M' (P.b J' m) (P.a J' m) (R p q)) - if J = J' ∧ M = M' then r J (P.b J k) (P.a J k) (P.b J' m) (P.a J' m) else 0) ∧ ((A.hat C.l J M (P.b J k) (P.a J k) fun p q => A.hat C.l J' M' (P.b J' m) (P.a J' m) (R p q)) - if J = J' ∧ M = M' then r J (P.b J k) (P.a J k) (P.b J' m) (P.a J' m) else 0) ≤ 1e-12
    --> ⊢ (long)
    simp only [Fintype.sum_bool, if_true, Bool.false_eq_true, if_false, Prod.swap, Sigma.mk.injEq, heq_eq_eq,
      Pairs.sym, abs_le]
    split_ifs at a1 a2 a3 a4 ⊢ with q
    --> q : J = J' ∧ M = M';  a1 : -1e-12 ≤ … - … ∧ … - … ≤ 1e-12;  a2 : -1e-12 ≤ … - … ∧ … - … ≤ 1e-12
    --> a3 : -1e-12 ≤ … - … ∧ … - … ≤ 1e-12;  a4 : -1e-12 ≤ … - … ∧ … - … ≤ 1e-12  ⊢ (long)
    · obtain ⟨rfl, rfl⟩ := q
      --> h3 : P.a J m < C.n;  h4 : P.b J m < C.n;  hb' : ⟨J, M⟩.fst < A.nJ ∧ ⟨J, M⟩.snd ∈ mr (⟨J, M⟩.fst / 2)
      --> hm : m < P.cnt ⟨J, M⟩.fst
      --> H : ∀ a < C.n, ∀ b < C.n, ∀ c < C.n, ∀ d < C.n, |(A.hat C.l J M a b fun p q => A.hat C.l J M c d (R p q)) - if J = J ∧ M = M then r J a b c d else 0| ≤ 1e-12
      --> a1 : -1e-12 ≤ (A.hat C.l J M (P.a J k) (P.b J k) fun p q => A.hat C.l J M (P.a J m) (P.b J m) (R p q)) - r J (P.a J k) (P.b J k) (P.a J m) (P.b J m) ∧ (A.hat C.l J M (P.a J k) (P.b J k) fun p q => A.hat C.l J M (P.a J m) (P.b J m) (R p q)) - r J (P.a J k) (P.b J k) (P.a J m) (P.b J m) ≤ 1e-12
      --> a2 : -1e-12 ≤ (A.hat C.l J M (P.b J k) (P.a J k) fun p q => A.hat C.l J M (P.a J m) (P.b J m) (R p q)) - r J (P.b J k) (P.a J k) (P.a J m) (P.b J m) ∧ (A.hat C.l J M (P.b J k) (P.a J k) fun p q => A.hat C.l J M (P.a J m) (P.b J m) (R p q)) - r J (P.b J k) (P.a J k) (P.a J m) (P.b J m) ≤ 1e-12
      --> a3 : -1e-12 ≤ (A.hat C.l J M (P.a J k) (P.b J k) fun p q => A.hat C.l J M (P.b J m) (P.a J m) (R p q)) - r J (P.a J k) (P.b J k) (P.b J m) (P.a J m) ∧ (A.hat C.l J M (P.a J k) (P.b J k) fun p q => A.hat C.l J M (P.b J m) (P.a J m) (R p q)) - r J (P.a J k) (P.b J k) (P.b J m) (P.a J m) ≤ 1e-12
      --> a4 : -1e-12 ≤ (A.hat C.l J M (P.b J k) (P.a J k) fun p q => A.hat C.l J M (P.b J m) (P.a J m) (R p q)) - r J (P.b J k) (P.a J k) (P.b J m) (P.a J m) ∧ (A.hat C.l J M (P.b J k) (P.a J k) fun p q => A.hat C.l J M (P.b J m) (P.a J m) (R p q)) - r J (P.b J k) (P.a J k) (P.b J m) (P.a J m) ≤ 1e-12
      --> ⊢ (long)
      rcases sq (J + e) with z | z <;> rw [z] <;> constructor <;> linarith
    --> q : ¬(J = J' ∧ M = M');  a1 : -1e-12 ≤ … - 0 ∧ … - 0 ≤ 1e-12;  a2 : -1e-12 ≤ … - 0 ∧ … - 0 ≤ 1e-12
    --> a3 : -1e-12 ≤ … - 0 ∧ … - 0 ≤ 1e-12;  a4 : -1e-12 ≤ … - 0 ∧ … - 0 ≤ 1e-12  ⊢ (long)
    · rcases sq (J + e) with z | z <;> rcases sq (J' + e) with z' | z' <;> rw [z, z'] <;> constructor <;> linarith
  --> ⊢ ∀ b ∈ (range A.nJ).sigma fun J => mr (J / 2), Good (P.cnt b.fst) (fun k m => ↑(P.w b.fst k) * ↑(P.w b.fst m) * P.sym (C.z A) (sgn (b.fst + e)) b.fst k m) fun k l => P.sym r (sgn (b.fst + e)) b.fst k l + if k = l then 1e-7 else 0
  · intro b hb
    --> b : (_ : ℕ) × ℕ;  hb : b ∈ (range A.nJ).sigma fun J => mr (J / 2)
    have := h.good b.1 (mem_range.1 (mem_sigma.1 hb).1) ((b.1 + e) % 2) (by omega)
    --> this : Good (P.cnt b.fst) (fun k m => ↑(P.w b.fst k) * ↑(P.w b.fst m) * P.sym (C.z A) (sgn ((b.fst + e) % 2)) b.fst k m) fun k m => P.sym r (sgn ((b.fst + e) % 2)) b.fst k m + if k = m then 1e-7 else 0
    simpa only [sgn, Nat.mod_mod] using this

def gam (ψ : Config 28 → ℝ) (f g : Space → ℝ) : ℝ := ∑ i, rdm₁ ψ i f g
def pairE (ψ : Config 28 → ℝ) (w : Space → Space → ℝ) : ℝ := ∑ i, ∑ j ∈ Iio i, ∫ x, w (x i) (x j) * ψ x ^ 2

/-- What a fragment's orbitals `φ` and inverse interaction `ρ` must satisfy. -/
structure Ints (A : Ang) (n : ℕ) (l : ℕ → ℕ) (r : ℕ → R4) (φ : Ix → Space → ℝ) (ρ : Space → Space → ℝ) : Prop where
  rapid : ∀ p, Rapid (φ p)
  symm : ∀ x y, ρ x y = ρ y x
  int : ∀ p q r s, Integrable fun x : Config 2 => ρ (x 0) (x 1) * (φ p (x 0) * φ q (x 1) * (φ r (x 0) * φ s (x 1)))
  near : Near A n l r fun p q r s => ∫ x : Config 2, ρ (x 0) (x 1) * (φ p (x 0) * φ q (x 1) * (φ r (x 0) * φ s (x 1)))
  ortho : ∃ w, (∀ a, 2 * l a < w) ∧ Numerics.psd (2 * (n * w)) fun p q => (if p = q then 1 else 0) -
    if p % 2 = q % 2 then ∫ x, φ (p / 2 / w, p / 2 % w) x * φ (q / 2 / w, q / 2 % w) x else 0

theorem integral_swap2 {u : Config 2 → ℝ} : ∫ x : Config 2, u ![x 1, x 0] = ∫ x, u x := by
  have h := (volume_preserving_finTwoArrow Space).symm
  rw [← h.integral_comp', ← h.integral_comp' u]
  exact integral_prod_swap (μ := volume) (ν := volume) fun z : Space × Space => u ![z.1, z.2]

theorem two_add (C : Cert) (A : Ang) (T U : T4) :
    C.two A T + C.two A U = C.two A fun p q r s => T p q r s + U p q r s := by
  simp only [Cert.two, Ang.red_add, mul_add, S4_add, sum_add_distrib]

theorem fragment {A C P r φ ρ} (h : Checks A C P r) (I : Ints A C.n C.l r φ ρ) (pos : ∀ x y, 0 < ρ x y)
    (hw : Weight fun x : Config 2 => (ρ (x 0) (x 1))⁻¹) {ψ : Config 28 → ℝ} (hψ : Test ψ) (hP : Pauli 14 ψ)
    (h1 : ∫ x, ψ x ^ 2 = 1) :
    0 ≤ C.const A + C.one A (fun p q => gam ψ (φ p) (φ q)) + 2 * pairE ψ fun x y => (ρ x y)⁻¹ := by
  obtain ⟨w, hl, ho⟩ := I.ortho
  --> w : ℕ;  hl : ∀ (a : ℕ), 2 * C.l a < w
  --> ho : Numerics.psd (2 * (C.n * w)) fun p q => (if p = q then 1 else 0) - if p % 2 = q % 2 then ∫ (x : Space), φ (p / 2 / w, p / 2 % w) x * φ (q / 2 / w, q / 2 % w) x else 0
  obtain ⟨m, m1, m2⟩ := exists_spinOrbitals (n := 2 * (C.n * w)) (· % 2) (f := fun p => φ (p / 2 / w, p / 2 % w))
    (by norm_num) hP hψ.rapid h1 (fun _ _ => I.rapid _) (psd_congr ho fun i _ j _ => by simp [SpinOrbitals.δ])
  --> m : SpinOrbitals (fun x => x % 2) (spinCount 28 14)
  --> m1 : ∀ p < 2 * (C.n * w), ∀ q < 2 * (C.n * w), p % 2 = q % 2 → m.γ p q = spinRdm₁ 14 ψ (p % 2) (φ (p / 2 / w, p / 2 % w)) (φ (q / 2 / w, q / 2 % w))
  --> m2 : ∀ p < 2 * (C.n * w), ∀ q < 2 * (C.n * w), ∀ r < 2 * (C.n * w), ∀ s < 2 * (C.n * w), p % 2 = r % 2 → q % 2 = s % 2 → m.Γ p q r s = spinRdm₂ 14 ψ (p % 2) (q % 2) (φ (p / 2 / w, p / 2 % w)) (φ (q / 2 / w, q / 2 % w)) (φ (r / 2 / w, r / 2 % w)) (φ (s / 2 / w, s / 2 % w))
  let en (p : Ix) := if p.1 < C.n ∧ p.2 < w then p.2 + p.1 * w else C.n * w + Nat.pair p.1 p.2
  have dec {a i} (ha : a < C.n) (hi : i < w) : i + a * w < C.n * w ∧ (i + a * w) / w = a ∧ (i + a * w) % w = i :=
    ⟨by nlinarith, by rw [Nat.add_mul_div_right _ _ (by omega), Nat.div_eq_of_lt hi, zero_add],
      by simp [Nat.mod_eq_of_lt hi]⟩
  have inj p q (e : en p = en q) : p = q := by
    simp only [en] at e
    --> e : (if p.1 < C.n ∧ p.2 < w then p.2 + p.1 * w else C.n * w + Nat.pair p.1 p.2) = if q.1 < C.n ∧ q.2 < w then q.2 + q.1 * w else C.n * w + Nat.pair q.1 q.2
    split_ifs at e with a b b
    --> a : p.1 < C.n ∧ p.2 < w;  b : q.1 < C.n ∧ q.2 < w;  e : p.2 + p.1 * w = q.2 + q.1 * w
    · have x := dec a.1 a.2; have y := dec b.1 b.2; rw [e] at x; /-> x : q.2 + q.1 * w < C.n * w ∧ (q.2 + q.1 * w) / w = p.1 ∧ (q.2 + q.1 * w) % w = p.2;  y : q.2 + q.1 * w < C.n * w ∧ (q.2 + q.1 * w) / w = q.1 ∧ (q.2 + q.1 * w) % w = q.2 -/ ext <;> omega
    --> a : p.1 < C.n ∧ p.2 < w;  b : ¬(q.1 < C.n ∧ q.2 < w);  e : p.2 + p.1 * w = C.n * w + Nat.pair q.1 q.2
    · have := (dec a.1 a.2).1; /-> this : p.2 + p.1 * w < C.n * w -/ omega
    --> a : ¬(p.1 < C.n ∧ p.2 < w);  b : q.1 < C.n ∧ q.2 < w;  e : C.n * w + Nat.pair p.1 p.2 = q.2 + q.1 * w
    · have := (dec b.1 b.2).1; /-> this : q.2 + q.1 * w < C.n * w -/ omega
    --> a : ¬(p.1 < C.n ∧ p.2 < w);  b : ¬(q.1 < C.n ∧ q.2 < w)
    --> e : C.n * w + Nat.pair p.1 p.2 = C.n * w + Nat.pair q.1 q.2
    · simpa [Prod.ext_iff] using e
  have hr := rdm_modes m (fun p s => 2 * en p + s) fun p q s t hs ht => by
    --> p q : Ix;  s t : ℕ;  hs : s < 2;  ht : t < 2
    --> ⊢ SpinOrbitals.δ (2 * en p + s) (2 * en q + t) = if s = t then kd p q else 0
    unfold SpinOrbitals.δ kd
    --> ⊢ (if 2 * en p + s = 2 * en q + t then 1 else 0) = if s = t then if p = q then 1 else 0 else 0
    by_cases e : p = q
    --> e : p = q
    · simp [e]
    --> e : ¬p = q
    · have := mt (inj p q) e
      --> this : ¬en p = en q
      rw [if_neg (by omega)]; /-> ⊢ 0 = if s = t then if p = q then 1 else 0 else 0 -/ simp [e]
  --> hr : Rdm (fun p q => ∑ s ∈ range 2, m.γ (2 * en p + s) (2 * en q + s)) fun p q r u => ∑ s ∈ range 2, ∑ t ∈ range 2, m.Γ (2 * en p + s) (2 * en q + t) (2 * en r + s) (2 * en u + t)
  have val {a i s} (ha : a ∈ range C.n) (hi : i ∈ mr (C.l a)) (hs : s ∈ range 2) :
      2 * en (a, i) + s < 2 * (C.n * w) ∧ (2 * en (a, i) + s) % 2 = s ∧
      ((2 * en (a, i) + s) / 2 / w, (2 * en (a, i) + s) / 2 % w) = (a, i) := by
    rw [mem_range] at ha hi hs
    --> ha : a < C.n;  hi : i < 2 * C.l a + 1;  hs : s < 2
    have hi : i < w := by have := hl a; /-> this : 2 * C.l a < w -/ omega
    have := dec ha hi
    --> this : i + a * w < C.n * w ∧ (i + a * w) / w = a ∧ (i + a * w) % w = i
    simp only [en, ha, hi, and_self, if_true]
    --> ⊢ 2 * (i + a * w) + s < 2 * (C.n * w) ∧ (2 * (i + a * w) + s) % 2 = s ∧ ((2 * (i + a * w) + s) / 2 / w, (2 * (i + a * w) + s) / 2 % w) = (a, i)
    rw [show (2 * (i + a * w) + s) / 2 = i + a * w by omega, this.2.1, this.2.2]
    --> ⊢ 2 * (i + a * w) + s < 2 * (C.n * w) ∧ (2 * (i + a * w) + s) % 2 = s ∧ (a, i) = (a, i)
    exact ⟨by omega, by omega, rfl⟩
  have key := Cert.sos h.ang h.pos h.l h.dual hr
  --> key : 0 ≤ (C.const A + C.one A fun p q => ∑ s ∈ range 2, m.γ (2 * en p + s) (2 * en q + s)) + C.two A fun p q r u => ∑ s ∈ range 2, ∑ t ∈ range 2, m.Γ (2 * en p + s) (2 * en q + t) (2 * en r + s) (2 * en u + t)
  let D (i j : Fin 28) : T4 := fun p q r s =>
    rdm₂ ψ i j (fun y => φ p (y 0) * φ q (y 1)) fun y => φ r (y 0) * φ s (y 1)
  obtain ⟨Z, hZ⟩ : ∃ Z : T4 →+ ℝ, ∀ T, Z T = C.two A T + C.two A fun p q r s => T q p s r :=
    ⟨AddMonoidHom.mk' (fun T => C.two A T + C.two A fun p q r s => T q p s r) fun T U => by
      --> T U : T4
      --> ⊢ (C.two A (T + U) + C.two A fun p q r s => (T + U) q p s r) = (C.two A T + C.two A fun p q r s => T q p s r) + (C.two A U + C.two A fun p q r s => U q p s r)
      simp only [Cert.two, Pi.add_def, Ang.red_add, mul_add, S4_add, sum_add_distrib]
      exact add_add_add_comm _ _ _ _, fun _ => rfl⟩
  have hφ p q : Rapid fun y : Config 2 => φ p (y 0) * φ q (y 1) := (I.rapid p).pair (I.rapid q)
  have pair {i j} (hij : i ≠ j) : Z (D i j) ≤ 2 * ∫ x, (ρ (x i) (x j))⁻¹ * ψ x ^ 2 := by
    rw [hZ]
    --> ⊢ (C.two A (D i j) + C.two A fun p q r s => D i j q p s r) ≤ 2 * ∫ (x : Config 28), (ρ (x i) (x j))⁻¹ * ψ x ^ 2
    let S := Slice.several ![i, j] (Slice.injective_pair hij)
    let v (u : Config 2 → ℝ) p q := ∫ y, φ p (y 0) * φ q (y 1) * u y
    have L0 p q r s : S.Lifts ψ (fun u => v u p q * v u r s) (D i j p q r s) := by
      simpa only [S, Slice.pair_rdm] using S.lifts_overlaps hψ.rapid (hφ p q).weight (hφ r s).weight
    have L1 (t : (Config 2 → ℝ) → T4) (T : T4) (h : ∀ p q r s, S.Lifts ψ (fun u => t u p q r s) (T p q r s)) :
        S.Lifts ψ (fun u => C.two A (t u)) (C.two A T) := by
      simp only [Cert.two, S4, Ang.red_eq]
      exact .sum _ fun _ _ => .sum _ fun _ _ => .sum _ fun _ _ => .sum _ fun _ _ => .sum _ fun _ _ =>
        .const_mul (.sum _ fun _ _ => .sum _ fun _ _ => .sum _ fun _ _ => .sum _ fun _ _ => .const_mul (h ..) _) _
    suffices H : ∀ u, Test u → C.two A (fun p q r s => v u p q * v u r s) + C.two A (fun p q r s => v u q p * v u s r) ≤
        2 * ∫ y : Config 2, (ρ (y 0) (y 1))⁻¹ * u y ^ 2 from
      ((L1 _ _ L0).add (L1 _ _ fun p q r s => L0 q p s r)).le ((S.lifts_mean hψ.rapid hw).const_mul 2)
        fun x => H _ (S.test hψ x)
    --> ⊢ ∀ (u : Config 2 → ℝ), Test u → ((C.two A fun p q r s => v u p q * v u r s) + C.two A fun p q r s => v u q p * v u s r) ≤ 2 * ∫ (y : Config 2), (ρ (y 0) (y 1))⁻¹ * u y ^ 2
    intro u hu
    --> u : Config 2 → ℝ;  hu : Test u
    obtain ⟨u', e'⟩ : ∃ u' : Config 2 → ℝ, u' = fun y => u ![y 1, y 0] := ⟨_, rfl⟩
    have hu' : Test u' := by
      convert (Slice.several ![1, 0] (Slice.injective_pair (N := 2) (by decide))).test hu 0 using 1
      --> ⊢ u' = fun y => u ((Slice.several ![1, 0] ⋯).put 0 y)
      rw [e']; funext y; congr 1; funext k
      --> y : Config 2;  k : Fin (Nat.succ 1)  ⊢ ![y 1, y 0] k = (Slice.several ![1, 0] ⋯).put 0 y k
      fin_cases k <;> simp [Slice.put, Slice.several, Slice.one]
    have eta (y : Config 2) : ![y 0, y 1] = y := by funext k; /-> k : Fin (Nat.succ 0).succ  ⊢ ![y 0, y 1] k = y k -/ fin_cases k <;> rfl
    have v' p q : ∫ y, φ p (y 0) * φ q (y 1) * u' y = v u q p := by
      rw [← integral_swap2]; /-> ⊢ ∫ (x : Config 2), φ p (![x 1, x 0] 0) * φ q (![x 1, x 0] 1) * u' ![x 1, x 0] = v u q p -/ simp [v, e', eta, mul_comm (φ p _)]
    have w' : ∫ y : Config 2, (ρ (y 0) (y 1))⁻¹ * u' y ^ 2 = ∫ y : Config 2, (ρ (y 0) (y 1))⁻¹ * u y ^ 2 := by
      rw [← integral_swap2]; congr 1; funext y; /-> y : Config 2  ⊢ (ρ (![y 1, y 0] 0) (![y 1, y 0] 1))⁻¹ * u' ![y 1, y 0] ^ 2 = (ρ (y 0) (y 1))⁻¹ * u y ^ 2 -/ simp [e', eta, I.symm (y 1)]
    have i1 {f} (hf : Test f) p q : Integrable fun y : Config 2 => φ p (y 0) * φ q (y 1) * f y :=
      ((hφ p q).mul_slow hf.slow).integrable
    have i2 {f} (hf : Test f) : Integrable fun y : Config 2 => (ρ (y 0) (y 1))⁻¹ * f y ^ 2 :=
      (hw.mul_rapid (by fun_prop)).integrable
    have t (c : ℝ) : Test fun y => u y + c * u' y := by fun_prop
    have B (e : ℕ) := h.scalar I.near (v := fun p q => v u p q + sgn e * v u q p) e
      (fun p q => by unfold sgn; /-> e : ℕ;  p q : Ix  ⊢ v u p q + (if e % 2 = 0 then 1 else -1) * v u q p = (if e % 2 = 0 then 1 else -1) * (v u q p + (if e % 2 = 0 then 1 else -1) * v u p q) -/ split_ifs <;> ring)
      ((baz_integral (fun y : Config 2 => baz_point (fun x : Ix × Ix => φ x.1 (y 0) * φ x.2 (y 1))
        (u y + sgn e * u' y) (pos (y 0) (y 1))) (fun _ => i1 (t _) _ _) (fun _ _ => I.int ..) (i2 (t _))).congr
        (fun x => by
          --> e : ℕ;  x : Ix × Ix
          --> ⊢ ∫ (x_1 : Config 2), φ x.1 (x_1 0) * φ x.2 (x_1 1) * (u x_1 + sgn e * u' x_1) = v u x.1 x.2 + sgn e * v u x.2 x.1
          rw [← v' x.1 x.2, ← integral_const_mul, ← integral_add (i1 hu _ _) ((i1 hu' _ _).const_mul _)]
          --> ⊢ … = ∫ (a : Config 2), φ x.1 (a 0) * φ x.2 (a 1) * u a + sgn e * (φ x.1 (a 0) * φ x.2 (a 1) * u' a)
          congr 1; funext y; ring) (fun _ _ => rfl) rfl)
    --> B : ∀ (e : ℕ), (C.two A fun p q r s => (v u p q + sgn e * v u q p) * (v u r s + sgn e * v u s r)) ≤ ∫ (x : Config 2), (ρ (x 0) (x 1))⁻¹ * (u x + sgn e * u' x) ^ 2
    have B := add_le_add (B 0) (B 1)
    --> B : ((C.two A fun p q r s => (v u p q + sgn 0 * v u q p) * (v u r s + sgn 0 * v u s r)) + C.two A fun p q r s => (v u p q + sgn 1 * v u q p) * (v u r s + sgn 1 * v u s r)) ≤ (∫ (x : Config 2), (ρ (x 0) (x 1))⁻¹ * (u x + sgn 0 * u' x) ^ 2) + ∫ (x : Config 2), (ρ (x 0) (x 1))⁻¹ * (u x + sgn 1 * u' x) ^ 2
    rw [← integral_add (i2 (t _)) (i2 (t _))] at B
    --> B : … ≤ ∫ (a : Config 2), (ρ (a 0) (a 1))⁻¹ * (u a + sgn 0 * u' a) ^ 2 + (ρ (a 0) (a 1))⁻¹ * (u a + sgn 1 * u' a) ^ 2
    simp only [show sgn 0 = 1 from rfl, show sgn 1 = -1 from rfl] at B
    --> B : ((C.two A fun p q r s => (v u p q + 1 * v u q p) * (v u r s + 1 * v u s r)) + C.two A fun p q r s => (v u p q + -1 * v u q p) * (v u r s + -1 * v u s r)) ≤ ∫ (a : Config 2), (ρ (a 0) (a 1))⁻¹ * (u a + 1 * u' a) ^ 2 + (ρ (a 0) (a 1))⁻¹ * (u a + -1 * u' a) ^ 2
    have e1 (a b c : ℝ) : c * (a + 1 * b) ^ 2 + c * (a + -1 * b) ^ 2 = 2 * (c * a ^ 2 + c * b ^ 2) := by ring
    simp only [e1] at B
    --> B : … ≤ ∫ (a : Config 2), 2 * ((ρ (a 0) (a 1))⁻¹ * u a ^ 2 + (ρ (a 0) (a 1))⁻¹ * u' a ^ 2)
    rw [integral_const_mul, integral_add (i2 hu) (i2 hu'), w'] at B
    --> B : … ≤ 2 * ((∫ (a : Config 2), (ρ (a 0) (a 1))⁻¹ * u a ^ 2) + ∫ (y : Config 2), (ρ (y 0) (y 1))⁻¹ * u y ^ 2)
    refine le_of_mul_le_mul_left (le_trans (le_of_eq ?_) (B.trans (le_of_eq (by ring)))) two_pos
    --> ⊢ 2 * … = (C.two A fun p q r s => (v u p q + 1 * v u q p) * (v u r s + 1 * v u s r)) + C.two A fun p q r s => (v u p q + -1 * v u q p) * (v u r s + -1 * v u s r)
    rw [two_mul]; simp only [two_add]
    --> ⊢ (C.two A fun p q r s => v u p q * v u r s + v u q p * v u s r + (v u p q * v u r s + v u q p * v u s r)) = C.two A fun p q r s => … + …
    exact congrArg (C.two A) (by funext p q r s; /-> h : Checks A C P r✝;  I : Ints A C.n C.l r✝ φ ρ;  p q r s : Ix  ⊢ v u p q * v u r s + v u q p * v u s r + (v u p q * v u r s + v u q p * v u s r) = (v u p q + 1 * v u q p) * (v u r s + 1 * v u s r) + (v u p q + -1 * v u q p) * (v u r s + -1 * v u s r) -/ ring)
  have e1 : C.one A (fun p q => ∑ s ∈ range 2, m.γ (2 * en p + s) (2 * en q + s)) =
      C.one A fun p q => gam ψ (φ p) (φ q) := by
    refine sum_congr rfl fun a ha => sum_congr rfl fun c hc => sum_congr rfl fun i hi => sum_congr rfl fun k hk => ?_
    --> a : ℕ;  ha : a ∈ range C.n;  c : ℕ;  hc : c ∈ range C.n;  i : ℕ;  hi : i ∈ mr (C.l a);  k : ℕ
    --> hk : k ∈ mr (C.l c)
    --> ⊢ C.X A a i c k * (fun p q => …) (a, i) (c, k) = C.X A a i c k * (fun p q => gam ψ (φ p) (φ q)) (a, i) (c, k)
    simp only [gam]
    --> ⊢ C.X A a i c k * ∑ s ∈ range 2, m.γ (2 * en (a, i) + s) (2 * en (c, k) + s) = C.X A a i c k * ∑ i_1, rdm₁ ψ i_1 (φ (a, i)) (φ (c, k))
    rw [sum_by_spin 14]
    --> ⊢ … = C.X A a i c k * ∑ s ∈ range 2, ∑ i_1 with spin 14 i_1 = s, rdm₁ ψ i_1 (φ (a, i)) (φ (c, k))
    refine congrArg _ (sum_congr rfl fun s hs => ?_)
    --> s : ℕ;  hs : s ∈ range 2
    --> ⊢ m.γ (2 * en (a, i) + s) (2 * en (c, k) + s) = ∑ i_1 with spin 14 i_1 = s, rdm₁ ψ i_1 (φ (a, i)) (φ (c, k))
    have x := val ha hi hs; have y := val hc hk hs
    --> x : 2 * en (a, i) + s < 2 * (C.n * w) ∧ (2 * en (a, i) + s) % 2 = s ∧ ((2 * en (a, i) + s) / 2 / w, (2 * en (a, i) + s) / 2 % w) = (a, i)
    --> y : 2 * en (c, k) + s < 2 * (C.n * w) ∧ (2 * en (c, k) + s) % 2 = s ∧ ((2 * en (c, k) + s) / 2 / w, (2 * en (c, k) + s) / 2 % w) = (c, k)
    rw [m1 _ x.1 _ y.1 (by simp only [x.2.1, y.2.1])]
    --> ⊢ spinRdm₁ 14 ψ ((2 * en (a, i) + s) % 2) (φ ((2 * en (a, i) + s) / 2 / w, (2 * en (a, i) + s) / 2 % w)) (φ ((2 * en (c, k) + s) / 2 / w, (2 * en (c, k) + s) / 2 % w)) = …
    simp only [x.2.1, x.2.2, y.2.2, spinRdm₁]
  have cg (T U : T4) (e : ∀ a ∈ range C.n, ∀ b ∈ range C.n, ∀ c ∈ range C.n, ∀ d ∈ range C.n, ∀ i ∈ mr (C.l a),
      ∀ j ∈ mr (C.l b), ∀ k ∈ mr (C.l c), ∀ m ∈ mr (C.l d), T (a, i) (b, j) (c, k) (d, m) = U (a, i) (b, j) (c, k) (d, m)) :
      Z T = Z U := by
    simp only [hZ, Cert.two, S4, Ang.red_eq, mul_sum]
    refine congrArg₂ _ ?_ ?_ <;> (iterate 9 refine sum_congr rfl fun _ _ => ?_) <;> rw [e] <;> with_reducible assumption
  have e2 := cg (fun p q r u => ∑ s ∈ range 2, ∑ t ∈ range 2,
      m.Γ (2 * en p + s) (2 * en q + t) (2 * en r + s) (2 * en u + t)) (∑ i, ∑ j ∈ Iio i, (D i j + D j i))
    fun a ha b hb c hc d hd i hi j hj k hk o ho => by
      --> a : ℕ;  ha : a ∈ range C.n;  b : ℕ;  hb : b ∈ range C.n;  c : ℕ;  hc : c ∈ range C.n;  d : ℕ
      --> hd : d ∈ range C.n;  i : ℕ;  hi : i ∈ mr (C.l a);  j : ℕ;  hj : j ∈ mr (C.l b);  k : ℕ
      --> hk : k ∈ mr (C.l c);  o : ℕ;  ho : o ∈ mr (C.l d)
      --> ⊢ ∑ s ∈ range 2, ∑ t ∈ range 2, m.Γ (2 * en (a, i) + s) (2 * en (b, j) + t) (2 * en (c, k) + s) (2 * en (d, o) + t) = (∑ i, ∑ j < i, (D i j + D j i)) (a, i) (b, j) (c, k) (d, o)
      simp only [Finset.sum_apply, Pi.add_apply]
      --> ⊢ … = ∑ x, ∑ x_1 < x, (D x x_1 (a, i) (b, j) (c, k) (d, o) + D x_1 x (a, i) (b, j) (c, k) (d, o))
      rw [sum_pairs_by_spin 14 fun x y => D x y (a, i) (b, j) (c, k) (d, o)]
      --> ⊢ … = ∑ s ∈ range 2, ∑ t ∈ range 2, ∑ i_1 with spin 14 i_1 = s, ∑ j_1 with spin 14 j_1 = t ∧ j_1 ≠ i_1, D i_1 j_1 (a, i) (b, j) (c, k) (d, o)
      refine sum_congr rfl fun s hs => sum_congr rfl fun t ht => ?_
      --> s : ℕ;  hs : s ∈ range 2;  t : ℕ;  ht : t ∈ range 2
      --> ⊢ m.Γ (2 * en (a, i) + s) (2 * en (b, j) + t) (2 * en (c, k) + s) (2 * en (d, o) + t) = ∑ i_1 with spin 14 i_1 = s, ∑ j_1 with spin 14 j_1 = t ∧ j_1 ≠ i_1, D i_1 j_1 (a, i) (b, j) (c, k) (d, o)
      have x := val ha hi hs; have y := val hb hj ht; have z := val hc hk hs; have u := val hd ho ht
      --> x : 2 * en (a, i) + s < 2 * (C.n * w) ∧ (2 * en (a, i) + s) % 2 = s ∧ ((2 * en (a, i) + s) / 2 / w, (2 * en (a, i) + s) / 2 % w) = (a, i)
      --> y : 2 * en (b, j) + t < 2 * (C.n * w) ∧ (2 * en (b, j) + t) % 2 = t ∧ ((2 * en (b, j) + t) / 2 / w, (2 * en (b, j) + t) / 2 % w) = (b, j)
      --> z : 2 * en (c, k) + s < 2 * (C.n * w) ∧ (2 * en (c, k) + s) % 2 = s ∧ ((2 * en (c, k) + s) / 2 / w, (2 * en (c, k) + s) / 2 % w) = (c, k)
      --> u : 2 * en (d, o) + t < 2 * (C.n * w) ∧ (2 * en (d, o) + t) % 2 = t ∧ ((2 * en (d, o) + t) / 2 / w, (2 * en (d, o) + t) / 2 % w) = (d, o)
      rw [m2 _ x.1 _ y.1 _ z.1 _ u.1 (by simp only [x.2.1, z.2.1]) (by simp only [y.2.1, u.2.1])]
      --> ⊢ spinRdm₂ 14 ψ ((2 * en (a, i) + s) % 2) ((2 * en (b, j) + t) % 2) (φ ((2 * en (a, i) + s) / 2 / w, (2 * en (a, i) + s) / 2 % w)) (φ ((2 * en (b, j) + t) / 2 / w, (2 * en (b, j) + t) / 2 % w)) (φ ((2 * en (c, k) + s) / 2 / w, (2 * en (c, k) + s) / 2 % w)) (φ ((2 * en (d, o) + t) / 2 / w, (2 * en (d, o) + t) / 2 % w)) = …
      simp only [x.2.1, y.2.1, x.2.2, y.2.2, z.2.2, u.2.2, spinRdm₂, D]
  --> e2 : (Z fun p q r u => ∑ s ∈ range 2, ∑ t ∈ range 2, m.Γ (2 * en p + s) (2 * en q + t) (2 * en r + s) (2 * en u + t)) = Z (∑ i, ∑ j < i, (D i j + D j i))
  have e3 : Z (∑ i, ∑ j ∈ Iio i, (D i j + D j i)) ≤ 4 * pairE ψ fun x y => (ρ x y)⁻¹ := by
    simp only [map_sum, map_add, pairE, mul_sum]
    --> ⊢ ∑ x, ∑ x_1 < x, (Z (D x x_1) + Z (D x_1 x)) ≤ ∑ x, ∑ i < x, 4 * ∫ (x_1 : Config 28), (ρ (x_1 x) (x_1 i))⁻¹ * ψ x_1 ^ 2
    refine sum_le_sum fun i _ => sum_le_sum fun j hj => ?_
    --> i : Fin 28;  x✝ : i ∈ univ;  j : Fin 28;  hj : j ∈ Iio i
    --> ⊢ Z (D i j) + Z (D j i) ≤ 4 * ∫ (x : Config 28), (ρ (x i) (x j))⁻¹ * ψ x ^ 2
    have a := pair (mem_Iio.1 hj).ne
    --> a : Z (D j i) ≤ 2 * ∫ (x : Config 28), (ρ (x j) (x i))⁻¹ * ψ x ^ 2
    have b := pair (mem_Iio.1 hj).ne'
    --> b : Z (D i j) ≤ 2 * ∫ (x : Config 28), (ρ (x i) (x j))⁻¹ * ψ x ^ 2
    simp only [fun x : Config 28 => I.symm (x j) (x i)] at a
    --> a : Z (D j i) ≤ 2 * ∫ (x : Config 28), (ρ (x i) (x j))⁻¹ * ψ x ^ 2
    linarith
  rw [← e2] at e3
  --> e3 : (Z fun p q r u => ∑ s ∈ range 2, ∑ t ∈ range 2, m.Γ (2 * en p + s) (2 * en q + t) (2 * en r + s) (2 * en u + t)) ≤ 4 * pairE ψ fun x y => (ρ x y)⁻¹
  have sw := funext fun p => funext fun q => funext fun r => funext fun s => hr.swap p q r s
  --> sw : (fun p q r s => ∑ s_1 ∈ range 2, ∑ t ∈ range 2, m.Γ (2 * en q + s_1) (2 * en p + t) (2 * en s + s_1) (2 * en r + t)) = fun p q r s => ∑ s_1 ∈ range 2, ∑ t ∈ range 2, m.Γ (2 * en p + s_1) (2 * en q + t) (2 * en r + s_1) (2 * en s + t)
  rw [hZ] at e3
  --> e3 : ((C.two A …) + C.two A fun p q r s => ∑ s_1 ∈ range 2, ∑ t ∈ range 2, m.Γ (2 * en q + s_1) (2 * en p + t) (2 * en s + s_1) (2 * en r + t)) ≤ 4 * pairE ψ fun x y => (ρ x y)⁻¹
  rw [sw] at e3
  --> e3 : (… + C.two A fun p q r s => ∑ s_1 ∈ range 2, ∑ t ∈ range 2, m.Γ (2 * en p + s_1) (2 * en q + t) (2 * en r + s_1) (2 * en s + t)) ≤ 4 * pairE ψ fun x y => (ρ x y)⁻¹
  rw [e1] at key
  --> key : 0 ≤ (C.const A + C.one A fun p q => gam ψ (φ p) (φ q)) + …
  linarith

end Sol
end
end

-- Module Angle
def Angle.Facts : Prop :=
  (∀ «a» : ℕ, «a» < (5 : ℕ) → (∀ «b» : ℕ, «b» < (5 : ℕ) → (∀ «c» : ℕ, «c» < (5 : ℕ) → (∀ «d» : ℕ, «d» < (5 : ℕ) → ((Numerics.«cgErrT» «a» «b» «c» «d») ≤ (0.00000000001 : ℝ)))))) ∧
  (∀ «a» : ℕ, «a» < (1 : ℕ) → (∀ «b» : ℕ, «b» < (1 : ℕ) → (∀ «c» : ℕ, «c» < (1 : ℕ) → (∀ «d» : ℕ, «d» < (1 : ℕ) → ((Numerics.«cgErrs» (1 : ℕ) «a» «b» «c» «d») ≤ (0.00000000001 : ℝ)))))) ∧
  True
section
noncomputable section
namespace Sol
set_option maxHeartbeats 400000
open Finset QM Numerics

def ang (nJ nl : ℕ) : Ang where
  nJ := nJ
  nl := nl
  ok := cgOk
  cg := cg
  A1 K J a b c d := if cgOk K a c = 0 ∨ cgOk K d b = 0 then 0 else cgA1 K J a b c d
  A2 K J a b c d := if cgOk K a d = 0 ∨ cgOk K c b = 0 then 0 else cgA2 K J a b c d

theorem cg_zero {J a b} (h : cgOk J a b = 0) (M i j) : cg J M a b i j = 0 := by simp [cg, cgNz, h]
theorem cg_skip (J M a b i j) (x : ℝ) : (if cgNz J M a b i j = 0 then 0 else cg J M a b i j * x) = cg J M a b i j * x := by
  split_ifs with h
  --> h : cgNz J M a b i j = 0  ⊢ 0 = cg J M a b i j * x
  · simp [cg, h]
  --> h : ¬cgNz J M a b i j = 0  ⊢ cg J M a b i j * x = cg J M a b i j * x
  · rfl
theorem ang_P (n m) : (ang n m).P = cgP := by
  funext J a b c d i j k o
  --> J a b c d i j k o : ℕ  ⊢ (ang n m).P J a b c d i j k o = cgP J a b c d i j k o
  simp only [cgP, cg_skip]
  --> ⊢ (ang n m).P J a b c d i j k o = if cgOk J a b = 0 ∨ cgOk J c d = 0 then 0 else ∑ x ∈ range (2 * (J / 2) + 1), cg J x a b i j * cg J x c d k o
  split_ifs with h
  --> h : cgOk J a b = 0 ∨ cgOk J c d = 0  ⊢ (ang n m).P J a b c d i j k o = 0
  · rcases h with h | h <;> simp [Ang.P, ang, cg_zero h]
  --> h : ¬(cgOk J a b = 0 ∨ cgOk J c d = 0)
  --> ⊢ (ang n m).P J a b c d i j k o = ∑ x ∈ range (2 * (J / 2) + 1), cg J x a b i j * cg J x c d k o
  · rfl
theorem ang_Tr (n m) : (ang n m).Tr = cgTr := by
  funext J a b c i k; rw [Ang.Tr, ang_P]; /-> J a b c i k : ℕ  ⊢ ∑ j ∈ mr b, cgP J a b c b i j k j = cgTr J a b c i k -/ rfl

theorem ang_ok {n m} (h : ∀ a < m, ∀ b < m, ∀ c < m, ∀ d < m, cgErrs n a b c d ≤ 0.00000000001) : (ang n m).Ok where
  swap J M a b i j := by
    --> ⊢ (ang n m).cg J M b a j i = sgn J * (ang n m).cg J M a b i j
    have : cgNz J M b a j i = cgNz J M a b i j := by unfold cgNz cgOk; /-> ⊢ cgOk0 J b a * cgOk0 J a b * (cgNz0 J M b a j i * cgNz0 J M a b i j) = cgOk0 J a b * cgOk0 J b a * (cgNz0 J M a b i j * cgNz0 J M b a j i) -/ ring
    simp only [ang, cg, this, sgn, sign]
    --> ⊢ (if cgNz J M a b i j = 0 then 0 else (cg0 J M b a j i + (if J % 2 = 0 then 1 else -1) * cg0 J M a b i j) / 2) = (if J % 2 = 0 then 1 else -1) * if cgNz J M a b i j = 0 then 0 else (cg0 J M a b i j + (if J % 2 = 0 then 1 else -1) * cg0 J M b a j i) / 2
    split_ifs <;> ring
  zero J M a b i j h := cg_zero h ..
  recouple a ha b hb c hc d hd := by
    --> ⊢ ∑ i ∈ mr a, ∑ j ∈ mr b, ∑ k ∈ mr c, ∑ m_1 ∈ mr d, ∑ K ∈ range (ang n m).nJ, (|(ang n m).P K a c d b i k m_1 j - ∑ J ∈ range (ang n m).nJ, (ang n m).A1 K J a b c d * (ang n m).P J a b c d i j k m_1| + |(ang n m).P K a d c b i m_1 k j - ∑ J ∈ range (ang n m).nJ, (ang n m).A2 K J a b c d * (ang n m).P J a b c d i j k m_1|) ≤ 1e-11
    refine le_trans (le_of_eq ?_) (h a ha b hb c hc d hd)
    --> ⊢ … = cgErrs n a b c d
    rw [ang_P]
    --> ⊢ ∑ i ∈ mr a, ∑ j ∈ mr b, ∑ k ∈ mr c, ∑ m_1 ∈ mr d, ∑ K ∈ range (ang n m).nJ, (|cgP K a c d b i k m_1 j - ∑ J ∈ range (ang n m).nJ, (ang n m).A1 K J a b c d * cgP J a b c d i j k m_1| + |cgP K a d c b i m_1 k j - ∑ J ∈ range (ang n m).nJ, (ang n m).A2 K J a b c d * cgP J a b c d i j k m_1|) = cgErrs n a b c d
    iterate 5 refine sum_congr rfl fun _ _ => ?_
    --> x✝⁸ : x✝⁹ ∈ range (2 * a + 1);  x✝⁶ : x✝⁷ ∈ range (2 * b + 1);  x✝⁴ : x✝⁵ ∈ range (2 * c + 1)
    --> x✝² : x✝³ ∈ range (2 * d + 1);  x✝ : x✝¹ ∈ range n  ⊢ (long)
    refine congrArg₂ _ ?_ ?_ <;> split_ifs with z
    --> z : cgOk x✝¹ a c = 0 ∨ cgOk x✝¹ d b = 0
    --> ⊢ |cgP x✝¹ a c d b x✝⁹ x✝⁵ x✝³ x✝⁷ - ∑ J ∈ range (ang n m).nJ, (ang n m).A1 x✝¹ J a b c d * cgP J a b c d x✝⁹ x✝⁷ x✝⁵ x✝³| = 0
    · rw [cgP, if_pos z]; /-> ⊢ |0 - ∑ J ∈ range (ang n m).nJ, (ang n m).A1 x✝¹ J a b c d * cgP J a b c d x✝⁹ x✝⁷ x✝⁵ x✝³| = 0 -/ simp [ang, z]
    --> z : ¬(cgOk x✝¹ a c = 0 ∨ cgOk x✝¹ d b = 0)
    --> ⊢ |cgP x✝¹ a c d b x✝⁹ x✝⁵ x✝³ x✝⁷ - ∑ J ∈ range (ang n m).nJ, (ang n m).A1 x✝¹ J a b c d * cgP J a b c d x✝⁹ x✝⁷ x✝⁵ x✝³| = |cgP x✝¹ a c d b x✝⁹ x✝⁵ x✝³ x✝⁷ - ∑ J ∈ range n, cgA1 x✝¹ J a b c d * (fun J => cgP J a b c d x✝⁹ x✝⁷ x✝⁵ x✝³) J|
    · simp only [ang, if_neg z]
    --> z : cgOk x✝¹ a d = 0 ∨ cgOk x✝¹ c b = 0
    --> ⊢ |cgP x✝¹ a d c b x✝⁹ x✝³ x✝⁵ x✝⁷ - ∑ J ∈ range (ang n m).nJ, (ang n m).A2 x✝¹ J a b c d * cgP J a b c d x✝⁹ x✝⁷ x✝⁵ x✝³| = 0
    · rw [cgP, if_pos z]; /-> ⊢ |0 - ∑ J ∈ range (ang n m).nJ, (ang n m).A2 x✝¹ J a b c d * cgP J a b c d x✝⁹ x✝⁷ x✝⁵ x✝³| = 0 -/ simp [ang, z]
    --> z : ¬(cgOk x✝¹ a d = 0 ∨ cgOk x✝¹ c b = 0)
    --> ⊢ |cgP x✝¹ a d c b x✝⁹ x✝³ x✝⁵ x✝⁷ - ∑ J ∈ range (ang n m).nJ, (ang n m).A2 x✝¹ J a b c d * cgP J a b c d x✝⁹ x✝⁷ x✝⁵ x✝³| = |cgP x✝¹ a d c b x✝⁹ x✝³ x✝⁵ x✝⁷ - ∑ J ∈ range n, cgA2 x✝¹ J a b c d * (fun J => cgP J a b c d x✝⁹ x✝⁷ x✝⁵ x✝³) J|
    · simp only [ang, if_neg z]
theorem angA (h : Angle.Facts) : (ang AnJ Anl).Ok := ang_ok h.1
theorem angO (h : Angle.Facts) : (ang OnJ Onl).Ok := ang_ok h.1
theorem angB (h : Angle.Facts) : (ang BnJ Bnl).Ok := ang_ok h.1
theorem angV (h : Angle.Facts) : (ang VnJ Vnl).Ok := ang_ok h.2.1

theorem gram_eq : ∃ (R : ℕ) (F : ℕ → ℕ → ℝ), ∀ u v, gram u v = ∑ r ∈ range R, F u r * F v r := by
  obtain ⟨R, hR⟩ : ∃ R, ∀ u, gLen u ≤ R := ⟨4096, fun _ => min_le_right _ _⟩
  let F u r : ℝ := if r < gLen u then (gF (gOff u + r) - 32768) * gSc u else 0
  have h1 u v : gVal u v = ∑ r ∈ range R, F u r * F v r := by
    rw [← sum_subset (range_subset_range.2 ((min_le_left _ (gLen v)).trans (hR u)))]
    --> ⊢ gVal u v = ∑ x ∈ range (min (gLen u) (gLen v)), F u x * F v x
    · have e (n : ℕ) : ((1073741824 * n : ℕ) : ℝ) = ∑ _ ∈ range n, 1073741824 := by simp [mul_comm]
      --> e : ∀ (n : ℕ), ↑(1073741824 * n) = ∑ x ∈ range n, 1073741824
      simp only [gVal, e, Nat.cast_sum, sum_div, ← sum_sub_distrib, sum_mul]
      --> ⊢ ∑ i ∈ range (min (gLen u) (gLen v)), (↑(gMac (gF (gOff u + i)) (gF (gOff v + i))) / 2 - 1073741824) * gSc u * gSc v = …
      refine sum_congr rfl fun r hr => ?_
      --> r : ℕ;  hr : r ∈ range (min (gLen u) (gLen v))
      --> ⊢ (↑(gMac (gF (gOff u + r)) (gF (gOff v + r))) / 2 - 1073741824) * gSc u * gSc v = F u r * F v r
      rw [mem_range, lt_min_iff] at hr
      --> hr : r < gLen u ∧ r < gLen v
      have b i : gF i ≤ 65536 := (Nat.mod_lt _ (by omega)).le
      simp only [F, if_pos hr.1, if_pos hr.2, gMac]
      --> ⊢ (↑(gF (gOff u + r) * gF (gOff v + r) + (65536 - gF (gOff u + r)) * (65536 - gF (gOff v + r))) / 2 - 1073741824) * gSc u * gSc v = (↑(gF (gOff u + r)) - 32768) * gSc u * ((↑(gF (gOff v + r)) - 32768) * gSc v)
      push_cast [Nat.cast_sub (b _)]; /-> ⊢ ((↑(gF (gOff u + r)) * ↑(gF (gOff v + r)) + (65536 - ↑(gF (gOff u + r))) * (65536 - ↑(gF (gOff v + r)))) / 2 - 1073741824) * gSc u * gSc v = … -/ ring
    --> ⊢ ∀ x ∈ range R, x ∉ range (min (gLen u) (gLen v)) → F u x * F v x = 0
    · intro r _ hr
      --> r : ℕ;  a✝ : r ∈ range R;  hr : r ∉ range (min (gLen u) (gLen v))  ⊢ F u r * F v r = 0
      rw [mem_range, lt_min_iff, not_and_or] at hr
      --> hr : ¬r < gLen u ∨ ¬r < gLen v
      rcases hr with hr | hr <;> simp only [F, if_neg hr, zero_mul, mul_zero]
  have h2 {u v} (h : v ≤ u) : gGet u v = gVal u v := by
    unfold gGet; split_ifs with z
    --> z : gTRow ((gTOff u + (u - v)) / 16) = u  ⊢ gTab (gTOff u + (u - v)) = gVal u v
    · simp only [gTab, z, Nat.add_sub_cancel_left, Nat.sub_sub_self h]
    --> z : ¬gTRow ((gTOff u + (u - v)) / 16) = u  ⊢ gVal u v = gVal u v
    · rfl
  refine ⟨R, fun u r => if u = 0 then 0 else F u r, fun u v => ?_⟩
  --> u v : ℕ
  --> ⊢ gram u v = ∑ r ∈ range R, (fun u r => if u = 0 then 0 else F u r) u r * (fun u r => if u = 0 then 0 else F u r) v r
  by_cases a : u = 0
  --> a : u = 0
  · simp [gram, a]
  --> a : ¬u = 0
  by_cases b : v = 0
  --> b : v = 0
  · simp [gram, b]
  --> b : ¬v = 0
  simp only [gram, a, b, or_self, if_false]
  --> ⊢ (if u < v then gGet v u else gGet u v) = ∑ x ∈ range R, F u x * F v x
  split_ifs with z
  --> z : u < v  ⊢ gGet v u = ∑ x ∈ range R, F u x * F v x
  · rw [h2 z.le, h1]; /-> ⊢ ∑ r ∈ range R, F v r * F u r = ∑ x ∈ range R, F u x * F v x -/ simp only [mul_comm]
  --> z : ¬u < v  ⊢ gGet u v = ∑ x ∈ range R, F u x * F v x
  · rw [h2 (by omega), h1]

theorem dual_gram (n : ℕ) (p : ℕ → ℕ → ℕ) (s : ℕ → ℕ → ℝ) {g : R4}
    (h : ∀ a b c d, g a b c d = s a b * s c d * gram (p a b) (p c d)) : Dual n g := fun K hK => by
  --> ⊢ 0 ≤ S4 n fun a b c d => g a b c d * K a b c d
  obtain ⟨R, F, e⟩ := gram_eq
  --> R : ℕ;  F : ℕ → ℕ → ℝ;  e : ∀ (u v : ℕ), gram u v = ∑ r ∈ range R, F u r * F v r
  simp only [h, e, mul_sum, sum_mul]
  --> ⊢ 0 ≤ S4 n fun a b c d => ∑ i ∈ range R, s a b * s c d * (F (p a b) i * F (p c d) i) * K a b c d
  rw [S4_sum]
  --> ⊢ 0 ≤ ∑ i ∈ range R, S4 n fun a b c d => s a b * s c d * (F (p a b) i * F (p c d) i) * K a b c d
  refine sum_nonneg fun r _ => (hK fun a b => s a b * F (p a b) r).trans (le_of_eq (congrArg _ ?_))
  --> r : ℕ;  x✝ : r ∈ range R
  --> ⊢ (fun a b c d => s a b * F (p a b) r * (s c d * F (p c d) r) * K a b c d) = fun a b c d => s a b * s c d * (F (p a b) r * F (p c d) r) * K a b c d
  funext a b c d; /-> a b c d : ℕ  ⊢ s a b * F (p a b) r * (s c d * F (p c d) r) * K a b c d = s a b * s c d * (F (p a b) r * F (p c d) r) * K a b c d -/ ring
theorem Dual.add {n f g} (h : Dual n f) (h' : Dual n g) : Dual n fun a b c d => f a b c d + g a b c d := fun K hK => by
  --> ⊢ 0 ≤ S4 n fun a b c d => (fun a b c d => f a b c d + g a b c d) a b c d * K a b c d
  simp only [add_mul]; rw [S4_add]; /-> ⊢ 0 ≤ (S4 n fun a b c d => f a b c d * K a b c d) + S4 n fun a b c d => g a b c d * K a b c d -/ exact add_nonneg (h K hK) (h' K hK)

theorem quad_sym {m} {A B : ℕ → ℕ → ℝ} (h : ∀ i j, A i j + A j i = B i j + B j i) (x) : quad m A x = quad m B x := by
  have t (A : ℕ → ℕ → ℝ) : quad m (fun i j => A j i) x = quad m A x := by
    rw [quad, sum_comm]; /-> ⊢ ∑ y ∈ range m, ∑ x_1 ∈ range m, x x_1 * A y x_1 * x y = quad m A x -/ exact sum_congr rfl fun _ _ => sum_congr rfl fun _ _ => by ring
  have := congrArg (quad m · x) (funext₂ h)
  --> this : quad m (fun a b => A a b + A b a) x = quad m (fun a b => B a b + B b a) x
  simp only [quad_add, t A, t B] at this
  --> this : quad m A x + quad m A x = quad m B x + quad m B x
  linarith

theorem good_psd {m} {Z R T : ℕ → ℕ → ℝ} {ε : ℝ} (hε : 0 < ε) (hZ : ∀ i j, Z i j = Z j i)
    (hT : ∀ i j, T i j = ∑ l ∈ range m, (∑ k ∈ range m, R i k * Z l k) * R j l)
    (h : psd m fun i j => R i j - (if j < i then 2 * T i j else if i = j then T i j + ε else 0)) : Good m Z R := by
  have e i j : T i j = ∑ k ∈ range m, ∑ l ∈ range m, R i k * Z k l * R j l := by
    rw [hT, sum_comm]; simp only [sum_mul]; /-> ⊢ ∑ x ∈ range m, ∑ i_1 ∈ range m, R i i_1 * Z x i_1 * R j x = ∑ y ∈ range m, ∑ x ∈ range m, R i x * Z x y * R j y -/ exact sum_congr rfl fun _ _ => sum_congr rfl fun _ _ => by rw [hZ]
  have s i j : T i j = T j i := by
    rw [hT, e]; simp only [sum_mul]; /-> ⊢ ∑ x ∈ range m, ∑ i_1 ∈ range m, R i i_1 * Z x i_1 * R j x = ∑ k ∈ range m, ∑ l ∈ range m, R j k * Z k l * R i l -/ exact sum_congr rfl fun _ _ => sum_congr rfl fun _ _ => by ring
  refine good_of hε fun x => le_trans (le_of_eq ?_) (quad_le h x)
  --> x : ℕ → ℝ
  --> ⊢ (quad m Z fun j => ∑ i ∈ range m, x i * R i j) + ε * ∑ i ∈ range m, x i ^ 2 = quad m (fun i j => if j < i then 2 * T i j else if i = j then T i j + ε else 0) x
  rw [quad_conj, ← quad_diag]
  --> ⊢ ∑ a ∈ range m, ∑ b ∈ range m, (x a * ∑ i ∈ range m, ∑ j ∈ range m, R a i * Z i j * R b j) * x b + quad m (fun i j => if i = j then ε else 0) x = …
  simp only [← e]
  --> ⊢ ∑ x_1 ∈ range m, ∑ x_2 ∈ range m, x x_1 * T x_1 x_2 * x x_2 + … = …
  change quad m T x + _ = _
  --> ⊢ quad m T x + … = …
  rw [← quad_add]
  --> ⊢ quad m (fun i j => T i j + if i = j then ε else 0) x = …
  refine quad_sym (fun i j => ?_) x
  --> i j : ℕ
  --> ⊢ (T i j + if i = j then ε else 0) + (T j i + if j = i then ε else 0) = (if j < i then 2 * T i j else if i = j then T i j + ε else 0) + if i < j then 2 * T j i else if j = i then T j i + ε else 0
  rw [s j i]; /-> ⊢ (T i j + if i = j then ε else 0) + (T i j + if j = i then ε else 0) = … + if i < j then 2 * T i j else if j = i then T i j + ε else 0 -/ split_ifs <;> first | omega | ring1

end Sol
end
end

-- Module Point
def Point.Facts : Prop :=
  (∀ «i» : ℕ, «i» < ((Numerics.«meshN» (0 : ℕ)) + (1 : ℕ)) → ((0 : ℝ) ≤ ((Numerics.«loP» (Numerics.«mesh» (0 : ℕ) «i») (Numerics.«mesh» (0 : ℕ) («i» + (1 : ℕ))) (0 : ℕ)) + (∑ «k» ∈ Finset.range (3 : ℕ), (min (0 : ℝ) (Numerics.«loP» (Numerics.«mesh» (0 : ℕ) «i») (Numerics.«mesh» (0 : ℕ) («i» + (1 : ℕ))) («k» + (1 : ℕ)))))))) ∧
  True
section
noncomputable section
namespace Sol
set_option maxHeartbeats 400000
open Finset QM Numerics

theorem on_mesh {n f P} {B : ℝ} (z : ℕ) (h : Minorant 0 n f P)
    (c : ∀ i < meshN z + 1, B ≤ P (mesh z i) (mesh z (i + 1)) 0 + ∑ k ∈ range n, min 0 (P (mesh z i) (mesh z (i + 1)) (k + 1)))
    {x : ℝ} (hx : 0 < x) : B ≤ f x := by
  have e : mesh z 0 = 0 := by simp [mesh]
  exact Minorant.le (g := mesh z) (e ▸ h) c (by omega) e.ge hx (e ▸ hx.le) (.inl (by simp [mesh]))

theorem to_zero {f : ℝ → ℝ} {B : ℝ} (hf : Continuous f) (h : ∀ x, 0 < x → B ≤ f x) {x : ℝ} (hx : 0 ≤ x) : B ≤ f x :=
  closure_minimal (s := Set.Ioi 0) h (isClosed_le continuous_const hf) (by rwa [closure_Ioi])

theorem min_gsum {n J} (c : ℕ → ℝ) {t : ℕ → ℝ} (h : ∀ j, 0 ≤ t j) :
    Minorant 0 n (gsum J c t) fun r R k => ∑ j ∈ range J, qm_below_gaussian (c j) (t j) n r R k :=
  .sum fun j _ => minorant_gaussian (c j) (h j)
theorem gsum_neg (n c t r) : gsum n (fun j => -c j) t r = -gsum n c t r := by simp [gsum]
@[fun_prop] theorem cont_gsum (n c t) : Continuous (gsum n c t) := by unfold gsum; fun_prop

theorem min_yuk {n} : Minorant 0 n yuk (belowYuk n) := fun r R x h0 hr hx hl hu => by
  --> ⊢ ∑ k ∈ range (n + 1), belowYuk n r R k * (if r < R then (x ^ 2 - r ^ 2) / (R ^ 2 - r ^ 2) else 0) ^ k ≤ yuk x
  unfold belowYuk
  --> ⊢ ∑ k ∈ range (n + 1), (if r < 1e-5 then qm_below_poles 0 1 n r R k + qm_below_gaussian (-0.16) 0 n r R k else qm_below_gaussian (Real.exp (0.5 - 8e-2 * r) / r) (8e-2 / r + 0.5 / r ^ 2) n r R k) * … ≤ yuk x
  by_cases z : r < 0.00001
  --> z : r < 1e-5
  · simp only [if_pos z]
    --> ⊢ ∑ x_1 ∈ range (n + 1), (qm_below_poles 0 1 n r R x_1 + qm_below_gaussian (-0.16) 0 n r R x_1) * … ^ x_1 ≤ yuk x
    refine ((minorant_poles 0 1 (by simp)).add (minorant_gaussian (-0.16) le_rfl) r R x h0 hr hx hl hu).trans ?_
    --> ⊢ (fun x => 0 / x ^ 2 + 1 / x + -0.16 * Real.exp (-0 * x ^ 2)) x ≤ yuk x
    rw [yuk, le_div_iff₀ hx]
    --> ⊢ (fun x => 0 / x ^ 2 + 1 / x + -0.16 * Real.exp (-0 * x ^ 2)) x * x ≤ Real.exp (-0.16 * x)
    refine le_trans (le_of_eq ?_) (Real.add_one_le_exp _)
    --> ⊢ (fun x => 0 / x ^ 2 + 1 / x + -0.16 * Real.exp (-0 * x ^ 2)) x * x = -0.16 * x + 1
    simp only [neg_zero, zero_mul, Real.exp_zero]; field_simp; /-> ⊢ 0 + x + -(x ^ 2 * 0.16) = x * (-(x * 0.16) + 1) -/ ring
  --> z : ¬r < 1e-5
  · simp only [if_neg z]
    --> ⊢ ∑ x_1 ∈ range (n + 1), qm_below_gaussian (Real.exp (0.5 - 8e-2 * r) / r) (8e-2 / r + 0.5 / r ^ 2) n r R x_1 * … ^ x_1 ≤ yuk x
    have p : 0 < r := by linarith
    refine (minorant_gaussian _ (by positivity) r R x h0 hr hx hl hu).trans ?_
    --> ⊢ (fun x => Real.exp (0.5 - 8e-2 * r) / r * Real.exp (-(8e-2 / r + 0.5 / r ^ 2) * x ^ 2)) x ≤ yuk x
    simp only [yuk]
    --> ⊢ Real.exp (0.5 - 8e-2 * r) / r * Real.exp (-(8e-2 / r + 0.5 / r ^ 2) * x ^ 2) ≤ Real.exp (-0.16 * x) / x
    rw [le_div_iff₀ hx, div_mul_eq_mul_div, ← Real.exp_add, div_mul_eq_mul_div, mul_div_assoc]
    --> ⊢ Real.exp (0.5 - 8e-2 * r + -(8e-2 / r + 0.5 / r ^ 2) * x ^ 2) * (x / r) ≤ Real.exp (-0.16 * x)
    refine (mul_le_mul_of_nonneg_left (show x / r ≤ Real.exp (x / r - 1) by linarith [Real.add_one_le_exp (x / r - 1)])
      (Real.exp_pos _).le).trans ?_
    --> ⊢ Real.exp (0.5 - 8e-2 * r + -(8e-2 / r + 0.5 / r ^ 2) * x ^ 2) * Real.exp (x / r - 1) ≤ Real.exp (-0.16 * x)
    rw [← Real.exp_add, Real.exp_le_exp, ← sub_nonneg]
    --> ⊢ 0 ≤ -0.16 * x - (0.5 - 8e-2 * r + -(8e-2 / r + 0.5 / r ^ 2) * x ^ 2 + (x / r - 1))
    refine le_of_le_of_eq (b := (0.08 / r + 0.5 / r ^ 2) * (x - r) ^ 2) (by positivity) ?_
    --> ⊢ (8e-2 / r + 0.5 / r ^ 2) * (x - r) ^ 2 = …
    field_simp; /-> ⊢ (8e-2 * r + 0.5) * (x - r) ^ 2 = -(r ^ 2 * x * 0.16) - (r ^ 2 * (0.5 - 8e-2 * r) + -((8e-2 * r + 0.5) * x ^ 2) + r * (x - r)) -/ ring

theorem max_yuk {n} {d : ℝ} (hd : 0 < d) : Minorant 0 n (fun x => d / x ^ 2 - yuk x) (aboveYuk d n) := fun r R x h0 hr hx hl hu => by
  --> ⊢ ∑ k ∈ range (n + 1), aboveYuk d n r R k * (if r < R then (x ^ 2 - r ^ 2) / (R ^ 2 - r ^ 2) else 0) ^ k ≤ (fun x => d / x ^ 2 - yuk x) x
  unfold aboveYuk
  --> ⊢ ∑ k ∈ range (n + 1), (if r < 1e-5 then qm_below_poles d (-1) n r R k else qm_below_poles d 0 n r R k + if r < R then qm_below_gaussian (-(Real.exp (-0.16 * r + (0.16 / (r + R) + 0.5 / R ^ 2) * r ^ 2) / r)) (0.16 / (r + R) + 0.5 / R ^ 2) n r R k else qm_below_gaussian (-(Real.exp (-0.16 * r) / r)) 0 n r R k) * … ≤ (fun x => d / x ^ 2 - yuk x) x
  by_cases z : r < 0.00001
  --> z : r < 1e-5
  · simp only [if_pos z]
    --> ⊢ ∑ x_1 ∈ range (n + 1), qm_below_poles d (-1) n r R x_1 * … ^ x_1 ≤ d / x ^ 2 - yuk x
    refine (minorant_poles d (-1) (.inl hd) r R x h0 hr hx hl hu).trans ?_
    --> ⊢ (fun x => d / x ^ 2 + -1 / x) x ≤ d / x ^ 2 - yuk x
    have : yuk x ≤ 1 / x := by unfold yuk; gcongr; rw [Real.exp_le_one_iff]; /-> ⊢ -0.16 * x ≤ 0 -/ linarith
    simp only [neg_div]; /-> ⊢ d / x ^ 2 + -(1 / x) ≤ d / x ^ 2 - yuk x -/ linarith
  --> z : ¬r < 1e-5
  have p : 0 < r := by linarith
  have key {c a : ℝ} (ha : 0 ≤ a) (h : yuk x ≤ c * Real.exp (-a * x ^ 2)) :=
    ((minorant_poles (n := n) d 0 (.inl hd)).add (minorant_gaussian (-c) ha) r R x h0 hr hx hl hu).trans
      (show _ ≤ d / x ^ 2 - yuk x by simp only [zero_div]; /-> ⊢ d / x ^ 2 + 0 + -c * Real.exp (-a * x ^ 2) ≤ d / x ^ 2 - yuk x -/ linarith)
  --> key : ∀ {c a : ℝ}, 0 ≤ a → yuk x ≤ c * Real.exp (-a * x ^ 2) → ∑ k ∈ range (n + 1), (fun r R k => qm_below_poles d 0 n r R k + qm_below_gaussian (-c) a n r R k) r R k * (if r < R then (x ^ 2 - r ^ 2) / (R ^ 2 - r ^ 2) else 0) ^ k ≤ d / x ^ 2 - yuk x
  by_cases y : r < R
  --> y : r < R
  · simp only [if_neg z, if_pos y] at key ⊢
    --> key : ∀ {c a : ℝ}, 0 ≤ a → yuk x ≤ c * Real.exp (-a * x ^ 2) → ∑ x_1 ∈ range (n + 1), (qm_below_poles d 0 n r R x_1 + qm_below_gaussian (-c) a n r R x_1) * ((x ^ 2 - r ^ 2) / (R ^ 2 - r ^ 2)) ^ x_1 ≤ d / x ^ 2 - yuk x
    --> ⊢ ∑ x_1 ∈ range (n + 1), (qm_below_poles d 0 n r R x_1 + qm_below_gaussian … (0.16 / (r + R) + 0.5 / R ^ 2) n r R x_1) * ((x ^ 2 - r ^ 2) / (R ^ 2 - r ^ 2)) ^ x_1 ≤ d / x ^ 2 - yuk x
    have hu := hu y
    --> hu : x ≤ R
    have q : 0 < R := by linarith
    refine key (by positivity) ?_
    --> ⊢ yuk x ≤ … / r * Real.exp (-(0.16 / (r + R) + 0.5 / R ^ 2) * x ^ 2)
    rw [div_mul_eq_mul_div, ← Real.exp_add, le_div_iff₀ p, yuk, div_mul_eq_mul_div, mul_div_assoc]
    --> ⊢ Real.exp (-0.16 * x) * (r / x) ≤ Real.exp (-0.16 * r + … + -(0.16 / (r + R) + 0.5 / R ^ 2) * x ^ 2)
    refine (mul_le_mul_of_nonneg_left (show r / x ≤ Real.exp (r / x - 1) by linarith [Real.add_one_le_exp (r / x - 1)])
      (Real.exp_pos _).le).trans ?_
    --> ⊢ Real.exp (-0.16 * x) * Real.exp (r / x - 1) ≤ …
    rw [← Real.exp_add, Real.exp_le_exp, ← sub_nonneg]
    --> ⊢ 0 ≤ … + … - (-0.16 * x + (r / x - 1))
    have a := sub_nonneg.2 hl; have b := sub_nonneg.2 hu
    --> a : 0 ≤ x - r;  b : 0 ≤ R - x
    refine le_of_le_of_eq (b := 0.16 * (x - r) * (R - x) / (r + R) + (x - r) * (2 * (R - x) * (R + x) + x * (x - r)) / (2 * x * R ^ 2)) (by positivity) ?_
    --> ⊢ 0.16 * (x - r) * (R - x) / (r + R) + (x - r) * (2 * (R - x) * (R + x) + x * (x - r)) / (2 * x * R ^ 2) = …
    field_simp; /-> ⊢ (x - r) * (0.16 * x * R ^ 2 * (R - x) * 2 + (r + R) * ((R - x) * 2 * (R + x) + x * (x - r))) = 2 * (x * (r * (-(0.16 * R ^ 2 * (r + R)) + r * (0.16 * R ^ 2 + (r + R) * 0.5)) + -(x ^ 2 * (0.16 * R ^ 2 + (r + R) * 0.5))) - R ^ 2 * (r + R) * (-(0.16 * x ^ 2) + (r - x))) -/ ring
  --> y : ¬r < R
  · simp only [if_neg z, if_neg y] at key ⊢
    --> key : ∀ {c a : ℝ}, 0 ≤ a → yuk x ≤ c * Real.exp (-a * x ^ 2) → ∑ x ∈ range (n + 1), (qm_below_poles d 0 n r R x + qm_below_gaussian (-c) a n r R x) * 0 ^ x ≤ d / x ^ 2 - yuk x
    --> ⊢ ∑ x ∈ range (n + 1), (qm_below_poles d 0 n r R x + qm_below_gaussian (-(Real.exp (-0.16 * r) / r)) 0 n r R x) * 0 ^ x ≤ d / x ^ 2 - yuk x
    refine key le_rfl ?_
    --> ⊢ yuk x ≤ Real.exp (-0.16 * r) / r * Real.exp (-0 * x ^ 2)
    simp only [neg_zero, zero_mul, Real.exp_zero, mul_one, yuk]
    --> ⊢ Real.exp (-0.16 * x) / x ≤ Real.exp (-0.16 * r) / r
    exact div_le_div₀ (Real.exp_pos _).le (Real.exp_le_exp.2 (by linarith)) p hl

theorem lo_le (h : Point.Facts) {x : ℝ} (hx : 0 < x) : gsum loN loC loT x ≤ yuk x := by
  have := on_mesh 0 (min_yuk.add (min_gsum (fun j => -loC j) (t := loT) fun _ => abs_nonneg _)) h.1 hx
  --> this : 0 ≤ yuk x + gsum loN (fun j => -loC j) loT x
  simp only [gsum_neg] at this; /-> this : 0 ≤ yuk x + -gsum loN loC loT x -/ linarith

def Sys := screened (fun r => Real.exp (-0.16 * r) / r) 28 14 nuclei
def Vnuc (y : Space) : ℝ := ∑ a ∈ range 5, nucZ a * yuk ‖y - nuc a‖
theorem nucZ_pos (a) : 0 < nucZ a := by unfold nucZ; split_ifs <;> norm_num
theorem sys_pot (x : Config 28) : Sys.potential x = nucE + ∑ i, ∑ j ∈ Iio i, yuk ‖x i - x j‖ - ∑ i, Vnuc (x i) := by
  have e : nuclei = [(nucZ 0, nuc 0), (nucZ 1, nuc 1), (nucZ 2, nuc 2), (nucZ 3, nuc 3), (nucZ 4, nuc 4)] := rfl
  simp only [Sys, screened]
  --> ⊢ screenedRepulsion (fun r => Real.exp (-0.16 * r) / r) nuclei + ∑ x_1, (∑ x_2 < x_1, Real.exp (-0.16 * ‖x x_1 - x x_2‖) / ‖x x_1 - x x_2‖ - (List.map (fun n => n.1 * (Real.exp (-0.16 * ‖x x_1 - n.2‖) / ‖x x_1 - n.2‖)) nuclei).sum) = …
  rw [sum_sub_distrib, ← add_sub_assoc, e]
  --> ⊢ screenedRepulsion (fun r => Real.exp (-0.16 * r) / r) [(nucZ 0, nuc 0), (nucZ 1, nuc 1), (nucZ 2, nuc 2), (nucZ 3, nuc 3), (nucZ 4, nuc 4)] + ∑ x_1, … - ∑ x_1, (List.map … [(nucZ 0, nuc 0), (nucZ 1, nuc 1), (nucZ 2, nuc 2), (nucZ 3, nuc 3), (nucZ 4, nuc 4)]).sum = …
  refine congrArg₂ _ (congrArg₂ _ ?_ rfl) (sum_congr rfl fun i _ => ?_)
  --> ⊢ screenedRepulsion (fun r => Real.exp (-0.16 * r) / r) [(nucZ 0, nuc 0), (nucZ 1, nuc 1), (nucZ 2, nuc 2), (nucZ 3, nuc 3), (nucZ 4, nuc 4)] = nucE
  · simp only [screenedRepulsion, nucE, nucD_eq, Real.sqrt_sq (norm_nonneg _), sum_range_succ, sum_range_zero, List.map, List.sum_cons, List.sum_nil]
    ring
  --> i : Fin 28;  x✝ : i ∈ univ
  --> ⊢ (List.map (fun n => n.1 * (Real.exp (-0.16 * ‖x i - n.2‖) / ‖x i - n.2‖)) …).sum = Vnuc (x i)
  · simp only [Vnuc, yuk, sum_range_succ, sum_range_zero, List.map, List.sum_cons, List.sum_nil]; ring

theorem yuk_abs {r : ℝ} (h : 0 ≤ r) : |yuk r| ≤ |1 / r| := by
  rw [yuk, abs_div, abs_div, Real.abs_exp, abs_one]; gcongr; rw [Real.exp_le_one_iff]; linarith
theorem mild_pair (i j : Fin 28) : Mild fun x : Config 28 => yuk ‖x i - x j‖ :=
  Mild.mono (W := fun x => 1 / ‖x i - x j‖) (by fun_prop) (Measurable.aestronglyMeasurable (by unfold yuk; fun_prop)) fun _ => yuk_abs (norm_nonneg _)
theorem mild_nuc (i : Fin 28) (R : Space) : Mild fun x : Config 28 => yuk ‖x i - R‖ :=
  Mild.mono (W := fun x => 1 / ‖x i - R‖) (by fun_prop) (Measurable.aestronglyMeasurable (by unfold yuk; fun_prop)) fun _ => yuk_abs (norm_nonneg _)
theorem sys_regular : Regular Sys := by
  refine Mild.regular ?_ (fun _ => one_pos) (sector_pauli 14)
  rw [funext sys_pot]
  exact ((Mild.const nucE).add (Mild.sum univ fun i => Mild.sum (Iio i) fun j => mild_pair i j)).sub
    (Mild.sum univ fun i => Mild.sum (range 5) fun a => (mild_nuc i (nuc a)).const_mul (nucZ a))

theorem ae_off : ∀ᵐ x : Config 28, (∀ i a, 0 < ‖x i - nuc a‖) ∧ ∀ i j, i ≠ j → 0 < ‖x i - x j‖ := by
  simp only [norm_sub_pos_iff]
  --> ⊢ ∀ᵐ (x : Config 28), (∀ (i : Fin 28) (a : ℕ), x i ≠ nuc a) ∧ ∀ (i j : Fin 28), i ≠ j → x i ≠ x j
  exact (ae_all_iff.2 fun i => ae_all_iff.2 fun a => ae_particle (volume.ae_ne (nuc a)) i).and ae_distinct

/-- The inverse squares that cover the tips of the singularities. -/
def tips (d e : ℝ) (x : Config 28) : ℝ :=
  ∑ i, (∑ a ∈ range 5, d * nucZ a * (1 / ‖x i - nuc a‖ ^ 2) + ∑ j ∈ Iio i, e * (1 / ‖x i - x j‖ ^ 2))
theorem weight_tips (d e) : Weight (tips d e) := by unfold tips; /-> ⊢ Weight fun x => ∑ i, (∑ a ∈ range 5, d * nucZ a * (1 / ‖x i - nuc a‖ ^ 2) + ∑ j < i, e * (1 / ‖x i - x j‖ ^ 2)) -/ fun_prop
theorem tips_le {d e : ℝ} (hd : 0 ≤ d) (he : 0 ≤ e) {ψ : Config 28 → ℝ} (hψ : Test ψ) :
    ∫ x, tips d e x * ψ x ^ 2 ≤ 112 * (d + e) * ∑ i, ∫ x, gradSqOf i ψ x := by
  have i1 i a : Integrable fun x : Config 28 => 1 / ‖x i - nuc a‖ ^ 2 * ψ x ^ 2 := by fun_prop
  have i2 i j : Integrable fun x : Config 28 => 1 / ‖x i - x j‖ ^ 2 * ψ x ^ 2 := by fun_prop
  have j1 i := integrable_finsetSum (range 5) fun a _ => (i1 i a).const_mul (d * nucZ a)
  --> j1 : ∀ (i : Fin 28), Integrable (fun a => ∑ i_1 ∈ range 5, d * nucZ i_1 * (1 / ‖a i - nuc i_1‖ ^ 2 * ψ a ^ 2)) volume
  have j2 i := integrable_finsetSum (Iio i) fun j _ => (i2 i j).const_mul e
  --> j2 : ∀ (i : Fin 28), Integrable (fun a => ∑ i_1 < i, e * (1 / ‖a i - a i_1‖ ^ 2 * ψ a ^ 2)) volume
  simp only [tips, sum_mul, add_mul, mul_assoc (d * _), mul_assoc e]
  --> ⊢ ∫ (x : Config 28), ∑ x_1, (∑ x_2 ∈ range 5, d * nucZ x_2 * (1 / ‖x x_1 - nuc x_2‖ ^ 2 * ψ x ^ 2) + ∑ x_2 < x_1, e * (1 / ‖x x_1 - x x_2‖ ^ 2 * ψ x ^ 2)) ≤ …
  rw [integral_finsetSum _ fun i _ => (j1 i).fun_add (j2 i), mul_sum]
  --> ⊢ ∑ i, ∫ (a : Config 28), ∑ i_1 ∈ range 5, d * nucZ i_1 * (1 / ‖a i - nuc i_1‖ ^ 2 * ψ a ^ 2) + ∑ i_1 < i, e * (1 / ‖a i - a i_1‖ ^ 2 * ψ a ^ 2) ≤ ∑ i, 112 * (d + e) * ∫ (x : Config 28), gradSqOf i ψ x
  refine sum_le_sum fun i _ => ?_
  --> i : Fin 28;  x✝ : i ∈ univ
  --> ⊢ ∫ (a : Config 28), ∑ i_1 ∈ range 5, d * nucZ i_1 * (1 / ‖a i - nuc i_1‖ ^ 2 * ψ a ^ 2) + ∑ i_1 < i, e * (1 / ‖a i - a i_1‖ ^ 2 * ψ a ^ 2) ≤ 112 * (d + e) * ∫ (x : Config 28), gradSqOf i ψ x
  rw [integral_add (j1 i) (j2 i), integral_finsetSum _ fun a _ => (i1 i a).const_mul _, integral_finsetSum _ fun j _ => (i2 i j).const_mul _]
  --> ⊢ (∑ i_1 ∈ range 5, ∫ (a : Config 28), …) + ∑ i_1 < i, ∫ (a : Config 28), … ≤ …
  simp only [integral_const_mul]
  --> ⊢ (∑ x ∈ range 5, d * nucZ x * ∫ (a : Config 28), 1 / ‖a i - nuc x‖ ^ 2 * ψ a ^ 2) + ∑ x < i, e * ∫ (a : Config 28), 1 / ‖a i - a x‖ ^ 2 * ψ a ^ 2 ≤ …
  have g : 0 ≤ ∫ x, gradSqOf i ψ x := integral_nonneg fun _ => by unfold gradSqOf; /-> x✝ : Config 28  ⊢ 0 x✝ ≤ ∑ k, pd (unitOf i k) ψ x✝ ^ 2 -/ positivity
  refine (add_le_add (sum_le_sum fun a _ => mul_le_mul_of_nonneg_left (hardy_nucleus hψ i _) (mul_nonneg hd (nucZ_pos a).le))
    ((sum_le_sum fun j hj => mul_le_mul_of_nonneg_left (hardy_pair hψ (mem_Iio.1 hj).ne') he).trans
      (sum_le_sum_of_subset_of_nonneg (subset_univ _) fun _ _ _ => by positivity))).trans (le_of_eq ?_)
  --> ⊢ ∑ i_1 ∈ range 5, d * nucZ i_1 * (4 * ∫ (x : Config 28), gradSqOf i ψ x) + ∑ i_1, e * (4 * ∫ (x : Config 28), gradSqOf i ψ x) = …
  simp [sum_range_succ, nucZ]; /-> ⊢ d * 8 * … + d * 5 * … + d * 13 * (4 * ∫ (x : Config 28), gradSqOf i ψ x) + d * (4 * ∫ (x : Config 28), gradSqOf i ψ x) + d * (4 * ∫ (x : Config 28), gradSqOf i ψ x) + 28 * (e * (4 * ∫ (x : Config 28), gradSqOf i ψ x)) = … -/ ring

end Sol
end
end

-- Module Cid
section
noncomputable section
namespace Sol
set_option maxHeartbeats 400000
open Finset QM Sum

/-- The means of products of excitation operators, in a closed shell with double excitations. -/
theorem doubles {V O W : Type} [AddCommGroup V] [Module ℝ V] [Fintype O] [Fintype W] [DecidableEq O] [DecidableEq W]
    (E : O ⊕ W → O ⊕ W → V →ₗ[ℝ] V) (B : V →ₗ[ℝ] V →ₗ[ℝ] ℝ) (Φ : V) (sy : ∀ x y, B x y = B y x)
    (adj : ∀ p q x y, B (E p q x) y = B x (E q p y))
    (cm : ∀ p q r s x, E p q (E r s x) = E r s (E p q x) + (if q = r then (1 : ℝ) else 0) • E p s x - (if p = s then (1 : ℝ) else 0) • E r q x)
    (v0 : ∀ p a, E p (inr a) Φ = 0) (o0 : ∀ i j, E (inl i) (inl j) Φ = (if i = j then (2 : ℝ) else 0) • Φ) (n0 : B Φ Φ = 1)
    (t u : O → W → O → W → ℝ) (ts : ∀ i a j b, t i a j b = t j b i a) (hu : ∀ i a j b, u i a j b = 2 * t i a j b - t i b j a)
    (Ψ : V) (hΨ : Ψ = Φ + ∑ i, ∑ a, ∑ j, ∑ b, t i a j b • E (inr a) (inl i) (E (inr b) (inl j) Φ))
    (N : ℝ) (Pv : W → W → ℝ) (Po : O → O → ℝ) (hv : ∀ a b, Pv a b = 8 * ∑ i, ∑ j, ∑ c, t i b j c * u i a j c)
    (ho : ∀ k l, Po k l = 8 * ∑ a, ∑ j, ∑ c, t k a j c * u l a j c) (hN : N = 1 + (∑ i, Po i i) / 2) :
    B Ψ Ψ = N ∧ (∀ p q, B Ψ (E p q Ψ) = match p, q with
      | inl i, inl j => (if i = j then 2 * N else 0) - Po i j
      | inr a, inr b => Pv a b
      | _, _ => 0) ∧ ∀ p q r s, B Ψ (E p q (E r s Ψ)) = match p, q, r, s with
      | inr d, inr e, inr a, inr b => (if e = a then Pv d b else 0) + 8 * ∑ i, ∑ j, t i b j e * u i a j d
      | inl m, inl n, inr a, inr b | inr a, inr b, inl m, inl n => (if m = n then 2 * Pv a b else 0) -
          8 * (∑ j, ∑ c, t m b j c * u n a j c + ∑ i, ∑ c, t i b m c * u i a n c)
      | inl m, inl n, inl k, inl l => (if m = n then 2 * ((if k = l then 2 * N else 0) - Po k l) else 0) - (if k = l then 2 * Po m n else 0) +
          (if m = l then Po k n else 0) + 8 * ∑ a, ∑ c, t k a m c * u l a n c
      | inr a, inl i, inl j, inr b => 8 * ∑ k, ∑ c, u j b k c * u i a k c
      | inl j, inr b, inr a, inl i => 8 * ∑ k, ∑ c, u j b k c * u i a k c +
          (if b = a then (if j = i then 2 * N else 0) - Po j i else 0) - (if j = i then Pv a b else 0)
      | inr a, inl i, inr b, inl j | inl j, inr b, inl i, inr a => 4 * u i a j b
      | _, _, _, _ => 0 := by
  obtain ⟨X, hX⟩ : ∃ X : O → W → V →ₗ[ℝ] V, ∀ i a, E (inr a) (inl i) = X i a := ⟨_, fun _ _ => rfl⟩
  obtain ⟨χ, hχ⟩ : ∃ χ, ∑ i, ∑ a, ∑ j, ∑ b, t i a j b • X i a (X j b Φ) = χ := ⟨_, rfl⟩
  simp only [hX, hχ] at hΨ
  --> hΨ : Ψ = Φ + χ
  have xx i a j b x : X i a (X j b x) = X j b (X i a x) := by rw [← hX, ← hX, cm]; /-> ⊢ (E (inr b) (inl j)) ((E (inr a) (inl i)) x) + (if inl i = inr b then 1 else 0) • (E (inr a) (inl j)) x - (if inr a = inl j then 1 else 0) • (E (inr b) (inl i)) x = (E (inr b) (inl j)) ((E (inr a) (inl i)) x) -/ simp
  have cv d e i a x : E (inr d) (inr e) (X i a x) = X i a (E (inr d) (inr e) x) + (if e = a then (1 : ℝ) else 0) • X i d x := by
    rw [← hX, ← hX, cm]; /-> ⊢ (E (inr a) (inl i)) ((E (inr d) (inr e)) x) + (if inr e = inr a then 1 else 0) • (E (inr d) (inl i)) x - (if inr d = inl i then 1 else 0) • (E (inr a) (inr e)) x = (E (inr a) (inl i)) ((E (inr d) (inr e)) x) + (if e = a then 1 else 0) • (E (inr d) (inl i)) x -/ simp
  have co m n i a x : E (inl m) (inl n) (X i a x) = X i a (E (inl m) (inl n) x) - (if m = i then (1 : ℝ) else 0) • X n a x := by
    rw [← hX, ← hX, cm]; /-> ⊢ (E (inr a) (inl i)) ((E (inl m) (inl n)) x) + (if inl n = inr a then 1 else 0) • (E (inl m) (inl i)) x - (if inl m = inl i then 1 else 0) • (E (inr a) (inl n)) x = (E (inr a) (inl i)) ((E (inl m) (inl n)) x) - (if m = i then 1 else 0) • (E (inr a) (inl n)) x -/ simp
  have cd k c i a x : E (inl k) (inr c) (X i a x) = X i a (E (inl k) (inr c) x) + (if c = a then (1 : ℝ) else 0) • E (inl k) (inl i) x -
      (if k = i then (1 : ℝ) else 0) • E (inr a) (inr c) x := by rw [← hX, cm]; /-> ⊢ (E (inr a) (inl i)) ((E (inl k) (inr c)) x) + (if inr c = inr a then 1 else 0) • (E (inl k) (inl i)) x - (if inl k = inl i then 1 else 0) • (E (inr a) (inr c)) x = (E (inr a) (inl i)) ((E (inl k) (inr c)) x) + … - … -/ simp
  have act (L : V →ₗ[ℝ] V) (F : O → W → O → W → V) (h : ∀ i a j b, L (X i a (X j b Φ)) = F i a j b + F j b i a) :
      L χ = (2 : ℝ) • ∑ i, ∑ a, ∑ j, ∑ b, t i a j b • F i a j b := by
    simp only [← hχ, map_sum, map_smul, h, smul_add, sum_add_distrib, two_smul]
    --> ⊢ ∑ x, ∑ x_1, ∑ x_2, ∑ x_3, t x x_1 x_2 x_3 • F x x_1 x_2 x_3 + ∑ x, ∑ x_1, ∑ x_2, ∑ x_3, t x x_1 x_2 x_3 • F x_2 x_3 x x_1 = ∑ x, ∑ x_1, ∑ x_2, ∑ x_3, t x x_1 x_2 x_3 • F x x_1 x_2 x_3 + ∑ x, ∑ x_1, ∑ x_2, ∑ x_3, t x x_1 x_2 x_3 • F x x_1 x_2 x_3
    congr 1
    --> ⊢ ∑ x, ∑ x_1, ∑ x_2, ∑ x_3, t x x_1 x_2 x_3 • F x_2 x_3 x x_1 = ∑ x, ∑ x_1, ∑ x_2, ∑ x_3, t x x_1 x_2 x_3 • F x x_1 x_2 x_3
    have := sum_comm (s := univ) (t := univ) (f := fun (x y : O × W) => t x.1 x.2 y.1 y.2 • F y.1 y.2 x.1 x.2)
    --> this : ∑ x, ∑ y, t x.1 x.2 y.1 y.2 • F y.1 y.2 x.1 x.2 = ∑ y, ∑ x, t x.1 x.2 y.1 y.2 • F y.1 y.2 x.1 x.2
    simp only [Fintype.sum_prod_type] at this
    --> this : ∑ x, ∑ x_1, ∑ x_2, ∑ x_3, t x x_1 x_2 x_3 • F x_2 x_3 x x_1 = ∑ x, ∑ x_1, ∑ x_2, ∑ x_3, t x_2 x_3 x x_1 • F x x_1 x_2 x_3
    rw [this]; iterate 4 refine sum_congr rfl fun _ _ => ?_
    --> x✝⁷ : O;  x✝⁶ : x✝⁷ ∈ univ;  x✝⁵ : W;  x✝⁴ : x✝⁵ ∈ univ;  x✝³ : O;  x✝² : x✝³ ∈ univ;  x✝¹ : W
    --> x✝ : x✝¹ ∈ univ  ⊢ t x✝³ x✝¹ x✝⁷ x✝⁵ • F x✝⁷ x✝⁵ x✝³ x✝¹ = t x✝⁷ x✝⁵ x✝³ x✝¹ • F x✝⁷ x✝⁵ x✝³ x✝¹
    rw [ts]
  have av a b : E (inr a) (inr b) χ = (2 : ℝ) • ∑ i, ∑ j, ∑ c, t i b j c • X i a (X j c Φ) := by
    rw [act _ (fun i e j c => (if b = e then (1 : ℝ) else 0) • X i a (X j c Φ)) fun i e j c => by
      --> i : O;  e : W;  j : O;  c : W
      --> ⊢ (E (inr a) (inr b)) ((X i e) ((X j c) Φ)) = (if b = e then 1 else 0) • (X i a) ((X j c) Φ) + (if b = c then 1 else 0) • (X j a) ((X i e) Φ)
      simp only [cv, v0, map_zero, map_add, map_smul, xx j a]; /-> ⊢ 0 + (if b = c then 1 else 0) • (X i e) ((X j a) Φ) + … = (if b = e then 1 else 0) • (X i a) ((X j c) Φ) + (if b = c then 1 else 0) • (X i e) ((X j a) Φ) -/ module]
    --> ⊢ 2 • ∑ i, ∑ a_1, ∑ j, ∑ b_1, t i a_1 j b_1 • (if b = a_1 then 1 else 0) • (X i a) ((X j b_1) Φ) = …
    simp
  have ao k l : E (inl k) (inl l) χ = (if k = l then (2 : ℝ) else 0) • χ - (2 : ℝ) • ∑ a, ∑ j, ∑ c, t k a j c • X l a (X j c Φ) := by
    have := act ((if k = l then (2 : ℝ) else 0) • LinearMap.id - E (inl k) (inl l)) (fun i a j c => (if k = i then (1 : ℝ) else 0) • X l a (X j c Φ)) fun i a j c => by
      --> i : O;  a : W;  j : O;  c : W
      --> ⊢ ((if k = l then 2 else 0) • LinearMap.id - E (inl k) (inl l)) ((X i a) ((X j c) Φ)) = (if k = i then 1 else 0) • (X l a) ((X j c) Φ) + (if k = j then 1 else 0) • (X l c) ((X i a) Φ)
      simp only [LinearMap.sub_apply, LinearMap.smul_apply, LinearMap.id_apply, co, o0, map_sub, map_smul, xx l c]; /-> ⊢ (if k = l then 2 else 0) • (X i a) ((X j c) Φ) - ((if k = l then 2 else 0) • (X i a) ((X j c) Φ) - (if k = j then 1 else 0) • (X i a) ((X l c) Φ) - …) = (if k = i then 1 else 0) • (X l a) ((X j c) Φ) + (if k = j then 1 else 0) • (X i a) ((X l c) Φ) -/ module
    --> this : ((if k = l then 2 else 0) • LinearMap.id - E (inl k) (inl l)) χ = 2 • ∑ i, ∑ a, ∑ j, ∑ b, t i a j b • (if k = i then 1 else 0) • (X l a) ((X j b) Φ)
    simp only [LinearMap.sub_apply, LinearMap.smul_apply, LinearMap.id_apply] at this
    --> this : (if k = l then 2 else 0) • χ - (E (inl k) (inl l)) χ = …
    rw [eq_sub_iff_add_eq, ← eq_sub_iff_add_eq', this]; /-> ⊢ … = 2 • ∑ i, ∑ a, ∑ j, ∑ b, t i a j b • (if k = i then 1 else 0) • (X l a) ((X j b) Φ) -/ simp
  have ad k c : E (inl k) (inr c) χ = (2 : ℝ) • ∑ j, ∑ b, u k c j b • X j b Φ := by
    rw [act _ (fun i a j b => (if c = a then (1 : ℝ) else 0) • (if k = i then (2 : ℝ) else 0) • X j b Φ -
        (if k = i then (1 : ℝ) else 0) • (if c = b then (1 : ℝ) else 0) • X j a Φ) fun i a j b => by
      --> i : O;  a : W;  j : O;  b : W
      --> ⊢ (E (inl k) (inr c)) ((X i a) ((X j b) Φ)) = (if c = a then 1 else 0) • (if k = i then 2 else 0) • (X j b) Φ - (if k = i then 1 else 0) • (if c = b then 1 else 0) • (X j a) Φ + ((if c = b then 1 else 0) • (if k = j then 2 else 0) • (X i a) Φ - (if k = j then 1 else 0) • (if c = a then 1 else 0) • (X i b) Φ)
      simp only [cd, co, cv, o0, v0, map_zero, map_sub, map_add, map_smul]; module]
    --> ⊢ 2 • ∑ i, ∑ a, ∑ j, ∑ b, t i a j b • ((if c = a then 1 else 0) • (if k = i then 2 else 0) • (X j b) Φ - (if k = i then 1 else 0) • (if c = b then 1 else 0) • (X j a) Φ) = 2 • ∑ j, ∑ b, u k c j b • (X j b) Φ
    congr 1
    --> ⊢ … = ∑ j, ∑ b, u k c j b • (X j b) Φ
    simp [hu, smul_sub, sub_smul, sum_sub_distrib, smul_smul, mul_comm]
    --> ⊢ ∑ x, ∑ x_1, t k x x_1 c • (X x_1 x) Φ = ∑ x, ∑ x_1, t k x_1 x c • (X x x_1) Φ
    exact sum_comm
  have ax i a x y : B x (X i a y) = B (E (inl i) (inr a) x) y := by rw [adj, hX]
  have b1 i a j b : B (X i a Φ) (X j b Φ) = if b = a then if j = i then 2 else 0 else 0 := by
    rw [ax]; simp only [cd, v0, o0]; /-> ⊢ (B ((X i a) 0 + (if b = a then 1 else 0) • (if j = i then 2 else 0) • Φ - (if j = i then 1 else 0) • 0)) Φ = … -/ split_ifs <;> simp [n0]
  have b2 i a j b : B χ (X i a (X j b Φ)) = 4 * u i a j b := by
    rw [ax, ad]; simp [b1]; /-> ⊢ 2 * (u i a j b * 2) = 4 * u i a j b -/ ring
  have cc : B χ χ = N - 1 := by
    nth_rw 2 [← hχ]
    --> ⊢ (B χ) (∑ i, ∑ a, ∑ j, ∑ b, t i a j b • (X i a) ((X j b) Φ)) = N - 1
    simp only [map_sum, map_smul, b2, hN, ho, smul_eq_mul, mul_left_comm _ (4 : ℝ), ← mul_sum]; /-> ⊢ 4 * ∑ i, ∑ i_1, ∑ i_2, ∑ i_3, t i i_1 i_2 i_3 * u i i_1 i_2 i_3 = 1 + (8 * ∑ i, ∑ a, ∑ j, ∑ c, t i a j c * u i a j c) / 2 - 1 -/ ring
  let ν : O ⊕ W → ℝ := Sum.elim (fun _ => 0) fun _ => 1
  let Gr (k : ℝ) x := ∑ a, E (inr a) (inr a) x = k • x
  have g0 : Gr 0 Φ := by simp [Gr, v0]
  have g1 {k x} (h : Gr k x) p q : Gr (k + ν p - ν q) (E p q x) := by
    simp only [Gr] at h ⊢
    --> h : ∑ a, (E (inr a) (inr a)) x = k • x
    --> ⊢ ∑ a, (E (inr a) (inr a)) ((E p q) x) = (k + ν p - ν q) • (E p q) x
    rw [sum_congr rfl fun a _ => cm (inr a) (inr a) p q x, sum_sub_distrib, sum_add_distrib, ← map_sum, h]
    --> ⊢ (E p q) (k • x) + ∑ x_1, (if inr x_1 = p then 1 else 0) • (E (inr x_1) q) x - ∑ x_1, (if inr x_1 = q then 1 else 0) • (E p (inr x_1)) x = (k + ν p - ν q) • (E p q) x
    cases p <;> cases q <;> simp [ν, add_smul, sub_smul]
  have g2 : Gr 2 χ := by simp only [Gr, av, ← smul_sum]; /-> ⊢ 2 • ∑ x, ∑ i, ∑ j, ∑ c, t i x j c • (X i x) ((X j c) Φ) = 2 • χ -/ rw [sum_comm, hχ]
  have g3 {k l x y} (h : Gr k x) (h' : Gr l y) : B x y = if k = l then B x y else 0 := by
    have : B (k • x) y = B x (l • y) := by rw [← h, ← h']; /-> ⊢ (B (∑ a, (E (inr a) (inr a)) x)) y = (B x) (∑ a, (E (inr a) (inr a)) y) -/ simp [adj]
    split_ifs with z
    --> z : k = l  ⊢ (B x) y = (B x) y
    · rfl
    --> z : ¬k = l  ⊢ (B x) y = 0
    · simpa [z] using this
  have s1 p q : B Ψ (E p q Ψ) = (if 0 = 0 + ν p - ν q then B Φ (E p q Φ) else 0) + (if 2 = 0 + ν p - ν q then B χ (E p q Φ) else 0) +
      ((if 0 = 2 + ν p - ν q then B Φ (E p q χ) else 0) + if 2 = 2 + ν p - ν q then B χ (E p q χ) else 0) := by
    rw [← g3 g0 (g1 g0 _ _), ← g3 g2 (g1 g0 _ _), ← g3 g0 (g1 g2 _ _), ← g3 g2 (g1 g2 _ _), hΨ]; /-> ⊢ (B (Φ + χ)) ((E p q) (Φ + χ)) = (B Φ) ((E p q) Φ) + (B χ) ((E p q) Φ) + ((B Φ) ((E p q) χ) + (B χ) ((E p q) χ)) -/ simp only [map_add, LinearMap.add_apply]
  have s2 p q r s : B Ψ (E p q (E r s Ψ)) = (if 0 = 0 + ν r - ν s + ν p - ν q then B Φ (E p q (E r s Φ)) else 0) +
      (if 2 = 0 + ν r - ν s + ν p - ν q then B χ (E p q (E r s Φ)) else 0) + ((if 0 = 2 + ν r - ν s + ν p - ν q then B Φ (E p q (E r s χ)) else 0) +
      if 2 = 2 + ν r - ν s + ν p - ν q then B χ (E p q (E r s χ)) else 0) := by
    rw [← g3 g0 (g1 (g1 g0 _ _) _ _), ← g3 g2 (g1 (g1 g0 _ _) _ _), ← g3 g0 (g1 (g1 g2 _ _) _ _), ← g3 g2 (g1 (g1 g2 _ _) _ _), hΨ]
    --> ⊢ (B (Φ + χ)) ((E p q) ((E r s) (Φ + χ))) = (B Φ) ((E p q) ((E r s) Φ)) + (B χ) ((E p q) ((E r s) Φ)) + ((B Φ) ((E p q) ((E r s) χ)) + (B χ) ((E p q) ((E r s) χ)))
    simp only [map_add, LinearMap.add_apply]
  have k1 a b : ∑ i, ∑ j, ∑ c, t i b j c * (4 * u i a j c) = Pv a b / 2 := by simp only [hv, mul_left_comm _ (4 : ℝ), ← mul_sum]; /-> ⊢ 4 * ∑ i, ∑ i_1, ∑ i_2, t i b i_1 i_2 * u i a i_1 i_2 = (8 * ∑ i, ∑ j, ∑ c, t i b j c * u i a j c) / 2 -/ ring
  have k2 k l : ∑ a, ∑ j, ∑ c, t k a j c * (4 * u l a j c) = Po k l / 2 := by simp only [ho, mul_left_comm _ (4 : ℝ), ← mul_sum]; /-> ⊢ 4 * ∑ i, ∑ i_1, ∑ i_2, t k i i_1 i_2 * u l i i_1 i_2 = (8 * ∑ a, ∑ j, ∑ c, t k a j c * u l a j c) / 2 -/ ring
  have fv a b : B Ψ (E (inr a) (inr b) Ψ) = Pv a b := by rw [s1]; norm_num [ν, v0, av, b2, k1]; /-> ⊢ 2 * (Pv a b / 2) = Pv a b -/ ring
  have fo i j : B Ψ (E (inl i) (inl j) Ψ) = (if i = j then 2 * N else 0) - Po i j := by
    rw [s1, ao, o0]; by_cases z : i = j <;> norm_num [ν, b2, k2, z, n0, cc] <;> ring
  have bv d e i a j b : B χ (E (inr d) (inr e) (X i a (X j b Φ))) = (if e = a then 4 * u i d j b else 0) + if e = b then 4 * u i a j d else 0 := by
    simp only [cv, v0, map_zero, map_add, map_smul, b2, smul_eq_mul]; /-> ⊢ 0 + (if e = b then 1 else 0) * (4 * u i a j d) + (if e = a then 1 else 0) * (4 * u i d j b) = … -/ split_ifs <;> ring
  have bo m n i a j b : B χ (E (inl m) (inl n) (X i a (X j b Φ))) = (if m = n then 4 * u i a j b + 4 * u i a j b else 0) -
      (if m = i then 4 * u n a j b else 0) - if m = j then 4 * u i a n b else 0 := by
    simp only [co, o0, map_sub, map_smul, b2, smul_eq_mul]; /-> ⊢ (if m = n then 2 else 0) * (4 * u i a j b) - (if m = j then 1 else 0) * (4 * u i a n b) - (if m = i then 1 else 0) * (4 * u n a j b) = … -/ split_ifs <;> ring
  have ov m n a b : B Ψ (E (inl m) (inl n) (E (inr a) (inr b) Ψ)) = (if m = n then 2 * Pv a b else 0) -
      8 * (∑ j, ∑ c, t m b j c * u n a j c + ∑ i, ∑ c, t i b m c * u i a n c) := by
    rw [s2]; norm_num [ν, v0, av, bo, mul_sub, mul_add, sum_add_distrib, sum_sub_distrib, k1]
    --> ⊢ (if m = n then 2 * Pv a b else 0) - 2 * ∑ x, ∑ x_1, t m b x x_1 * (4 * u n a x x_1) - 2 * ∑ x, ∑ x_1, t x b m x_1 * (4 * u x a n x_1) = (if m = n then 2 * Pv a b else 0) - (8 * ∑ j, ∑ c, t m b j c * u n a j c + 8 * ∑ i, ∑ c, t i b m c * u i a n c)
    simp only [mul_left_comm (t _ _ _ _) (4 : ℝ), ← mul_sum]; /-> ⊢ (if m = n then 2 * Pv a b else 0) - 2 * (4 * ∑ i, ∑ i_1, t m b i i_1 * u n a i i_1) - 2 * (4 * ∑ i, ∑ i_1, t i b m i_1 * u i a n i_1) = … -/ ring
  have vo a i j b : B Ψ (E (inr a) (inl i) (E (inl j) (inr b) Ψ)) = 8 * ∑ k, ∑ c, u j b k c * u i a k c := by
    rw [s2]; norm_num [ν, v0, ad, hX, b2]
    --> ⊢ 2 * ∑ x, ∑ x_1, u j b x x_1 * (4 * u i a x x_1) = 8 * ∑ k, ∑ c, u j b k c * u i a k c
    simp only [mul_left_comm (u _ _ _ _) (4 : ℝ), ← mul_sum]; /-> ⊢ 2 * (4 * ∑ i_1, ∑ i_2, u j b i_1 i_2 * u i a i_1 i_2) = 8 * ∑ k, ∑ c, u j b k c * u i a k c -/ ring
  have up a i b j : B Ψ (E (inr a) (inl i) (E (inr b) (inl j) Ψ)) = 4 * u i a j b := by rw [s2]; norm_num [ν, hX, b2]
  refine ⟨?_, ?_, ?_⟩
  --> ⊢ (B Ψ) Ψ = N
  · have := g3 g0 g2
    --> this : (B Φ) χ = if 0 = 2 then (B Φ) χ else 0
    norm_num at this
    --> this : (B Φ) χ = 0
    simp [hΨ, sy χ Φ, this, n0, cc]
  --> ⊢ ∀ (p q : O ⊕ W), …
  · rintro (p | p) (q | q)
    --> p q : O
    --> ⊢ (B Ψ) ((E (inl p) (inl q)) Ψ) = match inl p, inl q with | inl i, inl j => … | inr a, inr b => Pv a b | x, x_1 => 0
    · exact fo ..
    --> p : O;  q : W
    --> ⊢ (B Ψ) ((E (inl p) (inr q)) Ψ) = match inl p, inr q with | inl i, inl j => … | inr a, inr b => Pv a b | x, x_1 => 0
    · rw [s1]; /-> ⊢ ((if 0 = 0 + ν (inl p) - ν (inr q) then (B Φ) ((E (inl p) (inr q)) Φ) else 0) + if 2 = 0 + ν (inl p) - ν (inr q) then (B χ) ((E (inl p) (inr q)) Φ) else 0) + ((if 0 = 2 + ν (inl p) - ν (inr q) then (B Φ) ((E (inl p) (inr q)) χ) else 0) + if 2 = 2 + ν (inl p) - ν (inr q) then (B χ) ((E (inl p) (inr q)) χ) else 0) = … -/ norm_num [ν]
    --> p : W;  q : O
    --> ⊢ (B Ψ) ((E (inr p) (inl q)) Ψ) = match inr p, inl q with | inl i, inl j => … | inr a, inr b => Pv a b | x, x_1 => 0
    · rw [s1]; /-> ⊢ ((if 0 = 0 + ν (inr p) - ν (inl q) then (B Φ) ((E (inr p) (inl q)) Φ) else 0) + if 2 = 0 + ν (inr p) - ν (inl q) then (B χ) ((E (inr p) (inl q)) Φ) else 0) + ((if 0 = 2 + ν (inr p) - ν (inl q) then (B Φ) ((E (inr p) (inl q)) χ) else 0) + if 2 = 2 + ν (inr p) - ν (inl q) then (B χ) ((E (inr p) (inl q)) χ) else 0) = … -/ norm_num [ν]
    --> p q : W
    --> ⊢ (B Ψ) ((E (inr p) (inr q)) Ψ) = match inr p, inr q with | inl i, inl j => … | inr a, inr b => Pv a b | x, x_1 => 0
    · exact fv ..
  rintro (p | p) (q | q) (r | r) (s | s)
  case inl.inl.inr.inr => exact ov ..
  case inr.inr.inl.inl => rw [cm]; /-> p q : W;  r s : O  ⊢ (long) -/ simpa using ov r s p q
  case inr.inl.inl.inr => exact vo ..
  case inl.inr.inr.inl => rw [cm]; simp only [map_add, map_sub, map_smul, vo, fo, fv]; /-> p : O;  q r : W;  s : O  ⊢ 8 * ∑ k, ∑ c, u p q k c * u s r k c + (if inr q = inr r then 1 else 0) • ((if p = s then 2 * N else 0) - Po p s) - (if inl p = inl s then 1 else 0) • Pv r q = (8 * ∑ k, ∑ c, u p q k c * u s r k c + if q = r then (if p = s then 2 * N else 0) - Po p s else 0) - if p = s then Pv r q else 0 -/ simp
  case inr.inl.inr.inl => exact up ..
  case inl.inr.inl.inr => rw [sy, adj, adj]; /-> p : O;  q : W;  r : O;  s : W  ⊢ (long) -/ exact up ..
  case inr.inr.inr.inr =>
    --> p q r s : W  ⊢ (long)
    rw [s2]; norm_num [ν, v0, av, bv, mul_add, sum_add_distrib, k1]
    --> ⊢ (if q = r then 2 * (Pv p s / 2) else 0) + 2 * ∑ x, ∑ x_1, t x s x_1 q * (4 * u x r x_1 p) = (if q = r then Pv p s else 0) + 8 * ∑ i, ∑ j, t i s j q * u i r j p
    simp only [mul_left_comm (t _ _ _ _) (4 : ℝ), ← mul_sum]; /-> ⊢ … + 2 * (4 * ∑ i, ∑ i_1, t i s i_1 q * u i r i_1 p) = … -/ split_ifs <;> ring
  --> p q r s : O  ⊢ (long)
  case inl.inl.inl.inl =>
    rw [s2]; simp only [ao, o0, map_sub, map_smul, map_sum, bo, b2, cc, n0, smul_eq_mul]
    norm_num [ν, mul_sub, mul_add, sum_add_distrib, sum_sub_distrib, k2]
    simp only [mul_left_comm (t _ _ _ _) (4 : ℝ), ← mul_sum]; split_ifs <;> ring
  --> p q r : O;  s : W  ⊢ (long)
  all_goals rw [s2]; norm_num [ν]

open CI in
def exc (p q : ℕ) : CI.Vec →ₗ[ℝ] CI.Vec := ∑ s ∈ range 2, cre (2 * p + s) ∘ₗ ann (2 * q + s)

open CI in
theorem exc_apply (p q x) : exc p q x = cre (2 * p) (ann (2 * q) x) + cre (2 * p + 1) (ann (2 * q + 1) x) := by
  simp [exc, sum_range_succ]

open CI in
theorem exc_comm (p q r s x) : exc p q (exc r s x) = exc r s (exc p q x) + (if q = r then (1 : ℝ) else 0) • exc p s x -
    (if p = s then (1 : ℝ) else 0) • exc r q x := by
  have k p q r s : cre p (ann q (cre r (ann s x))) = cre r (ann s (cre p (ann q x))) +
      (if q = r then (1 : ℝ) else 0) • cre p (ann s x) - (if p = s then (1 : ℝ) else 0) • cre r (ann q x) := by
    simp only [ann_cre, map_sub]
    --> ⊢ (cre p) (if q = r then (ann s) x else 0) - (cre p) ((cre r) ((ann q) ((ann s) x))) = (cre r) (if s = p then (ann q) x else 0) - (cre r) ((cre p) ((ann s) ((ann q) x))) + … - …
    rw [cre_cre p r, ann_ann q s]
    --> ⊢ … - -(cre r) ((cre p) (-(ann s) ((ann q) x))) = …
    simp only [eq_comm (a := s), map_neg]
    --> ⊢ … - - -… = (cre r) (if p = s then (ann q) x else 0) - (cre r) ((cre p) ((ann s) ((ann q) x))) + … - …
    split_ifs <;> simp only [map_zero, one_smul, zero_smul] <;> module
  have a (p q : ℕ) : ¬2 * p = 2 * q + 1 := by omega
  have b (p q : ℕ) : ¬2 * p + 1 = 2 * q := by omega
  simp only [exc_apply, map_add]
  rw [k (2 * p) (2 * q) (2 * r), k (2 * p) (2 * q) (2 * r + 1), k (2 * p + 1) (2 * q + 1) (2 * r), k (2 * p + 1) (2 * q + 1) (2 * r + 1)]
  simp only [a, b, if_false, add_left_inj, Nat.mul_right_inj two_ne_zero]; module

open CI in
theorem exc_adj {n p q} (hp : p < n) (hq : q < n) (x y) : dot (2 * n) (exc p q x) y = dot (2 * n) x (exc q p y) := by
  simp only [exc_apply, map_add, LinearMap.add_apply]
  --> ⊢ ((dot (2 * n)) ((cre (2 * p)) ((ann (2 * q)) x))) y + ((dot (2 * n)) ((cre (2 * p + 1)) ((ann (2 * q + 1)) x))) y = ((dot (2 * n)) x) ((cre (2 * q)) ((ann (2 * p)) y)) + ((dot (2 * n)) x) ((cre (2 * q + 1)) ((ann (2 * p + 1)) y))
  rw [dot_cre (by omega), dot_cre (by omega), dot_comm x, dot_comm x, dot_cre (by omega), dot_cre (by omega)]
  --> ⊢ ((dot (2 * n)) ((ann (2 * q)) x)) ((ann (2 * p)) y) + ((dot (2 * n)) ((ann (2 * q + 1)) x)) ((ann (2 * p + 1)) y) = ((dot (2 * n)) ((ann (2 * p)) y)) ((ann (2 * q)) x) + ((dot (2 * n)) ((ann (2 * p + 1)) y)) ((ann (2 * q + 1)) x)
  exact congrArg₂ _ (dot_comm ..) (dot_comm ..)

open CI in
theorem exc_ref {p q} (h : p < 14 ∨ 14 ≤ q) : exc p q (basis (range 28)) = (if p = q ∧ q < 14 then (2 : ℝ) else 0) • basis (range 28) := by
  have k {p q} (h : p < 28 ∨ 28 ≤ q) : cre p (ann q (basis (range 28))) = (if p = q ∧ q < 28 then (1 : ℝ) else 0) • basis (range 28) := by
    rcases h with h | h
    --> h : p < 28
    · have := ann_cre q p (basis (range 28))
      --> this : (ann q) ((cre p) (basis (range 28))) = (if q = p then basis (range 28) else 0) - (cre p) ((ann q) (basis (range 28)))
      rw [cre_basis, if_pos (mem_range.2 h), map_zero, eq_comm, sub_eq_zero] at this
      --> this : (if q = p then basis (range 28) else 0) = (cre p) ((ann q) (basis (range 28)))
      rw [← this]; /-> ⊢ (if q = p then basis (range 28) else 0) = (if p = q ∧ q < 28 then 1 else 0) • basis (range 28) -/ split_ifs <;> first | (exfalso; omega) | simp
    --> h : 28 ≤ q
    · rw [ann_basis, if_neg (by simpa), if_neg (by omega)]; /-> ⊢ (cre p) 0 = 0 • basis (range 28) -/ simp
  rw [exc_apply, k (by omega), k (by omega)]
  --> ⊢ (if 2 * p = 2 * q ∧ 2 * q < 28 then 1 else 0) • basis (range 28) + (if 2 * p + 1 = 2 * q + 1 ∧ 2 * q + 1 < 28 then 1 else 0) • basis (range 28) = …
  split_ifs <;> first | (exfalso; omega) | module

open CI in
theorem element_exc (n : ℕ) (c : ℝ) (h : ℕ → ℕ → ℝ) (g : ℕ → ℕ → ℕ → ℕ → ℝ) (x : CI.Vec) :
    element (2 * n) (· % 2) c (fun p q => h (p / 2) (q / 2)) (fun p q r s => g (p / 2) (q / 2) (r / 2) (s / 2)) x x =
      c * dot (2 * n) x x + ∑ p ∈ range n, ∑ q ∈ range n, h p q * dot (2 * n) x (exc p q x) +
      (∑ p ∈ range n, ∑ q ∈ range n, ∑ r ∈ range n, ∑ s ∈ range n, g p q r s *
        (dot (2 * n) x (exc p q (exc r s x)) - if q = r then dot (2 * n) x (exc p s x) else 0)) / 2 := by
  have sp (f : ℕ → ℝ) : ∑ p ∈ range (2 * n), f p = ∑ p ∈ range n, (f (2 * p) + f (2 * p + 1)) := by
    induction n with
    --> ⊢ ∑ p ∈ range (2 * 0), f p = ∑ p ∈ range 0, (f (2 * p) + f (2 * p + 1))
    | zero => rfl
    --> ih : ∑ p ∈ range (2 * n), f p = ∑ p ∈ range n, (f (2 * p) + f (2 * p + 1))
    --> ⊢ ∑ p ∈ range (2 * (n + 1)), f p = ∑ p ∈ range (n + 1), (f (2 * p) + f (2 * p + 1))
    | succ n ih => rw [Nat.mul_succ, sum_range_succ, sum_range_succ, sum_range_succ, ih, add_assoc]
  have e (p : ℕ) : 2 * p % 2 = 0 ∧ (2 * p + 1) % 2 = 1 ∧ 2 * p / 2 = p ∧ (2 * p + 1) / 2 = p := by omega
  have d {p} (hp : p ∈ range n) (x y) : dot (2 * n) x (cre (2 * p) y) = dot (2 * n) (ann (2 * p) x) y ∧
      dot (2 * n) x (cre (2 * p + 1) y) = dot (2 * n) (ann (2 * p + 1) x) y := by
    rw [mem_range] at hp
    --> hp : p < n
    constructor <;> rw [dot_comm, dot_cre (by omega), dot_comm]
  have a (p q : ℕ) : ¬2 * p = 2 * q + 1 := by omega
  have b (p q : ℕ) : ¬2 * p + 1 = 2 * q := by omega
  simp only [element, sp, e, if_true, zero_ne_one, one_ne_zero, if_false, and_true, and_false, zero_mul, add_zero, zero_add, sum_const_zero, ← sum_add_distrib]
  refine congrArg₂ _ (congrArg _ (sum_congr rfl fun p hp => sum_congr rfl fun q _ => ?_))
    (congrArg₂ _ (sum_congr rfl fun p hp => sum_congr rfl fun q _ => sum_congr rfl fun r hr => sum_congr rfl fun s _ => ?_) rfl)
  --> p : ℕ;  hp : p ∈ range n;  q : ℕ;  x✝ : q ∈ range n
  --> ⊢ h p q * ((dot (2 * n)) ((ann (2 * p)) x)) ((ann (2 * q)) x) + h p q * ((dot (2 * n)) ((ann (2 * p + 1)) x)) ((ann (2 * q + 1)) x) = …
  · simp only [exc_apply, map_add, d hp, mul_add]
  --> p : ℕ;  hp : p ∈ range n;  q : ℕ;  x✝¹ : q ∈ range n;  r : ℕ;  hr : r ∈ range n;  s : ℕ
  --> x✝ : s ∈ range n  ⊢ (long)
  · simp only [exc_apply, map_add, d hp, ann_cre, a, b, if_false, add_left_inj, Nat.mul_right_inj two_ne_zero, map_sub, d hr]
    rw [ann_ann (2 * q) (2 * s), ann_ann (2 * q) (2 * s + 1), ann_ann (2 * q + 1) (2 * s), ann_ann (2 * q + 1) (2 * s + 1)]
    split_ifs <;> simp only [map_zero, map_neg] <;> ring

end Sol
end
end

-- Module Upper
def Upper.Facts : Prop :=
  (∀ «i» : ℕ, «i» < ((Numerics.«meshN» (3 : ℕ)) + (1 : ℕ)) → ((0 : ℝ) ≤ ((Numerics.«ukP» (Numerics.«mesh» (3 : ℕ) «i») (Numerics.«mesh» (3 : ℕ) («i» + (1 : ℕ))) (0 : ℕ)) + (∑ «k» ∈ Finset.range (3 : ℕ), (min (0 : ℝ) (Numerics.«ukP» (Numerics.«mesh» (3 : ℕ) «i») … (the rest restates the numerics in Lean)
section
noncomputable section
namespace Sol
set_option maxHeartbeats 400000
open Finset QM Numerics

theorem uRun_eq (n) : uRun n = uTotal n := by
  unfold uRun
  extract_lets
  --> UEi✝ UEsi✝ : ℕ → ℕ → ℕ → ℝ;  URti✝ : ℕ → ℕ → ℝ;  URmuli✝ : ℝ → ℕ → ℕ → ℕ → ℕ → ℝ
  --> UX0i✝ : ℕ → ℕ → ℕ → ℝ;  UXti✝ : ℕ → ℕ → ℝ;  UXmuli✝ : ℝ → ℕ → ℕ → ℕ → ℝ;  UDD0i✝ : ℕ → ℕ → ℝ
  --> UDDi✝ : ℕ → ℝ;  UT1i✝ : ℕ → ℕ → ℕ → ℝ;  UT2i✝ : ℕ → ℕ → ℝ;  UT3i✝ : ℕ → ℕ → ℕ → ℝ;  UT4i✝ : ℕ → ℕ → ℝ
  --> UT5i✝ : ℕ → ℝ;  UM1i✝ : ℕ → ℕ → ℕ → ℝ;  UM2i✝ : ℕ → ℕ → ℝ;  UM3i✝ : ℕ → ℕ → ℕ → ℝ;  UM4i✝ : ℕ → ℕ → ℝ
  --> UM5i✝ : ℕ → ℝ;  Umo4i✝ : ℕ → ℕ → ℕ → ℕ → ℝ;  uTri✝ : ℕ → ℕ → ℕ → ℕ → ℕ → ℕ → ℕ → ℝ
  --> uH0i✝ uH1i✝ uH2i✝ : ℕ → ℕ → ℝ;  uTotali✝ : ℕ → ℝ  ⊢ uTotali✝ n = uTotal n
  rfl

theorem uDot_eq {n m : ℕ} (a b i j c d k l : ℕ → ℕ → ℕ) :
    uDot (∑ x ∈ range n, ∑ y ∈ range m, gMac (uTn (a x y) (b x y) (i x y) (j x y)) (uUn (c x y) (d x y) (k x y) (l x y))) (n * m) =
      8 * ∑ x : Fin n, ∑ y : Fin m, uUnit * (uTn (a x y) (b x y) (i x y) (j x y) - 32768) * (uUnit * (uUn (c x y) (d x y) (k x y) (l x y) - 32768)) := by
  have e : ((1073741824 * (n * m) : ℕ) : ℝ) = ∑ _ : Fin n, ∑ _ : Fin m, 1073741824 := by simp; /-> ⊢ 1073741824 * (↑n * ↑m) = ↑n * (↑m * 1073741824) -/ ring
  --> e : ↑(1073741824 * (n * m)) = ∑ x, ∑ x, 1073741824
  have b1 a b i j : uTn a b i j ≤ 65536 := (Nat.mod_lt _ (by omega)).le
  have b2 a b i j : uUn a b i j ≤ 65536 := (Nat.mod_lt _ (by omega)).le
  simp only [uDot, e, sum_range, Nat.cast_sum, sum_div, ← sum_sub_distrib, mul_sum, gMac]
  refine sum_congr rfl fun _ _ => sum_congr rfl fun _ _ => ?_
  --> x✝³ : Fin n;  x✝² : x✝³ ∈ univ;  x✝¹ : Fin m;  x✝ : x✝¹ ∈ univ  ⊢ (long)
  push_cast [Nat.cast_sub (b1 ..), Nat.cast_sub (b2 ..)]; ring

theorem uDot_eq' {n m : ℕ} (a b i j c d k l : ℕ → ℕ → ℕ) :
    uDot (∑ x ∈ range n, ∑ y ∈ range m, gMac (uUn (a x y) (b x y) (i x y) (j x y)) (uUn (c x y) (d x y) (k x y) (l x y))) (n * m) =
      8 * ∑ x : Fin n, ∑ y : Fin m, uUnit * (uUn (a x y) (b x y) (i x y) (j x y) - 32768) * (uUnit * (uUn (c x y) (d x y) (k x y) (l x y) - 32768)) := …  -- left out, as it's much like another proof

theorem cid (h : Upper.Facts) : ∃ x ∈ CI.sector (2 * Unmo) (· % 2) 14 14, CI.dot (2 * Unmo) x x = uNorm ∧
    ∀ p ∈ range Unmo, ∀ q ∈ range Unmo, CI.dot (2 * Unmo) x (exc p q x) = uF1 p q ∧
      ∀ r ∈ range Unmo, ∀ s ∈ range Unmo, CI.dot (2 * Unmo) x (exc p q (exc r s x)) = uF2 p q r s := by
  have hn := h.2.1.1
  --> hn : Unmo = 14 + uVirt
  let e : Fin 14 ⊕ Fin uVirt → ℕ := Sum.elim (fun i => i) fun a => 14 + a
  have lt p : e p < Unmo := by rcases p with p | p <;> simp only [e, Sum.elim_inl, Sum.elim_inr] <;> omega
  have inj p q : e p = e q ↔ p = q := by rcases p with p | p <;> rcases q with q | q <;> simp [e] <;> omega
  have sur {p} (hp : p ∈ range Unmo) : ∃ a, e a = p := by
    rw [mem_range] at hp
    --> hp : p < Unmo
    by_cases z : p < 14
    --> z : p < 14
    · exact ⟨.inl ⟨p, z⟩, rfl⟩
    --> z : ¬p < 14
    · exact ⟨.inr ⟨p - 14, by omega⟩, by simp [e]; /-> ⊢ 14 + (p - 14) = p -/ omega⟩
  obtain ⟨h0, h1, h2⟩ := doubles (fun p q => exc (e p) (e q)) (CI.dot (2 * Unmo)) (CI.basis (range 28)) CI.dot_comm
    (fun p q => exc_adj (lt p) (lt q)) (fun p q r s x => by rw [exc_comm]; /-> p q r s : Fin 14 ⊕ Fin uVirt;  x : CI.Vec  ⊢ (exc (e r) (e s)) ((exc (e p) (e q)) x) + (if e q = e r then 1 else 0) • (exc (e p) (e s)) x - (if e p = e s then 1 else 0) • (exc (e r) (e q)) x = (exc (e r) (e s)) ((exc (e p) (e q)) x) + (if q = r then 1 else 0) • (exc (e p) (e s)) x - (if p = s then 1 else 0) • (exc (e r) (e q)) x -/ simp only [inj])
    (fun p a => by rw [exc_ref (by simp [e])]; simp [e]) (fun i j => by rw [exc_ref (by simp [e])]; /-> i j : Fin 14  ⊢ (if e (Sum.inl i) = e (Sum.inl j) ∧ e (Sum.inl j) < 14 then 2 else 0) • CI.basis (range 28) = (if i = j then 2 else 0) • CI.basis (range 28) -/ simp [e, Fin.val_inj])
    (by rw [CI.dot_basis (range_subset_range.2 (by omega))]; /-> ⊢ CI.basis (range 28) (range 28) = 1 -/ simp [CI.basis])
    (fun i a j b => uUnit * (uTn a b i j - 32768)) (fun i a j b => uUnit * (uUn a b i j - 32768))
    (fun i a j b => by rw [uTn, uTn, add_comm]) (fun i a j b => by
      --> i : Fin 14;  a : Fin uVirt;  j : Fin 14;  b : Fin uVirt
      --> ⊢ uUnit * (↑(uUn ↑a ↑b ↑i ↑j) - 32768) = 2 * (uUnit * (↑(uTn ↑a ↑b ↑i ↑j) - 32768)) - uUnit * (↑(uTn ↑b ↑a ↑i ↑j) - 32768)
      have := congrArg (Nat.cast (R := ℝ)) (h.2.2.1 a a.2 b b.2 i i.2 j j.2)
      --> this : ↑(uUn ↑a ↑b ↑i ↑j + uTn ↑b ↑a ↑i ↑j) = ↑(2 * uTn ↑a ↑b ↑i ↑j)
      push_cast at this; linear_combination uUnit * this) _ rfl uNorm (fun a b => uPv a b) (fun a b => uPo a b)
    (fun a b => by rw [uPv, sum_range, mul_sum]; /-> a b : Fin uVirt  ⊢ ∑ i, uDot (∑ j ∈ range 14, ∑ c ∈ range uVirt, gMac (uTn (↑b) c (↑i) j) (uUn (↑a) c (↑i) j)) (14 * uVirt) = ∑ i, 8 * ∑ j, ∑ c, uUnit * (↑(uTn ↑b ↑c ↑i ↑j) - 32768) * (uUnit * (↑(uUn ↑a ↑c ↑i ↑j) - 32768)) -/ exact sum_congr rfl fun _ _ => uDot_eq ..)
    (fun a b => by rw [uPo, sum_range, mul_sum]; exact sum_congr rfl fun _ _ => uDot_eq ..) (by rw [uNorm, sum_range])
  --> h0 : ((CI.dot (2 * Unmo)) (CI.basis (range 28) + ∑ i, ∑ a, ∑ j, ∑ b, (uUnit * (↑(uTn ↑a ↑b ↑i ↑j) - 32768)) • (exc (e (Sum.inr a)) (e (Sum.inl i))) ((exc (e (Sum.inr b)) (e (Sum.inl j))) (CI.basis (range 28))))) (CI.basis (range 28) + ∑ i, ∑ a, ∑ j, ∑ b, (uUnit * (↑(uTn ↑a ↑b ↑i ↑j) - 32768)) • (exc (e (Sum.inr a)) (e (Sum.inl i))) ((exc (e (Sum.inr b)) (e (Sum.inl j))) (CI.basis (range 28)))) = uNorm
  refine ⟨_, ?_, h0, fun p hp q hq => ?_⟩
  --> ⊢ CI.basis (range 28) + ∑ i, ∑ a, ∑ j, ∑ b, (uUnit * (↑(uTn ↑a ↑b ↑i ↑j) - 32768)) • (exc (e (Sum.inr a)) (e (Sum.inl i))) ((exc (e (Sum.inr b)) (e (Sum.inl j))) (CI.basis (range 28))) ∈ …
  · have m0 : CI.basis (range 28) ∈ CI.sector (2 * Unmo) (· % 2) 14 14 := CI.basis_mem ⟨range_subset_range.2 (by omega), by decide⟩
    have m1 p q {x} (hx : x ∈ CI.sector (2 * Unmo) (· % 2) 14 14) : exc (e p) (e q) x ∈ CI.sector (2 * Unmo) (· % 2) 14 14 := by
      have := lt p
      --> this : e p < Unmo
      rw [exc_apply]; /-> ⊢ (CI.cre (2 * e p)) ((CI.ann (2 * e q)) x) + (CI.cre (2 * e p + 1)) ((CI.ann (2 * e q + 1)) x) ∈ … -/ exact add_mem (CI.excite_mem hx (by omega) (by omega)) (CI.excite_mem hx (by omega) (by omega))
    exact add_mem m0 (sum_mem fun _ _ => sum_mem fun _ _ => sum_mem fun _ _ => sum_mem fun _ _ => Submodule.smul_mem _ _ (m1 _ _ (m1 _ _ m0)))
  --> p : ℕ;  hp : p ∈ range Unmo;  q : ℕ;  hq : q ∈ range Unmo  ⊢ (long)
  obtain ⟨p, rfl⟩ := sur hp
  --> p : Fin 14 ⊕ Fin uVirt;  hp : e p ∈ range Unmo  ⊢ (long)
  obtain ⟨q, rfl⟩ := sur hq
  --> q : Fin 14 ⊕ Fin uVirt;  hq : e q ∈ range Unmo  ⊢ (long)
  refine ⟨(h1 p q).trans ?_, fun r hr s hs => ?_⟩
  --> ⊢ (match p, q with | Sum.inl i, Sum.inl j => (if i = j then 2 * uNorm else 0) - uPo ↑i ↑j | Sum.inr a, Sum.inr b => uPv ↑a ↑b | x, x_1 => 0) = uF1 (e p) (e q)
  · rcases p with p | p <;> rcases q with q | q <;> simp [e, uF1, uOO, Fin.val_inj]
  --> r : ℕ;  hr : r ∈ range Unmo;  s : ℕ;  hs : s ∈ range Unmo  ⊢ (long)
  obtain ⟨r, rfl⟩ := sur hr
  --> r : Fin 14 ⊕ Fin uVirt;  hr : e r ∈ range Unmo  ⊢ (long)
  obtain ⟨s, rfl⟩ := sur hs
  --> s : Fin 14 ⊕ Fin uVirt;  hs : e s ∈ range Unmo  ⊢ (long)
  refine (h2 p q r s).trans ?_
  have k0 (i : Fin 14) : uKind i = 0 := if_pos i.2
  have k1 a : uKind (14 + a) = 1 := if_neg (by omega)
  clear h0 h1 h2 hp hq hr hs
  simp only [uF2, uOOVV, uVOOV, uDot_eq, uDot_eq']
  rcases p with p | p <;> rcases q with q | q <;> rcases r with r | r <;> rcases s with s | s <;> simp [e, k0, k1, uOO, Fin.val_inj, mul_add]

def uPot (y : Space) : ℝ := ∑ A ∈ range 5, -nucZ A / uGain * gsum loN loC loT ‖y - nuc A‖
def SysU : Particles 28 := ⟨fun _ => 1, fun x => nucE / uGain + ∑ i, uPot (x i) + ∑ i, ∑ j ∈ Iio i, EU.ker ‖x i - x j‖, Pauli 14⟩
theorem slow_uPot : Slow uPot :=
  Slow.sum _ fun A _ => (slow_gsum (t := loT) (fun _ => abs_nonneg _) (nuc A)).const_mul _

theorem uH2_eq (hE : EngU.Facts) (h : Upper.Facts) {p q} (hp : p < Unmo) (hq : q < Unmo) : form₁ uPot (EU.mo p) (EU.mo q) = uH2 p q := by
  have st {s s' : Finset ℕ} {c d : ℕ → ℝ} {u w : ℕ → Space → ℝ} {M : ℕ → ℕ → ℝ} (hu : ∀ i, Trial (u i)) (hw : ∀ i, Trial (w i))
      (e : ∀ i ∈ s, ∀ j ∈ s', form₁ uPot (u i) (w j) = M i j) :
      form₁ uPot (fun x => ∑ i ∈ s, c i * u i x) (fun x => ∑ i ∈ s', d i * w i x) = ∑ i ∈ s, ∑ j ∈ s', c i * M i j * d j := by
    rw [form₁_sum_sum slow_uPot.weight _ _ _ _ (fun i _ => hu i) fun i _ => hw i]
    --> ⊢ ∑ i ∈ s, ∑ j ∈ s', c i * form₁ uPot (u i) (w j) * d j = ∑ i ∈ s, ∑ j ∈ s', c i * M i j * d j
    exact sum_congr rfl fun i hi => sum_congr rfl fun j hj => by rw [e i hi j hj]
  rw [EU.mo_eq hE hp, EU.mo_eq hE hq]
  --> ⊢ (form₁ uPot (fun x => ∑ s ∈ range (Ucl p), UC p s * EU.sp s x) fun x => ∑ s ∈ range (Ucl q), UC q s * EU.sp s x) = uH2 p q
  have := (hE.2.2.2.1 p hp).1; have := (hE.2.2.2.1 q hq).1
  --> this✝ : Ucl p ≤ Unmo;  this : Ucl q ≤ Unmo
  refine st EU.trial_sp EU.trial_sp fun s hs r hr => st (fun _ => EU.trial_ao _) (fun _ => EU.trial_ao _) fun x hx y hy => ?_
  --> s : ℕ;  hs : s ∈ range (Ucl p);  r : ℕ;  hr : r ∈ range (Ucl q);  x : ℕ;  hx : x ∈ range (UmoN s)
  --> y : ℕ;  hy : y ∈ range (UmoN r)
  --> ⊢ form₁ uPot (EU.ao (UmoI s x)) (EU.ao (UmoI r y)) = uH0 (UmoI s x) (UmoI r y)
  rw [mem_range] at hs hr hx hy
  --> hs : s < Ucl p;  hr : r < Ucl q;  hx : x < UmoN s;  hy : y < UmoN r
  have ha := hE.2.1 s (by omega) x hx; have hb := hE.2.1 r (by omega) y hy
  --> ha : UmoI s x < Unao;  hb : UmoI r y < Unao
  generalize UmoI s x = a at ha; generalize UmoI r y = b at hb
  --> a : ℕ;  ha : a < Unao;  b : ℕ;  hb : b < Unao  ⊢ form₁ uPot (EU.ao a) (EU.ao b) = uH0 a b
  refine st (EU.trial_prim a) (EU.trial_prim b) fun i hi j hj => ?_
  --> i : ℕ;  hi : i ∈ range (UaoN a);  j : ℕ;  hj : j ∈ range (UaoN b)  ⊢ (long)
  have ta := EU.trial_prim a i; have tb := EU.trial_prim b j
  --> ta : Trial (EU.prim a i);  tb : Trial (EU.prim b j)  ⊢ (long)
  have ps := add_pos (EU.shA_pos (UaoS a i)) (EU.shA_pos (UaoS b j))
  --> ps : 0 < UshA (UaoS a i) + UshA (UaoS b j)  ⊢ (long)
  rw [form₁_eq slow_uPot.weight ta tb]
  refine congrArg₂ _ ?_ ?_
  --> ⊢ ∑ k, (∫ (x : Space), pd (unit k) (EU.prim a i) x * pd (unit k) (EU.prim b j) x) / 2 = ∑ k ∈ range 3, (∏ m ∈ range 3, if m = k then qm_slopes (UshA (UaoS a i)) (nucX (UshAt (UaoS a i)) m) (UaoL a i m) (UshA (UaoS b j)) (nucX (UshAt (UaoS b j)) m) (UaoL b j m) else qm_overlap (UshA (UaoS a i)) (nucX (UshAt (UaoS a i)) m) (UaoL a i m) (UshA (UaoS b j)) (nucX (UshAt (UaoS b j)) m) (UaoL b j m)) / 2
  · simp only [EU.prim, cart, gto_slopes ps, sum_range, prod_range, pt_apply, Fin.val_inj]
  --> ⊢ ∫ (x : Space), uPot x * (EU.prim a i x * EU.prim b j x) = ∑ A ∈ range 5, -nucZ A / uGain * ∑ t ∈ range loN, loC t * ∏ k ∈ range 3, uTr (UaoS a i) (UaoL a i k) (UaoS b j) (UaoL b j k) k A t
  have I {W} (hW : Slow W) : Integrable fun x => W x * (EU.prim a i x * EU.prim b j x) := by fun_prop
  simp only [uPot, sum_mul, mul_assoc (_ / uGain)]
  --> ⊢ ∫ (x : Space), ∑ x_1 ∈ range 5, -nucZ x_1 / uGain * (gsum loN loC loT ‖x - nuc x_1‖ * (EU.prim a i x * EU.prim b j x)) = …
  rw [integral_finsetSum _ fun A _ => (I (slow_gsum (t := loT) (fun _ => abs_nonneg _) _)).const_mul _]
  --> ⊢ ∑ i_1 ∈ range 5, ∫ (a_1 : Space), -nucZ i_1 / uGain * (gsum loN loC loT ‖a_1 - nuc i_1‖ * (EU.prim a i a_1 * EU.prim b j a_1)) = …
  refine sum_congr rfl fun A _ => ?_
  --> A : ℕ;  x✝ : A ∈ range 5
  --> ⊢ ∫ (a_1 : Space), -nucZ A / uGain * (gsum loN loC loT ‖a_1 - nuc A‖ * (EU.prim a i a_1 * EU.prim b j a_1)) = …
  simp only [integral_const_mul, gsum, sum_mul, mul_assoc (loC _)]
  --> ⊢ -nucZ A / uGain * ∫ (a_1 : Space), ∑ x ∈ range loN, loC x * (Real.exp (-loT x * ‖a_1 - nuc A‖ ^ 2) * (EU.prim a i a_1 * EU.prim b j a_1)) = …
  refine congrArg _ ((integral_finsetSum _ fun t _ => (I (slow_ga (a := loT t) (abs_nonneg _) (nuc A))).const_mul (loC t)).trans (sum_congr rfl fun t _ => ?_))
  --> t : ℕ;  x✝ : t ∈ range loN
  --> ⊢ ∫ (a_1 : Space), loC t * (ga (loT t) (nuc A) a_1 * (EU.prim a i a_1 * EU.prim b j a_1)) = …
  rw [integral_const_mul, show ga (loT t) (nuc A) = gto (loT t) (nuc A) 0 by funext x; simp [ga, gto], EU.prim, EU.prim, cart, cart,
    gto_triple (add_pos_of_pos_of_nonneg ps (show 0 ≤ loT t from abs_nonneg _)), prod_range]
  --> ⊢ loC t * ∏ k, qm_triple (UshA (UaoS a i)) ((pt (nucX (UshAt (UaoS a i)))).ofLp k) (UaoL a i ↑k) (UshA (UaoS b j)) ((pt (nucX (UshAt (UaoS b j)))).ofLp k) (UaoL b j ↑k) (loT t) ((nuc A).ofLp k) (0 k) = loC t * ∏ i_1, uTr (UaoS a i) (UaoL a i ↑i_1) (UaoS b j) (UaoL b j ↑i_1) (↑i_1) A t
  refine congrArg _ (prod_congr rfl fun k _ => ?_)
  --> k : Fin 3;  x✝ : k ∈ univ  ⊢ … = uTr (UaoS a i) (UaoL a i ↑k) (UaoS b j) (UaoL b j ↑k) (↑k) A t
  rw [uTr, if_pos ⟨h.2.2.2.1 a ha i (mem_range.1 hi) k k.2, h.2.2.2.1 b hb j (mem_range.1 hj) k k.2⟩]
  --> ⊢ … = uTr0 (UaoS a i) (UaoL a i ↑k) (UaoS b j) (UaoL b j ↑k) (↑k) A t
  simp only [uTr0, nuc, pt_apply, Pi.zero_apply]

theorem upper (hB : Base.Facts) (hE : EngU.Facts) (hP : Point.Facts) (h : Upper.Facts) : quantity ≤ upperE := by
  have tp : 0 < uTip := Real.exp_pos _
  have gp : 0 < uGain := by unfold uGain; /-> ⊢ 0 < 1 + 224 * uTip -/ positivity
  have sk : Slow fun x : Space => EU.ker ‖x‖ := by simpa [EU.ker] using slow_gsum (n := Unk) (c := UkC) (t := UkT) (fun _ => abs_nonneg _) 0
  have w2 n (i j : Fin n) : Weight fun x : Config n => EU.ker ‖x i - x j‖ := by
    obtain ⟨k, e⟩ : ∃ k : Space → ℝ, ∀ x, EU.ker ‖x‖ = k x := ⟨_, fun _ => rfl⟩
    simp only [e] at sk ⊢; /-> sk : Slow fun x => k x  ⊢ Weight fun x => k (x i - x j) -/ fun_prop
  have w1 i : Weight fun x : Config 28 => uPot (x i) := by have := slow_uPot; /-> this : Slow uPot -/ fun_prop
  have wU : Weight SysU.potential := ((Weight.const _).add (Weight.sum univ fun i _ => w1 i)).add (Weight.sum univ fun i _ => Weight.sum (Iio i) fun j _ => w2 _ i j)
  have al : AtLeast SysU (quantity / uGain) := fun ψ hψ pa => by
    --> ψ : (Fin 28 → Space) → ℝ;  hψ : Test ψ;  pa : SysU.Allowed ψ
    --> ⊢ quantity / uGain * ∫ (x : Fin 28 → Space), ψ x ^ 2 ≤ SysU.energy ψ
    have a := sys_regular.le_groundEnergy_iff.1 (le_refl quantity) ψ hψ pa
    --> a : quantity * ∫ (x : Fin 28 → Space), ψ x ^ 2 ≤ Sys.energy ψ
    have I {W : Config 28 → ℝ} (h : Weight W) : Integrable fun x => W x * ψ x ^ 2 := (h.mul_rapid (by fun_prop)).integrable
    have b := integral_mono_ae (I sys_regular.weight) (((I wU).const_mul uGain).fun_add (I (weight_tips 0 uTip))) (ae_off.mono fun x hx => by
      --> x : Config 28
      --> hx : (∀ (i : Fin 28) (a : ℕ), 0 < ‖x i - nuc a‖) ∧ ∀ (i j : Fin 28), i ≠ j → 0 < ‖x i - x j‖
      --> ⊢ (fun x => Sys.potential x * ψ x ^ 2) x ≤ (fun i => uGain * (SysU.potential i * ψ i ^ 2) + tips 0 uTip i * ψ i ^ 2) x
      simp only [← mul_assoc uGain, ← add_mul _ _ (ψ x ^ 2)]
      --> ⊢ Sys.potential x * ψ x ^ 2 ≤ (uGain * SysU.potential x + tips 0 uTip x) * ψ x ^ 2
      refine mul_le_mul_of_nonneg_right ?_ (sq_nonneg _)
      --> ⊢ Sys.potential x ≤ uGain * SysU.potential x + tips 0 uTip x
      have c : ∑ i, -Vnuc (x i) ≤ uGain * ∑ i, uPot (x i) := by
        simp only [Vnuc, uPot, mul_sum _ _ uGain, ← sum_neg_distrib]
        --> ⊢ ∑ i, ∑ x_1 ∈ range 5, -(nucZ x_1 * yuk ‖x i - nuc x_1‖) ≤ ∑ x_1, ∑ i ∈ range 5, uGain * (-nucZ i / uGain * gsum loN loC loT ‖x x_1 - nuc i‖)
        refine sum_le_sum fun i _ => sum_le_sum fun A _ => ?_
        --> i : Fin 28;  x✝¹ : i ∈ univ;  A : ℕ;  x✝ : A ∈ range 5
        --> ⊢ -(nucZ A * yuk ‖x i - nuc A‖) ≤ uGain * (-nucZ A / uGain * gsum loN loC loT ‖x i - nuc A‖)
        rw [← mul_assoc, mul_div_cancel₀ _ gp.ne', neg_mul]
        --> ⊢ -(nucZ A * yuk ‖x i - nuc A‖) ≤ -(nucZ A * gsum loN loC loT ‖x i - nuc A‖)
        exact neg_le_neg (mul_le_mul_of_nonneg_left (lo_le hP (hx.1 i A)) (nucZ_pos A).le)
      have d : ∑ i, ∑ j ∈ Iio i, yuk ‖x i - x j‖ ≤ uGain * ∑ i, ∑ j ∈ Iio i, EU.ker ‖x i - x j‖ + tips 0 uTip x := by
        simp only [tips, zero_mul, sum_const_zero, zero_add, mul_sum _ _ uGain, ← sum_add_distrib]
        --> ⊢ ∑ i, ∑ j < i, yuk ‖x i - x j‖ ≤ ∑ x_1, ∑ x_2 < x_1, (uGain * EU.ker ‖x x_1 - x x_2‖ + uTip * (1 / ‖x x_1 - x x_2‖ ^ 2))
        refine sum_le_sum fun i _ => sum_le_sum fun j hj => ?_
        --> i : Fin 28;  x✝ : i ∈ univ;  j : Fin 28;  hj : j ∈ Iio i
        --> ⊢ yuk ‖x i - x j‖ ≤ uGain * EU.ker ‖x i - x j‖ + uTip * (1 / ‖x i - x j‖ ^ 2)
        have := on_mesh 3 ((max_yuk tp).add (min_gsum (J := Unk) (fun j => uGain * UkC j) (t := UkT) fun _ => abs_nonneg _)) h.1 (hx.2 i j (mem_Iio.1 hj).ne')
        --> this : 0 ≤ uTip / ‖x i - x j‖ ^ 2 - yuk ‖x i - x j‖ + gsum Unk (fun j => uGain * UkC j) UkT ‖x i - x j‖
        simp only [gsum, mul_assoc uGain, ← mul_sum] at this
        --> this : 0 ≤ … + uGain * ∑ i_1 ∈ range Unk, UkC i_1 * Real.exp (-UkT i_1 * ‖x i - x j‖ ^ 2)
        rw [mul_one_div, EU.ker, gsum]; /-> ⊢ yuk ‖x i - x j‖ ≤ uGain * ∑ k ∈ range Unk, UkC k * Real.exp (-UkT k * ‖x i - x j‖ ^ 2) + uTip / ‖x i - x j‖ ^ 2 -/ linarith
      rw [sum_neg_distrib] at c
      --> c : -∑ x_1, Vnuc (x x_1) ≤ uGain * ∑ i, uPot (x i)
      simp only [sys_pot, SysU, mul_add, mul_div_cancel₀ _ gp.ne']; /-> ⊢ nucE + ∑ i, ∑ j < i, yuk ‖x i - x j‖ - ∑ i, Vnuc (x i) ≤ nucE + uGain * ∑ i, uPot (x i) + uGain * ∑ i, ∑ j < i, EU.ker ‖x i - x j‖ + tips 0 uTip x -/ linarith)
    --> b : ∫ (x : Config 28), Sys.potential x * ψ x ^ 2 ≤ ∫ (x : Config 28), uGain * (SysU.potential x * ψ x ^ 2) + tips 0 uTip x * ψ x ^ 2
    rw [integral_add ((I wU).const_mul uGain) (I (weight_tips 0 uTip)), integral_const_mul] at b
    --> b : … ≤ (uGain * ∫ (a : Config 28), SysU.potential a * ψ a ^ 2) + ∫ (a : Config 28), tips 0 uTip a * ψ a ^ 2
    have t := tips_le le_rfl tp.le hψ
    --> t : ∫ (x : Config 28), tips 0 uTip x * ψ x ^ 2 ≤ 112 * (0 + uTip) * ∑ i, ∫ (x : Config 28), gradSqOf i ψ x
    have ke : uGain * ∑ i, ∫ x, gradSqOf i ψ x = (1 + 224 * uTip) * ∑ i, ∫ x, gradSqOf i ψ x := rfl
    rw [energy_eq sys_regular.weight hψ.trial] at a
    --> a : … ≤ ∑ i, (∫ (x : Config 28), gradSqOf i ψ x) / (2 * Sys.mass i) + ∫ (x : Fin 28 → Space), Sys.potential x * ψ x ^ 2
    rw [energy_eq wU hψ.trial, div_mul_eq_mul_div, div_le_iff₀ gp]
    --> ⊢ quantity * ∫ (x : Fin 28 → Space), ψ x ^ 2 ≤ (∑ i, (∫ (x : Config 28), gradSqOf i ψ x) / (2 * SysU.mass i) + ∫ (x : Fin 28 → Space), SysU.potential x * ψ x ^ 2) * uGain
    simp only [show ∀ i, Sys.mass i = 1 from fun _ => rfl, show ∀ i, SysU.mass i = 1 from fun _ => rfl, mul_one, ← sum_div] at a ⊢
    --> a : … ≤ (∑ i, ∫ (x : Config 28), gradSqOf i ψ x) / 2 + …
    --> ⊢ … ≤ ((∑ i, ∫ (x : Config 28), gradSqOf i ψ x) / 2 + …) * uGain
    linarith only [a, b, t, ke]
  obtain ⟨x, hx, x0, x1⟩ := cid h
  --> x : CI.Vec;  hx : x ∈ CI.sector (2 * Unmo) (fun x => x % 2) 14 14
  --> x0 : ((CI.dot (2 * Unmo)) x) x = uNorm
  --> x1 : ∀ p ∈ range Unmo, ∀ q ∈ range Unmo, ((CI.dot (2 * Unmo)) x) ((exc p q) x) = uF1 p q ∧ ∀ r ∈ range Unmo, ∀ s ∈ range Unmo, ((CI.dot (2 * Unmo)) x) ((exc p q) ((exc r s) x)) = uF2 p q r s
  have so := CI.SpinOrbitals.interleave (φ := fun _ => EU.mo) fun _ _ => EU.orbitals hE
  --> so : CI.SpinOrbitals (2 * Unmo) (fun x => x % 2) fun p => EU.mo (p / 2)
  have k := al.admits wU ((smoothable_pauli 14).admits (CI.trial_wave (N := 28) (up := 14) (v := x) so) CI.pauli_wave)
  --> k : quantity / uGain * ∫ (x_1 : Config 28), CI.wave 28 14 (2 * Unmo) (fun x => x % 2) (fun p => EU.mo (p / 2)) x x_1 ^ 2 ≤ SysU.energy (CI.wave 28 14 (2 * Unmo) (fun x => x % 2) (fun p => EU.mo (p / 2)) x)
  have tb : TwoBody SysU.potential (nucE / uGain) uPot fun y z => EU.ker ‖y - z‖ := ⟨fun _ => rfl, fun _ _ => by rw [norm_sub_rev], slow_uPot.weight, w2⟩
  simp only [sq] at k
  --> k : quantity / uGain * ∫ (x_1 : Config 28), … * CI.wave 28 14 (2 * Unmo) (fun x => x % 2) (fun p => EU.mo (p / 2)) x x_1 ≤ …
  rw [CI.overlap_wave so (by norm_num) hx hx, ← form_self, CI.element_wave (elements_form (fun _ => rfl) tb) so (by norm_num) hx hx, x0] at k
  --> k : quantity / uGain * uNorm ≤ CI.element (2 * Unmo) (fun x => x % 2) (nucE / uGain) (fun p q => form₁ uPot (EU.mo (p / 2)) (EU.mo (q / 2))) (fun p q r s => ∫ (y : Space) (z : Space), (EU.mo (p / 2) * EU.mo (q / 2)) y * (EU.mo (r / 2) * EU.mo (s / 2)) z * EU.ker ‖y - z‖) x x
  have k := k.trans_eq (element_exc Unmo _ (fun p q => form₁ uPot (EU.mo p) (EU.mo q)) (fun p q r s => eri EU.ker (EU.mo p * EU.mo q) (EU.mo r * EU.mo s)) x)
  rw [upperE, le_div_iff₀ h.2.2.2.2.1, ← div_le_iff₀' gp, mul_div_right_comm, uRun_eq, uTotal]
  --> ⊢ quantity / uGain * uNorm ≤ nucE / uGain * uNorm + ∑ p ∈ range Unmo, ∑ q ∈ range Unmo, uH2 p q * uF1 p q + (∑ p ∈ range Unmo, ∑ q ∈ range Unmo, ∑ r ∈ range Unmo, ∑ s ∈ range Unmo, Umo4 p q r s * (uF2 p q r s - if q = r then uF1 p s else 0)) / 2
  refine k.trans_eq (congrArg₂ _ (congrArg₂ _ (by rw [x0]) (sum_congr rfl fun p hp => sum_congr rfl fun q hq => ?_))
    (congrArg₂ _ (sum_congr rfl fun p hp => sum_congr rfl fun q hq => sum_congr rfl fun r hr => sum_congr rfl fun s hs => ?_) rfl))
  --> p : ℕ;  hp : p ∈ range Unmo;  q : ℕ;  hq : q ∈ range Unmo
  --> ⊢ form₁ uPot (EU.mo p) (EU.mo q) * ((CI.dot (2 * Unmo)) x) ((exc p q) x) = uH2 p q * uF1 p q
  · rw [(x1 p hp q hq).1, uH2_eq hE h (mem_range.1 hp) (mem_range.1 hq)]
  --> p : ℕ;  hp : p ∈ range Unmo;  q : ℕ;  hq : q ∈ range Unmo;  r : ℕ;  hr : r ∈ range Unmo;  s : ℕ
  --> hs : s ∈ range Unmo
  --> ⊢ eri EU.ker (EU.mo p * EU.mo q) (EU.mo r * EU.mo s) * (((CI.dot (2 * Unmo)) x) ((exc p q) ((exc r s) x)) - if q = r then ((CI.dot (2 * Unmo)) x) ((exc p s) x) else 0) = …
  · rw [(x1 p hp q hq).2 r hr s hs, (x1 p hp s hs).1, EU.mo4_eq hB hE (mem_range.1 hp) (mem_range.1 hq) (mem_range.1 hr) (mem_range.1 hs)]
    --> ⊢ … * … = EU.G (EU.mo p * EU.mo q) (EU.mo r * EU.mo s) * (uF2 p q r s - if q = r then uF1 p s else 0)
    simp only [EU.G, h.2.1.2, sum_range_one, EU.wt, ga, neg_zero, zero_mul, Real.exp_zero, mul_one, one_mul]

end Sol
end
end

-- Module EngV
def EngV.Facts : Prop :=
  (∀ «a» : ℕ, «a» < (Numerics.«Vnao») → (∀ «b» : ℕ, «b» < (Numerics.«Vnao») → (∀ «i» : ℕ, «i» < (Numerics.«VaoN» «a») → (∀ «j» : ℕ, «j» < (Numerics.«VaoN» «b») → (∀ «t» : ℕ, «t» < (((Numerics.«VaoL» «a» «i» (0 : ℕ)) + (Numerics.«VaoL» «b» «j» (0 : ℕ))) + (1 : ℕ)) → (∀ «u» : … (the rest restates the numerics in Lean)
section
noncomputable section
namespace Sol.EV
set_option maxHeartbeats 400000
open Finset QM Numerics HermiteGaussian

def prim (a i : ℕ) : Space → ℝ := cart (VshA (VaoS a i)) (nucX (VshAt (VaoS a i))) (VaoL a i)
def ao (a : ℕ) (x : Space) : ℝ := ∑ i ∈ range (VaoN a), VaoC a i * prim a i x
def wt (w : ℕ) : Space → ℝ := ga (VwB w) (nuc (VwAt w))
def ker : ℝ → ℝ := gsum Vnk VkC VkT
def hf (w h : ℕ) : Space → ℝ := herm (Vp w (VhC h)) (VP w (VhC h)) (hT (VhJ h))
def sp (p : ℕ) (x : Space) : ℝ := ∑ s ∈ range (VmoN p), VmoC p s * ao (VmoI p s) x
def mo : ℕ → Space → ℝ := combine Vnmo sp VC
def G (f g : Space → ℝ) : ℝ := ∑ w ∈ range Vnw, VwC w * eri ker (fun x => f x * wt w x) (fun x => g x * wt w x)

theorem shA_pos (s) : 0 < VshA s := by unfold VshA; /-> ⊢ 0 < 2e-2 + Real.exp (VshLog s) -/ positivity
theorem p2_pos (w s r) : 0 < Vp2 w s r := add_pos_of_pos_of_nonneg (add_pos (shA_pos _) (shA_pos _)) (abs_nonneg _)
theorem trial_prim (a i) : Trial (prim a i) := trial_gto (shA_pos _)
theorem trial_ao (a) : Trial (ao a) := by have := trial_prim a; unfold ao; fun_prop
theorem trial_sp (a) : Trial (sp a) := by have := trial_ao; unfold sp; fun_prop
theorem trial_mo (a) : Trial (mo a) := by have := trial_sp; unfold mo combine; fun_prop
theorem wker : Weight fun x : Space => ker ‖x‖ := weight_gsum fun _ => abs_nonneg _
theorem rapid_wt {f} (h : Rapid f) (w) : Rapid fun x => f x * wt w x := h.mul_slow (slow_ga (abs_nonneg _) _)
theorem rapid_hf (w h) : Rapid (hf w h) := rapid_herm (p2_pos ..) _ _
theorem bil : Bil G := …  -- left out, as it's much like another proof

theorem line3 (w s r k i j) (x : ℝ) : ∑ t ∈ range (i + j + 1), VE1 w s r k i j t * D t (Vp2 w s r) (VP2 w s r k - x) =
    Gaussian.line (VshA s) (nucX (VshAt s) k) i x * Gaussian.line (VshA r) (nucX (VshAt r) k) j x *
      Real.exp (-VwB w * (x - nucX (VwAt w) k) ^ 2) := by
  simp only [VE1, mul_assoc (Real.exp _), ← mul_sum, Gaussian.expand (p2_pos w s r).ne', sub_sub_sub_cancel_left, Gaussian.line]
  have := three_sq (p2_pos w s r).ne' (nucX (VshAt s) k) (nucX (VshAt r) k) (nucX (VwAt w) k) x
  simp only [VP2, Vp2]
  linear_combination -((x - nucX (VshAt s) k) ^ i * (x - nucX (VshAt r) k) ^ j) * this

theorem dens0 (h : EngV.Facts) (w) {a b} (ha : a < Vnao) (hb : b < Vnao) (x) :
    ∑ s ∈ range (VdN (tri a b)), VE3 w a b (VdH (tri a b) s) * hf w (VdH (tri a b) s) x = ao a x * ao b x * wt w x := by
  rw [ao, ao, sum_mul_sum]
  --> ⊢ … = (∑ i ∈ range (VaoN a), ∑ j ∈ range (VaoN b), VaoC a i * prim a i x * (VaoC b j * prim b j x)) * wt w x
  simp only [VE3, sum_mul]
  rw [in3]
  refine sum_congr rfl fun i hi => sum_congr rfl fun j hj => ?_
  --> i : ℕ;  hi : i ∈ range (VaoN a);  j : ℕ;  hj : j ∈ range (VaoN b)  ⊢ (long)
  let f (k : Fin 3) t := VE1 w (VaoS a i) (VaoS b j) k (VaoL a i k) (VaoL b j k) t *
    D t (Vp2 w (VaoS a i) (VaoS b j)) (VP2 w (VaoS a i) (VaoS b j) k - x k)
  trans ∑ t ∈ range (VaoL a i 0 + VaoL b j 0 + 1), ∑ u ∈ range (VaoL a i 1 + VaoL b j 1 + 1),
    ∑ v ∈ range (VaoL a i 2 + VaoL b j 2 + 1), VaoC a i * VaoC b j * f 0 t * f 1 u * f 2 v
  · rw [in3, sw34]
    refine sum_congr rfl fun t ht => sum_congr rfl fun u hu => sum_congr rfl fun v hv => ?_
    --> t : ℕ;  ht : t ∈ range (VaoL a i 0 + VaoL b j 0 + 1);  u : ℕ
    --> hu : u ∈ range (VaoL a i 1 + VaoL b j 1 + 1);  v : ℕ;  hv : v ∈ range (VaoL a i 2 + VaoL b j 2 + 1)
    --> ⊢ ∑ c ∈ range (VdN (tri a b)), (if Vhit (VdH (tri a b) c) (tri (VaoS a i) (VaoS b j)) t u v = 1 then VaoC a i * VaoC b j * (VE1 w (VaoS a i) (VaoS b j) 0 (VaoL a i 0) (VaoL b j 0) t * VE1 w (VaoS a i) (VaoS b j) 1 (VaoL a i 1) (VaoL b j 1) u * VE1 w (VaoS a i) (VaoS b j) 2 (VaoL a i 2) (VaoL b j 2) v) else 0) * hf w (VdH (tri a b) c) x = VaoC a i * VaoC b j * f 0 t * f 1 u * f 2 v
    rw [mem_range] at *
    --> hi : i < VaoN a;  hj : j < VaoN b;  ht : t < VaoL a i 0 + VaoL b j 0 + 1
    --> hu : u < VaoL a i 1 + VaoL b j 1 + 1;  hv : v < VaoL a i 2 + VaoL b j 2 + 1
    rw [collect (h.1 a ha b hb i hi j hj t ht u hu v hv) _ (D t (Vp2 w (VaoS a i) (VaoS b j)) (VP2 w (VaoS a i) (VaoS b j) 0 - x 0) *
      D u (Vp2 w (VaoS a i) (VaoS b j)) (VP2 w (VaoS a i) (VaoS b j) 1 - x 1) *
      D v (Vp2 w (VaoS a i) (VaoS b j)) (VP2 w (VaoS a i) (VaoS b j) 2 - x 2))]
    --> ⊢ … * (D t (Vp2 w (VaoS a i) (VaoS b j)) (VP2 w (VaoS a i) (VaoS b j) 0 - x.ofLp 0) * D u (Vp2 w (VaoS a i) (VaoS b j)) (VP2 w (VaoS a i) (VaoS b j) 1 - x.ofLp 1) * D v (Vp2 w (VaoS a i) (VaoS b j)) (VP2 w (VaoS a i) (VaoS b j) 2 - x.ofLp 2)) = …
    · simp only [f, Fin.val_zero, Fin.val_one, Fin.val_two]; ring
    --> ⊢ ∀ (s : ℕ), Vhit (VdH (tri a b) s) (tri (VaoS a i) (VaoS b j)) t u v = 1 → hf w (VdH (tri a b) s) x = D t (Vp2 w (VaoS a i) (VaoS b j)) (VP2 w (VaoS a i) (VaoS b j) 0 - x.ofLp 0) * D u (Vp2 w (VaoS a i) (VaoS b j)) (VP2 w (VaoS a i) (VaoS b j) 1 - x.ofLp 1) * D v (Vp2 w (VaoS a i) (VaoS b j)) (VP2 w (VaoS a i) (VaoS b j) 2 - x.ofLp 2)
    · intro s hs
      --> s : ℕ;  hs : Vhit (VdH (tri a b) s) (tri (VaoS a i) (VaoS b j)) t u v = 1
      unfold Vhit at hs
      --> hs : (if VhC (VdH (tri a b) s) = tri (VaoS a i) (VaoS b j) ∧ hT (VhJ (VdH (tri a b) s)) 0 = t ∧ hT (VhJ (VdH (tri a b) s)) 1 = u ∧ hT (VhJ (VdH (tri a b) s)) 2 = v then 1 else 0) = 1
      split_ifs at hs with z
      --> z : VhC (VdH (tri a b) s) = tri (VaoS a i) (VaoS b j) ∧ hT (VhJ (VdH (tri a b) s)) 0 = t ∧ hT (VhJ (VdH (tri a b) s)) 1 = u ∧ hT (VhJ (VdH (tri a b) s)) 2 = v
      --> hs : 1 = 1
      simp only [hf, herm_eq, z.1, z.2.1, z.2.2.1, z.2.2.2, Vp, VP,
        tri_sym (Vp2 w) fun _ _ => by unfold Vp2; /-> ⊢ VshA x✝¹ + VshA x✝ + VwB w = VshA x✝ + VshA x✝¹ + VwB w -/ ring,
        fun k => tri_sym (fun s r => VP2 w s r k) fun _ _ => by unfold VP2 Vp2; /-> k : ℕ  ⊢ (VshA x✝¹ * nucX (VshAt x✝¹) k + VshA x✝ * nucX (VshAt x✝) k + VwB w * nucX (VwAt w) k) / (VshA x✝¹ + VshA x✝ + VwB w) = (VshA x✝ * nucX (VshAt x✝) k + VshA x✝¹ * nucX (VshAt x✝¹) k + VwB w * nucX (VwAt w) k) / (VshA x✝ + VshA x✝¹ + VwB w) -/ ring]
  --> ⊢ ∑ t ∈ range (VaoL a i 0 + VaoL b j 0 + 1), ∑ u ∈ range (VaoL a i 1 + VaoL b j 1 + 1), ∑ v ∈ range (VaoL a i 2 + VaoL b j 2 + 1), VaoC a i * VaoC b j * f 0 t * f 1 u * f 2 v = … * wt w x
  · simp only [← mul_sum, ← sum_mul]
    --> ⊢ ((VaoC a i * VaoC b j * ∑ i ∈ range (VaoL a i 0 + VaoL b j 0 + 1), f 0 i) * ∑ i ∈ range (VaoL a i 1 + VaoL b j 1 + 1), f 1 i) * ∑ i ∈ range (VaoL a i 2 + VaoL b j 2 + 1), f 2 i = …
    simp only [f, Fin.val_zero, Fin.val_one, Fin.val_two, line3, prim, cart_eq, wt, ga_prod, Fin.prod_univ_three, nuc, pt_apply]
    ring

theorem dens (h : EngV.Facts) (w) {a b} (ha : a < Vnao) (hb : b < Vnao) :
    (fun x => ∑ s ∈ range (VdN (tri a b)), VE w (tri a b) s * hf w (VdH (tri a b) s) x) = fun x => ao a x * ao b x * wt w x := by
  funext x
  --> x : Space
  --> ⊢ ∑ s ∈ range (VdN (tri a b)), VE w (tri a b) s * hf w (VdH (tri a b) s) x = ao a x * ao b x * wt w x
  rw [sum_congr rfl fun s hs => by rw [VE, if_pos (mem_range.1 hs)]]
  --> ⊢ ∑ s ∈ range (VdN (tri a b)), VE3 w (thi (tri a b)) (tlo (tri a b)) (VdH (tri a b) s) * hf w (VdH (tri a b) s) x = ao a x * ao b x * wt w x
  rcases tri_cases a b with e | e <;> rw [e.1, e.2]
  --> e : thi (tri a b) = a ∧ tlo (tri a b) = b
  --> ⊢ ∑ s ∈ range (VdN (tri a b)), VE3 w a b (VdH (tri a b) s) * hf w (VdH (tri a b) s) x = ao a x * ao b x * wt w x
  · exact dens0 h w ha hb x
  --> e : thi (tri a b) = b ∧ tlo (tri a b) = a
  --> ⊢ ∑ s ∈ range (VdN (tri a b)), VE3 w b a (VdH (tri a b) s) * hf w (VdH (tri a b) s) x = ao a x * ao b x * wt w x
  · rw [tri_comm, dens0 h w hb ha x]; ring

theorem Rmul_eq (x w c e j) : VRmul x w c e j = x * VR0 w c e j := by
  simp only [VRmul]
  --> ⊢ (if c < Vnc ∧ VrRow (VrOff (c + e * Vnc) + j) = c + e * Vnc then x * VRt w (VrOff (c + e * Vnc) + j) else x * VR0 w c e j) = x * VR0 w c e j
  split_ifs with z
  --> z : c < Vnc ∧ VrRow (VrOff (c + e * Vnc) + j) = c + e * Vnc
  --> ⊢ x * VRt w (VrOff (c + e * Vnc) + j) = x * VR0 w c e j
  · rw [VRt, z.2, Nat.add_mul_mod_self_right, Nat.mod_eq_of_lt z.1, Nat.add_mul_div_right _ _ (by omega),
      Nat.div_eq_of_lt z.1, zero_add, Nat.add_sub_cancel_left]
  --> z : ¬(c < Vnc ∧ VrRow (VrOff (c + e * Vnc) + j) = c + e * Vnc)  ⊢ x * VR0 w c e j = x * VR0 w c e j
  · rfl

theorem X0_eq (hB : Base.Facts) (w d h) :
    VX0 w d h = eri ker (fun x => ∑ s ∈ range (VdN d), VE w d s * hf w (VdH d s) x) (hf w h) := by
  rw [← eri_sum wker _ _ (fun _ => rapid_hf _ _) (rapid_hf _ _)]
  --> ⊢ VX0 w d h = ∑ i ∈ range (VdN d), VE w d i * eri ker (hf w (VdH d i)) (hf w h)
  refine sum_congr rfl fun s _ => ?_
  --> s : ℕ;  x✝ : s ∈ range (VdN d)
  --> ⊢ VRmul (VEs w d s) w (VhC h) (VhC (VdH d s)) (hAdd (VhJ h) (VhJ (VdH d s))) = VE w d s * eri ker (hf w (VdH d s)) (hf w h)
  simp only [Rmul_eq, VEs, mul_assoc]
  --> ⊢ VE w d s * ((-1) ^ (hT (VhJ (VdH d s)) 0 + hT (VhJ (VdH d s)) 1 + hT (VhJ (VdH d s)) 2) * VR0 w (VhC h) (VhC (VdH d s)) (hAdd (VhJ h) (VhJ (VdH d s)))) = …
  generalize VdH d s = g
  --> g : ℕ
  --> ⊢ VE w d s * ((-1) ^ (hT (VhJ g) 0 + hT (VhJ g) 1 + hT (VhJ g) 2) * VR0 w (VhC h) (VhC g) (hAdd (VhJ h) (VhJ g))) = VE w d s * eri ker (hf w g) (hf w h)
  have A := hB.1 (VhJ h) (Nat.mod_lt _ (by omega)) (VhJ g) (Nat.mod_lt _ (by omega))
  --> A : ∀ k < 3, hT (hAdd (VhJ h) (VhJ g)) k = hT (VhJ h) k + hT (VhJ g) k
  rw [eri_comm wker (rapid_hf _ _) (rapid_hf _ _)]
  --> ⊢ … = VE w d s * eri ker (hf w h) (hf w g)
  refine congrArg _ (Eq.trans (congrArg _ ?_) (eri_herm (t := VkT) (p := Vp w (VhC h)) (q := Vp w (VhC g))
    (fun _ => abs_nonneg _) (p2_pos ..) (p2_pos ..) ..))
  --> ⊢ … = Rsum Vnk (fun k => VkC k * √(piSq / (Vp w (VhC h) * Vp w (VhC g) + VkT k * (Vp w (VhC h) + Vp w (VhC g)))) ^ 3) (fun k => Vp w (VhC h) * Vp w (VhC g) * VkT k / (Vp w (VhC h) * Vp w (VhC g) + VkT k * (Vp w (VhC h) + Vp w (VhC g)))) (fun k => VP w (VhC h) k - VP w (VhC g) k) 0 (hT (VhJ h) 0 + hT (VhJ g) 0) (hT (VhJ h) 1 + hT (VhJ g) 1) (hT (VhJ h) 2 + hT (VhJ g) 2)
  rw [VR0, A 0 (by omega), A 1 (by omega), A 2 (by omega)]
  --> ⊢ VRr (hT (VhJ h) 0 + hT (VhJ g) 0) (hT (VhJ h) 1 + hT (VhJ g) 1) (hT (VhJ h) 2 + hT (VhJ g) 2) 0 w (VhC h) (VhC g) (VP w (VhC h) 0 - VP w (VhC g) 0) (VP w (VhC h) 1 - VP w (VhC g) 1) (VP w (VhC h) 2 - VP w (VhC g) 2) = …
  generalize VhC h = c; generalize VhC g = e
  --> c e : ℕ  ⊢ (long)
  refine Rsum_unique (fun t u v m => VRr t u v m w c e (VP w c 0 - VP w e 0) (VP w c 1 - VP w e 1) (VP w c 2 - VP w e 2))
    (fun t u v m => ?_) ..
  --> t u v m : ℕ  ⊢ (long)
  rw [VRr]
  refine if_congr .rfl rfl (if_congr .rfl rfl (if_congr .rfl rfl ?_))
  --> ⊢ (if m < VrL c e then VF w c e m else VF0 w c e m) = Rsum Vnk (fun k => VkC k * √(piSq / (Vp w c * Vp w e + VkT k * (Vp w c + Vp w e))) ^ 3) (fun k => Vp w c * Vp w e * VkT k / (Vp w c * Vp w e + VkT k * (Vp w c + Vp w e))) (fun k => VP w c k - VP w e k) m 0 0 0
  trans VF0 w c e m
  --> ⊢ (if m < VrL c e then VF w c e m else VF0 w c e m) = VF0 w c e m
  · unfold VF; /-> ⊢ (if m < VrL c e then if m < VrL c e then VF0 w c e m else 0 else VF0 w c e m) = VF0 w c e m -/ split_ifs <;> rfl
  --> ⊢ VF0 w c e m = …
  refine sum_congr rfl fun k _ => ?_
  --> k : ℕ;  x✝ : k ∈ range Vnk  ⊢ (long)
  simp only [D_zero, ← Real.exp_add, sum_range_succ, sum_range_zero]
  congr 2; /-> ⊢ -(Vp w c * Vp w e * VkT k / …) * (0 + (VP w c 0 - VP w e 0) ^ 2 + (VP w c 1 - VP w e 1) ^ 2 + (VP w c 2 - VP w e 2) ^ 2) = -(Vp w c * Vp w e * VkT k / …) * (VP w c 0 - VP w e 0) ^ 2 + -(Vp w c * Vp w e * VkT k / (Vp w c * Vp w e + VkT k * (Vp w c + Vp w e))) * (VP w c 1 - VP w e 1) ^ 2 + -(Vp w c * Vp w e * VkT k / (Vp w c * Vp w e + VkT k * (Vp w c + Vp w e))) * (VP w c 2 - VP w e 2) ^ 2 -/ ring

theorem DD_eq (hB : Base.Facts) (h : EngV.Facts) {a b c d} (ha : a < Vnao) (hb : b < Vnao) (hc : c < Vnao) (hd : d < Vnao) :
    VDD (tri (tri a b) (tri c d)) = G (ao a * ao b) (ao c * ao d) := by
  have bb p q : Rapid (ao p * ao q) := (trial_ao p).rapid.mul_slow (trial_ao q).slow
  have xm x w d h : VXmul x w d h = x * VX0 w d h := by
    simp only [VXmul]; split_ifs with z
    --> z : VxRow ((VxOff d + h) / 16) = d  ⊢ x * VXt w (VxOff d + h) = x * VX0 w d h
    · rw [VXt, z, Nat.add_sub_cancel_left]
    --> z : ¬VxRow ((VxOff d + h) / 16) = d  ⊢ x * VX0 w d h = x * VX0 w d h
    · rfl
  have k {a b c d} (ha : a < Vnao) (hb : b < Vnao) (hc : c < Vnao) (hd : d < Vnao) :
      VDD0 (tri a b) (tri c d) = G (ao c * ao d) (ao a * ao b) := by
    refine sum_congr rfl fun w _ => congrArg _ ?_
    --> w : ℕ;  x✝ : w ∈ range Vnw
    --> ⊢ ∑ s ∈ range (VdN (tri c d)), VXmul (VE w (tri c d) s) w (tri a b) (VdH (tri c d) s) = eri ker (fun x => (ao c * ao d) x * wt w x) fun x => (ao a * ao b) x * wt w x
    have r : Rapid fun x => ao a x * ao b x * wt w x := rapid_wt (bb a b) w
    simp only [xm, X0_eq hB, dens h w ha hb, eri_comm wker r (rapid_hf _ _)]
    --> ⊢ (∑ x ∈ range (VdN (tri c d)), VE w (tri c d) x * eri ker (hf w (VdH (tri c d) x)) fun x => ao a x * ao b x * wt w x) = …
    rw [eri_sum wker _ _ (fun _ => rapid_hf _ _) r, dens h w hc hd]; rfl
  rw [VDD]
  --> ⊢ VDD0 (thi (tri (tri a b) (tri c d))) (tlo (tri (tri a b) (tri c d))) = G (ao a * ao b) (ao c * ao d)
  rcases tri_cases (tri a b) (tri c d) with e | e <;> rw [e.1, e.2]
  --> e : thi (tri (tri a b) (tri c d)) = tri a b ∧ tlo (tri (tri a b) (tri c d)) = tri c d
  --> ⊢ VDD0 (tri a b) (tri c d) = G (ao a * ao b) (ao c * ao d)
  · rw [k ha hb hc hd, bil.comm _ _ (bb _ _) (bb _ _)]
  --> e : thi (tri (tri a b) (tri c d)) = tri c d ∧ tlo (tri (tri a b) (tri c d)) = tri a b
  --> ⊢ VDD0 (tri c d) (tri a b) = G (ao a * ao b) (ao c * ao d)
  · rw [k hc hd ha hb]

theorem mo_eq (h : EngV.Facts) {p} (hp : p < Vnmo) : mo p = fun x => ∑ s ∈ range (Vcl p), VC p s * sp s x :=
  funext fun _ => (sum_subset (range_subset_range.2 (h.2.2.2.1 p hp).1) fun s hs z => by
    --> ⊢ VC p s * sp s x✝ = 0
    rw [((h.2.2.2.1 p hp).2 s (mem_range.1 hs)).resolve_left (mt mem_range.2 z), zero_mul]).symm

theorem mo4_eq (hB : Base.Facts) (h : EngV.Facts) {p q r s} (hp : p < Vnmo) (hq : q < Vnmo) (hr : r < Vnmo) (hs : s < Vnmo) :
    Vmo4 p q r s = G (mo p * mo q) (mo r * mo s) := by
  rw [mo_eq h hp, mo_eq h hq, mo_eq h hr, mo_eq h hs]
  --> ⊢ Vmo4 p q r s = G ((fun x => ∑ s ∈ range (Vcl p), VC p s * sp s x) * fun x => ∑ s ∈ range (Vcl q), VC q s * sp s x) ((fun x => ∑ s ∈ range (Vcl r), VC r s * sp s x) * fun x => ∑ s_1 ∈ range (Vcl s), VC s s_1 * sp s_1 x)
  exact trans4 bil (b := sp) (φ := fun p x => ∑ s ∈ range (Vcl p), VC p s * sp s x) (fun a => (trial_sp a).rapid) Vcl VC (fun _ s => s) (fun _ => rfl) VT5 VM5
    (· < Vnmo) (· < Vnmo) (fun p hp _ z => z.trans_le (h.2.2.2.1 p hp).1)
    (trans4 bil (b := ao) (φ := sp) (fun a => (trial_ao a).rapid) VmoN VmoC VmoI (fun _ => rfl) VDD VT5
      (· < Vnao) (· < Vnmo) h.2.1 (fun _ _ _ _ => DD_eq hB h) VT2 VT4 (fun _ _ => rfl) (fun _ _ => rfl) fun _ => rfl)
    VM2 VM4 (fun _ _ => rfl) (fun _ _ => rfl) (fun _ => rfl) p q r s hp hq hr hs

theorem orbitals (h : EngV.Facts) : Orbitals Vnmo mo := by
  have I {f g : Space → ℝ} (hf : Trial f) (hg : Trial g) : Integrable fun x => f x * g x := by fun_prop
  have s0 a b : ∫ x, ao a x * ao b x = VS0 a b := by
    simp only [ao]
    --> ⊢ ∫ (x : Space), (∑ i ∈ range (VaoN a), VaoC a i * prim a i x) * ∑ i ∈ range (VaoN b), VaoC b i * prim b i x = VS0 a b
    rw [integral_sum_mul_sum _ _ _ _ fun _ _ _ _ => I (trial_prim _ _) (trial_prim _ _)]
    --> ⊢ ∑ i ∈ range (VaoN a), ∑ j ∈ range (VaoN b), (VaoC a i * ∫ (x : Space), prim a i x * prim b j x) * VaoC b j = VS0 a b
    simp only [prim, cart, gto_overlap (add_pos (shA_pos _) (shA_pos _)), VS0, prod_range, pt_apply]
  refine orbitals_of_gramSchmidt (fun _ _ => trial_sp _) VS1 VC0 VW (fun p _ q _ => ?_)
    (fun j _ i _ => by rw [VW]) (fun i p => by rw [VC]) h.2.2.1
  --> p : ℕ;  x✝¹ : p < Vnmo;  q : ℕ;  x✝ : q < Vnmo  ⊢ ∫ (y : Space), sp p y * sp q y = VS1 p q
  simp only [sp]
  --> ⊢ ∫ (y : Space), (∑ s ∈ range (VmoN p), VmoC p s * ao (VmoI p s) y) * ∑ s ∈ range (VmoN q), VmoC q s * ao (VmoI q s) y = VS1 p q
  rw [integral_sum_mul_sum _ _ _ _ fun _ _ _ _ => I (trial_ao _) (trial_ao _)]
  --> ⊢ ∑ i ∈ range (VmoN p), ∑ j ∈ range (VmoN q), (VmoC p i * ∫ (x : Space), ao (VmoI p i) x * ao (VmoI q j) x) * VmoC q j = VS1 p q
  simp only [s0, VS1]

end Sol.EV
end
end

-- Module Harm
def Harm.Facts : Prop :=
  (∀ «x» : ℕ, «x» < (37 : ℕ) → (∀ «s» : ℕ, «s» < (Numerics.«pN» «x») → ((((Numerics.«pE» «x» «s» (0 : ℕ)) + (Numerics.«pE» «x» «s» (1 : ℕ))) + (Numerics.«pE» «x» «s» (2 : ℕ))) = (Numerics.«pL» «x»)))) ∧
  (∀ «l» : ℕ, «l» < (6 : ℕ) → (∀ «m» : ℕ, «m» < (((2 : ℕ) * «l») + (1 : … (the rest restates the numerics in Lean)
section
noncomputable section
namespace Sol
set_option maxHeartbeats 400000
open Finset QM Numerics HermiteGaussian

theorem trial_g1 {p : ℝ} (hp : 0 < p) : Trial fun x : ℝ => Real.exp (-p * x ^ 2) := by
  simpa only [D_zero] using trial_D hp 0

theorem central {p : ℝ} (hp : 0 < p) (n : ℕ) : ∫ x : ℝ, x ^ n * Real.exp (-p * x ^ 2) =
    if n % 2 = 0 then √(Real.pi / p) * dfac (n / 2) * (1 / (2 * p)) ^ (n / 2) else 0 := by
  have I (n : ℕ) : Integrable fun x : ℝ => x ^ n * Real.exp (-p * x ^ 2) :=
    (Trial.tempered_mul (trial_g1 hp) (by fun_prop)).integrable
  have st (n : ℕ) : ∫ x : ℝ, x ^ (n + 1) * Real.exp (-p * x ^ 2) = n / (2 * p) * ∫ x : ℝ, x ^ (n - 1) * Real.exp (-p * x ^ 2) := by
    have := integral_eq_zero_of_hasDerivAt_of_integrable (f := fun x : ℝ => x ^ n * Real.exp (-p * x ^ 2))
      (f' := fun x => n * (x ^ (n - 1) * Real.exp (-p * x ^ 2)) - 2 * p * (x ^ (n + 1) * Real.exp (-p * x ^ 2)))
      (fun x => ((hasDerivAt_pow n x).mul (((hasDerivAt_pow 2 x).const_mul (-p)).exp)).congr_deriv (by simp; /-> x : ℝ  ⊢ ↑n * x ^ (n - 1) * Real.exp (-(p * x ^ 2)) + -(x ^ n * (Real.exp (-(p * x ^ 2)) * (p * (2 * x)))) = ↑n * (x ^ (n - 1) * Real.exp (-(p * x ^ 2))) - 2 * p * (x ^ (n + 1) * Real.exp (-(p * x ^ 2))) -/ ring))
      (((I _).const_mul _).sub ((I _).const_mul _)) (I _)
    --> this : ∫ (x : ℝ), ↑n * (x ^ (n - 1) * Real.exp (-p * x ^ 2)) - 2 * p * (x ^ (n + 1) * Real.exp (-p * x ^ 2)) = 0
    rw [integral_sub ((I _).const_mul _) ((I _).const_mul _), integral_const_mul, integral_const_mul] at this
    --> this : (↑n * ∫ (a : ℝ), a ^ (n - 1) * Real.exp (-p * a ^ 2)) - 2 * p * ∫ (a : ℝ), a ^ (n + 1) * Real.exp (-p * a ^ 2) = 0
    rw [div_mul_eq_mul_div, eq_div_iff (by positivity)]; /-> ⊢ (∫ (x : ℝ), x ^ (n + 1) * Real.exp (-p * x ^ 2)) * (2 * p) = ↑n * … -/ linarith
  induction n using Nat.twoStepInduction with
  --> ⊢ ∫ (x : ℝ), x ^ 0 * Real.exp (-p * x ^ 2) = if 0 % 2 = 0 then √(Real.pi / p) * dfac (0 / 2) * (1 / (2 * p)) ^ (0 / 2) else 0
  | zero => simpa [dfac] using integral_gaussian p
  --> ⊢ ∫ (x : ℝ), x ^ 1 * Real.exp (-p * x ^ 2) = if 1 % 2 = 0 then √(Real.pi / p) * dfac (1 / 2) * (1 / (2 * p)) ^ (1 / 2) else 0
  | one => simpa using st 0
  | more n ih _ =>
    --> ih : ∫ (x : ℝ), x ^ n * Real.exp (-p * x ^ 2) = if n % 2 = 0 then √(Real.pi / p) * dfac (n / 2) * (1 / (2 * p)) ^ (n / 2) else 0
    --> a✝ : ∫ (x : ℝ), x ^ (n + 1) * Real.exp (-p * x ^ 2) = if (n + 1) % 2 = 0 then √(Real.pi / p) * dfac ((n + 1) / 2) * (1 / (2 * p)) ^ ((n + 1) / 2) else 0
    --> ⊢ ∫ (x : ℝ), x ^ (n + 2) * Real.exp (-p * x ^ 2) = if (n + 2) % 2 = 0 then √(Real.pi / p) * dfac ((n + 2) / 2) * (1 / (2 * p)) ^ ((n + 2) / 2) else 0
    rw [st, Nat.add_sub_cancel, ih, Nat.add_mod_right, Nat.add_div_right _ two_pos]
    --> ⊢ (↑(n + 1) / (2 * p) * if n % 2 = 0 then √(Real.pi / p) * dfac (n / 2) * (1 / (2 * p)) ^ (n / 2) else 0) = if n % 2 = 0 then √(Real.pi / p) * dfac (n / 2 + 1) * (1 / (2 * p)) ^ (n / 2 + 1) else 0
    split_ifs with h
    --> h : n % 2 = 0  ⊢ ↑(n + 1) / (2 * p) * (√(Real.pi / p) * dfac (n / 2) * (1 / (2 * p)) ^ (n / 2)) = …
    · obtain ⟨k, rfl⟩ := Nat.dvd_of_mod_eq_zero h
      --> k : ℕ
      --> ih : ∫ (x : ℝ), x ^ (2 * k) * Real.exp (-p * x ^ 2) = if 2 * k % 2 = 0 then √(Real.pi / p) * dfac (2 * k / 2) * (1 / (2 * p)) ^ (2 * k / 2) else 0
      --> a✝ : ∫ (x : ℝ), x ^ (2 * k + 1) * Real.exp (-p * x ^ 2) = if (2 * k + 1) % 2 = 0 then √(Real.pi / p) * dfac ((2 * k + 1) / 2) * (1 / (2 * p)) ^ ((2 * k + 1) / 2) else 0
      --> h : 2 * k % 2 = 0
      --> ⊢ ↑(2 * k + 1) / (2 * p) * (√(Real.pi / p) * dfac (2 * k / 2) * (1 / (2 * p)) ^ (2 * k / 2)) = √(Real.pi / p) * dfac (2 * k / 2 + 1) * (1 / (2 * p)) ^ (2 * k / 2 + 1)
      rw [Nat.mul_div_cancel_left _ two_pos, dfac, dfac, prod_range_succ]; push_cast; /-> ⊢ (2 * ↑k + 1) / (2 * p) * ((√(Real.pi / p) * ∏ i ∈ range k, (2 * ↑i + 1)) * (1 / (2 * p)) ^ k) = √(Real.pi / p) * ((∏ i ∈ range k, (2 * ↑i + 1)) * (2 * ↑k + 1)) * (1 / (2 * p)) ^ (k + 1) -/ ring
    --> h : ¬n % 2 = 0  ⊢ ↑(n + 1) / (2 * p) * 0 = 0
    · simp

theorem shifted {p : ℝ} (hp : 0 < p) (n : ℕ) (A P : ℝ) :
    ∫ x : ℝ, (x - A) ^ n * Real.exp (-p * (x - P) ^ 2) = √(Real.pi / p) * mom n (1 / (2 * p)) (P - A) := by
  have I (n : ℕ) : Integrable fun x : ℝ => x ^ n * Real.exp (-p * x ^ 2) :=
    (Trial.tempered_mul (trial_g1 hp) (by fun_prop)).integrable
  rw [← integral_add_right_eq_self _ P]
  --> ⊢ ∫ (x : ℝ), (x + P - A) ^ n * Real.exp (-p * (x + P - P) ^ 2) ∂volume = …
  have e (x : ℝ) : (x + P - A) ^ n * Real.exp (-p * (x + P - P) ^ 2) =
      ∑ k ∈ range (n + 1), (P - A) ^ (n - k) * n.choose k * (x ^ k * Real.exp (-p * x ^ 2)) := by
    rw [add_sub_cancel_right, add_sub_assoc, add_pow, sum_mul]; /-> ⊢ ∑ i ∈ range (n + 1), x ^ i * (P - A) ^ (n - i) * ↑(n.choose i) * Real.exp (-p * x ^ 2) = … -/ exact sum_congr rfl fun _ _ => by ring
  simp only [e]
  --> ⊢ ∫ (x : ℝ), ∑ k ∈ range (n + 1), (P - A) ^ (n - k) * ↑(n.choose k) * (x ^ k * Real.exp (-p * x ^ 2)) ∂volume = …
  rw [integral_finsetSum _ fun _ _ => (I _).const_mul _]
  --> ⊢ ∑ i ∈ range (n + 1), ∫ (a : ℝ), (P - A) ^ (n - i) * ↑(n.choose i) * (a ^ i * Real.exp (-p * a ^ 2)) = …
  simp only [integral_const_mul, central hp, mul_ite, mul_zero, ← sum_filter, mom, mul_sum]
  --> ⊢ ∑ a ∈ range (n + 1) with a % 2 = 0, (P - A) ^ (n - a) * ↑(n.choose a) * (√(Real.pi / p) * dfac (a / 2) * (1 / (2 * p)) ^ (a / 2)) = ∑ i ∈ range (n / 2 + 1), √(Real.pi / p) * (mco n i * (1 / (2 * p)) ^ i * (P - A) ^ (n - 2 * i))
  symm
  --> ⊢ … = ∑ a ∈ range (n + 1) with a % 2 = 0, (P - A) ^ (n - a) * ↑(n.choose a) * (√(Real.pi / p) * dfac (a / 2) * (1 / (2 * p)) ^ (a / 2))
  refine sum_nbij' (2 * ·) (· / 2) ?_ ?_ ?_ ?_ fun k _ => ?_
  --> ⊢ ∀ a ∈ range (n / 2 + 1), 2 * a ∈ {a ∈ range (n + 1) | a % 2 = 0}
  iterate 4 (intro a; simp only [mem_filter, mem_range]; omega)
  --> k : ℕ;  x✝ : k ∈ range (n / 2 + 1)
  --> ⊢ √(Real.pi / p) * (mco n k * (1 / (2 * p)) ^ k * (P - A) ^ (n - 2 * k)) = (P - A) ^ (n - 2 * k) * ↑(n.choose (2 * k)) * (√(Real.pi / p) * dfac (2 * k / 2) * (1 / (2 * p)) ^ (2 * k / 2))
  rw [Nat.mul_div_cancel_left _ two_pos, mco]; /-> ⊢ √(Real.pi / p) * (↑(n.choose (2 * k)) * dfac k * (1 / (2 * p)) ^ k * (P - A) ^ (n - 2 * k)) = … * (√(Real.pi / p) * dfac k * (1 / (2 * p)) ^ k) -/ ring

def chi (a : ℝ) (A : ℕ → ℝ) (x : ℕ) (y : Space) : ℝ := ∑ s ∈ range (pN x), pC x s * cart a A (pE x s) y
theorem trial_cart {a} (h : 0 < a) (A l) : Trial (cart a A l) := trial_gto h
theorem trial_chi {a} (h : 0 < a) (A x) : Trial (chi a A x) := by have := trial_cart h A; unfold chi; /-> this : ∀ (l : ℕ → ℕ), Trial (cart a A l)  ⊢ Trial fun y => ∑ s ∈ range (pN x), pC x s * cart a A (pE x s) y -/ fun_prop
theorem bA_gt (s) : 0.02 < bA s := lt_add_of_pos_right _ (Real.exp_pos _)
theorem bA_pos (s) : 0 < bA s := by linarith [bA_gt s]
theorem cart_ga (a A l) (x : Space) : cart a A l x = (x 0 - A 0) ^ l 0 * (x 1 - A 1) ^ l 1 * (x 2 - A 2) ^ l 2 * ga a (pt A) x := by
  rw [cart, gto, Fin.prod_univ_three]; /-> ⊢ (x.ofLp 0 - (pt A).ofLp 0) ^ l ↑0 * (x.ofLp 1 - (pt A).ofLp 1) ^ l ↑1 * (x.ofLp 2 - (pt A).ofLp 2) ^ l ↑2 * Real.exp (-a * ‖x - pt A‖ ^ 2) = … -/ rfl
theorem integral3 (f g h : ℝ → ℝ) : ∫ x : Space, f (x 0) * g (x 1) * h (x 2) = (∫ x, f x) * (∫ x, g x) * ∫ x, h x := by
  simpa [Fin.prod_univ_three] using integral_prod_coord ![f, g, h]

theorem pull (s K : Finset ℕ) (c r : ℕ → ℝ) (F : ℕ → ℕ → ℝ) :
    ∑ i ∈ s, c i * ∑ k ∈ K, F i k * r k = ∑ k ∈ K, (∑ i ∈ s, c i * F i k) * r k := by
  simp only [mul_sum, sum_mul, mul_assoc]; exact sum_comm
theorem pull' (s K : Finset ℕ) (c r : ℕ → ℝ) (F : ℕ → ℕ → ℝ) :
    ∑ i ∈ s, c i * ∑ k ∈ K, r k * F i k = ∑ k ∈ K, r k * ∑ i ∈ s, c i * F i k := by
  simp only [mul_comm (r _)]; exact pull ..
theorem pullc {s K : Finset ℕ} {c r X : ℕ → ℝ} {F : ℕ → ℕ → ℝ} (h : ∀ i ∈ s, X i = ∑ k ∈ K, F i k * r k) :
    ∑ i ∈ s, c i * X i = ∑ k ∈ K, (∑ i ∈ s, c i * F i k) * r k := by
  rw [← pull]; /-> ⊢ ∑ i ∈ s, c i * X i = ∑ i ∈ s, c i * ∑ k ∈ K, F i k * r k -/ exact sum_congr rfl fun i hi => by rw [h i hi]
theorem pullc' {s K : Finset ℕ} {c r X : ℕ → ℝ} {F : ℕ → ℕ → ℝ} (h : ∀ i ∈ s, X i = ∑ k ∈ K, r k * F i k) :
    ∑ i ∈ s, c i * X i = ∑ k ∈ K, r k * ∑ i ∈ s, c i * F i k := by
  rw [← pull']; /-> ⊢ ∑ i ∈ s, c i * X i = ∑ i ∈ s, c i * ∑ k ∈ K, r k * F i k -/ exact sum_congr rfl fun i hi => by rw [h i hi]

end Sol
end
end

-- Module Wick
def Wick.Facts : Prop :=
  (∀ «J» : ℕ, «J» < (17 : ℕ) → (∀ «M» : ℕ, «M» < (((2 : ℕ) * («J» / (2 : ℕ))) + (1 : ℕ)) → (∀ «a» : ℕ, «a» < (5 : ℕ) → (∀ «b» : ℕ, «b» < (5 : ℕ) → (∀ «c» : ℕ, «c» < (5 : ℕ) → (∀ «d» : ℕ, «d» < (5 : ℕ) → (∀ «k» : ℕ, «k» < (((«b» + «d») / (2 : ℕ)) + (1 : ℕ)) → (((Numerics.«cgOk» «J» «a» «b») = (0 : ℕ)) ∨ (((((«a» + «c») + («b» + «d»)) % (2 : ℕ)) = (1 : ℕ)) ∨ ((Numerics.«wkErr» «J» «M» «a» «b» «c» «d» «k») ≤ Numerics.«wkEps»)))))))))) ∧
  True
section
noncomputable section
namespace Sol
set_option maxHeartbeats 400000
open Finset QM Numerics HermiteGaussian Gaussian

theorem wick1 {p q t : ℝ} (hp : 0 < p) (hq : 0 < q) (ht : 0 ≤ t) (A : ℝ) (i j : ℕ) :
    ∫ x, ∫ y, line p A i x * line q A j y * Real.exp (-t * (x - y) ^ 2) = if (i + j) % 2 = 0 then
      ∑ k ∈ range (j / 2 + 1), wk1 i j k * (√(Real.pi / (q + t)) * (1 / (2 * (q + t))) ^ k * (t / (q + t)) ^ (j - 2 * k) *
        (√(Real.pi / (p + q * t / (q + t))) * (1 / (2 * (p + q * t / (q + t)))) ^ ((i + j) / 2 - k))) else 0 := by
  have h1 : 0 < q + t := by positivity
  have h2 : 0 < p + q * t / (q + t) := by positivity
  have e (x y : ℝ) : line p A i x * line q A j y * Real.exp (-t * (x - y) ^ 2) = line (p + q * t / (q + t)) A i x *
      ((y - A) ^ j * Real.exp (-(q + t) * (y - (t / (q + t) * (x - A) + A)) ^ 2)) := by
    have : Real.exp (-p * (x - A) ^ 2) * Real.exp (-q * (y - A) ^ 2) * Real.exp (-t * (x - y) ^ 2) =
        Real.exp (-(p + q * t / (q + t)) * (x - A) ^ 2) * Real.exp (-(q + t) * (y - (t / (q + t) * (x - A) + A)) ^ 2) := by
      simp only [← Real.exp_add]; congr 1; field_simp; /-> ⊢ (-(p * (x - A) ^ 2) + -(q * (y - A) ^ 2) + -(t * (x - y) ^ 2)) * (q + t) = -((x - A) ^ 2 * (p * (q + t) + q * t)) + -(y * (q + t) - ((x - A) * t + A * (q + t))) ^ 2 -/ ring
    unfold line; /-> ⊢ (x - A) ^ i * Real.exp (-p * (x - A) ^ 2) * ((y - A) ^ j * Real.exp (-q * (y - A) ^ 2)) * Real.exp (-t * (x - y) ^ 2) = (x - A) ^ i * Real.exp (-(p + q * t / (q + t)) * (x - A) ^ 2) * … -/ linear_combination (x - A) ^ i * (y - A) ^ j * this
  simp only [e, integral_const_mul, shifted h1]
  --> ⊢ ∫ (x : ℝ), line (p + q * t / (q + t)) A i x * (√(Real.pi / (q + t)) * mom j (1 / (2 * (q + t))) (t / (q + t) * (x - A) + A - A)) = …
  generalize p + q * t / (q + t) = p' at *
  --> p' : ℝ;  h2 : 0 < p';  e : ∀ (x y : ℝ), … = line p' A i x * …
  --> ⊢ ∫ (x : ℝ), line p' A i x * … = if (i + j) % 2 = 0 then ∑ k ∈ range (j / 2 + 1), wk1 i j k * (… * (√(Real.pi / p') * (1 / (2 * p')) ^ ((i + j) / 2 - k))) else 0
  generalize t / (q + t) = θ
  --> θ : ℝ
  --> ⊢ ∫ (x : ℝ), line p' A i x * (√(Real.pi / (q + t)) * mom j (1 / (2 * (q + t))) (θ * (x - A) + A - A)) = if (i + j) % 2 = 0 then ∑ k ∈ range (j / 2 + 1), wk1 i j k * (… * θ ^ (j - 2 * k) * …) else 0
  generalize 1 / (2 * (q + t)) = h
  --> h : ℝ
  --> ⊢ ∫ (x : ℝ), line p' A i x * (√(Real.pi / (q + t)) * mom j h (θ * (x - A) + A - A)) = if (i + j) % 2 = 0 then ∑ k ∈ range (j / 2 + 1), wk1 i j k * (√(Real.pi / (q + t)) * h ^ k * θ ^ (j - 2 * k) * …) else 0
  generalize √(Real.pi / (q + t)) = s
  --> s : ℝ
  --> ⊢ ∫ (x : ℝ), line p' A i x * (s * mom j h (θ * (x - A) + A - A)) = if (i + j) % 2 = 0 then ∑ k ∈ range (j / 2 + 1), wk1 i j k * (s * h ^ k * θ ^ (j - 2 * k) * …) else 0
  rw [← integral_add_right_eq_self _ A]
  --> ⊢ ∫ (x : ℝ), line p' A i (x + A) * (s * mom j h (θ * (x + A - A) + A - A)) ∂volume = …
  have e (x : ℝ) : x ^ i * Real.exp (-p' * x ^ 2) * (s * mom j h (θ * x)) = ∑ k ∈ range (j / 2 + 1),
      s * mco j k * h ^ k * θ ^ (j - 2 * k) * (x ^ (i + (j - 2 * k)) * Real.exp (-p' * x ^ 2)) := by
    simp only [mom, mul_sum]; /-> ⊢ ∑ i_1 ∈ range (j / 2 + 1), x ^ i * Real.exp (-p' * x ^ 2) * (s * (mco j i_1 * h ^ i_1 * (θ * x) ^ (j - 2 * i_1))) = … -/ exact sum_congr rfl fun _ _ => by ring
  simp only [line, add_sub_cancel_right, e]
  --> ⊢ ∫ (x : ℝ), ∑ k ∈ range (j / 2 + 1), s * mco j k * h ^ k * θ ^ (j - 2 * k) * (x ^ (i + (j - 2 * k)) * Real.exp (-p' * x ^ 2)) ∂volume = …
  rw [integral_finsetSum _ fun _ _ => (Trial.tempered_mul (trial_g1 h2) (by fun_prop)).integrable.const_mul _]
  --> ⊢ ∑ i_1 ∈ range (j / 2 + 1), ∫ (a : ℝ), s * mco j i_1 * h ^ i_1 * θ ^ (j - 2 * i_1) * (a ^ (i + (j - 2 * i_1)) * Real.exp (-p' * a ^ 2)) = …
  simp only [integral_const_mul, central h2]
  --> ⊢ (∑ x ∈ range (j / 2 + 1), s * mco j x * h ^ x * θ ^ (j - 2 * x) * if (i + (j - 2 * x)) % 2 = 0 then √(Real.pi / p') * dfac ((i + (j - 2 * x)) / 2) * (1 / (2 * p')) ^ ((i + (j - 2 * x)) / 2) else 0) = …
  split_ifs with z
  --> z : (i + j) % 2 = 0
  --> ⊢ (∑ x ∈ range (j / 2 + 1), s * mco j x * h ^ x * θ ^ (j - 2 * x) * if (i + (j - 2 * x)) % 2 = 0 then √(Real.pi / p') * dfac ((i + (j - 2 * x)) / 2) * (1 / (2 * p')) ^ ((i + (j - 2 * x)) / 2) else 0) = ∑ k ∈ range (j / 2 + 1), wk1 i j k * (s * h ^ k * θ ^ (j - 2 * k) * (√(Real.pi / p') * (1 / (2 * p')) ^ ((i + j) / 2 - k)))
  · refine sum_congr rfl fun k hk => ?_
    --> k : ℕ;  hk : k ∈ range (j / 2 + 1)
    --> ⊢ (s * mco j k * h ^ k * θ ^ (j - 2 * k) * if (i + (j - 2 * k)) % 2 = 0 then √(Real.pi / p') * dfac ((i + (j - 2 * k)) / 2) * (1 / (2 * p')) ^ ((i + (j - 2 * k)) / 2) else 0) = …
    rw [mem_range] at hk
    --> hk : k < j / 2 + 1
    rw [if_pos (by omega), show (i + (j - 2 * k)) / 2 = (i + j) / 2 - k by omega, wk1]; /-> ⊢ … * (√(Real.pi / p') * dfac ((i + j) / 2 - k) * (1 / (2 * p')) ^ ((i + j) / 2 - k)) = mco j k * dfac ((i + j) / 2 - k) * … -/ ring
  --> z : ¬(i + j) % 2 = 0
  --> ⊢ (∑ x ∈ range (j / 2 + 1), s * mco j x * h ^ x * θ ^ (j - 2 * x) * if (i + (j - 2 * x)) % 2 = 0 then √(Real.pi / p') * dfac ((i + (j - 2 * x)) / 2) * (1 / (2 * p')) ^ ((i + (j - 2 * x)) / 2) else 0) = 0
  · refine sum_eq_zero fun k hk => ?_
    --> k : ℕ;  hk : k ∈ range (j / 2 + 1)
    --> ⊢ (s * mco j k * h ^ k * θ ^ (j - 2 * k) * if (i + (j - 2 * k)) % 2 = 0 then √(Real.pi / p') * dfac ((i + (j - 2 * k)) / 2) * (1 / (2 * p')) ^ ((i + (j - 2 * k)) / 2) else 0) = 0
    rw [mem_range] at hk
    --> hk : k < j / 2 + 1
    rw [if_neg (by omega), mul_zero]

def rad (p q t : ℝ) (n m k : ℕ) : ℝ := if (n + m) % 2 = 0 then wkQ q t m k * wkP (p + q * t / (q + t)) ((n + m) / 2 - k) else 0

theorem wick3 {p q t : ℝ} (hp : 0 < p) (hq : 0 < q) (ht : 0 ≤ t) (A : ℕ → ℝ) (e f : ℕ → ℕ) {n m}
    (hn : e 0 + e 1 + e 2 = n) (hm : f 0 + f 1 + f 2 = m) :
    eri (fun r => Real.exp (-t * r ^ 2)) (cart p A e) (cart q A f) =
      ∑ k ∈ range (m / 2 + 1), wk3 k (e 0) (e 1) (e 2) (f 0) (f 1) (f 2) * rad p q t n m k := by
  let F (k : ℕ) (x y : ℝ) := line p (A k) (e k) x * line q (A k) (f k) y * Real.exp (-t * (x - y) ^ 2)
  have e1 (x y : Space) : cart p A e x * cart q A f y * Real.exp (-t * ‖x - y‖ ^ 2) =
      F 0 (x 0) (y 0) * F 1 (x 1) (y 1) * F 2 (x 2) (y 2) := by
    simp only [cart_eq, exp_norm_sq, Fin.prod_univ_three, F, PiLp.sub_apply]; ring
  simp only [eri, e1, integral3]
  --> ⊢ ∫ (x : Space), ((∫ (x_1 : ℝ), F 0 (x.ofLp 0) x_1) * ∫ (x_1 : ℝ), F 1 (x.ofLp 1) x_1) * ∫ (x_1 : ℝ), F 2 (x.ofLp 2) x_1 = …
  rw [integral3 (fun x => ∫ y, F 0 x y) (fun x => ∫ y, F 1 x y) fun x => ∫ y, F 2 x y]
  --> ⊢ ((∫ (x : ℝ) (y : ℝ), F 0 x y) * ∫ (x : ℝ) (y : ℝ), F 1 x y) * ∫ (x : ℝ) (y : ℝ), F 2 x y = …
  simp only [F, wick1 hp hq ht, wk3]
  by_cases z : (e 0 + f 0) % 2 = 0 ∧ (e 1 + f 1) % 2 = 0 ∧ (e 2 + f 2) % 2 = 0
  swap
  --> z : ¬((e 0 + f 0) % 2 = 0 ∧ (e 1 + f 1) % 2 = 0 ∧ (e 2 + f 2) % 2 = 0)  ⊢ (long)
  · simp only [if_neg z, zero_mul, sum_const_zero]
    split_ifs <;> first | (exfalso; omega) | simp only [zero_mul, mul_zero]
  --> z : (e 0 + f 0) % 2 = 0 ∧ (e 1 + f 1) % 2 = 0 ∧ (e 2 + f 2) % 2 = 0  ⊢ (long)
  simp only [if_pos z, if_pos z.1, if_pos z.2.1, if_pos z.2.2, rad, if_pos (show (n + m) % 2 = 0 by omega)]
  rw [sum_mul_sum]
  simp only [sum_mul]
  rw [in3 (A := range (m / 2 + 1)), sw34]
  refine sum_congr rfl fun a ha => sum_congr rfl fun b hb => ?_
  --> a : ℕ;  ha : a ∈ range (f 0 / 2 + 1);  b : ℕ;  hb : b ∈ range (f 1 / 2 + 1)  ⊢ (long)
  rw [mul_sum]
  refine sum_congr rfl fun c hc => ?_
  --> c : ℕ;  hc : c ∈ range (f 2 / 2 + 1)  ⊢ (long)
  rw [mem_range] at *
  --> ha : a < f 0 / 2 + 1;  hb : b < f 1 / 2 + 1;  hc : c < f 2 / 2 + 1  ⊢ (long)
  simp only [ite_mul, zero_mul]
  rw [sum_ite_eq, if_pos (mem_range.2 (by omega)), wkQ, wkP,
    show m - 2 * (a + b + c) = (f 0 - 2 * a) + (f 1 - 2 * b) + (f 2 - 2 * c) by omega,
    show (n + m) / 2 - (a + b + c) = ((e 0 + f 0) / 2 - a) + ((e 1 + f 1) / 2 - b) + ((e 2 + f 2) / 2 - c) by omega]
  generalize 1 / (2 * (p + q * t / (q + t))) = g
  --> g : ℝ  ⊢ (long)
  generalize √(Real.pi / (p + q * t / (q + t))) = s
  --> s : ℝ  ⊢ (long)
  generalize t / (q + t) = θ
  --> θ : ℝ  ⊢ (long)
  generalize 1 / (2 * (q + t)) = h
  --> h : ℝ  ⊢ (long)
  ring

theorem bil_eri {K : ℝ → ℝ} (hK : Weight fun x : Space => K ‖x‖) : Bil (eri K) :=
  ⟨fun _ _ => eri_comm hK, fun s c _ _ => eri_sum hK s c⟩

theorem Bil.four {G} (h : Bil G) (s1 s2 s3 s4 : Finset ℕ) (c1 c2 c3 c4 : ℕ → ℝ) {u v : ℕ → ℕ → Space → ℝ}
    (hu : ∀ i j, Rapid (u i j)) (hv : ∀ i j, Rapid (v i j)) :
    G (fun x => ∑ i ∈ s1, c1 i * ∑ j ∈ s2, c2 j * u i j x) (fun x => ∑ i ∈ s3, c3 i * ∑ j ∈ s4, c4 j * v i j x) =
      ∑ i ∈ s1, c1 i * ∑ j ∈ s2, c2 j * ∑ k ∈ s3, c3 k * ∑ l ∈ s4, c4 l * G (u i j) (v k l) := by
  have k (s1 s2 : Finset ℕ) (c1 c2 : ℕ → ℝ) {u : ℕ → ℕ → Space → ℝ} (hu : ∀ i j, Rapid (u i j)) {g} (hg : Rapid g) :
      G (fun x => ∑ i ∈ s1, c1 i * ∑ j ∈ s2, c2 j * u i j x) g = ∑ i ∈ s1, c1 i * ∑ j ∈ s2, c2 j * G g (u i j) := by
    simp only [h.comm _ _ hg (hu _ _), fun i => h.sum s2 c2 _ _ (hu i) hg]
    --> ⊢ … = ∑ x ∈ s1, c1 x * G (fun x_1 => ∑ i ∈ s2, c2 i * u x i x_1) g
    exact (h.sum _ _ _ _ (fun _ => by fun_prop) hg).symm
  rw [k _ _ _ _ hu (by fun_prop)]
  --> ⊢ ∑ i ∈ s1, c1 i * ∑ j ∈ s2, c2 j * G (fun x => …) (u i j) = …
  simp only [k _ _ _ _ hv (hu _ _)]

theorem eri_gsum {n c t} (ht : ∀ k, 0 ≤ t k) {f g} (hf : Rapid f) (hg : Rapid g) :
    eri (gsum n c t) f g = ∑ k ∈ range n, c k * eri (fun r => Real.exp (-t k * r ^ 2)) f g := by
  have w k := eri_config (K := fun r => Real.exp (-t k * r ^ 2))
    (by have := (slow_ga (ht k) 0).weight; unfold ga at this; simpa using this) hf hg
  --> w : ∀ (k : ℕ), Integrable (fun x => Real.exp (-t k * ‖x 0 - x 1‖ ^ 2) * (f (x 0) * g (x 1))) volume ∧ ∫ (x : Config 2), Real.exp (-t k * ‖x 0 - x 1‖ ^ 2) * (f (x 0) * g (x 1)) = eri (fun r => Real.exp (-t k * r ^ 2)) f g
  rw [← (eri_config (weight_gsum ht) hf hg).2]
  --> ⊢ ∫ (x : Config 2), gsum n c t ‖x 0 - x 1‖ * (f (x 0) * g (x 1)) = …
  simp only [gsum, sum_mul, mul_assoc (c _)]
  --> ⊢ ∫ (x : Config 2), ∑ x_1 ∈ range n, c x_1 * (Real.exp (-t x_1 * ‖x 0 - x 1‖ ^ 2) * (f (x 0) * g (x 1))) = …
  rw [integral_finsetSum _ fun k _ => (w k).1.const_mul _]
  --> ⊢ ∑ i ∈ range n, ∫ (a : Config 2), c i * (Real.exp (-t i * ‖a 0 - a 1‖ ^ 2) * (f (a 0) * g (a 1))) = …
  simp only [integral_const_mul, fun k => (w k).2]

def chi2 (p : ℝ) (A : ℕ → ℝ) (x z : ℕ) (y : Space) : ℝ :=
  ∑ s ∈ range (pN x), pC x s * ∑ r ∈ range (pN z), pC z r * cart p A (fun k => pE x s k + pE z r k) y
theorem rapid_chi2 {p} (h : 0 < p) (A x z) : Rapid (chi2 p A x z) := by
  have := fun l => (trial_cart h A l).rapid; unfold chi2; /-> this : ∀ (l : ℕ → ℕ), Rapid (cart p A l)  ⊢ Rapid fun y => ∑ s ∈ range (pN x), pC x s * ∑ r ∈ range (pN z), pC z r * cart p A (fun k => pE x s k + pE z r k) y -/ fun_prop
theorem chi_mul (a b c A x z y) : chi a A x y * chi b A z y * ga c (pt A) y = chi2 (a + b + c) A x z y := by
  have : ga (a + b + c) (pt A) y = ga a (pt A) y * ga b (pt A) y * ga c (pt A) y := by
    simp only [ga, ← Real.exp_add]; congr 1; /-> ⊢ -(a + b + c) * ‖y - pt A‖ ^ 2 = -a * ‖y - pt A‖ ^ 2 + -b * ‖y - pt A‖ ^ 2 + -c * ‖y - pt A‖ ^ 2 -/ ring
  rw [chi, chi, sum_mul_sum]
  --> ⊢ (∑ i ∈ range (pN x), ∑ j ∈ range (pN z), pC x i * cart a A (pE x i) y * (pC z j * cart b A (pE z j) y)) * ga c (pt A) y = chi2 (a + b + c) A x z y
  simp only [chi2, sum_mul, mul_sum, cart_ga, this]
  exact sum_congr rfl fun _ _ => sum_congr rfl fun _ _ => by ring

theorem wickH (hH : Harm.Facts) {n c t} (ht : ∀ k, 0 ≤ t k) {p q : ℝ} (hp : 0 < p) (hq : 0 < q) (A : ℕ → ℝ)
    {l1 l2 l3 l4 m1 m2 m3 m4} (h1 : l1 < 5 ∧ m1 ∈ mr l1) (h2 : l2 < 5 ∧ m2 ∈ mr l2) (h3 : l3 < 5 ∧ m3 ∈ mr l3)
    (h4 : l4 < 5 ∧ m4 ∈ mr l4) : eri (gsum n c t) (chi2 p A (xid l1 m1) (xid l3 m3)) (chi2 q A (xid l2 m2) (xid l4 m4)) =
      ∑ k ∈ range ((l2 + l4) / 2 + 1), wkA k (xid l3 m3) (xid l4 m4) (xid l1 m1) (xid l2 m2) *
        ∑ j ∈ range n, c j * rad p q (t j) (l1 + l3) (l2 + l4) k := by
  have deg {l m} (h : l < 5 ∧ m ∈ mr l) {s} (hs : s ∈ range (pN (xid l m))) :
      pE (xid l m) s 0 + pE (xid l m) s 1 + pE (xid l m) s 2 = l := by
    rw [hH.1 _ _ _ (mem_range.1 hs), hH.2.1 _ (h.1.trans (by omega)) _ (mem_range.1 h.2)]
    --> ⊢ xid l m < 37
    unfold xid; /-> ⊢ (if m ≤ 2 * l then l * l + m else 36) < 37 -/ split_ifs <;> nlinarith [h.1]
  have eH x y k a b c : wkH x y k a b c = wkH0 x y k a b c := by
    simp only [wkH]; split_ifs with z
    --> z : hT (hPos a b c) 0 = a ∧ hT (hPos a b c) 1 = b ∧ hT (hPos a b c) 2 = c
    --> ⊢ wkHt x y k (hPos a b c) = wkH0 x y k a b c
    · rw [wkHt, z.1, z.2.1, z.2.2]
    --> z : ¬(hT (hPos a b c) 0 = a ∧ hT (hPos a b c) 1 = b ∧ hT (hPos a b c) 2 = c)
    --> ⊢ wkH0 x y k a b c = wkH0 x y k a b c
    · rfl
  unfold chi2
  --> ⊢ (eri (gsum n c t) (fun y => ∑ s ∈ range (pN (xid l1 m1)), pC (xid l1 m1) s * ∑ r ∈ range (pN (xid l3 m3)), pC (xid l3 m3) r * cart p A (fun k => pE (xid l1 m1) s k + pE (xid l3 m3) r k) y) fun y => ∑ s ∈ range (pN (xid l2 m2)), pC (xid l2 m2) s * ∑ r ∈ range (pN (xid l4 m4)), pC (xid l4 m4) r * cart q A (fun k => pE (xid l2 m2) s k + pE (xid l4 m4) r k) y) = …
  rw [(bil_eri (weight_gsum ht)).four _ _ _ _ _ _ _ _ (fun _ _ => (trial_cart hp _ _).rapid) fun _ _ => (trial_cart hq _ _).rapid]
  --> ⊢ ∑ i ∈ range (pN (xid l1 m1)), pC (xid l1 m1) i * ∑ j ∈ range (pN (xid l3 m3)), pC (xid l3 m3) j * ∑ k ∈ range (pN (xid l2 m2)), pC (xid l2 m2) k * ∑ l ∈ range (pN (xid l4 m4)), pC (xid l4 m4) l * eri (gsum n c t) (cart p A fun k => pE (xid l1 m1) i k + pE (xid l3 m3) j k) (cart q A fun k_1 => pE (xid l2 m2) k k_1 + pE (xid l4 m4) l k_1) = …
  simp only [wkA, eH, wkH0]
  refine pullc fun s1 z1 => pullc fun s3 z3 => pullc fun s2 z2 => pullc fun s4 z4 => ?_
  --> s1 : ℕ;  z1 : s1 ∈ range (pN (xid l1 m1));  s3 : ℕ;  z3 : s3 ∈ range (pN (xid l3 m3));  s2 : ℕ
  --> z2 : s2 ∈ range (pN (xid l2 m2));  s4 : ℕ;  z4 : s4 ∈ range (pN (xid l4 m4))  ⊢ (long)
  rw [eri_gsum ht (trial_cart hp _ _).rapid (trial_cart hq _ _).rapid]
  have := deg h1 z1; have := deg h2 z2; have := deg h3 z3; have := deg h4 z4
  --> this✝² : pE (xid l1 m1) s1 0 + pE (xid l1 m1) s1 1 + pE (xid l1 m1) s1 2 = l1
  --> this✝¹ : pE (xid l2 m2) s2 0 + pE (xid l2 m2) s2 1 + pE (xid l2 m2) s2 2 = l2
  --> this✝ : pE (xid l3 m3) s3 0 + pE (xid l3 m3) s3 1 + pE (xid l3 m3) s3 2 = l3
  --> this : pE (xid l4 m4) s4 0 + pE (xid l4 m4) s4 1 + pE (xid l4 m4) s4 2 = l4  ⊢ (long)
  exact pullc' fun j _ => wick3 hp hq (ht j) A _ _ (by omega) (by omega)

theorem near_of (h : Wick.Facts) {n} {l : ℕ → ℕ} (hl : ∀ a, l a < 5) (Rad : ℕ → R4) (R : T4)
    (h0 : ∀ k a b c d, (l a + l c + (l b + l d)) % 2 = 1 → Rad k a b c d = 0)
    (hb : ∀ a < n, ∀ b < n, ∀ c < n, ∀ d < n, (∑ k ∈ range ((l b + l d) / 2 + 1), |Rad k a b c d|) * wkEps ≤ 0.000000000001)
    (hR : ∀ a b c d, ∀ i ∈ mr (l a), ∀ j ∈ mr (l b), ∀ u ∈ mr (l c), ∀ v ∈ mr (l d), R (a, i) (b, j) (c, u) (d, v) =
      ∑ k ∈ range ((l b + l d) / 2 + 1), wkA k (xid (l c) u) (xid (l d) v) (xid (l a) i) (xid (l b) j) * Rad k a b c d) :
    Near (ang 17 5) n l (fun J a b c d => ∑ k ∈ range ((l b + l d) / 2 + 1), wkK J (l a) (l b) (l c) (l d) k * Rad k a b c d) R := by
  intro J hJ M hM K hK N hN a ha b hb' c hc d hd
  --> J : ℕ;  hJ : J < (ang 17 5).nJ;  M : ℕ;  hM : M ∈ mr (J / 2);  K : ℕ;  hK : K < (ang 17 5).nJ;  N : ℕ
  --> hN : N ∈ mr (K / 2);  a : ℕ;  ha : a < n;  b : ℕ;  hb' : b < n;  c : ℕ;  hc : c < n;  d : ℕ
  --> hd : d < n
  --> ⊢ |((ang 17 5).hat l J M a b fun p q => (ang 17 5).hat l K N c d (R p q)) - if J = K ∧ M = N then … J a b c d else 0| ≤ 1e-12
  let V k := ∑ u ∈ mr (l c), ∑ v ∈ mr (l d), cg K N (l c) (l d) u v * wkU J M (l a) (l b) k (xid (l c) u) (xid (l d) v)
  have e : (ang 17 5).hat l J M a b (fun p q => (ang 17 5).hat l K N c d (R p q)) =
      ∑ k ∈ range ((l b + l d) / 2 + 1), V k * Rad k a b c d := by
    simp only [Ang.hat, V, wkU, cg_skip, mul_sum, sum_mul, ang]
    rw [in5 (I := range ((l b + l d) / 2 + 1)), sw23, sw34, sum_comm, sw23]
    refine sum_congr rfl fun u hu => sum_congr rfl fun v hv => sum_congr rfl fun i hi => sum_congr rfl fun j hj => ?_
    --> u : ℕ;  hu : u ∈ mr (l c);  v : ℕ;  hv : v ∈ mr (l d);  i : ℕ;  hi : i ∈ range (2 * l a + 1);  j : ℕ
    --> hj : j ∈ range (2 * l b + 1)
    --> ⊢ cg J M (l a) (l b) i j * (cg K N (l c) (l d) u v * R (a, i) (b, j) (c, u) (d, v)) = ∑ i_1 ∈ range ((l b + l d) / 2 + 1), cg K N (l c) (l d) u v * (cg J M (l a) (l b) i j * wkA i_1 (xid (l c) u) (xid (l d) v) (xid (l a) i) (xid (l b) j)) * Rad i_1 a b c d
    rw [hR a b c d i hi j hj u hu v hv, mul_sum, mul_sum]
    --> ⊢ ∑ i_1 ∈ range ((l b + l d) / 2 + 1), cg J M (l a) (l b) i j * (cg K N (l c) (l d) u v * (… * Rad i_1 a b c d)) = ∑ i_1 ∈ range ((l b + l d) / 2 + 1), cg K N (l c) (l d) u v * (cg J M (l a) (l b) i j * wkA i_1 (xid (l c) u) (xid (l d) v) (xid (l a) i) (xid (l b) j)) * Rad i_1 a b c d
    exact sum_congr rfl fun _ _ => by ring
  rw [e, ← sum_const_zero (s := range ((l b + l d) / 2 + 1)), ← sum_ite_irrel, ← sum_sub_distrib]
  --> ⊢ |∑ x ∈ range ((l b + l d) / 2 + 1), (V x * Rad x a b c d - if J = K ∧ M = N then wkK J (l a) (l b) (l c) (l d) x * Rad x a b c d else 0)| ≤ 1e-12
  refine (abs_sum_le_sum_abs _ _).trans (le_trans ?_ ((hb a ha b hb' c hc d hd).trans (by norm_num)))
  --> ⊢ ∑ i ∈ range ((l b + l d) / 2 + 1), |V i * Rad i a b c d - if J = K ∧ M = N then wkK J (l a) (l b) (l c) (l d) i * Rad i a b c d else 0| ≤ (∑ k ∈ range ((l b + l d) / 2 + 1), |Rad k a b c d|) * wkEps
  rw [sum_mul]
  --> ⊢ … ≤ ∑ i ∈ range ((l b + l d) / 2 + 1), |Rad i a b c d| * wkEps
  refine sum_le_sum fun k hk => ?_
  --> k : ℕ;  hk : k ∈ range ((l b + l d) / 2 + 1)
  --> ⊢ |V k * Rad k a b c d - if J = K ∧ M = N then wkK J (l a) (l b) (l c) (l d) k * Rad k a b c d else 0| ≤ |Rad k a b c d| * wkEps
  rw [← ite_zero_mul, ← sub_mul, abs_mul, mul_comm]
  --> ⊢ |Rad k a b c d| * |V k - if J = K ∧ M = N then wkK J (l a) (l b) (l c) (l d) k else 0| ≤ |Rad k a b c d| * wkEps
  by_cases o : (l a + l c + (l b + l d)) % 2 = 1
  --> o : (l a + l c + (l b + l d)) % 2 = 1
  · simp [h0 k a b c d o]
  --> o : ¬(l a + l c + (l b + l d)) % 2 = 1
  refine mul_le_mul_of_nonneg_left ?_ (abs_nonneg _)
  --> ⊢ |V k - if J = K ∧ M = N then wkK J (l a) (l b) (l c) (l d) k else 0| ≤ wkEps
  have p : 0 ≤ wkEps := by unfold wkEps; /-> ⊢ 0 ≤ 1 / 10 ^ 27 -/ positivity
  rcases h.1 J hJ M (mem_range.1 hM) _ (hl a) _ (hl b) _ (hl c) _ (hl d) k (mem_range.1 hk) with z | z | z
  --> z : cgOk J (l a) (l b) = 0
  · simpa [V, wkU, cg_zero z, wkK, z] using p
  --> z : (l a + l c + (l b + l d)) % 2 = 1
  · exact absurd z o
  --> z : wkErr J M (l a) (l b) (l c) (l d) k ≤ wkEps
  by_cases y : cgOk K (l c) (l d) = 0
  --> y : cgOk K (l c) (l d) = 0
  · split_ifs with x
    --> x : J = K ∧ M = N  ⊢ |V k - wkK J (l a) (l b) (l c) (l d) k| ≤ wkEps
    · simpa [V, cg_zero y, wkK, x.1, y] using p
    --> x : ¬(J = K ∧ M = N)  ⊢ |V k - 0| ≤ wkEps
    · simpa [V, cg_zero y] using p
  --> y : ¬cgOk K (l c) (l d) = 0
  simp only [wkErr, cg_skip] at z
  --> z : (∑ x ∈ range 17, if cgOk x (l c) (l d) = 0 then 0 else ∑ x_1 ∈ range (2 * (x / 2) + 1), |∑ x_2 ∈ range (2 * l c + 1), ∑ x_3 ∈ range (2 * l d + 1), cg x x_1 (l c) (l d) x_2 x_3 * wkU J M (l a) (l b) k (xid (l c) x_2) (xid (l d) x_3) - if J = x ∧ M = x_1 then wkK J (l a) (l b) (l c) (l d) k else 0|) ≤ wkEps
  refine le_trans ?_ ((single_le_sum (fun _ _ => by positivity) (mem_range.2 hK)).trans z)
  --> ⊢ … ≤ if cgOk K (l c) (l d) = 0 then 0 else ∑ x ∈ range (2 * (K / 2) + 1), |∑ x_1 ∈ range (2 * l c + 1), ∑ x_2 ∈ range (2 * l d + 1), cg K x (l c) (l d) x_1 x_2 * wkU J M (l a) (l b) k (xid (l c) x_1) (xid (l d) x_2) - if J = K ∧ M = x then wkK J (l a) (l b) (l c) (l d) k else 0|
  simp only [if_neg y]
  --> ⊢ |V k - if J = K ∧ M = N then wkK J (l a) (l b) (l c) (l d) k else 0| ≤ ∑ x ∈ range (2 * (K / 2) + 1), |∑ x_1 ∈ range (2 * l c + 1), ∑ x_2 ∈ range (2 * l d + 1), cg K x (l c) (l d) x_1 x_2 * wkU J M (l a) (l b) k (xid (l c) x_1) (xid (l d) x_2) - if J = K ∧ M = x then wkK J (l a) (l b) (l c) (l d) k else 0|
  refine le_trans ?_ (single_le_sum (fun _ _ => abs_nonneg _) hN)
  --> ⊢ … ≤ |∑ x ∈ range (2 * l c + 1), ∑ x_1 ∈ range (2 * l d + 1), cg K N (l c) (l d) x x_1 * wkU J M (l a) (l b) k (xid (l c) x) (xid (l d) x_1) - if J = K ∧ M = N then wkK J (l a) (l b) (l c) (l d) k else 0|
  exact le_rfl

/-- A kernel times a sum of products of weights. -/
def rho (K : ℝ → ℝ) (n : ℕ) (c : ℕ → ℝ) (w : ℕ → Space → ℝ) (x y : Space) : ℝ := K ‖x - y‖ * ∑ i ∈ range n, c i * (w i x * w i y)
theorem rho_symm (K n c w x y) : rho K n c w x y = rho K n c w y x := by
  simp only [rho, norm_sub_rev x, mul_comm (w _ x)]
theorem rho_int {K : ℝ → ℝ} (hK : Weight fun x : Space => K ‖x‖) (n c) (w : ℕ → Space → ℝ) {f g f' g' : Space → ℝ}
    (hf : ∀ i, Rapid fun x => f x * f' x * w i x) (hg : ∀ i, Rapid fun x => g x * g' x * w i x) :
    Integrable (fun x : Config 2 => rho K n c w (x 0) (x 1) * (f (x 0) * g (x 1) * (f' (x 0) * g' (x 1)))) ∧
    ∫ x : Config 2, rho K n c w (x 0) (x 1) * (f (x 0) * g (x 1) * (f' (x 0) * g' (x 1))) =
      ∑ i ∈ range n, c i * eri K (fun x => f x * f' x * w i x) fun x => g x * g' x * w i x := by
  have h i := eri_config hK (hf i) (hg i)
  --> h : ∀ (i : ℕ), Integrable (fun x => K ‖x 0 - x 1‖ * (f (x 0) * f' (x 0) * w i (x 0) * (g (x 1) * g' (x 1) * w i (x 1)))) volume ∧ ∫ (x : Config 2), K ‖x 0 - x 1‖ * (f (x 0) * f' (x 0) * w i (x 0) * (g (x 1) * g' (x 1) * w i (x 1))) = eri K (fun x => f x * f' x * w i x) fun x => g x * g' x * w i x
  have e (x : Config 2) : rho K n c w (x 0) (x 1) * (f (x 0) * g (x 1) * (f' (x 0) * g' (x 1))) = ∑ i ∈ range n,
      c i * (K ‖x 0 - x 1‖ * (f (x 0) * f' (x 0) * w i (x 0) * (g (x 1) * g' (x 1) * w i (x 1)))) := by
    simp only [rho, mul_sum, sum_mul]; /-> ⊢ ∑ i ∈ range n, K ‖x 0 - x 1‖ * (c i * (w i (x 0) * w i (x 1))) * … = … -/ exact sum_congr rfl fun _ _ => by ring
  simp only [e]
  --> ⊢ Integrable (fun x => ∑ i ∈ range n, c i * (K ‖x 0 - x 1‖ * (f (x 0) * f' (x 0) * w i (x 0) * (g (x 1) * g' (x 1) * w i (x 1))))) volume ∧ ∫ (x : Config 2), ∑ i ∈ range n, c i * (K ‖x 0 - x 1‖ * (f (x 0) * f' (x 0) * w i (x 0) * (g (x 1) * g' (x 1) * w i (x 1)))) = …
  refine ⟨integrable_finsetSum _ fun i _ => (h i).1.const_mul _, ?_⟩
  --> ⊢ ∫ (x : Config 2), ∑ i ∈ range n, c i * (K ‖x 0 - x 1‖ * (f (x 0) * f' (x 0) * w i (x 0) * (g (x 1) * g' (x 1) * w i (x 1)))) = ∑ i ∈ range n, c i * eri K (fun x => f x * f' x * w i x) fun x => g x * g' x * w i x
  rw [integral_finsetSum _ fun i _ => (h i).1.const_mul _]
  --> ⊢ ∑ i ∈ range n, ∫ (a : Config 2), c i * (K ‖a 0 - a 1‖ * (f (a 0) * f' (a 0) * w i (a 0) * (g (a 1) * g' (a 1) * w i (a 1)))) = …
  simp only [integral_const_mul, fun i => (h i).2]

end Sol
end
end

-- Module CertA
def CertA.Facts : Prop :=
  (∀ «J» : ℕ, «J» < Numerics.«AnJ» → (∀ «k» : ℕ, «k» < (Numerics.«Acnt» «J») → (((Numerics.«Apa» «J» «k») < (Numerics.«An»)) ∧ ((Numerics.«Apb» «J» «k») < (Numerics.«An»))))) ∧
  (∀ «J» : ℕ, «J» < Numerics.«AnJ» → (∀ «a» : ℕ, «a» < (Numerics.«An») → (∀ «b» : ℕ, «b» < (Numerics.«An») → (((Numerics.«cgOk» «J» (Numerics.«Al» «a») (Numerics.«Al» «b»)) = (0 : ℕ)) ∨ ((∑ «k» ∈ Finset.range (Numerics.«Acnt» «J»), ((Numerics.«Aw» «J» «k») * ((if (((Numerics.«Apa» «J» «k») = «a») ∧ ((Numerics.«Apb» «J» «k») = «b»)) then (1 : ℕ) else (0 : ℕ)) + (if (((Numerics.«Apb» «J» «k») = «a») ∧ ((Numerics.«Apa» «J» «k») = «b»)) then (1 : ℕ) else (0 : ℕ))))) = (2 : ℕ)))))) ∧
  ((∑ «J» ∈ Finset.range Numerics.«AnJ», ((((2 : ℕ) * («J» / (2 : ℕ))) + (1 : ℕ)) * (Numerics.«Acnt» «J»))) ≤ (100000 : ℕ)) ∧
  True
section
noncomputable section
namespace Sol
set_option maxHeartbeats 400000
open Finset QM Numerics

def certA : Cert := ⟨An, Al, Ag 0, Ag 1, AgQ, Ay⟩
def pairsA : Pairs := ⟨Acnt, Apa, Apb⟩

theorem XA : certA.X (ang AnJ Anl) = AX := by funext a i c k; rw [Cert.X, ang_Tr]; /-> a i c k : ℕ  ⊢ ∑ K ∈ range (ang AnJ Anl).nJ, ∑ b ∈ range certA.n, certA.gc K a b c * cgTr K (certA.l a) (certA.l b) (certA.l c) i k - 2 * certA.lin a c * (ang AnJ Anl).cg 0 0 (certA.l a) (certA.l c) i k = AX a i c k -/ rfl
theorem constA : certA.const (ang AnJ Anl) = Aconst := by
  rw [Cert.const, ang_Tr, Aconst]
  refine congrArg₂ _ rfl (congrArg _ ?_)
  --> ⊢ (S4 certA.n fun a b c d => ∑ K ∈ range (ang AnJ Anl).nJ, (|certA.S K a b c d - certA.T K a b c d| + |2 * certA.T K a b c d|)) = ∑ a ∈ range An, ∑ b ∈ range An, ∑ c ∈ range An, ∑ d ∈ range An, ∑ K ∈ range AnJ, if Apos 0 K a b + Apos 1 K a b = 0 ∨ Apos 0 K c d + Apos 1 K c d = 0 then 0 else |Ag 0 K a b c d - Ag 1 K a b c d| + |2 * Ag 1 K a b c d|
  iterate 5 refine sum_congr rfl fun _ _ => ?_
  --> x✝⁹ : ℕ;  x✝⁸ : x✝⁹ ∈ range An;  x✝⁷ : ℕ;  x✝⁶ : x✝⁷ ∈ range An;  x✝⁵ : ℕ;  x✝⁴ : x✝⁵ ∈ range An
  --> x✝³ : ℕ;  x✝² : x✝³ ∈ range An;  x✝¹ : ℕ;  x✝ : x✝¹ ∈ range AnJ
  --> ⊢ |certA.S x✝¹ x✝⁹ x✝⁷ x✝⁵ x✝³ - certA.T x✝¹ x✝⁹ x✝⁷ x✝⁵ x✝³| + |2 * certA.T x✝¹ x✝⁹ x✝⁷ x✝⁵ x✝³| = if Apos 0 x✝¹ x✝⁹ x✝⁷ + Apos 1 x✝¹ x✝⁹ x✝⁷ = 0 ∨ Apos 0 x✝¹ x✝⁵ x✝³ + Apos 1 x✝¹ x✝⁵ x✝³ = 0 then 0 else |Ag 0 x✝¹ x✝⁹ x✝⁷ x✝⁵ x✝³ - Ag 1 x✝¹ x✝⁹ x✝⁷ x✝⁵ x✝³| + |2 * Ag 1 x✝¹ x✝⁹ x✝⁷ x✝⁵ x✝³|
  split_ifs with h
  --> h : Apos 0 x✝¹ x✝⁹ x✝⁷ + Apos 1 x✝¹ x✝⁹ x✝⁷ = 0 ∨ Apos 0 x✝¹ x✝⁵ x✝³ + Apos 1 x✝¹ x✝⁵ x✝³ = 0
  --> ⊢ |certA.S x✝¹ x✝⁹ x✝⁷ x✝⁵ x✝³ - certA.T x✝¹ x✝⁹ x✝⁷ x✝⁵ x✝³| + |2 * certA.T x✝¹ x✝⁹ x✝⁷ x✝⁵ x✝³| = 0
  · simp only [Nat.add_eq_zero_iff] at h
    --> h : Apos 0 x✝¹ x✝⁹ x✝⁷ = 0 ∧ Apos 1 x✝¹ x✝⁹ x✝⁷ = 0 ∨ Apos 0 x✝¹ x✝⁵ x✝³ = 0 ∧ Apos 1 x✝¹ x✝⁵ x✝³ = 0
    rcases h with h | h <;> simp [certA, Ag, gram, h.1, h.2]
  --> h : ¬(Apos 0 x✝¹ x✝⁹ x✝⁷ + Apos 1 x✝¹ x✝⁹ x✝⁷ = 0 ∨ Apos 0 x✝¹ x✝⁵ x✝³ + Apos 1 x✝¹ x✝⁵ x✝³ = 0)
  --> ⊢ |certA.S x✝¹ x✝⁹ x✝⁷ x✝⁵ x✝³ - certA.T x✝¹ x✝⁹ x✝⁷ x✝⁵ x✝³| + |2 * certA.T x✝¹ x✝⁹ x✝⁷ x✝⁵ x✝³| = |Ag 0 x✝¹ x✝⁹ x✝⁷ x✝⁵ x✝³ - Ag 1 x✝¹ x✝⁹ x✝⁷ x✝⁵ x✝³| + |2 * Ag 1 x✝¹ x✝⁹ x✝⁷ x✝⁵ x✝³|
  · rfl
theorem zA : certA.z (ang AnJ Anl) = Az := by
  funext J a b c d
  --> J a b c d : ℕ  ⊢ certA.z (ang AnJ Anl) J a b c d = Az J a b c d
  rw [Cert.z, Az, sum_sub_distrib]
  refine congrArg₂ _ rfl (congrArg₂ _ ?_ ?_) <;> refine sum_congr rfl fun K _ => ?_ <;> symm <;> split_ifs with h <;>
    simp only [Alive, Nat.mul_eq_zero, Nat.add_eq_zero_iff, not_or] at h
  --> K : ℕ;  x✝ : K ∈ range AnJ
  --> h : (cgOk K (Al a) (Al c) = 0 ∨ Apos 0 K a c = 0 ∧ Apos 1 K a c = 0) ∨ cgOk K (Al d) (Al b) = 0 ∨ Apos 0 K d b = 0 ∧ Apos 1 K d b = 0
  --> ⊢ 0 = (ang AnJ Anl).A1 K J (certA.l a) (certA.l b) (certA.l c) (certA.l d) * (certA.S K a c d b - certA.T K a c d b)
  · rcases h with (h | h) | (h | h) <;> simp [certA, ang, Ag, gram, h]
  --> K : ℕ;  x✝ : K ∈ range AnJ
  --> h : (¬cgOk K (Al a) (Al c) = 0 ∧ ¬(Apos 0 K a c = 0 ∧ Apos 1 K a c = 0)) ∧ ¬cgOk K (Al d) (Al b) = 0 ∧ ¬(Apos 0 K d b = 0 ∧ Apos 1 K d b = 0)
  --> ⊢ cgA1 K J (Al a) (Al b) (Al c) (Al d) * (Ag 0 K a c d b - Ag 1 K a c d b) = (ang AnJ Anl).A1 K J (certA.l a) (certA.l b) (certA.l c) (certA.l d) * (certA.S K a c d b - certA.T K a c d b)
  · simp [certA, ang, h.1.1, h.2.1]
  --> K : ℕ;  x✝ : K ∈ range AnJ
  --> h : (cgOk K (Al a) (Al d) = 0 ∨ Apos 0 K a d = 0 ∧ Apos 1 K a d = 0) ∨ cgOk K (Al c) (Al b) = 0 ∨ Apos 0 K c b = 0 ∧ Apos 1 K c b = 0
  --> ⊢ 0 = (ang AnJ Anl).A2 K J (certA.l a) (certA.l b) (certA.l c) (certA.l d) * (2 * certA.T K a d c b)
  · rcases h with (h | h) | (h | h) <;> simp [certA, ang, Ag, gram, h]
  --> K : ℕ;  x✝ : K ∈ range AnJ
  --> h : (¬cgOk K (Al a) (Al d) = 0 ∧ ¬(Apos 0 K a d = 0 ∧ Apos 1 K a d = 0)) ∧ ¬cgOk K (Al c) (Al b) = 0 ∧ ¬(Apos 0 K c b = 0 ∧ Apos 1 K c b = 0)
  --> ⊢ cgA2 K J (Al a) (Al b) (Al c) (Al d) * (2 * Ag 1 K a d c b) = (ang AnJ Anl).A2 K J (certA.l a) (certA.l b) (certA.l c) (certA.l d) * (2 * certA.T K a d c b)
  · simp [certA, ang, h.1.1, h.2.1]
theorem ZA_comm (J s k m) : AZ J s k m = AZ J s m k := by rw [AZ, AZ, tri_comm, Nat.mul_comm]

theorem checksA (hA : Angle.Facts) (h : CertA.Facts) (r : ℕ → R4)
    (hg : ∀ J < AnJ, ∀ s < 2, Good (Acnt J) (AZ J s) fun k m => pairsA.sym r (sgn s) J k m + if k = m then 0.0000001 else 0) :
    Checks (ang AnJ Anl) certA pairsA r where
  ang := angA hA
  pos := by simp [ang, AnJ]
  l a := Nat.mod_lt _ (by simp [Anl])
  dual K := ⟨dual_gram _ (Apos 0 K) (fun _ _ => 1) (by simp [certA, Ag]), dual_gram _ (Apos 1 K) (fun _ _ => 1) (by simp [certA, Ag]),
    (dual_gram _ (Apos 2 K) (fun _ _ => 1) (g := Ag 2 K) (by simp [Ag])).add
      (dual_gram _ (Apos 3 K) (fun a b => sign (if a < b then 1 else 0)) fun _ _ _ _ => rfl)⟩
  lt := h.1
  cover := h.2.1
  count := h.2.2.1
  good J hJ s hs := by
    --> ⊢ Good (pairsA.cnt J) (fun k m => ↑(pairsA.w J k) * ↑(pairsA.w J m) * pairsA.sym (certA.z (ang AnJ Anl)) (sgn s) J k m) fun k m => pairsA.sym r (sgn s) J k m + if k = m then 1e-7 else 0
    refine (hg J hJ s hs).mono (fun v => le_of_eq ?_) fun _ => le_rfl
    --> v : ℕ → ℝ  ⊢ quad (Acnt J) … v = quad (Acnt J) (AZ J s) v
    rw [zA]
    --> ⊢ quad (Acnt J) (fun k m => ↑(pairsA.w J k) * ↑(pairsA.w J m) * pairsA.sym Az (sgn s) J k m) v = quad (Acnt J) (AZ J s) v
    trans quad (Acnt J) (fun k m => (Azz J 0 k m + sgn s * Azz J 1 k m) * (Aw J k * Aw J m : ℕ) / 8) v
    --> ⊢ … = quad (Acnt J) (fun k m => (Azz J 0 k m + sgn s * Azz J 1 k m) * ↑(Aw J k * Aw J m) / 8) v
    · refine quad_sym (fun k m => ?_) v
      --> k m : ℕ
      --> ⊢ … + ↑(pairsA.w J m) * ↑(pairsA.w J k) * pairsA.sym Az (sgn s) J m k = … + (Azz J 0 m k + sgn s * Azz J 1 m k) * ↑(Aw J m * Aw J k) / 8
      rw [show pairsA.w = Aw from rfl]
      --> ⊢ ↑(Aw J k) * ↑(Aw J m) * pairsA.sym Az (sgn s) J k m + ↑(Aw J m) * ↑(Aw J k) * pairsA.sym Az (sgn s) J m k = …
      simp only [Pairs.sym, pairsA, Azz, Azd, Azx, if_true, one_ne_zero, if_false]
      push_cast; ring
    --> ⊢ quad (Acnt J) (fun k m => (Azz J 0 k m + sgn s * Azz J 1 k m) * ↑(Aw J k * Aw J m) / 8) v = quad (Acnt J) (AZ J s) v
    · refine sum_congr rfl fun k hk => sum_congr rfl fun m hm => ?_
      --> k : ℕ;  hk : k ∈ range (Acnt J);  m : ℕ;  hm : m ∈ range (Acnt J)
      --> ⊢ v k * … k m * v m = v k * AZ J s k m * v m
      have : thi (tri k m) < Acnt J := by rcases tri_cases k m with e | e <;> rw [e.1] <;> exact mem_range.1 ‹_›
      simp only [AZ, Azt, if_pos this, fun s => tri_sym (Azz J s) fun _ _ => if_congr .rfl (add_comm _ _) (add_comm _ _)]
      --> ⊢ v k * (… / 8) * v m = v k * ((Azz J 0 k m + sign s * Azz J 1 k m) * ↑(Aw J k * Aw J m) / 8) * v m
      rfl

end Sol
end
end

-- Module AtomA
def AtomA.Facts : Prop :=
  (∀ «a» : ℕ, «a» < (Numerics.«An») → (∀ «b» : ℕ, «b» < (Numerics.«An») → (∀ «c» : ℕ, «c» < (Numerics.«An») → (∀ «d» : ℕ, «d» < (Numerics.«An») → (((∑ «k» ∈ Finset.range ((((Numerics.«Al» «b») + (Numerics.«Al» «d»)) / (2 : ℕ)) + (1 : ℕ)), (|(Numerics.«ARad» (Numerics.«tri» «a» «c») (Numerics.«tri» «b» «d») «k»)|)) * Numerics.«wkEps») ≤ (0.000000000001 : ℝ)))))) ∧
  (∀ «J» : ℕ, «J» < Numerics.«AnJ» → (∀ «s» : ℕ, «s» < (2 : ℕ) → (Numerics.psd (Numerics.«Acnt» «J») fun «i» «j» : ℕ => ((Numerics.«AR» «J» «s» «i» «j») - (if («j» < «i») then ((2 : ℝ) * (Numerics.«ARZR» «J» «s» «i» «j»)) else (if («i» = «j») then ((Numerics.«ARZR» «J» «s» «i» «j») + (0.000000001 : ℝ)) else (0 : ℝ))))))) ∧
  True
section
noncomputable section
namespace Sol
set_option maxHeartbeats 400000
open Finset QM Numerics

def phiA (p : Ix) (y : Space) : ℝ :=
  ∑ i ∈ range (Alen p.1), Aco p.1 i * chi (Aex (Alo p.1 + i)) (nucX Aat) (xid (Al p.1) p.2) y
def rhoA := rho EV.ker 2 Ac fun w => ga (Abw w) (nuc Aat)

theorem goodA (hA : Angle.Facts) (hC : CertA.Facts) (h : AtomA.Facts) : Checks (ang AnJ Anl) certA pairsA Ar := by
  refine checksA hA hC _ fun J hJ s hs => ?_
  --> J : ℕ;  hJ : J < AnJ;  s : ℕ;  hs : s < 2
  --> ⊢ Good (Acnt J) (AZ J s) fun k m => pairsA.sym Ar (sgn s) J k m + if k = m then 1e-7 else 0
  refine (good_psd (Z := AZ J s) (by norm_num) (ZA_comm J s) (fun i j => ?_) (h.2.1 J hJ s hs)).mono (fun _ => le_rfl) fun v => le_of_eq ?_
  --> i j : ℕ
  --> ⊢ ARZR J s i j = ∑ l ∈ range (Acnt J), (∑ k ∈ range (Acnt J), AR J s i k * AZ J s l k) * AR J s j l
  · refine sum_congr rfl fun l hl => congrArg₂ _ ?_ rfl
    --> l : ℕ;  hl : l ∈ range (Acnt J)  ⊢ ARZ J s i l = ∑ k ∈ range (Acnt J), AR J s i k * AZ J s l k
    by_cases hi : i < Acnt J
    --> hi : i < Acnt J
    · simp only [ARZ, hi, mem_range.1 hl, and_self, if_true, ARZ0, AZt, tri_sym _ (ZA_comm J s)]
    --> hi : ¬i < Acnt J
    · simp [ARZ, AR, hi]
  --> v : ℕ → ℝ  ⊢ quad (Acnt J) (fun k m => …) v = quad (Acnt J) (AR J s) v
  · refine sum_congr rfl fun k hk => sum_congr rfl fun m hm => ?_
    --> k : ℕ;  hk : k ∈ range (Acnt J);  m : ℕ;  hm : m ∈ range (Acnt J)
    --> ⊢ v k * (fun k m => pairsA.sym Ar (sgn s) J k m + if k = m then 1e-7 else 0) k m * v m = v k * AR J s k m * v m
    rw [AR, if_pos (And.intro (mem_range.1 hk) (mem_range.1 hm))]; /-> ⊢ … = v k * ((Ar J (Apa J k) (Apb J k) (Apa J m) (Apb J m) + Ar J (Apb J k) (Apa J k) (Apb J m) (Apa J m) + sign s * (Ar J (Apb J k) (Apa J k) (Apa J m) (Apb J m) + Ar J (Apa J k) (Apb J k) (Apb J m) (Apa J m))) / 4 + if k = m then 1e-7 else 0) * v m -/ rfl

theorem intsA (hH : Harm.Facts) (hW : Wick.Facts) (h : AtomA.Facts)
    (ho : ∃ w, (∀ a, 2 * Al a < w) ∧ psd (2 * (An * w)) fun p q => (if p = q then 1 else 0) -
      if p % 2 = q % 2 then ∫ x, phiA (p / 2 / w, p / 2 % w) x * phiA (q / 2 / w, q / 2 % w) x else 0) :
    Ints (ang AnJ Anl) An Al Ar phiA rhoA := by
  have hl a : Al a < 5 := Nat.mod_lt _ (by decide)
  have pe p w : 0 < Ape p w := by
    have a i : 0.51 * Abeta ≤ Aex i := le_max_right _ _
    have : 0 < Abeta := Real.exp_pos _
    unfold Ape Abw; /-> ⊢ 0 < Aex (thi p) + Aex (tlo p) + if w = 0 then 0 else -Abeta -/ split_ifs <;> linarith [a (thi p), a (tlo p)]
  have den (p r : Ix) w : (fun x => phiA p x * phiA r x * ga (Abw w) (nuc Aat) x) = fun x =>
      ∑ i ∈ range (Alen p.1), Aco p.1 i * ∑ j ∈ range (Alen r.1), Aco r.1 j *
        chi2 (Ape (tri (Alo p.1 + i) (Alo r.1 + j)) w) (nucX Aat) (xid (Al p.1) p.2) (xid (Al r.1) r.2) x := by
    funext x
    --> x : Space
    --> ⊢ phiA p x * phiA r x * ga (Abw w) (nuc Aat) x = ∑ i ∈ range (Alen p.1), Aco p.1 i * ∑ j ∈ range (Alen r.1), Aco r.1 j * chi2 (Ape (tri (Alo p.1 + i) (Alo r.1 + j)) w) (nucX Aat) (xid (Al p.1) p.2) (xid (Al r.1) r.2) x
    rw [phiA, phiA, sum_mul_sum]
    --> ⊢ (∑ i ∈ range (Alen p.1), ∑ j ∈ range (Alen r.1), Aco p.1 i * chi (Aex (Alo p.1 + i)) (nucX Aat) (xid (Al p.1) p.2) x * (Aco r.1 j * chi (Aex (Alo r.1 + j)) (nucX Aat) (xid (Al r.1) r.2) x)) * ga (Abw w) (nuc Aat) x = …
    simp only [Ape, tri_sym (fun i j => Aex i + Aex j) fun _ _ => add_comm _ _, ← chi_mul, sum_mul, mul_sum, nuc]
    exact sum_congr rfl fun _ _ => sum_congr rfl fun _ _ => by ring
  have rc p w := rapid_chi2 (pe p w) (nucX Aat)
  --> rc : ∀ (p w x z : ℕ), Rapid (chi2 (Ape p w) (nucX Aat) x z)
  have rap (p r : Ix) w : Rapid fun x => phiA p x * phiA r x * ga (Abw w) (nuc Aat) x := by rw [den]; /-> ⊢ Rapid fun x => ∑ i ∈ range (Alen p.1), Aco p.1 i * ∑ j ∈ range (Alen r.1), Aco r.1 j * chi2 (Ape (tri (Alo p.1 + i) (Alo r.1 + j)) w) (nucX Aat) (xid (Al p.1) p.2) (xid (Al r.1) r.2) x -/ fun_prop
  have I p q r s := rho_int EV.wker 2 Ac (fun w => ga (Abw w) (nuc Aat)) (rap p r) (rap q s)
  let S a c (F : ℕ → ℝ) := ∑ i ∈ range (Alen a), Aco a i * ∑ j ∈ range (Alen c), Aco c j * F (tri (Alo a + i) (Alo c + j))
  have Sc a c F : S a c F = S c a F := by simp only [S]; rw [pull']; /-> ⊢ ∑ k ∈ range (Alen c), Aco c k * ∑ i ∈ range (Alen a), Aco a i * F (tri (Alo a + i) (Alo c + k)) = ∑ i ∈ range (Alen c), Aco c i * ∑ j ∈ range (Alen a), Aco a j * F (tri (Alo c + i) (Alo a + j)) -/ simp only [tri_comm (Alo a + _)]
  have eH a c m k q : AH (tri a c) m k q = AH0 m k q a c := tri_sym (AH0 m k q) (fun a c => by
    --> a✝ c✝ m k q a c : ℕ  ⊢ AH0 m k q a c = AH0 m k q c a
    simp only [AH0, add_comm (Al a)]; exact if_congr .rfl (Sc a c _) rfl) a c
  have eR a b c d k : ARad (tri a c) (tri b d) k = if (Al a + Al c + (Al b + Al d)) % 2 = 0 ∧ k < (Al b + Al d) / 2 + 1 then
      S b d fun q => AH0 (Al b + Al d) k q a c else 0 := by
    rw [ARad, tri_sym (ARad0 _ k) fun b d => by simp only [ARad0, add_comm (Al b)]; exact if_congr .rfl (Sc b d _) rfl]
    --> ⊢ ARad0 (tri a c) k b d = …
    simp only [ARad0, eH, tri_sym (fun a c => Al a + Al c) fun _ _ => add_comm _ _, S]
  refine ⟨fun p => ?_, rho_symm _ _ _ _, fun p q r s => (I p q r s).1, ?_, ho⟩
  --> p : Ix  ⊢ Rapid (phiA p)
  · have := fun i x => (trial_chi (lt_max_of_lt_left (bA_pos _) : 0 < Aex i) (nucX Aat) x).rapid
    --> this : ∀ (i x : ℕ), Rapid (chi (max (bA (Ash i)) (0.51 * Abeta)) (nucX Aat) x)
    unfold phiA; /-> ⊢ Rapid fun y => ∑ i ∈ range (Alen p.1), Aco p.1 i * chi (Aex (Alo p.1 + i)) (nucX Aat) (xid (Al p.1) p.2) y -/ fun_prop
  --> ⊢ Near (ang AnJ Anl) An Al Ar fun p q r s => ∫ (x : Config 2), rhoA (x 0) (x 1) * (phiA p (x 0) * phiA q (x 1) * (phiA r (x 0) * phiA s (x 1)))
  refine near_of hW hl (fun k a b c d => ARad (tri a c) (tri b d) k) _ (fun k a b c d o => by rw [eR, if_neg (by omega)]) h.1
    fun a b c d i hi j hj u hu v hv => (I _ _ _ _).2.trans ?_
  --> a b c d i : ℕ;  hi : i ∈ mr (Al a);  j : ℕ;  hj : j ∈ mr (Al b);  u : ℕ;  hu : u ∈ mr (Al c);  v : ℕ
  --> hv : v ∈ mr (Al d)
  --> ⊢ (∑ i_1 ∈ range 2, Ac i_1 * eri EV.ker (fun x => phiA (a, i) x * phiA (c, u) x * ga (Abw i_1) (nuc Aat) x) fun x => phiA (b, j) x * phiA (d, v) x * ga (Abw i_1) (nuc Aat) x) = ∑ k ∈ range ((Al b + Al d) / 2 + 1), wkA k (xid (Al c) u) (xid (Al d) v) (xid (Al a) i) (xid (Al b) j) * ARad (tri a c) (tri b d) k
  simp only [den, (bil_eri EV.wker).four _ _ _ _ _ _ _ _ (fun _ _ => rc _ _ _ _) fun _ _ => rc _ _ _ _]
  --> ⊢ ∑ x ∈ range 2, Ac x * ∑ i_1 ∈ range (Alen a), Aco a i_1 * ∑ j_1 ∈ range (Alen c), Aco c j_1 * ∑ k ∈ range (Alen b), Aco b k * ∑ l ∈ range (Alen d), Aco d l * eri EV.ker (chi2 (Ape (tri (Alo a + i_1) (Alo c + j_1)) x) (nucX Aat) (xid (Al a) i) (xid (Al c) u)) (chi2 (Ape (tri (Alo b + k) (Alo d + l)) x) (nucX Aat) (xid (Al b) j) (xid (Al d) v)) = …
  refine (pullc' fun w _ => pullc' fun i1 _ => pullc' fun i3 _ => pullc' fun i2 _ => pullc' fun i4 _ =>
    wickH hH (t := VkT) (fun _ => abs_nonneg _) (pe (tri (Alo a + i1) (Alo c + i3)) w) (pe (tri (Alo b + i2) (Alo d + i4)) w)
      (nucX Aat) ⟨hl a, hi⟩ ⟨hl b, hj⟩ ⟨hl c, hu⟩ ⟨hl d, hv⟩).trans
    (sum_congr rfl fun k hk => congrArg _ ?_)
  --> k : ℕ;  hk : k ∈ range ((Al b + Al d) / 2 + 1)
  --> ⊢ ∑ i ∈ range 2, Ac i * ∑ i_1 ∈ range (Alen a), Aco a i_1 * ∑ i_2 ∈ range (Alen c), Aco c i_2 * ∑ i_3 ∈ range (Alen b), Aco b i_3 * ∑ i_4 ∈ range (Alen d), Aco d i_4 * ∑ j ∈ range Vnk, VkC j * rad (Ape (tri (Alo a + i_1) (Alo c + i_2)) i) (Ape (tri (Alo b + i_3) (Alo d + i_4)) i) (VkT j) (Al a + Al c) (Al b + Al d) k = ARad (tri a c) (tri b d) k
  rw [eR]
  --> ⊢ … = if (Al a + Al c + (Al b + Al d)) % 2 = 0 ∧ k < (Al b + Al d) / 2 + 1 then S b d fun q => AH0 (Al b + Al d) k q a c else 0
  by_cases o : (Al a + Al c + (Al b + Al d)) % 2 = 0
  swap
  --> o : ¬(Al a + Al c + (Al b + Al d)) % 2 = 0
  · simp only [rad, o, if_false, false_and, mul_zero, sum_const_zero]
  --> o : (Al a + Al c + (Al b + Al d)) % 2 = 0
  simp only [AH0, Abs, rad, o, mem_range.1 hk, and_self, if_true, S, AQf, APf, mul_assoc]
  simp only [pull' (range 2) (range (Alen _))]
  have sw (A B C D : Finset ℕ) (a b c d : ℕ → ℝ) (F : R4) : ∑ i ∈ A, a i * ∑ j ∈ B, b j * ∑ k ∈ C, c k * ∑ l ∈ D, d l * F i j k l =
      ∑ k ∈ C, c k * ∑ l ∈ D, d l * ∑ i ∈ A, a i * ∑ j ∈ B, b j * F i j k l := by
    simp only [pull' B C, pull' B D, pull' A C, pull' A D]
  exact sw ..

end Sol
end
end

-- Module CertO
def CertO.Facts : Prop :=
  (∀ «J» : ℕ, «J» < Numerics.«OnJ» → (∀ «k» : ℕ, «k» < (Numerics.«Ocnt» «J») → (((Numerics.«Opa» «J» «k») < (Numerics.«On»)) ∧ ((Numerics.«Opb» «J» «k») < (Numerics.«On»))))) ∧
  (∀ «J» : ℕ, «J» < Numerics.«OnJ» → (∀ «a» : ℕ, «a» < (Numerics.«On») → (∀ «b» : ℕ, «b» < (Numerics.«On») → (((Numerics.«cgOk» «J» (Numerics.«Ol» «a») (Numerics.«Ol» «b»)) = (0 : ℕ)) ∨ ((∑ «k» ∈ Finset.range (Numerics.«Ocnt» «J»), ((Numerics.«Ow» «J» «k») * ((if (((Numerics.«Opa» «J» «k») = «a») ∧ ((Numerics.«Opb» «J» «k») = «b»)) then (1 : ℕ) else (0 : ℕ)) + (if (((Numerics.«Opb» «J» «k») = «a») ∧ ((Numerics.«Opa» «J» «k») = «b»)) then (1 : ℕ) else (0 : ℕ))))) = (2 : ℕ)))))) ∧
  ((∑ «J» ∈ Finset.range Numerics.«OnJ», ((((2 : ℕ) * («J» / (2 : ℕ))) + (1 : ℕ)) * (Numerics.«Ocnt» «J»))) ≤ (100000 : ℕ)) ∧
  True
section
noncomputable section
namespace Sol
set_option maxHeartbeats 400000
open Finset QM Numerics

def certO : Cert := ⟨On, Ol, Og 0, Og 1, OgQ, Oy⟩
def pairsO : Pairs := ⟨Ocnt, Opa, Opb⟩

theorem XO : certO.X (ang OnJ Onl) = OX := by funext a i c k; rw [Cert.X, ang_Tr]; /-> a i c k : ℕ  ⊢ ∑ K ∈ range (ang OnJ Onl).nJ, ∑ b ∈ range certO.n, certO.gc K a b c * cgTr K (certO.l a) (certO.l b) (certO.l c) i k - 2 * certO.lin a c * (ang OnJ Onl).cg 0 0 (certO.l a) (certO.l c) i k = OX a i c k -/ rfl
theorem constO : certO.const (ang OnJ Onl) = Oconst := by
  rw [Cert.const, ang_Tr, Oconst]
  refine congrArg₂ _ rfl (congrArg _ ?_)
  --> ⊢ (S4 certO.n fun a b c d => ∑ K ∈ range (ang OnJ Onl).nJ, (|certO.S K a b c d - certO.T K a b c d| + |2 * certO.T K a b c d|)) = ∑ a ∈ range On, ∑ b ∈ range On, ∑ c ∈ range On, ∑ d ∈ range On, ∑ K ∈ range OnJ, if Opos 0 K a b + Opos 1 K a b = 0 ∨ Opos 0 K c d + Opos 1 K c d = 0 then 0 else |Og 0 K a b c d - Og 1 K a b c d| + |2 * Og 1 K a b c d|
  iterate 5 refine sum_congr rfl fun _ _ => ?_
  --> x✝⁹ : ℕ;  x✝⁸ : x✝⁹ ∈ range On;  x✝⁷ : ℕ;  x✝⁶ : x✝⁷ ∈ range On;  x✝⁵ : ℕ;  x✝⁴ : x✝⁵ ∈ range On
  --> x✝³ : ℕ;  x✝² : x✝³ ∈ range On;  x✝¹ : ℕ;  x✝ : x✝¹ ∈ range OnJ
  --> ⊢ |certO.S x✝¹ x✝⁹ x✝⁷ x✝⁵ x✝³ - certO.T x✝¹ x✝⁹ x✝⁷ x✝⁵ x✝³| + |2 * certO.T x✝¹ x✝⁹ x✝⁷ x✝⁵ x✝³| = if Opos 0 x✝¹ x✝⁹ x✝⁷ + Opos 1 x✝¹ x✝⁹ x✝⁷ = 0 ∨ Opos 0 x✝¹ x✝⁵ x✝³ + Opos 1 x✝¹ x✝⁵ x✝³ = 0 then 0 else |Og 0 x✝¹ x✝⁹ x✝⁷ x✝⁵ x✝³ - Og 1 x✝¹ x✝⁹ x✝⁷ x✝⁵ x✝³| + |2 * Og 1 x✝¹ x✝⁹ x✝⁷ x✝⁵ x✝³|
  split_ifs with h
  --> h : Opos 0 x✝¹ x✝⁹ x✝⁷ + Opos 1 x✝¹ x✝⁹ x✝⁷ = 0 ∨ Opos 0 x✝¹ x✝⁵ x✝³ + Opos 1 x✝¹ x✝⁵ x✝³ = 0
  --> ⊢ |certO.S x✝¹ x✝⁹ x✝⁷ x✝⁵ x✝³ - certO.T x✝¹ x✝⁹ x✝⁷ x✝⁵ x✝³| + |2 * certO.T x✝¹ x✝⁹ x✝⁷ x✝⁵ x✝³| = 0
  · simp only [Nat.add_eq_zero_iff] at h
    --> h : Opos 0 x✝¹ x✝⁹ x✝⁷ = 0 ∧ Opos 1 x✝¹ x✝⁹ x✝⁷ = 0 ∨ Opos 0 x✝¹ x✝⁵ x✝³ = 0 ∧ Opos 1 x✝¹ x✝⁵ x✝³ = 0
    rcases h with h | h <;> simp [certO, Og, gram, h.1, h.2]
  --> h : ¬(Opos 0 x✝¹ x✝⁹ x✝⁷ + Opos 1 x✝¹ x✝⁹ x✝⁷ = 0 ∨ Opos 0 x✝¹ x✝⁵ x✝³ + Opos 1 x✝¹ x✝⁵ x✝³ = 0)
  --> ⊢ |certO.S x✝¹ x✝⁹ x✝⁷ x✝⁵ x✝³ - certO.T x✝¹ x✝⁹ x✝⁷ x✝⁵ x✝³| + |2 * certO.T x✝¹ x✝⁹ x✝⁷ x✝⁵ x✝³| = |Og 0 x✝¹ x✝⁹ x✝⁷ x✝⁵ x✝³ - Og 1 x✝¹ x✝⁹ x✝⁷ x✝⁵ x✝³| + |2 * Og 1 x✝¹ x✝⁹ x✝⁷ x✝⁵ x✝³|
  · rfl
theorem zO : certO.z (ang OnJ Onl) = Oz := by
  funext J a b c d
  --> J a b c d : ℕ  ⊢ certO.z (ang OnJ Onl) J a b c d = Oz J a b c d
  rw [Cert.z, Oz, sum_sub_distrib]
  refine congrArg₂ _ rfl (congrArg₂ _ ?_ ?_) <;> refine sum_congr rfl fun K _ => ?_ <;> symm <;> split_ifs with h <;>
    simp only [Olive, Nat.mul_eq_zero, Nat.add_eq_zero_iff, not_or] at h
  --> K : ℕ;  x✝ : K ∈ range OnJ
  --> h : (cgOk K (Ol a) (Ol c) = 0 ∨ Opos 0 K a c = 0 ∧ Opos 1 K a c = 0) ∨ cgOk K (Ol d) (Ol b) = 0 ∨ Opos 0 K d b = 0 ∧ Opos 1 K d b = 0
  --> ⊢ 0 = (ang OnJ Onl).A1 K J (certO.l a) (certO.l b) (certO.l c) (certO.l d) * (certO.S K a c d b - certO.T K a c d b)
  · rcases h with (h | h) | (h | h) <;> simp [certO, ang, Og, gram, h]
  --> K : ℕ;  x✝ : K ∈ range OnJ
  --> h : (¬cgOk K (Ol a) (Ol c) = 0 ∧ ¬(Opos 0 K a c = 0 ∧ Opos 1 K a c = 0)) ∧ ¬cgOk K (Ol d) (Ol b) = 0 ∧ ¬(Opos 0 K d b = 0 ∧ Opos 1 K d b = 0)
  --> ⊢ cgA1 K J (Ol a) (Ol b) (Ol c) (Ol d) * (Og 0 K a c d b - Og 1 K a c d b) = (ang OnJ Onl).A1 K J (certO.l a) (certO.l b) (certO.l c) (certO.l d) * (certO.S K a c d b - certO.T K a c d b)
  · simp [certO, ang, h.1.1, h.2.1]
  --> K : ℕ;  x✝ : K ∈ range OnJ
  --> h : (cgOk K (Ol a) (Ol d) = 0 ∨ Opos 0 K a d = 0 ∧ Opos 1 K a d = 0) ∨ cgOk K (Ol c) (Ol b) = 0 ∨ Opos 0 K c b = 0 ∧ Opos 1 K c b = 0
  --> ⊢ 0 = (ang OnJ Onl).A2 K J (certO.l a) (certO.l b) (certO.l c) (certO.l d) * (2 * certO.T K a d c b)
  · rcases h with (h | h) | (h | h) <;> simp [certO, ang, Og, gram, h]
  --> K : ℕ;  x✝ : K ∈ range OnJ
  --> h : (¬cgOk K (Ol a) (Ol d) = 0 ∧ ¬(Opos 0 K a d = 0 ∧ Opos 1 K a d = 0)) ∧ ¬cgOk K (Ol c) (Ol b) = 0 ∧ ¬(Opos 0 K c b = 0 ∧ Opos 1 K c b = 0)
  --> ⊢ cgA2 K J (Ol a) (Ol b) (Ol c) (Ol d) * (2 * Og 1 K a d c b) = (ang OnJ Onl).A2 K J (certO.l a) (certO.l b) (certO.l c) (certO.l d) * (2 * certO.T K a d c b)
  · simp [certO, ang, h.1.1, h.2.1]
theorem ZO_comm (J s k m) : OZ J s k m = OZ J s m k := by rw [OZ, OZ, tri_comm, Nat.mul_comm]

theorem checksO (hA : Angle.Facts) (h : CertO.Facts) (r : ℕ → R4)
    (hg : ∀ J < OnJ, ∀ s < 2, Good (Ocnt J) (OZ J s) fun k m => pairsO.sym r (sgn s) J k m + if k = m then 0.0000001 else 0) :
    Checks (ang OnJ Onl) certO pairsO r where
  ang := angO hA
  pos := by simp [ang, OnJ]
  l a := Nat.mod_lt _ (by simp [Onl])
  dual K := ⟨dual_gram _ (Opos 0 K) (fun _ _ => 1) (by simp [certO, Og]), dual_gram _ (Opos 1 K) (fun _ _ => 1) (by simp [certO, Og]),
    (dual_gram _ (Opos 2 K) (fun _ _ => 1) (g := Og 2 K) (by simp [Og])).add
      (dual_gram _ (Opos 3 K) (fun a b => sign (if a < b then 1 else 0)) fun _ _ _ _ => rfl)⟩
  lt := h.1
  cover := h.2.1
  count := h.2.2.1
  good J hJ s hs := by
    --> ⊢ Good (pairsO.cnt J) (fun k m => ↑(pairsO.w J k) * ↑(pairsO.w J m) * pairsO.sym (certO.z (ang OnJ Onl)) (sgn s) J k m) fun k m => pairsO.sym r (sgn s) J k m + if k = m then 1e-7 else 0
    refine (hg J hJ s hs).mono (fun v => le_of_eq ?_) fun _ => le_rfl
    --> v : ℕ → ℝ  ⊢ quad (Ocnt J) … v = quad (Ocnt J) (OZ J s) v
    rw [zO]
    --> ⊢ quad (Ocnt J) (fun k m => ↑(pairsO.w J k) * ↑(pairsO.w J m) * pairsO.sym Oz (sgn s) J k m) v = quad (Ocnt J) (OZ J s) v
    trans quad (Ocnt J) (fun k m => (Ozz J 0 k m + sgn s * Ozz J 1 k m) * (Ow J k * Ow J m : ℕ) / 8) v
    --> ⊢ … = quad (Ocnt J) (fun k m => (Ozz J 0 k m + sgn s * Ozz J 1 k m) * ↑(Ow J k * Ow J m) / 8) v
    · refine quad_sym (fun k m => ?_) v
      --> k m : ℕ
      --> ⊢ … + ↑(pairsO.w J m) * ↑(pairsO.w J k) * pairsO.sym Oz (sgn s) J m k = … + (Ozz J 0 m k + sgn s * Ozz J 1 m k) * ↑(Ow J m * Ow J k) / 8
      rw [show pairsO.w = Ow from rfl]
      --> ⊢ ↑(Ow J k) * ↑(Ow J m) * pairsO.sym Oz (sgn s) J k m + ↑(Ow J m) * ↑(Ow J k) * pairsO.sym Oz (sgn s) J m k = …
      simp only [Pairs.sym, pairsO, Ozz, Ozd, Ozx, if_true, one_ne_zero, if_false]
      push_cast; ring
    --> ⊢ quad (Ocnt J) (fun k m => (Ozz J 0 k m + sgn s * Ozz J 1 k m) * ↑(Ow J k * Ow J m) / 8) v = quad (Ocnt J) (OZ J s) v
    · refine sum_congr rfl fun k hk => sum_congr rfl fun m hm => ?_
      --> k : ℕ;  hk : k ∈ range (Ocnt J);  m : ℕ;  hm : m ∈ range (Ocnt J)
      --> ⊢ v k * … k m * v m = v k * OZ J s k m * v m
      have : thi (tri k m) < Ocnt J := by rcases tri_cases k m with e | e <;> rw [e.1] <;> exact mem_range.1 ‹_›
      simp only [OZ, Ozt, if_pos this, fun s => tri_sym (Ozz J s) fun _ _ => if_congr .rfl (add_comm _ _) (add_comm _ _)]
      --> ⊢ v k * (… / 8) * v m = v k * ((Ozz J 0 k m + sign s * Ozz J 1 k m) * ↑(Ow J k * Ow J m) / 8) * v m
      rfl

end Sol
end
end

-- Module AtomO
def AtomO.Facts : Prop :=
  (∀ «a» : ℕ, «a» < (Numerics.«On») → (∀ «b» : ℕ, «b» < (Numerics.«On») → (∀ «c» : ℕ, «c» < (Numerics.«On») → (∀ «d» : ℕ, «d» < (Numerics.«On») → (((∑ «k» ∈ Finset.range ((((Numerics.«Ol» «b») + (Numerics.«Ol» «d»)) / (2 : ℕ)) + (1 : ℕ)), (|(Numerics.«ORad» (Numerics.«tri» «a» «c») (Numerics.«tri» «b» «d») «k»)|)) * Numerics.«wkEps») ≤ (0.000000000001 : ℝ)))))) ∧
  (∀ «J» : ℕ, «J» < Numerics.«OnJ» → (∀ «s» : ℕ, «s» < (2 : ℕ) → (Numerics.psd (Numerics.«Ocnt» «J») fun «i» «j» : ℕ => ((Numerics.«OR» «J» «s» «i» «j») - (if («j» < «i») then ((2 : ℝ) * (Numerics.«ORZR» «J» «s» «i» «j»)) else (if («i» = «j») then ((Numerics.«ORZR» «J» «s» «i» «j») + (0.000000001 : ℝ)) else (0 : ℝ))))))) ∧
  True
section
noncomputable section
namespace Sol
set_option maxHeartbeats 400000
open Finset QM Numerics

def phiO (p : Ix) (y : Space) : ℝ :=
  ∑ i ∈ range (Olen p.1), Oco p.1 i * chi (Oex (Olo p.1 + i)) (nucX Oat) (xid (Ol p.1) p.2) y
def rhoO := rho EV.ker 2 Oc fun w => ga (Obw w) (nuc Oat)

theorem goodO (hA : Angle.Facts) (hC : CertO.Facts) (h : AtomO.Facts) : Checks (ang OnJ Onl) certO pairsO Or := by
  refine checksO hA hC _ fun J hJ s hs => ?_
  --> J : ℕ;  hJ : J < OnJ;  s : ℕ;  hs : s < 2
  --> ⊢ Good (Ocnt J) (OZ J s) fun k m => pairsO.sym Numerics.Or (sgn s) J k m + if k = m then 1e-7 else 0
  refine (good_psd (Z := OZ J s) (by norm_num) (ZO_comm J s) (fun i j => ?_) (h.2.1 J hJ s hs)).mono (fun _ => le_rfl) fun v => le_of_eq ?_
  --> i j : ℕ
  --> ⊢ ORZR J s i j = ∑ l ∈ range (Ocnt J), (∑ k ∈ range (Ocnt J), OR J s i k * OZ J s l k) * OR J s j l
  · refine sum_congr rfl fun l hl => congrArg₂ _ ?_ rfl
    --> l : ℕ;  hl : l ∈ range (Ocnt J)  ⊢ ORZ J s i l = ∑ k ∈ range (Ocnt J), OR J s i k * OZ J s l k
    by_cases hi : i < Ocnt J
    --> hi : i < Ocnt J
    · simp only [ORZ, hi, mem_range.1 hl, and_self, if_true, ORZ0, OZt, tri_sym _ (ZO_comm J s)]
    --> hi : ¬i < Ocnt J
    · simp [ORZ, OR, hi]
  --> v : ℕ → ℝ  ⊢ quad (Ocnt J) (fun k m => …) v = quad (Ocnt J) (OR J s) v
  · refine sum_congr rfl fun k hk => sum_congr rfl fun m hm => ?_
    --> k : ℕ;  hk : k ∈ range (Ocnt J);  m : ℕ;  hm : m ∈ range (Ocnt J)
    --> ⊢ v k * … k m * v m = v k * OR J s k m * v m
    rw [OR, if_pos (And.intro (mem_range.1 hk) (mem_range.1 hm))]; /-> ⊢ … = v k * ((Numerics.Or J (Opa J k) (Opb J k) (Opa J m) (Opb J m) + Numerics.Or J (Opb J k) (Opa J k) (Opb J m) (Opa J m) + sign s * (Numerics.Or J (Opb J k) (Opa J k) (Opa J m) (Opb J m) + Numerics.Or J (Opa J k) (Opb J k) (Opb J m) (Opa J m))) / 4 + if k = m then 1e-7 else 0) * v m -/ rfl

theorem intsO (hH : Harm.Facts) (hW : Wick.Facts) (h : AtomO.Facts)
    (ho : ∃ w, (∀ a, 2 * Ol a < w) ∧ psd (2 * (On * w)) fun p q => (if p = q then 1 else 0) -
      if p % 2 = q % 2 then ∫ x, phiO (p / 2 / w, p / 2 % w) x * phiO (q / 2 / w, q / 2 % w) x else 0) :
    Ints (ang OnJ Onl) On Ol Or phiO rhoO := by
  have hl a : Ol a < 5 := Nat.mod_lt _ (by decide)
  have pe p w : 0 < Ope p w := by
    have a i : 0.51 * Obeta ≤ Oex i := le_max_right _ _
    have : 0 < Obeta := Real.exp_pos _
    unfold Ope Obw; /-> ⊢ 0 < Oex (thi p) + Oex (tlo p) + if w = 0 then 0 else -Obeta -/ split_ifs <;> linarith [a (thi p), a (tlo p)]
  have den (p r : Ix) w : (fun x => phiO p x * phiO r x * ga (Obw w) (nuc Oat) x) = fun x =>
      ∑ i ∈ range (Olen p.1), Oco p.1 i * ∑ j ∈ range (Olen r.1), Oco r.1 j *
        chi2 (Ope (tri (Olo p.1 + i) (Olo r.1 + j)) w) (nucX Oat) (xid (Ol p.1) p.2) (xid (Ol r.1) r.2) x := by
    funext x
    --> x : Space
    --> ⊢ phiO p x * phiO r x * ga (Obw w) (nuc Oat) x = ∑ i ∈ range (Olen p.1), Oco p.1 i * ∑ j ∈ range (Olen r.1), Oco r.1 j * chi2 (Ope (tri (Olo p.1 + i) (Olo r.1 + j)) w) (nucX Oat) (xid (Ol p.1) p.2) (xid (Ol r.1) r.2) x
    rw [phiO, phiO, sum_mul_sum]
    --> ⊢ (∑ i ∈ range (Olen p.1), ∑ j ∈ range (Olen r.1), Oco p.1 i * chi (Oex (Olo p.1 + i)) (nucX Oat) (xid (Ol p.1) p.2) x * (Oco r.1 j * chi (Oex (Olo r.1 + j)) (nucX Oat) (xid (Ol r.1) r.2) x)) * ga (Obw w) (nuc Oat) x = …
    simp only [Ope, tri_sym (fun i j => Oex i + Oex j) fun _ _ => add_comm _ _, ← chi_mul, sum_mul, mul_sum, nuc]
    exact sum_congr rfl fun _ _ => sum_congr rfl fun _ _ => by ring
  have rc p w := rapid_chi2 (pe p w) (nucX Oat)
  --> rc : ∀ (p w x z : ℕ), Rapid (chi2 (Ope p w) (nucX Oat) x z)
  have rap (p r : Ix) w : Rapid fun x => phiO p x * phiO r x * ga (Obw w) (nuc Oat) x := by rw [den]; /-> ⊢ Rapid fun x => ∑ i ∈ range (Olen p.1), Oco p.1 i * ∑ j ∈ range (Olen r.1), Oco r.1 j * chi2 (Ope (tri (Olo p.1 + i) (Olo r.1 + j)) w) (nucX Oat) (xid (Ol p.1) p.2) (xid (Ol r.1) r.2) x -/ fun_prop
  have I p q r s := rho_int EV.wker 2 Oc (fun w => ga (Obw w) (nuc Oat)) (rap p r) (rap q s)
  let S a c (F : ℕ → ℝ) := ∑ i ∈ range (Olen a), Oco a i * ∑ j ∈ range (Olen c), Oco c j * F (tri (Olo a + i) (Olo c + j))
  have Sc a c F : S a c F = S c a F := by simp only [S]; rw [pull']; /-> ⊢ ∑ k ∈ range (Olen c), Oco c k * ∑ i ∈ range (Olen a), Oco a i * F (tri (Olo a + i) (Olo c + k)) = ∑ i ∈ range (Olen c), Oco c i * ∑ j ∈ range (Olen a), Oco a j * F (tri (Olo c + i) (Olo a + j)) -/ simp only [tri_comm (Olo a + _)]
  have eH a c m k q : OH (tri a c) m k q = OH0 m k q a c := tri_sym (OH0 m k q) (fun a c => by
    --> a✝ c✝ m k q a c : ℕ  ⊢ OH0 m k q a c = OH0 m k q c a
    simp only [OH0, add_comm (Ol a)]; exact if_congr .rfl (Sc a c _) rfl) a c
  have eR a b c d k : ORad (tri a c) (tri b d) k = if (Ol a + Ol c + (Ol b + Ol d)) % 2 = 0 ∧ k < (Ol b + Ol d) / 2 + 1 then
      S b d fun q => OH0 (Ol b + Ol d) k q a c else 0 := by
    rw [ORad, tri_sym (ORad0 _ k) fun b d => by simp only [ORad0, add_comm (Ol b)]; exact if_congr .rfl (Sc b d _) rfl]
    --> ⊢ ORad0 (tri a c) k b d = …
    simp only [ORad0, eH, tri_sym (fun a c => Ol a + Ol c) fun _ _ => add_comm _ _, S]
  refine ⟨fun p => ?_, rho_symm _ _ _ _, fun p q r s => (I p q r s).1, ?_, ho⟩
  --> p : Ix  ⊢ Rapid (phiO p)
  · have := fun i x => (trial_chi (lt_max_of_lt_left (bA_pos _) : 0 < Oex i) (nucX Oat) x).rapid
    --> this : ∀ (i x : ℕ), Rapid (chi (max (bA (Osh i)) (0.51 * Obeta)) (nucX Oat) x)
    unfold phiO; /-> ⊢ Rapid fun y => ∑ i ∈ range (Olen p.1), Oco p.1 i * chi (Oex (Olo p.1 + i)) (nucX Oat) (xid (Ol p.1) p.2) y -/ fun_prop
  --> ⊢ Near (ang OnJ Onl) On Ol Numerics.Or fun p q r s => ∫ (x : Config 2), rhoO (x 0) (x 1) * (phiO p (x 0) * phiO q (x 1) * (phiO r (x 0) * phiO s (x 1)))
  refine near_of hW hl (fun k a b c d => ORad (tri a c) (tri b d) k) _ (fun k a b c d o => by rw [eR, if_neg (by omega)]) h.1
    fun a b c d i hi j hj u hu v hv => (I _ _ _ _).2.trans ?_
  --> a b c d i : ℕ;  hi : i ∈ mr (Ol a);  j : ℕ;  hj : j ∈ mr (Ol b);  u : ℕ;  hu : u ∈ mr (Ol c);  v : ℕ
  --> hv : v ∈ mr (Ol d)
  --> ⊢ (∑ i_1 ∈ range 2, Oc i_1 * eri EV.ker (fun x => phiO (a, i) x * phiO (c, u) x * ga (Obw i_1) (nuc Oat) x) fun x => phiO (b, j) x * phiO (d, v) x * ga (Obw i_1) (nuc Oat) x) = ∑ k ∈ range ((Ol b + Ol d) / 2 + 1), wkA k (xid (Ol c) u) (xid (Ol d) v) (xid (Ol a) i) (xid (Ol b) j) * ORad (tri a c) (tri b d) k
  simp only [den, (bil_eri EV.wker).four _ _ _ _ _ _ _ _ (fun _ _ => rc _ _ _ _) fun _ _ => rc _ _ _ _]
  --> ⊢ ∑ x ∈ range 2, Oc x * ∑ i_1 ∈ range (Olen a), Oco a i_1 * ∑ j_1 ∈ range (Olen c), Oco c j_1 * ∑ k ∈ range (Olen b), Oco b k * ∑ l ∈ range (Olen d), Oco d l * eri EV.ker (chi2 (Ope (tri (Olo a + i_1) (Olo c + j_1)) x) (nucX Oat) (xid (Ol a) i) (xid (Ol c) u)) (chi2 (Ope (tri (Olo b + k) (Olo d + l)) x) (nucX Oat) (xid (Ol b) j) (xid (Ol d) v)) = …
  refine (pullc' fun w _ => pullc' fun i1 _ => pullc' fun i3 _ => pullc' fun i2 _ => pullc' fun i4 _ =>
    wickH hH (t := VkT) (fun _ => abs_nonneg _) (pe (tri (Olo a + i1) (Olo c + i3)) w) (pe (tri (Olo b + i2) (Olo d + i4)) w)
      (nucX Oat) ⟨hl a, hi⟩ ⟨hl b, hj⟩ ⟨hl c, hu⟩ ⟨hl d, hv⟩).trans
    (sum_congr rfl fun k hk => congrArg _ ?_)
  --> k : ℕ;  hk : k ∈ range ((Ol b + Ol d) / 2 + 1)
  --> ⊢ ∑ i ∈ range 2, Oc i * ∑ i_1 ∈ range (Olen a), Oco a i_1 * ∑ i_2 ∈ range (Olen c), Oco c i_2 * ∑ i_3 ∈ range (Olen b), Oco b i_3 * ∑ i_4 ∈ range (Olen d), Oco d i_4 * ∑ j ∈ range Vnk, VkC j * rad (Ope (tri (Olo a + i_1) (Olo c + i_2)) i) (Ope (tri (Olo b + i_3) (Olo d + i_4)) i) (VkT j) (Ol a + Ol c) (Ol b + Ol d) k = ORad (tri a c) (tri b d) k
  rw [eR]
  --> ⊢ … = if (Ol a + Ol c + (Ol b + Ol d)) % 2 = 0 ∧ k < (Ol b + Ol d) / 2 + 1 then S b d fun q => OH0 (Ol b + Ol d) k q a c else 0
  by_cases o : (Ol a + Ol c + (Ol b + Ol d)) % 2 = 0
  swap
  --> o : ¬(Ol a + Ol c + (Ol b + Ol d)) % 2 = 0
  · simp only [rad, o, if_false, false_and, mul_zero, sum_const_zero]
  --> o : (Ol a + Ol c + (Ol b + Ol d)) % 2 = 0
  simp only [OH0, Obs, rad, o, mem_range.1 hk, and_self, if_true, S, OQf, OPf, mul_assoc]
  simp only [pull' (range 2) (range (Olen _))]
  have sw (A B C D : Finset ℕ) (a b c d : ℕ → ℝ) (F : R4) : ∑ i ∈ A, a i * ∑ j ∈ B, b j * ∑ k ∈ C, c k * ∑ l ∈ D, d l * F i j k l =
      ∑ k ∈ C, c k * ∑ l ∈ D, d l * ∑ i ∈ A, a i * ∑ j ∈ B, b j * F i j k l := by
    simp only [pull' B C, pull' B D, pull' A C, pull' A D]
  exact sw ..

end Sol
end
end

-- Module CertB
def CertB.Facts : Prop :=
  (∀ «J» : ℕ, «J» < Numerics.«BnJ» → (∀ «k» : ℕ, «k» < (Numerics.«Bcnt» «J») → (((Numerics.«Bpa» «J» «k») < (Numerics.«Bn»)) ∧ ((Numerics.«Bpb» «J» «k») < (Numerics.«Bn»))))) ∧
  (∀ «J» : ℕ, «J» < Numerics.«BnJ» → (∀ «a» : ℕ, «a» < (Numerics.«Bn») → (∀ «b» : ℕ, «b» < (Numerics.«Bn») → (((Numerics.«cgOk» «J» (Numerics.«Bl» «a») (Numerics.«Bl» «b»)) = (0 : ℕ)) ∨ ((∑ «k» ∈ Finset.range (Numerics.«Bcnt» «J»), ((Numerics.«Bw» «J» «k») * ((if (((Numerics.«Bpa» «J» «k») = «a») ∧ ((Numerics.«Bpb» «J» «k») = «b»)) then (1 : ℕ) else (0 : ℕ)) + (if (((Numerics.«Bpb» «J» «k») = «a») ∧ ((Numerics.«Bpa» «J» «k») = «b»)) then (1 : ℕ) else (0 : ℕ))))) = (2 : ℕ)))))) ∧
  ((∑ «J» ∈ Finset.range Numerics.«BnJ», ((((2 : ℕ) * («J» / (2 : ℕ))) + (1 : ℕ)) * (Numerics.«Bcnt» «J»))) ≤ (100000 : ℕ)) ∧
  True
section
noncomputable section
namespace Sol
set_option maxHeartbeats 400000
open Finset QM Numerics

def certB : Cert := ⟨Bn, Bl, Bg 0, Bg 1, BgQ, By⟩
def pairsB : Pairs := ⟨Bcnt, Bpa, Bpb⟩

theorem XB : certB.X (ang BnJ Bnl) = BX := by funext a i c k; rw [Cert.X, ang_Tr]; /-> a i c k : ℕ  ⊢ ∑ K ∈ range (ang BnJ Bnl).nJ, ∑ b ∈ range certB.n, certB.gc K a b c * cgTr K (certB.l a) (certB.l b) (certB.l c) i k - 2 * certB.lin a c * (ang BnJ Bnl).cg 0 0 (certB.l a) (certB.l c) i k = BX a i c k -/ rfl
theorem constB : certB.const (ang BnJ Bnl) = Bconst := by
  rw [Cert.const, ang_Tr, Bconst]
  refine congrArg₂ _ rfl (congrArg _ ?_)
  --> ⊢ (S4 certB.n fun a b c d => ∑ K ∈ range (ang BnJ Bnl).nJ, (|certB.S K a b c d - certB.T K a b c d| + |2 * certB.T K a b c d|)) = ∑ a ∈ range Bn, ∑ b ∈ range Bn, ∑ c ∈ range Bn, ∑ d ∈ range Bn, ∑ K ∈ range BnJ, if Bpos 0 K a b + Bpos 1 K a b = 0 ∨ Bpos 0 K c d + Bpos 1 K c d = 0 then 0 else |Bg 0 K a b c d - Bg 1 K a b c d| + |2 * Bg 1 K a b c d|
  iterate 5 refine sum_congr rfl fun _ _ => ?_
  --> x✝⁹ : ℕ;  x✝⁸ : x✝⁹ ∈ range Bn;  x✝⁷ : ℕ;  x✝⁶ : x✝⁷ ∈ range Bn;  x✝⁵ : ℕ;  x✝⁴ : x✝⁵ ∈ range Bn
  --> x✝³ : ℕ;  x✝² : x✝³ ∈ range Bn;  x✝¹ : ℕ;  x✝ : x✝¹ ∈ range BnJ
  --> ⊢ |certB.S x✝¹ x✝⁹ x✝⁷ x✝⁵ x✝³ - certB.T x✝¹ x✝⁹ x✝⁷ x✝⁵ x✝³| + |2 * certB.T x✝¹ x✝⁹ x✝⁷ x✝⁵ x✝³| = if Bpos 0 x✝¹ x✝⁹ x✝⁷ + Bpos 1 x✝¹ x✝⁹ x✝⁷ = 0 ∨ Bpos 0 x✝¹ x✝⁵ x✝³ + Bpos 1 x✝¹ x✝⁵ x✝³ = 0 then 0 else |Bg 0 x✝¹ x✝⁹ x✝⁷ x✝⁵ x✝³ - Bg 1 x✝¹ x✝⁹ x✝⁷ x✝⁵ x✝³| + |2 * Bg 1 x✝¹ x✝⁹ x✝⁷ x✝⁵ x✝³|
  split_ifs with h
  --> h : Bpos 0 x✝¹ x✝⁹ x✝⁷ + Bpos 1 x✝¹ x✝⁹ x✝⁷ = 0 ∨ Bpos 0 x✝¹ x✝⁵ x✝³ + Bpos 1 x✝¹ x✝⁵ x✝³ = 0
  --> ⊢ |certB.S x✝¹ x✝⁹ x✝⁷ x✝⁵ x✝³ - certB.T x✝¹ x✝⁹ x✝⁷ x✝⁵ x✝³| + |2 * certB.T x✝¹ x✝⁹ x✝⁷ x✝⁵ x✝³| = 0
  · simp only [Nat.add_eq_zero_iff] at h
    --> h : Bpos 0 x✝¹ x✝⁹ x✝⁷ = 0 ∧ Bpos 1 x✝¹ x✝⁹ x✝⁷ = 0 ∨ Bpos 0 x✝¹ x✝⁵ x✝³ = 0 ∧ Bpos 1 x✝¹ x✝⁵ x✝³ = 0
    rcases h with h | h <;> simp [certB, Bg, gram, h.1, h.2]
  --> h : ¬(Bpos 0 x✝¹ x✝⁹ x✝⁷ + Bpos 1 x✝¹ x✝⁹ x✝⁷ = 0 ∨ Bpos 0 x✝¹ x✝⁵ x✝³ + Bpos 1 x✝¹ x✝⁵ x✝³ = 0)
  --> ⊢ |certB.S x✝¹ x✝⁹ x✝⁷ x✝⁵ x✝³ - certB.T x✝¹ x✝⁹ x✝⁷ x✝⁵ x✝³| + |2 * certB.T x✝¹ x✝⁹ x✝⁷ x✝⁵ x✝³| = |Bg 0 x✝¹ x✝⁹ x✝⁷ x✝⁵ x✝³ - Bg 1 x✝¹ x✝⁹ x✝⁷ x✝⁵ x✝³| + |2 * Bg 1 x✝¹ x✝⁹ x✝⁷ x✝⁵ x✝³|
  · rfl
theorem zB : certB.z (ang BnJ Bnl) = Bz := by
  funext J a b c d
  --> J a b c d : ℕ  ⊢ certB.z (ang BnJ Bnl) J a b c d = Bz J a b c d
  rw [Cert.z, Bz, sum_sub_distrib]
  refine congrArg₂ _ rfl (congrArg₂ _ ?_ ?_) <;> refine sum_congr rfl fun K _ => ?_ <;> symm <;> split_ifs with h <;>
    simp only [Blive, Nat.mul_eq_zero, Nat.add_eq_zero_iff, not_or] at h
  --> K : ℕ;  x✝ : K ∈ range BnJ
  --> h : (cgOk K (Bl a) (Bl c) = 0 ∨ Bpos 0 K a c = 0 ∧ Bpos 1 K a c = 0) ∨ cgOk K (Bl d) (Bl b) = 0 ∨ Bpos 0 K d b = 0 ∧ Bpos 1 K d b = 0
  --> ⊢ 0 = (ang BnJ Bnl).A1 K J (certB.l a) (certB.l b) (certB.l c) (certB.l d) * (certB.S K a c d b - certB.T K a c d b)
  · rcases h with (h | h) | (h | h) <;> simp [certB, ang, Bg, gram, h]
  --> K : ℕ;  x✝ : K ∈ range BnJ
  --> h : (¬cgOk K (Bl a) (Bl c) = 0 ∧ ¬(Bpos 0 K a c = 0 ∧ Bpos 1 K a c = 0)) ∧ ¬cgOk K (Bl d) (Bl b) = 0 ∧ ¬(Bpos 0 K d b = 0 ∧ Bpos 1 K d b = 0)
  --> ⊢ cgA1 K J (Bl a) (Bl b) (Bl c) (Bl d) * (Bg 0 K a c d b - Bg 1 K a c d b) = (ang BnJ Bnl).A1 K J (certB.l a) (certB.l b) (certB.l c) (certB.l d) * (certB.S K a c d b - certB.T K a c d b)
  · simp [certB, ang, h.1.1, h.2.1]
  --> K : ℕ;  x✝ : K ∈ range BnJ
  --> h : (cgOk K (Bl a) (Bl d) = 0 ∨ Bpos 0 K a d = 0 ∧ Bpos 1 K a d = 0) ∨ cgOk K (Bl c) (Bl b) = 0 ∨ Bpos 0 K c b = 0 ∧ Bpos 1 K c b = 0
  --> ⊢ 0 = (ang BnJ Bnl).A2 K J (certB.l a) (certB.l b) (certB.l c) (certB.l d) * (2 * certB.T K a d c b)
  · rcases h with (h | h) | (h | h) <;> simp [certB, ang, Bg, gram, h]
  --> K : ℕ;  x✝ : K ∈ range BnJ
  --> h : (¬cgOk K (Bl a) (Bl d) = 0 ∧ ¬(Bpos 0 K a d = 0 ∧ Bpos 1 K a d = 0)) ∧ ¬cgOk K (Bl c) (Bl b) = 0 ∧ ¬(Bpos 0 K c b = 0 ∧ Bpos 1 K c b = 0)
  --> ⊢ cgA2 K J (Bl a) (Bl b) (Bl c) (Bl d) * (2 * Bg 1 K a d c b) = (ang BnJ Bnl).A2 K J (certB.l a) (certB.l b) (certB.l c) (certB.l d) * (2 * certB.T K a d c b)
  · simp [certB, ang, h.1.1, h.2.1]
theorem ZB_comm (J s k m) : BZ J s k m = BZ J s m k := by rw [BZ, BZ, tri_comm, Nat.mul_comm]

theorem checksB (hA : Angle.Facts) (h : CertB.Facts) (r : ℕ → R4)
    (hg : ∀ J < BnJ, ∀ s < 2, Good (Bcnt J) (BZ J s) fun k m => pairsB.sym r (sgn s) J k m + if k = m then 0.0000001 else 0) :
    Checks (ang BnJ Bnl) certB pairsB r where
  ang := angB hA
  pos := by simp [ang, BnJ]
  l a := Nat.mod_lt _ (by simp [Bnl])
  dual K := ⟨dual_gram _ (Bpos 0 K) (fun _ _ => 1) (by simp [certB, Bg]), dual_gram _ (Bpos 1 K) (fun _ _ => 1) (by simp [certB, Bg]),
    (dual_gram _ (Bpos 2 K) (fun _ _ => 1) (g := Bg 2 K) (by simp [Bg])).add
      (dual_gram _ (Bpos 3 K) (fun a b => sign (if a < b then 1 else 0)) fun _ _ _ _ => rfl)⟩
  lt := h.1
  cover := h.2.1
  count := h.2.2.1
  good J hJ s hs := by
    --> ⊢ Good (pairsB.cnt J) (fun k m => ↑(pairsB.w J k) * ↑(pairsB.w J m) * pairsB.sym (certB.z (ang BnJ Bnl)) (sgn s) J k m) fun k m => pairsB.sym r (sgn s) J k m + if k = m then 1e-7 else 0
    refine (hg J hJ s hs).mono (fun v => le_of_eq ?_) fun _ => le_rfl
    --> v : ℕ → ℝ  ⊢ quad (Bcnt J) … v = quad (Bcnt J) (BZ J s) v
    rw [zB]
    --> ⊢ quad (Bcnt J) (fun k m => ↑(pairsB.w J k) * ↑(pairsB.w J m) * pairsB.sym Bz (sgn s) J k m) v = quad (Bcnt J) (BZ J s) v
    trans quad (Bcnt J) (fun k m => (Bzz J 0 k m + sgn s * Bzz J 1 k m) * (Bw J k * Bw J m : ℕ) / 8) v
    --> ⊢ … = quad (Bcnt J) (fun k m => (Bzz J 0 k m + sgn s * Bzz J 1 k m) * ↑(Bw J k * Bw J m) / 8) v
    · refine quad_sym (fun k m => ?_) v
      --> k m : ℕ
      --> ⊢ … + ↑(pairsB.w J m) * ↑(pairsB.w J k) * pairsB.sym Bz (sgn s) J m k = … + (Bzz J 0 m k + sgn s * Bzz J 1 m k) * ↑(Bw J m * Bw J k) / 8
      rw [show pairsB.w = Bw from rfl]
      --> ⊢ ↑(Bw J k) * ↑(Bw J m) * pairsB.sym Bz (sgn s) J k m + ↑(Bw J m) * ↑(Bw J k) * pairsB.sym Bz (sgn s) J m k = …
      simp only [Pairs.sym, pairsB, Bzz, Bzd, Bzx, if_true, one_ne_zero, if_false]
      push_cast; ring
    --> ⊢ quad (Bcnt J) (fun k m => (Bzz J 0 k m + sgn s * Bzz J 1 k m) * ↑(Bw J k * Bw J m) / 8) v = quad (Bcnt J) (BZ J s) v
    · refine sum_congr rfl fun k hk => sum_congr rfl fun m hm => ?_
      --> k : ℕ;  hk : k ∈ range (Bcnt J);  m : ℕ;  hm : m ∈ range (Bcnt J)
      --> ⊢ v k * … k m * v m = v k * BZ J s k m * v m
      have : thi (tri k m) < Bcnt J := by rcases tri_cases k m with e | e <;> rw [e.1] <;> exact mem_range.1 ‹_›
      simp only [BZ, Bzt, if_pos this, fun s => tri_sym (Bzz J s) fun _ _ => if_congr .rfl (add_comm _ _) (add_comm _ _)]
      --> ⊢ v k * (… / 8) * v m = v k * ((Bzz J 0 k m + sign s * Bzz J 1 k m) * ↑(Bw J k * Bw J m) / 8) * v m
      rfl

end Sol
end
end

-- Module AtomB
def AtomB.Facts : Prop :=
  (∀ «a» : ℕ, «a» < (Numerics.«Bn») → (∀ «b» : ℕ, «b» < (Numerics.«Bn») → (∀ «c» : ℕ, «c» < (Numerics.«Bn») → (∀ «d» : ℕ, «d» < (Numerics.«Bn») → (((∑ «k» ∈ Finset.range ((((Numerics.«Bl» «b») + (Numerics.«Bl» «d»)) / (2 : ℕ)) + (1 : ℕ)), (|(Numerics.«BRad» (Numerics.«tri» «a» «c») (Numerics.«tri» «b» «d») «k»)|)) * Numerics.«wkEps») ≤ (0.000000000001 : ℝ)))))) ∧
  (∀ «J» : ℕ, «J» < Numerics.«BnJ» → (∀ «s» : ℕ, «s» < (2 : ℕ) → (Numerics.psd (Numerics.«Bcnt» «J») fun «i» «j» : ℕ => ((Numerics.«BR» «J» «s» «i» «j») - (if («j» < «i») then ((2 : ℝ) * (Numerics.«BRZR» «J» «s» «i» «j»)) else (if («i» = «j») then ((Numerics.«BRZR» «J» «s» «i» «j») + (0.000000001 : ℝ)) else (0 : ℝ))))))) ∧
  True
section
noncomputable section
namespace Sol
set_option maxHeartbeats 400000
open Finset QM Numerics

def phiB (p : Ix) (y : Space) : ℝ :=
  ∑ i ∈ range (Blen p.1), Bco p.1 i * chi (Bex (Blo p.1 + i)) (nucX Bat) (xid (Bl p.1) p.2) y
def rhoB := rho EV.ker 2 Bc fun w => ga (Bbw w) (nuc Bat)

theorem goodB (hA : Angle.Facts) (hC : CertB.Facts) (h : AtomB.Facts) : Checks (ang BnJ Bnl) certB pairsB Br := by
  refine checksB hA hC _ fun J hJ s hs => ?_
  --> J : ℕ;  hJ : J < BnJ;  s : ℕ;  hs : s < 2
  --> ⊢ Good (Bcnt J) (BZ J s) fun k m => pairsB.sym Br (sgn s) J k m + if k = m then 1e-7 else 0
  refine (good_psd (Z := BZ J s) (by norm_num) (ZB_comm J s) (fun i j => ?_) (h.2.1 J hJ s hs)).mono (fun _ => le_rfl) fun v => le_of_eq ?_
  --> i j : ℕ
  --> ⊢ BRZR J s i j = ∑ l ∈ range (Bcnt J), (∑ k ∈ range (Bcnt J), BR J s i k * BZ J s l k) * BR J s j l
  · refine sum_congr rfl fun l hl => congrArg₂ _ ?_ rfl
    --> l : ℕ;  hl : l ∈ range (Bcnt J)  ⊢ BRZ J s i l = ∑ k ∈ range (Bcnt J), BR J s i k * BZ J s l k
    by_cases hi : i < Bcnt J
    --> hi : i < Bcnt J
    · simp only [BRZ, hi, mem_range.1 hl, and_self, if_true, BRZ0, BZt, tri_sym _ (ZB_comm J s)]
    --> hi : ¬i < Bcnt J
    · simp [BRZ, BR, hi]
  --> v : ℕ → ℝ  ⊢ quad (Bcnt J) (fun k m => …) v = quad (Bcnt J) (BR J s) v
  · refine sum_congr rfl fun k hk => sum_congr rfl fun m hm => ?_
    --> k : ℕ;  hk : k ∈ range (Bcnt J);  m : ℕ;  hm : m ∈ range (Bcnt J)
    --> ⊢ v k * (fun k m => pairsB.sym Br (sgn s) J k m + if k = m then 1e-7 else 0) k m * v m = v k * BR J s k m * v m
    rw [BR, if_pos (And.intro (mem_range.1 hk) (mem_range.1 hm))]; /-> ⊢ … = v k * ((Br J (Bpa J k) (Bpb J k) (Bpa J m) (Bpb J m) + Br J (Bpb J k) (Bpa J k) (Bpb J m) (Bpa J m) + sign s * (Br J (Bpb J k) (Bpa J k) (Bpa J m) (Bpb J m) + Br J (Bpa J k) (Bpb J k) (Bpb J m) (Bpa J m))) / 4 + if k = m then 1e-7 else 0) * v m -/ rfl

theorem intsB (hH : Harm.Facts) (hW : Wick.Facts) (h : AtomB.Facts)
    (ho : ∃ w, (∀ a, 2 * Bl a < w) ∧ psd (2 * (Bn * w)) fun p q => (if p = q then 1 else 0) -
      if p % 2 = q % 2 then ∫ x, phiB (p / 2 / w, p / 2 % w) x * phiB (q / 2 / w, q / 2 % w) x else 0) :
    Ints (ang BnJ Bnl) Bn Bl Br phiB rhoB := by
  have hl a : Bl a < 5 := Nat.mod_lt _ (by decide)
  have pe p w : 0 < Bpe p w := by
    have a i : 0.51 * Bbeta ≤ Bex i := le_max_right _ _
    have : 0 < Bbeta := Real.exp_pos _
    unfold Bpe Bbw; /-> ⊢ 0 < Bex (thi p) + Bex (tlo p) + if w = 0 then 0 else -Bbeta -/ split_ifs <;> linarith [a (thi p), a (tlo p)]
  have den (p r : Ix) w : (fun x => phiB p x * phiB r x * ga (Bbw w) (nuc Bat) x) = fun x =>
      ∑ i ∈ range (Blen p.1), Bco p.1 i * ∑ j ∈ range (Blen r.1), Bco r.1 j *
        chi2 (Bpe (tri (Blo p.1 + i) (Blo r.1 + j)) w) (nucX Bat) (xid (Bl p.1) p.2) (xid (Bl r.1) r.2) x := by
    funext x
    --> x : Space
    --> ⊢ phiB p x * phiB r x * ga (Bbw w) (nuc Bat) x = ∑ i ∈ range (Blen p.1), Bco p.1 i * ∑ j ∈ range (Blen r.1), Bco r.1 j * chi2 (Bpe (tri (Blo p.1 + i) (Blo r.1 + j)) w) (nucX Bat) (xid (Bl p.1) p.2) (xid (Bl r.1) r.2) x
    rw [phiB, phiB, sum_mul_sum]
    --> ⊢ (∑ i ∈ range (Blen p.1), ∑ j ∈ range (Blen r.1), Bco p.1 i * chi (Bex (Blo p.1 + i)) (nucX Bat) (xid (Bl p.1) p.2) x * (Bco r.1 j * chi (Bex (Blo r.1 + j)) (nucX Bat) (xid (Bl r.1) r.2) x)) * ga (Bbw w) (nuc Bat) x = …
    simp only [Bpe, tri_sym (fun i j => Bex i + Bex j) fun _ _ => add_comm _ _, ← chi_mul, sum_mul, mul_sum, nuc]
    exact sum_congr rfl fun _ _ => sum_congr rfl fun _ _ => by ring
  have rc p w := rapid_chi2 (pe p w) (nucX Bat)
  --> rc : ∀ (p w x z : ℕ), Rapid (chi2 (Bpe p w) (nucX Bat) x z)
  have rap (p r : Ix) w : Rapid fun x => phiB p x * phiB r x * ga (Bbw w) (nuc Bat) x := by rw [den]; /-> ⊢ Rapid fun x => ∑ i ∈ range (Blen p.1), Bco p.1 i * ∑ j ∈ range (Blen r.1), Bco r.1 j * chi2 (Bpe (tri (Blo p.1 + i) (Blo r.1 + j)) w) (nucX Bat) (xid (Bl p.1) p.2) (xid (Bl r.1) r.2) x -/ fun_prop
  have I p q r s := rho_int EV.wker 2 Bc (fun w => ga (Bbw w) (nuc Bat)) (rap p r) (rap q s)
  let S a c (F : ℕ → ℝ) := ∑ i ∈ range (Blen a), Bco a i * ∑ j ∈ range (Blen c), Bco c j * F (tri (Blo a + i) (Blo c + j))
  have Sc a c F : S a c F = S c a F := by simp only [S]; rw [pull']; /-> ⊢ ∑ k ∈ range (Blen c), Bco c k * ∑ i ∈ range (Blen a), Bco a i * F (tri (Blo a + i) (Blo c + k)) = ∑ i ∈ range (Blen c), Bco c i * ∑ j ∈ range (Blen a), Bco a j * F (tri (Blo c + i) (Blo a + j)) -/ simp only [tri_comm (Blo a + _)]
  have eH a c m k q : BH (tri a c) m k q = BH0 m k q a c := tri_sym (BH0 m k q) (fun a c => by
    --> a✝ c✝ m k q a c : ℕ  ⊢ BH0 m k q a c = BH0 m k q c a
    simp only [BH0, add_comm (Bl a)]; exact if_congr .rfl (Sc a c _) rfl) a c
  have eR a b c d k : BRad (tri a c) (tri b d) k = if (Bl a + Bl c + (Bl b + Bl d)) % 2 = 0 ∧ k < (Bl b + Bl d) / 2 + 1 then
      S b d fun q => BH0 (Bl b + Bl d) k q a c else 0 := by
    rw [BRad, tri_sym (BRad0 _ k) fun b d => by simp only [BRad0, add_comm (Bl b)]; exact if_congr .rfl (Sc b d _) rfl]
    --> ⊢ BRad0 (tri a c) k b d = …
    simp only [BRad0, eH, tri_sym (fun a c => Bl a + Bl c) fun _ _ => add_comm _ _, S]
  refine ⟨fun p => ?_, rho_symm _ _ _ _, fun p q r s => (I p q r s).1, ?_, ho⟩
  --> p : Ix  ⊢ Rapid (phiB p)
  · have := fun i x => (trial_chi (lt_max_of_lt_left (bA_pos _) : 0 < Bex i) (nucX Bat) x).rapid
    --> this : ∀ (i x : ℕ), Rapid (chi (max (bA (Bsh i)) (0.51 * Bbeta)) (nucX Bat) x)
    unfold phiB; /-> ⊢ Rapid fun y => ∑ i ∈ range (Blen p.1), Bco p.1 i * chi (Bex (Blo p.1 + i)) (nucX Bat) (xid (Bl p.1) p.2) y -/ fun_prop
  --> ⊢ Near (ang BnJ Bnl) Bn Bl Br fun p q r s => ∫ (x : Config 2), rhoB (x 0) (x 1) * (phiB p (x 0) * phiB q (x 1) * (phiB r (x 0) * phiB s (x 1)))
  refine near_of hW hl (fun k a b c d => BRad (tri a c) (tri b d) k) _ (fun k a b c d o => by rw [eR, if_neg (by omega)]) h.1
    fun a b c d i hi j hj u hu v hv => (I _ _ _ _).2.trans ?_
  --> a b c d i : ℕ;  hi : i ∈ mr (Bl a);  j : ℕ;  hj : j ∈ mr (Bl b);  u : ℕ;  hu : u ∈ mr (Bl c);  v : ℕ
  --> hv : v ∈ mr (Bl d)
  --> ⊢ (∑ i_1 ∈ range 2, Bc i_1 * eri EV.ker (fun x => phiB (a, i) x * phiB (c, u) x * ga (Bbw i_1) (nuc Bat) x) fun x => phiB (b, j) x * phiB (d, v) x * ga (Bbw i_1) (nuc Bat) x) = ∑ k ∈ range ((Bl b + Bl d) / 2 + 1), wkA k (xid (Bl c) u) (xid (Bl d) v) (xid (Bl a) i) (xid (Bl b) j) * BRad (tri a c) (tri b d) k
  simp only [den, (bil_eri EV.wker).four _ _ _ _ _ _ _ _ (fun _ _ => rc _ _ _ _) fun _ _ => rc _ _ _ _]
  --> ⊢ ∑ x ∈ range 2, Bc x * ∑ i_1 ∈ range (Blen a), Bco a i_1 * ∑ j_1 ∈ range (Blen c), Bco c j_1 * ∑ k ∈ range (Blen b), Bco b k * ∑ l ∈ range (Blen d), Bco d l * eri EV.ker (chi2 (Bpe (tri (Blo a + i_1) (Blo c + j_1)) x) (nucX Bat) (xid (Bl a) i) (xid (Bl c) u)) (chi2 (Bpe (tri (Blo b + k) (Blo d + l)) x) (nucX Bat) (xid (Bl b) j) (xid (Bl d) v)) = …
  refine (pullc' fun w _ => pullc' fun i1 _ => pullc' fun i3 _ => pullc' fun i2 _ => pullc' fun i4 _ =>
    wickH hH (t := VkT) (fun _ => abs_nonneg _) (pe (tri (Blo a + i1) (Blo c + i3)) w) (pe (tri (Blo b + i2) (Blo d + i4)) w)
      (nucX Bat) ⟨hl a, hi⟩ ⟨hl b, hj⟩ ⟨hl c, hu⟩ ⟨hl d, hv⟩).trans
    (sum_congr rfl fun k hk => congrArg _ ?_)
  --> k : ℕ;  hk : k ∈ range ((Bl b + Bl d) / 2 + 1)
  --> ⊢ ∑ i ∈ range 2, Bc i * ∑ i_1 ∈ range (Blen a), Bco a i_1 * ∑ i_2 ∈ range (Blen c), Bco c i_2 * ∑ i_3 ∈ range (Blen b), Bco b i_3 * ∑ i_4 ∈ range (Blen d), Bco d i_4 * ∑ j ∈ range Vnk, VkC j * rad (Bpe (tri (Blo a + i_1) (Blo c + i_2)) i) (Bpe (tri (Blo b + i_3) (Blo d + i_4)) i) (VkT j) (Bl a + Bl c) (Bl b + Bl d) k = BRad (tri a c) (tri b d) k
  rw [eR]
  --> ⊢ … = if (Bl a + Bl c + (Bl b + Bl d)) % 2 = 0 ∧ k < (Bl b + Bl d) / 2 + 1 then S b d fun q => BH0 (Bl b + Bl d) k q a c else 0
  by_cases o : (Bl a + Bl c + (Bl b + Bl d)) % 2 = 0
  swap
  --> o : ¬(Bl a + Bl c + (Bl b + Bl d)) % 2 = 0
  · simp only [rad, o, if_false, false_and, mul_zero, sum_const_zero]
  --> o : (Bl a + Bl c + (Bl b + Bl d)) % 2 = 0
  simp only [BH0, Bbs, rad, o, mem_range.1 hk, and_self, if_true, S, BQf, BPf, mul_assoc]
  simp only [pull' (range 2) (range (Blen _))]
  have sw (A B C D : Finset ℕ) (a b c d : ℕ → ℝ) (F : R4) : ∑ i ∈ A, a i * ∑ j ∈ B, b j * ∑ k ∈ C, c k * ∑ l ∈ D, d l * F i j k l =
      ∑ k ∈ C, c k * ∑ l ∈ D, d l * ∑ i ∈ A, a i * ∑ j ∈ B, b j * F i j k l := by
    simp only [pull' B C, pull' B D, pull' A C, pull' A D]
  exact sw ..

end Sol
end
end

-- Module CertV
def CertV.Facts : Prop :=
  (∀ «J» : ℕ, «J» < Numerics.«VnJ» → (∀ «k» : ℕ, «k» < (Numerics.«Vcnt» «J») → (((Numerics.«Vpa» «J» «k») < (Numerics.«Vn»)) ∧ ((Numerics.«Vpb» «J» «k») < (Numerics.«Vn»))))) ∧
  (∀ «J» : ℕ, «J» < Numerics.«VnJ» → (∀ «a» : ℕ, «a» < (Numerics.«Vn») → (∀ «b» : ℕ, «b» < (Numerics.«Vn») → (((Numerics.«cgOk» «J» (Numerics.«Vl» «a») (Numerics.«Vl» «b»)) = (0 : ℕ)) ∨ ((∑ «k» ∈ Finset.range (Numerics.«Vcnt» «J»), ((Numerics.«Vw» «J» «k») * ((if (((Numerics.«Vpa» «J» «k») = «a») ∧ ((Numerics.«Vpb» «J» «k») = «b»)) then (1 : ℕ) else (0 : ℕ)) + (if (((Numerics.«Vpb» «J» «k») = «a») ∧ ((Numerics.«Vpa» «J» «k») = «b»)) then (1 : ℕ) else (0 : ℕ))))) = (2 : ℕ)))))) ∧
  ((∑ «J» ∈ Finset.range Numerics.«VnJ», ((((2 : ℕ) * («J» / (2 : ℕ))) + (1 : ℕ)) * (Numerics.«Vcnt» «J»))) ≤ (100000 : ℕ)) ∧
  True
section
noncomputable section
namespace Sol
set_option maxHeartbeats 400000
open Finset QM Numerics

def certV : Cert := ⟨Vn, Vl, Vg 0, Vg 1, VgQ, Vy⟩
def pairsV : Pairs := ⟨Vcnt, Vpa, Vpb⟩

theorem XV : certV.X (ang VnJ Vnl) = VX := by funext a i c k; rw [Cert.X, ang_Tr]; /-> a i c k : ℕ  ⊢ ∑ K ∈ range (ang VnJ Vnl).nJ, ∑ b ∈ range certV.n, certV.gc K a b c * cgTr K (certV.l a) (certV.l b) (certV.l c) i k - 2 * certV.lin a c * (ang VnJ Vnl).cg 0 0 (certV.l a) (certV.l c) i k = VX a i c k -/ rfl
theorem constV : certV.const (ang VnJ Vnl) = Vconst := by
  rw [Cert.const, ang_Tr, Vconst]
  refine congrArg₂ _ rfl (congrArg _ ?_)
  --> ⊢ (S4 certV.n fun a b c d => ∑ K ∈ range (ang VnJ Vnl).nJ, (|certV.S K a b c d - certV.T K a b c d| + |2 * certV.T K a b c d|)) = ∑ a ∈ range Vn, ∑ b ∈ range Vn, ∑ c ∈ range Vn, ∑ d ∈ range Vn, ∑ K ∈ range VnJ, if Vpos 0 K a b + Vpos 1 K a b = 0 ∨ Vpos 0 K c d + Vpos 1 K c d = 0 then 0 else |Vg 0 K a b c d - Vg 1 K a b c d| + |2 * Vg 1 K a b c d|
  iterate 5 refine sum_congr rfl fun _ _ => ?_
  --> x✝⁹ : ℕ;  x✝⁸ : x✝⁹ ∈ range Vn;  x✝⁷ : ℕ;  x✝⁶ : x✝⁷ ∈ range Vn;  x✝⁵ : ℕ;  x✝⁴ : x✝⁵ ∈ range Vn
  --> x✝³ : ℕ;  x✝² : x✝³ ∈ range Vn;  x✝¹ : ℕ;  x✝ : x✝¹ ∈ range VnJ
  --> ⊢ |certV.S x✝¹ x✝⁹ x✝⁷ x✝⁵ x✝³ - certV.T x✝¹ x✝⁹ x✝⁷ x✝⁵ x✝³| + |2 * certV.T x✝¹ x✝⁹ x✝⁷ x✝⁵ x✝³| = if Vpos 0 x✝¹ x✝⁹ x✝⁷ + Vpos 1 x✝¹ x✝⁹ x✝⁷ = 0 ∨ Vpos 0 x✝¹ x✝⁵ x✝³ + Vpos 1 x✝¹ x✝⁵ x✝³ = 0 then 0 else |Vg 0 x✝¹ x✝⁹ x✝⁷ x✝⁵ x✝³ - Vg 1 x✝¹ x✝⁹ x✝⁷ x✝⁵ x✝³| + |2 * Vg 1 x✝¹ x✝⁹ x✝⁷ x✝⁵ x✝³|
  split_ifs with h
  --> h : Vpos 0 x✝¹ x✝⁹ x✝⁷ + Vpos 1 x✝¹ x✝⁹ x✝⁷ = 0 ∨ Vpos 0 x✝¹ x✝⁵ x✝³ + Vpos 1 x✝¹ x✝⁵ x✝³ = 0
  --> ⊢ |certV.S x✝¹ x✝⁹ x✝⁷ x✝⁵ x✝³ - certV.T x✝¹ x✝⁹ x✝⁷ x✝⁵ x✝³| + |2 * certV.T x✝¹ x✝⁹ x✝⁷ x✝⁵ x✝³| = 0
  · simp only [Nat.add_eq_zero_iff] at h
    --> h : Vpos 0 x✝¹ x✝⁹ x✝⁷ = 0 ∧ Vpos 1 x✝¹ x✝⁹ x✝⁷ = 0 ∨ Vpos 0 x✝¹ x✝⁵ x✝³ = 0 ∧ Vpos 1 x✝¹ x✝⁵ x✝³ = 0
    rcases h with h | h <;> simp [certV, Vg, gram, h.1, h.2]
  --> h : ¬(Vpos 0 x✝¹ x✝⁹ x✝⁷ + Vpos 1 x✝¹ x✝⁹ x✝⁷ = 0 ∨ Vpos 0 x✝¹ x✝⁵ x✝³ + Vpos 1 x✝¹ x✝⁵ x✝³ = 0)
  --> ⊢ |certV.S x✝¹ x✝⁹ x✝⁷ x✝⁵ x✝³ - certV.T x✝¹ x✝⁹ x✝⁷ x✝⁵ x✝³| + |2 * certV.T x✝¹ x✝⁹ x✝⁷ x✝⁵ x✝³| = |Vg 0 x✝¹ x✝⁹ x✝⁷ x✝⁵ x✝³ - Vg 1 x✝¹ x✝⁹ x✝⁷ x✝⁵ x✝³| + |2 * Vg 1 x✝¹ x✝⁹ x✝⁷ x✝⁵ x✝³|
  · rfl
theorem zV : certV.z (ang VnJ Vnl) = Vz := by
  funext J a b c d
  --> J a b c d : ℕ  ⊢ certV.z (ang VnJ Vnl) J a b c d = Vz J a b c d
  rw [Cert.z, Vz, sum_sub_distrib]
  refine congrArg₂ _ rfl (congrArg₂ _ ?_ ?_) <;> refine sum_congr rfl fun K _ => ?_ <;> symm <;> split_ifs with h <;>
    simp only [Vlive, Nat.mul_eq_zero, Nat.add_eq_zero_iff, not_or] at h
  --> K : ℕ;  x✝ : K ∈ range VnJ
  --> h : (cgOk K (Vl a) (Vl c) = 0 ∨ Vpos 0 K a c = 0 ∧ Vpos 1 K a c = 0) ∨ cgOk K (Vl d) (Vl b) = 0 ∨ Vpos 0 K d b = 0 ∧ Vpos 1 K d b = 0
  --> ⊢ 0 = (ang VnJ Vnl).A1 K J (certV.l a) (certV.l b) (certV.l c) (certV.l d) * (certV.S K a c d b - certV.T K a c d b)
  · rcases h with (h | h) | (h | h) <;> simp [certV, ang, Vg, gram, h]
  --> K : ℕ;  x✝ : K ∈ range VnJ
  --> h : (¬cgOk K (Vl a) (Vl c) = 0 ∧ ¬(Vpos 0 K a c = 0 ∧ Vpos 1 K a c = 0)) ∧ ¬cgOk K (Vl d) (Vl b) = 0 ∧ ¬(Vpos 0 K d b = 0 ∧ Vpos 1 K d b = 0)
  --> ⊢ cgA1 K J (Vl a) (Vl b) (Vl c) (Vl d) * (Vg 0 K a c d b - Vg 1 K a c d b) = (ang VnJ Vnl).A1 K J (certV.l a) (certV.l b) (certV.l c) (certV.l d) * (certV.S K a c d b - certV.T K a c d b)
  · simp [certV, ang, h.1.1, h.2.1]
  --> K : ℕ;  x✝ : K ∈ range VnJ
  --> h : (cgOk K (Vl a) (Vl d) = 0 ∨ Vpos 0 K a d = 0 ∧ Vpos 1 K a d = 0) ∨ cgOk K (Vl c) (Vl b) = 0 ∨ Vpos 0 K c b = 0 ∧ Vpos 1 K c b = 0
  --> ⊢ 0 = (ang VnJ Vnl).A2 K J (certV.l a) (certV.l b) (certV.l c) (certV.l d) * (2 * certV.T K a d c b)
  · rcases h with (h | h) | (h | h) <;> simp [certV, ang, Vg, gram, h]
  --> K : ℕ;  x✝ : K ∈ range VnJ
  --> h : (¬cgOk K (Vl a) (Vl d) = 0 ∧ ¬(Vpos 0 K a d = 0 ∧ Vpos 1 K a d = 0)) ∧ ¬cgOk K (Vl c) (Vl b) = 0 ∧ ¬(Vpos 0 K c b = 0 ∧ Vpos 1 K c b = 0)
  --> ⊢ cgA2 K J (Vl a) (Vl b) (Vl c) (Vl d) * (2 * Vg 1 K a d c b) = (ang VnJ Vnl).A2 K J (certV.l a) (certV.l b) (certV.l c) (certV.l d) * (2 * certV.T K a d c b)
  · simp [certV, ang, h.1.1, h.2.1]
theorem ZV_comm (J s k m) : VZ J s k m = VZ J s m k := by rw [VZ, VZ, tri_comm, Nat.mul_comm]

theorem checksV (hA : Angle.Facts) (h : CertV.Facts) (r : ℕ → R4)
    (hg : ∀ J < VnJ, ∀ s < 2, Good (Vcnt J) (VZ J s) fun k m => pairsV.sym r (sgn s) J k m + if k = m then 0.0000001 else 0) :
    Checks (ang VnJ Vnl) certV pairsV r where
  ang := angV hA
  pos := by simp [ang, VnJ]
  l a := Nat.mod_lt _ (by simp [Vnl])
  dual K := ⟨dual_gram _ (Vpos 0 K) (fun _ _ => 1) (by simp [certV, Vg]), dual_gram _ (Vpos 1 K) (fun _ _ => 1) (by simp [certV, Vg]),
    (dual_gram _ (Vpos 2 K) (fun _ _ => 1) (g := Vg 2 K) (by simp [Vg])).add
      (dual_gram _ (Vpos 3 K) (fun a b => sign (if a < b then 1 else 0)) fun _ _ _ _ => rfl)⟩
  lt := h.1
  cover := h.2.1
  count := h.2.2.1
  good J hJ s hs := by
    --> ⊢ Good (pairsV.cnt J) (fun k m => ↑(pairsV.w J k) * ↑(pairsV.w J m) * pairsV.sym (certV.z (ang VnJ Vnl)) (sgn s) J k m) fun k m => pairsV.sym r (sgn s) J k m + if k = m then 1e-7 else 0
    refine (hg J hJ s hs).mono (fun v => le_of_eq ?_) fun _ => le_rfl
    --> v : ℕ → ℝ  ⊢ quad (Vcnt J) … v = quad (Vcnt J) (VZ J s) v
    rw [zV]
    --> ⊢ quad (Vcnt J) (fun k m => ↑(pairsV.w J k) * ↑(pairsV.w J m) * pairsV.sym Vz (sgn s) J k m) v = quad (Vcnt J) (VZ J s) v
    trans quad (Vcnt J) (fun k m => (Vzz J 0 k m + sgn s * Vzz J 1 k m) * (Vw J k * Vw J m : ℕ) / 8) v
    --> ⊢ … = quad (Vcnt J) (fun k m => (Vzz J 0 k m + sgn s * Vzz J 1 k m) * ↑(Vw J k * Vw J m) / 8) v
    · refine quad_sym (fun k m => ?_) v
      --> k m : ℕ
      --> ⊢ … + ↑(pairsV.w J m) * ↑(pairsV.w J k) * pairsV.sym Vz (sgn s) J m k = … + (Vzz J 0 m k + sgn s * Vzz J 1 m k) * ↑(Vw J m * Vw J k) / 8
      rw [show pairsV.w = Vw from rfl]
      --> ⊢ ↑(Vw J k) * ↑(Vw J m) * pairsV.sym Vz (sgn s) J k m + ↑(Vw J m) * ↑(Vw J k) * pairsV.sym Vz (sgn s) J m k = …
      simp only [Pairs.sym, pairsV, Vzz, Vzd, Vzx, if_true, one_ne_zero, if_false]
      push_cast; ring
    --> ⊢ quad (Vcnt J) (fun k m => (Vzz J 0 k m + sgn s * Vzz J 1 k m) * ↑(Vw J k * Vw J m) / 8) v = quad (Vcnt J) (VZ J s) v
    · refine sum_congr rfl fun k hk => sum_congr rfl fun m hm => ?_
      --> k : ℕ;  hk : k ∈ range (Vcnt J);  m : ℕ;  hm : m ∈ range (Vcnt J)
      --> ⊢ v k * … k m * v m = v k * VZ J s k m * v m
      have : thi (tri k m) < Vcnt J := by rcases tri_cases k m with e | e <;> rw [e.1] <;> exact mem_range.1 ‹_›
      simp only [VZ, Vzt, if_pos this, fun s => tri_sym (Vzz J s) fun _ _ => if_congr .rfl (add_comm _ _) (add_comm _ _)]
      --> ⊢ v k * (… / 8) * v m = v k * ((Vzz J 0 k m + sign s * Vzz J 1 k m) * ↑(Vw J k * Vw J m) / 8) * v m
      rfl

end Sol
end
end

-- Module Val
def Val.Facts : Prop :=
  (∀ «s» : ℕ, «s» < (2 : ℕ) → ((Numerics.psd Numerics.«Vm» fun «i» «j» : ℕ => ((Numerics.«VRq» «s» «i» «j») - (Numerics.«VR» «s» «i» «j»))) ∧ (Numerics.psd Numerics.«Vm» fun «i» «j» : ℕ => ((Numerics.«VZq» «s» «i» «j») - (Numerics.«VZ» (0 : ℕ) «s» «i» «j»))))) ∧
  (∀ «s» : ℕ, «s» < (2 : ℕ) → (Numerics.psd Numerics.«Vm» fun «i» «j» : ℕ => ((Numerics.«VRq» «s» «i» «j») - (if («j» < «i») then ((2 : ℝ) * (Numerics.«VT» «s» «i» «j»)) else (if («i» = «j») then ((Numerics.«VT» «s» «i» «j») + (0.000000001 : ℝ)) else (0 : ℝ)))))) ∧
  ((Numerics.«Vn») = (Numerics.«Vnmo»)) ∧
  ((Numerics.«cg» (0 : ℕ) (0 : ℕ) (0 : ℕ) (0 : ℕ) (0 : ℕ) (0 : ℕ)) = (1 : ℝ)) ∧
  True
section
noncomputable section
namespace Sol
set_option maxHeartbeats 400000
open Finset QM Numerics

def phiV (p : Ix) : Space → ℝ := EV.mo p.1
def rhoV := rho EV.ker Vnw VwC EV.wt

theorem goodV (hA : Angle.Facts) (hC : CertV.Facts) (h : Val.Facts) : Checks (ang VnJ Vnl) certV pairsV Vr := by
  refine checksV hA hC _ fun J hJ s hs => ?_
  --> J : ℕ;  hJ : J < VnJ;  s : ℕ;  hs : s < 2
  --> ⊢ Good (Vcnt J) (VZ J s) fun k m => pairsV.sym Vr (sgn s) J k m + if k = m then 1e-7 else 0
  obtain rfl : J = 0 := Nat.lt_one_iff.1 hJ
  --> ⊢ Good (Vcnt 0) (VZ 0 s) fun k m => pairsV.sym Vr (sgn s) 0 k m + if k = m then 1e-7 else 0
  have e i : (2 * i + s) % 2 = s ∧ (2 * i + s) / 2 = i := by omega
  refine (good_psd (Z := VZq s) (by norm_num) (fun i j => ?_) (fun i j => ?_) (h.2.1 s hs)).mono
    (quad_le (h.1 s hs).2) (quad_le (h.1 s hs).1)
  --> i j : ℕ  ⊢ VZq s i j = VZq s j i
  · simp only [VZq, VZn, e, tri_comm i]
  --> i j : ℕ  ⊢ VT s i j = ∑ l ∈ range Vm, (∑ k ∈ range Vm, VRq s i k * VZq s l k) * VRq s j l
  have t i j : VTn i j = ∑ l ∈ range Vm, (VPn i l : ℝ) * VRn j l := by
    simp only [VTn, Nat.cast_sum, sum_mul, ← sum_add_distrib, Nat.cast_mul]
    --> ⊢ ∑ x ∈ range Vm, ((↑(VPn i x / 4194304 / 4194304) * ↑(VRn j x) * 4194304 + ↑(VPn i x / 4194304 % 4194304) * ↑(VRn j x)) * 4194304 + ↑(VPn i x % 4194304) * ↑(VRn j x)) = …
    refine sum_congr rfl fun l _ => ?_
    --> l : ℕ;  x✝ : l ∈ range Vm
    --> ⊢ (↑(VPn i l / 4194304 / 4194304) * ↑(VRn j l) * 4194304 + ↑(VPn i l / 4194304 % 4194304) * ↑(VRn j l)) * 4194304 + ↑(VPn i l % 4194304) * ↑(VRn j l) = ↑(VPn i l) * ↑(VRn j l)
    have a := congrArg (Nat.cast (R := ℝ)) (Nat.div_add_mod (VPn i l) 4194304)
    --> a : ↑(4194304 * (VPn i l / 4194304) + VPn i l % 4194304) = ↑(VPn i l)
    have b := congrArg (Nat.cast (R := ℝ)) (Nat.div_add_mod (VPn i l / 4194304) 4194304)
    --> b : ↑(4194304 * (VPn i l / 4194304 / 4194304) + VPn i l / 4194304 % 4194304) = ↑(VPn i l / 4194304)
    simp only [Nat.cast_add, Nat.cast_mul, Nat.cast_ofNat] at a b
    --> a : 4194304 * ↑(VPn i l / 4194304) + ↑(VPn i l % 4194304) = ↑(VPn i l)
    --> b : 4194304 * ↑(VPn i l / 4194304 / 4194304) + ↑(VPn i l / 4194304 % 4194304) = ↑(VPn i l / 4194304)
    linear_combination (VRn j l : ℝ) * (a + 4194304 * b)
  have p l : ∑ k ∈ range Vm, VRq s i k * VZq s l k =
      VuR * VuZ * (VPn (2 * i + s) l - VoR * VZs (2 * l + s) - VoZ * VRs (2 * i + s)) := by
    simp only [VPn, e, VZs, VRs, Nat.cast_sum, Nat.cast_mul, mul_sum, ← sum_sub_distrib, VRq, VZq]
    --> ⊢ ∑ k ∈ range Vm, VuR * (↑(VRn (2 * i + s) k) - ↑VoR) * (VuZ * (↑(VZn (2 * l + s) k) - ↑VoZ)) = ∑ i_1 ∈ range Vm, VuR * VuZ * (↑(VRn (2 * i + s) i_1) * ↑(VZn (2 * l + s) i_1) - ↑VoR * ↑(VZn (2 * l + s) i_1) - ↑VoZ * (↑(VRn (2 * i + s) i_1) - ↑VoR))
    exact sum_congr rfl fun _ _ => by ring
  simp only [p, VT, t]
  --> ⊢ VuR * VuZ * VuR * (∑ l ∈ range Vm, ↑(VPn (2 * i + s) l) * ↑(VRn (2 * j + s) l) - ↑VoR * (VPs (2 * i + s) + VQs s j) - ↑VoZ * VRs (2 * i + s) * VRs (2 * j + s)) = ∑ x ∈ range Vm, VuR * VuZ * (↑(VPn (2 * i + s) x) - ↑VoR * VZs (2 * x + s) - ↑VoZ * VRs (2 * i + s)) * VRq s j x
  generalize VRs (2 * i + s) = x
  --> x : ℝ
  --> ⊢ VuR * VuZ * VuR * (… - ↑VoZ * x * VRs (2 * j + s)) = ∑ x_1 ∈ range Vm, VuR * VuZ * (↑(VPn (2 * i + s) x_1) - ↑VoR * VZs (2 * x_1 + s) - ↑VoZ * x) * VRq s j x_1
  simp only [VPs, VQs, VRs, mul_sum, ← sum_sub_distrib, ← sum_add_distrib, VRq]
  --> ⊢ ∑ i_1 ∈ range Vm, VuR * VuZ * VuR * (↑(VPn (2 * i + s) i_1) * ↑(VRn (2 * j + s) i_1) - ↑VoR * (↑(VPn (2 * i + s) i_1) + VZs (2 * i_1 + s) * (↑(VRn (2 * j + s) i_1) - ↑VoR)) - ↑VoZ * x * (↑(VRn (2 * j + s) i_1) - ↑VoR)) = ∑ x_1 ∈ range Vm, … * (VuR * (↑(VRn (2 * j + s) x_1) - ↑VoR))
  exact sum_congr rfl fun _ _ => by ring

theorem intsV (hB : Base.Facts) (hE : EngV.Facts) (h : Val.Facts) (hc : cg 0 0 0 0 0 0 = 1) :
    Ints (ang VnJ Vnl) Vn Vl Vr phiV rhoV := by
  have hl a : Vl a = 0 := Nat.mod_one _
  have rap (p r : Ix) w : Rapid fun x => phiV p x * phiV r x * EV.wt w x :=
    EV.rapid_wt ((EV.trial_mo _).rapid.mul_slow (EV.trial_mo _).slow) w
  have I p q r s := rho_int EV.wker Vnw VwC EV.wt (rap p r) (rap q s)
  --> I : ∀ (p q r s : Ix), Integrable (fun x => rho EV.ker Vnw VwC EV.wt (x 0) (x 1) * (phiV p (x 0) * phiV q (x 1) * (phiV r (x 0) * phiV s (x 1)))) volume ∧ ∫ (x : Config 2), rho EV.ker Vnw VwC EV.wt (x 0) (x 1) * (phiV p (x 0) * phiV q (x 1) * (phiV r (x 0) * phiV s (x 1))) = ∑ i ∈ range Vnw, VwC i * eri EV.ker (fun x => phiV p x * phiV r x * EV.wt i x) fun x => phiV q x * phiV s x * EV.wt i x
  refine ⟨fun p => (EV.trial_mo _).rapid, rho_symm _ _ _ _, fun p q r s => (I p q r s).1, ?_, 1, by simp [hl], ?_⟩
  --> ⊢ Near (ang VnJ Vnl) Vn Vl Vr fun p q r s => ∫ (x : Config 2), rhoV (x 0) (x 1) * (phiV p (x 0) * phiV q (x 1) * (phiV r (x 0) * phiV s (x 1)))
  · intro J hJ M hM K hK N hN a ha b hb c hc' d hd
    --> J : ℕ;  hJ : J < (ang VnJ Vnl).nJ;  M : ℕ;  hM : M ∈ mr (J / 2);  K : ℕ;  hK : K < (ang VnJ Vnl).nJ
    --> N : ℕ;  hN : N ∈ mr (K / 2);  a : ℕ;  ha : a < Vn;  b : ℕ;  hb : b < Vn;  c : ℕ;  hc' : c < Vn;  d : ℕ
    --> hd : d < Vn
    --> ⊢ |((ang VnJ Vnl).hat Vl J M a b fun p q => (ang VnJ Vnl).hat Vl K N c d ((fun p q r s => …) p q)) - if J = K ∧ M = N then Vr J a b c d else 0| ≤ 1e-12
    rw [h.2.2.1] at ha hb hc' hd
    --> ha : a < Vnmo;  hb : b < Vnmo;  hc' : c < Vnmo;  hd : d < Vnmo
    obtain rfl : J = 0 := Nat.lt_one_iff.1 hJ
    --> ⊢ |((ang VnJ Vnl).hat Vl 0 M a b …) - if 0 = K ∧ M = N then Vr 0 a b c d else 0| ≤ 1e-12
    obtain rfl : K = 0 := Nat.lt_one_iff.1 hK
    --> ⊢ |((ang VnJ Vnl).hat Vl 0 M a b fun p q => (ang VnJ Vnl).hat Vl 0 N c d …) - if 0 = 0 ∧ M = N then Vr 0 a b c d else 0| ≤ 1e-12
    obtain rfl : M = 0 := Nat.lt_one_iff.1 (mem_range.1 hM)
    --> ⊢ |((ang VnJ Vnl).hat Vl 0 0 a b …) - if 0 = 0 ∧ 0 = N then Vr 0 a b c d else 0| ≤ 1e-12
    obtain rfl : N = 0 := Nat.lt_one_iff.1 (mem_range.1 hN)
    --> ⊢ |((ang VnJ Vnl).hat Vl 0 0 a b fun p q => (ang VnJ Vnl).hat Vl 0 0 c d …) - if 0 = 0 ∧ 0 = 0 then Vr 0 a b c d else 0| ≤ 1e-12
    simp only [Ang.hat, hl, show mr 0 = {0} from rfl, sum_singleton, ang, hc, one_mul, and_self, if_true]
    --> ⊢ |(∫ (x : Config 2), rhoV (x 0) (x 1) * (phiV (a, 0) (x 0) * phiV (b, 0) (x 1) * (phiV (c, 0) (x 0) * phiV (d, 0) (x 1)))) - Vr 0 a b c d| ≤ 1e-12
    have k {x y : ℝ} (e : x = y) : |x - y| ≤ 1e-12 := by rw [e]; /-> ⊢ |y - y| ≤ 1e-12 -/ norm_num
    exact k ((I (a, 0) (b, 0) (c, 0) (d, 0)).2.trans (EV.mo4_eq hB hE ha hc' hb hd).symm)
  --> ⊢ psd (2 * (Vn * 1)) fun p q => (if p = q then 1 else 0) - if p % 2 = q % 2 then ∫ (x : Space), phiV (p / 2 / 1, p / 2 % 1) x * phiV (q / 2 / 1, q / 2 % 1) x else 0
  · refine psd_congr (A := fun _ _ => 0) (fun x => by simp) fun p hp q hq => ?_
    --> p : ℕ;  hp : p < 2 * (Vn * 1);  q : ℕ;  hq : q < 2 * (Vn * 1)
    --> ⊢ 0 = (if p = q then 1 else 0) - if p % 2 = q % 2 then ∫ (x : Space), phiV (p / 2 / 1, p / 2 % 1) x * phiV (q / 2 / 1, q / 2 % 1) x else 0
    have := h.2.2.1
    --> this : Vn = Vnmo
    simp only [phiV, Nat.div_one]
    --> ⊢ 0 = (if p = q then 1 else 0) - if p % 2 = q % 2 then ∫ (x : Space), EV.mo (p / 2) x * EV.mo (q / 2) x else 0
    rw [(EV.orbitals hE).overlap _ (by omega) _ (by omega)]
    --> ⊢ 0 = (if p = q then 1 else 0) - if p % 2 = q % 2 then if p / 2 = q / 2 then 1 else 0 else 0
    split_ifs <;> first | (exfalso; omega) | simp

end Sol
end
end

-- Module Pot
section
noncomputable section
namespace Sol
set_option maxHeartbeats 400000
open Finset QM Numerics HermiteGaussian

def ng (g : ℕ → ℝ) (x : Space) : ℝ :=
  Real.exp (-g 3 * (x 0 ^ 2 + x 1 ^ 2 + x 2 ^ 2) + 2 * (g 0 * x 0 + g 1 * x 1 + g 2 * x 2) - g 4)
theorem ng_add (g h : ℕ → ℝ) (x) : ng (fun k => g k + h k) x = ng g x * ng h x := by
  simp only [ng, ← Real.exp_add]; congr 1; /-> ⊢ -(g 3 + h 3) * (x.ofLp 0 ^ 2 + x.ofLp 1 ^ 2 + x.ofLp 2 ^ 2) + 2 * ((g 0 + h 0) * x.ofLp 0 + (g 1 + h 1) * x.ofLp 1 + (g 2 + h 2) * x.ofLp 2) - (g 4 + h 4) = -g 3 * (x.ofLp 0 ^ 2 + x.ofLp 1 ^ 2 + x.ofLp 2 ^ 2) + 2 * (g 0 * x.ofLp 0 + g 1 * x.ofLp 1 + g 2 * x.ofLp 2) - g 4 + (-h 3 * (x.ofLp 0 ^ 2 + x.ofLp 1 ^ 2 + x.ofLp 2 ^ 2) + 2 * (h 0 * x.ofLp 0 + h 1 * x.ofLp 1 + h 2 * x.ofLp 2) - h 4) -/ ring
theorem ng_nat (a A x) : ng (natG a A) x = ga a (nuc A) x := by
  rw [ng, ga, nsq]; congr 1; simp [natG, nuc, pt]; /-> ⊢ -(a * (x.ofLp 0 ^ 2 + x.ofLp 1 ^ 2 + x.ofLp 2 ^ 2)) + 2 * (a * nucX A 0 * x.ofLp 0 + a * nucX A 1 * x.ofLp 1 + a * nucX A 2 * x.ofLp 2) - a * (nucX A 0 ^ 2 + nucX A 1 ^ 2 + nucX A 2 ^ 2) = -(a * ((x.ofLp 0 - nucX A 0) ^ 2 + (x.ofLp 1 - nucX A 1) ^ 2 + (x.ofLp 2 - nucX A 2) ^ 2)) -/ ring
theorem ng_sq {g : ℕ → ℝ} (h : 0 < g 3) (x) :
    ng g x = Real.exp ((g 0 ^ 2 + g 1 ^ 2 + g 2 ^ 2) / g 3 - g 4) * ga (g 3) (pt fun k => g k / g 3) x := by
  rw [ng, ga, nsq, ← Real.exp_add]; congr 1
  --> ⊢ -g 3 * (x.ofLp 0 ^ 2 + x.ofLp 1 ^ 2 + x.ofLp 2 ^ 2) + 2 * (g 0 * x.ofLp 0 + g 1 * x.ofLp 1 + g 2 * x.ofLp 2) - g 4 = (g 0 ^ 2 + g 1 ^ 2 + g 2 ^ 2) / g 3 - g 4 + -g 3 * ((x.ofLp 0 - (pt fun k => g k / g 3).ofLp 0) ^ 2 + (x.ofLp 1 - (pt fun k => g k / g 3).ofLp 1) ^ 2 + (x.ofLp 2 - (pt fun k => g k / g 3).ofLp 2) ^ 2)
  simp only [pt_apply, Fin.val_zero, Fin.val_one, Fin.val_two]; field_simp; /-> ⊢ g 3 * (-(g 3 * …) + 2 * (x.ofLp 0 * g 0 + x.ofLp 1 * g 1 + x.ofLp 2 * g 2) - g 4) = g 0 ^ 2 + g 1 ^ 2 + g 2 ^ 2 - g 3 * g 4 + -((g 3 * x.ofLp 0 - g 0) ^ 2 + (g 3 * x.ofLp 1 - g 1) ^ 2 + (g 3 * x.ofLp 2 - g 2) ^ 2) -/ ring
def mono (A : ℕ → ℝ) (a b c : ℕ) (x : Space) : ℝ := (x 0 - A 0) ^ a * (x 1 - A 1) ^ b * (x 2 - A 2) ^ c
theorem rapid_ng {g : ℕ → ℝ} (h : 0 < g 3) (A a b c) : Rapid fun x => mono A a b c x * ng g x := by
  have h1 : Rapid (ga (g 3) (pt fun k => g k / g 3)) := by
    have := (trial_cart h (fun k => g k / g 3) fun _ => 0).rapid
    --> this : Rapid (cart (g 3) (fun k => g k / g 3) fun x => 0)
    simpa [funext (cart_ga _ _ _)] using this
  have h2 : Slow (mono A a b c) := by unfold mono; /-> ⊢ Slow fun x => (x.ofLp 0 - A 0) ^ a * (x.ofLp 1 - A 1) ^ b * (x.ofLp 2 - A 2) ^ c -/ fun_prop
  simp only [ng_sq h]; /-> ⊢ Rapid fun x => mono A a b c x * (Real.exp ((g 0 ^ 2 + g 1 ^ 2 + g 2 ^ 2) / g 3 - g 4) * ga (g 3) (pt fun k => g k / g 3) x) -/ fun_prop
theorem ng_mom {g : ℕ → ℝ} (h : 0 < g 3) (A a b c) : ∫ x, mono A a b c x * ng g x =
    Real.exp ((g 0 ^ 2 + g 1 ^ 2 + g 2 ^ 2) / g 3 - g 4) * √(Real.pi / g 3) ^ 3 * (mom a (1 / (2 * g 3)) (g 0 / g 3 - A 0) *
      mom b (1 / (2 * g 3)) (g 1 / g 3 - A 1) * mom c (1 / (2 * g 3)) (g 2 / g 3 - A 2)) := by
  let F (n k : ℕ) (x : ℝ) := (x - A k) ^ n * Real.exp (-g 3 * (x - g k / g 3) ^ 2)
  have e x : mono A a b c x * ng g x = Real.exp ((g 0 ^ 2 + g 1 ^ 2 + g 2 ^ 2) / g 3 - g 4) *
      (F a 0 (x 0) * F b 1 (x 1) * F c 2 (x 2)) := by
    simp only [ng_sq h, ga_prod, Fin.prod_univ_three, pt_apply, Fin.val_zero, Fin.val_one, Fin.val_two, F, mono]; ring
  simp only [e]
  --> ⊢ ∫ (x : Space), … * (F a 0 (x.ofLp 0) * F b 1 (x.ofLp 1) * F c 2 (x.ofLp 2)) = Real.exp ((g 0 ^ 2 + g 1 ^ 2 + g 2 ^ 2) / g 3 - g 4) * √(Real.pi / g 3) ^ 3 * …
  rw [integral_const_mul, integral3]
  --> ⊢ … * (((∫ (x : ℝ), F a 0 x) * ∫ (x : ℝ), F b 1 x) * ∫ (x : ℝ), F c 2 x) = …
  simp only [F, shifted h]; /-> ⊢ … * (√(Real.pi / g 3) * … * (√(Real.pi / g 3) * …) * (√(Real.pi / g 3) * …)) = Real.exp ((g 0 ^ 2 + g 1 ^ 2 + g 2 ^ 2) / g 3 - g 4) * √(Real.pi / g 3) ^ 3 * (mom a (1 / (2 * g 3)) (g 0 / g 3 - A 0) * mom b (1 / (2 * g 3)) (g 1 / g 3 - A 1) * mom c (1 / (2 * g 3)) (g 2 / g 3 - A 2)) -/ ring

def Vs (x : Space) : ℝ := ∑ t ∈ range vN, vC t * ga (vA t) (nuc (vAt t)) x
def Ut (x : Space) : ℝ := ∑ t ∈ range utN, utC t * ga (utA t) (nuc (utAt t)) x
def om (x : Space) : ℝ := omC * ga (-0.002) (nuc 1) x
theorem slow_Vs : Slow Vs := by have := fun t => slow_ga (a := vA t) (abs_nonneg _); unfold Vs; /-> this : ∀ (t : ℕ) (A : Space), Slow (ga (vA t) A)  ⊢ Slow fun x => ∑ t ∈ range vN, vC t * ga (vA t) (nuc (vAt t)) x -/ fun_prop
theorem slow_Ut : Slow Ut := by have := fun t => slow_ga (a := utA t) (abs_nonneg _); unfold Ut; /-> this : ∀ (t : ℕ) (A : Space), Slow (ga (utA t) A)  ⊢ Slow fun x => ∑ t ∈ range utN, utC t * ga (utA t) (nuc (utAt t)) x -/ fun_prop

def WI (_ : Space) : ℝ := 1
def WW := om
def WP (x : Space) := Vs x - 2 * Ut x
def WL (x : Space) := om x * Vs x
def WQ (x : Space) := om x * Vs x ^ 2
theorem WI_eq (x) : WI x = ∑ t ∈ range ItN, ItC t * ng (fun k => ItG t k) x := by simp [WI, ItN, ItC, ItG, ng_nat, ga]
theorem WW_eq (x) : WW x = ∑ t ∈ range WtN, WtC t * ng (fun k => WtG t k) x := by simp [WW, WtN, WtC, WtG, ng_nat, om]
theorem WP_eq (x) : WP x = ∑ t ∈ range PtN, PtC t * ng (fun k => PtG t k) x := by
  rw [PtN, sum_range_add, WP, sub_eq_add_neg, ← neg_mul, Ut, mul_sum]
  --> ⊢ Vs x + ∑ i ∈ range utN, -2 * (utC i * ga (utA i) (nuc (utAt i)) x) = ∑ x_1 ∈ range vN, PtC x_1 * ng (fun k => PtG x_1 k) x + ∑ x_1 ∈ range utN, PtC (vN + x_1) * ng (fun k => PtG (vN + x_1) k) x
  refine congrArg₂ _ (sum_congr rfl fun t ht => ?_) (sum_congr rfl fun t _ => ?_)
  --> t : ℕ;  ht : t ∈ range vN  ⊢ vC t * ga (vA t) (nuc (vAt t)) x = PtC t * ng (fun k => PtG t k) x
  · simp [PtC, PtG, mem_range.1 ht, ng_nat]
  --> t : ℕ;  x✝ : t ∈ range utN
  --> ⊢ -2 * (utC t * ga (utA t) (nuc (utAt t)) x) = PtC (vN + t) * ng (fun k => PtG (vN + t) k) x
  · simp [PtC, PtG, ng_nat, mul_assoc]
theorem WL_eq (x) : WL x = ∑ t ∈ range LtN, LtC t * ng (fun k => LtG t k) x := by
  simp only [WL, Vs, mul_sum, LtC, LtG, ng_add, ng_nat, om]; /-> ⊢ ∑ i ∈ range vN, omC * ga (-2e-3) (nuc 1) x * (vC i * ga (vA i) (nuc (vAt i)) x) = ∑ t ∈ range LtN, omC * vC t * (ga (-2e-3) (nuc 1) x * ga (vA t) (nuc (vAt t)) x) -/ exact sum_congr rfl fun _ _ => by ring
theorem WQ_eq (x) : WQ x = ∑ t ∈ range QtN, QtC t * ng (fun k => QtG t k) x := by
  simp only [WQ, Vs, QtC, QtG, QtN, ng_add, ng_nat, om]
  --> ⊢ omC * ga (-2e-3) (nuc 1) x * (∑ t ∈ range vN, vC t * ga (vA t) (nuc (vAt t)) x) ^ 2 = ∑ t ∈ range (tnum vN), (if thi t = tlo t then 1 else 2) * (omC * vC (thi t) * vC (tlo t)) * (ga (-2e-3) (nuc 1) x * ga (vA (thi t)) (nuc (vAt (thi t))) x * ga (vA (tlo t)) (nuc (vAt (tlo t))) x)
  induction vN with
  --> ⊢ omC * ga (-2e-3) (nuc 1) x * (∑ t ∈ range 0, vC t * ga (vA t) (nuc (vAt t)) x) ^ 2 = ∑ t ∈ range (tnum 0), …
  | zero => simp [tnum]
  | succ n ih =>
    --> n : ℕ
    --> ih : omC * ga (-2e-3) (nuc 1) x * (∑ t ∈ range n, vC t * ga (vA t) (nuc (vAt t)) x) ^ 2 = ∑ t ∈ range (tnum n), (if thi t = tlo t then 1 else 2) * (omC * vC (thi t) * vC (tlo t)) * (ga (-2e-3) (nuc 1) x * ga (vA (thi t)) (nuc (vAt (thi t))) x * ga (vA (tlo t)) (nuc (vAt (tlo t))) x)
    --> ⊢ omC * ga (-2e-3) (nuc 1) x * (∑ t ∈ range (n + 1), vC t * ga (vA t) (nuc (vAt t)) x) ^ 2 = ∑ t ∈ range (tnum (n + 1)), …
    rw [tnum_succ, sum_range_succ _ (tnum n + n), sum_range_add _ (tnum n), ← ih, sum_range_succ,
      sum_congr rfl (g := fun i => 2 * omC * ga (-0.002) (nuc 1) x * vC n * ga (vA n) (nuc (vAt n)) x * (vC i * ga (vA i) (nuc (vAt i)) x))
        (f := fun i => (ite _ _ _) * _ * _) fun i hi => ?_, ← mul_sum]
    · simp only [tlo, thi_eq n n le_rfl, Nat.add_sub_cancel_left, if_true]; ring
    --> i : ℕ;  hi : i ∈ range n
    --> ⊢ (if thi (tnum n + i) = tlo (tnum n + i) then 1 else 2) * (omC * vC (thi (tnum n + i)) * vC (tlo (tnum n + i))) * (ga (-2e-3) (nuc 1) x * ga (vA (thi (tnum n + i))) (nuc (vAt (thi (tnum n + i)))) x * ga (vA (tlo (tnum n + i))) (nuc (vAt (tlo (tnum n + i)))) x) = 2 * omC * ga (-2e-3) (nuc 1) x * vC n * ga (vA n) (nuc (vAt n)) x * (vC i * ga (vA i) (nuc (vAt i)) x)
    · rw [mem_range] at hi
      --> hi : i < n
      simp only [tlo, thi_eq n i hi.le, Nat.add_sub_cancel_left, hi.ne', if_false]; /-> ⊢ 2 * (omC * vC n * vC i) * (ga (-2e-3) (nuc 1) x * ga (vA n) (nuc (vAt n)) x * ga (vA i) (nuc (vAt i)) x) = … -/ ring
theorem vA_nn (t) : 0 ≤ vA t := abs_nonneg _
theorem utA_nn (t) : 0 ≤ utA t := abs_nonneg _
theorem nat3 (a A) : natG a A 3 = a := rfl
theorem lowI (t) : -0.002 ≤ ItG t 3 := by rw [ItG, nat3]; /-> ⊢ -2e-3 ≤ 0 -/ norm_num
theorem lowW (t) : -0.002 ≤ WtG t 3 := by rw [WtG, nat3]
theorem lowP (t) : -0.002 ≤ PtG t 3 := by simp only [PtG, nat3]; /-> ⊢ -2e-3 ≤ if t < vN then vA t else utA (t - vN) -/ split_ifs <;> linarith [vA_nn t, utA_nn (t - vN)]
theorem lowL (t) : -0.002 ≤ LtG t 3 := by simp only [LtG, nat3]; /-> ⊢ -2e-3 ≤ -2e-3 + vA t -/ linarith [vA_nn t]
theorem lowQ (t) : -0.002 ≤ QtG t 3 := by simp only [QtG, nat3]; /-> ⊢ -2e-3 ≤ -2e-3 + vA (thi t) + vA (tlo t) -/ linarith [vA_nn (thi t), vA_nn (tlo t)]

/-- Functions that decay against the growing weight. -/
def Cl (f : Space → ℝ) : Prop := Rapid fun x => ga (-0.001) (nuc 1) x * f x
def Wt (W : Space → ℝ) : Prop := ∀ f g, Cl f → Cl g → Integrable fun x => W x * (f x * g x)
def el (W f g : Space → ℝ) : ℝ := ∫ x, W x * (f x * g x)
theorem Cl.rapid {f} (h : Cl f) : Rapid f := by
  convert Rapid.mul_slow h (slow_ga (a := 0.001) (by norm_num) (nuc 1)) with x
  --> x : Space  ⊢ f x = ga (-1e-3) (nuc 1) x * f x * ga 1e-3 (nuc 1) x
  rw [mul_right_comm, ga, ga, ← Real.exp_add]; /-> ⊢ f x = Real.exp (- -1e-3 * ‖x - nuc 1‖ ^ 2 + -1e-3 * ‖x - nuc 1‖ ^ 2) * f x -/ simp
theorem Cl.sum (s : Finset ℕ) (c : ℕ → ℝ) {f : ℕ → Space → ℝ} (h : ∀ i, Cl (f i)) : Cl fun x => ∑ i ∈ s, c i * f i x := by
  obtain ⟨g, e⟩ : ∃ g : ℕ → Space → ℝ, ∀ i x, ga (-0.001) (nuc 1) x * f i x = g i x := ⟨_, fun _ _ => rfl⟩
  simp only [Cl, mul_sum, mul_left_comm _ (c _), e] at h ⊢
  --> h : ∀ (i : ℕ), Rapid fun x => g i x  ⊢ Rapid fun x => ∑ x_1 ∈ s, c x_1 * g x_1 x
  fun_prop
theorem wt_slow {W} (h : Slow W) : Wt W := fun f g hf hg => by have := hf.rapid; have := hg.rapid; /-> this✝ : Rapid f;  this : Rapid g  ⊢ Integrable (fun x => W x * (f x * g x)) volume -/ fun_prop
theorem wt_om {W} (h : Slow W) : Wt fun x => om x * W x := fun f g hf hg => by
  --> ⊢ Integrable (fun x => (fun x => om x * W x) x * (f x * g x)) volume
  refine ((((Rapid.mul_slow hf (Rapid.slow hg)).mul_slow h).integrable).const_mul omC).congr (.of_forall fun x => ?_)
  --> x : Space
  --> ⊢ (fun x => omC * (ga (-1e-3) (nuc 1) x * f x * (ga (-1e-3) (nuc 1) x * g x) * W x)) x = … x
  have : ga (-0.002) (nuc 1) x = ga (-0.001) (nuc 1) x * ga (-0.001) (nuc 1) x := by
    simp only [ga, ← Real.exp_add]; congr 1; /-> ⊢ - -2e-3 * ‖x - nuc 1‖ ^ 2 = - -1e-3 * ‖x - nuc 1‖ ^ 2 + - -1e-3 * ‖x - nuc 1‖ ^ 2 -/ ring
  simp only [om, this]; /-> ⊢ … = omC * (ga (-1e-3) (nuc 1) x * ga (-1e-3) (nuc 1) x) * W x * (f x * g x) -/ ring
theorem wtI : Wt WI := wt_slow (by unfold WI; /-> ⊢ Slow fun x => 1 -/ fun_prop)
theorem wtW : Wt WW := by simpa [WW] using wt_om (W := fun _ => 1) (by fun_prop)
theorem wtP : Wt WP := wt_slow (by have := slow_Vs; have := slow_Ut; unfold WP; /-> this✝ : Slow Vs;  this : Slow Ut  ⊢ Slow fun x => Vs x - 2 * Ut x -/ fun_prop)
theorem wtL : Wt WL := wt_om slow_Vs
theorem wtQ : Wt WQ := wt_om (by have := slow_Vs; /-> this : Slow Vs  ⊢ Slow fun x => Vs x ^ 2 -/ fun_prop)
theorem el_comm (W f g) : el W f g = el W g f := by simp only [el, mul_comm (f _)]
theorem el_left {W} (hW : Wt W) (s : Finset ℕ) (c : ℕ → ℝ) {f : ℕ → Space → ℝ} (h : ∀ i, Cl (f i)) {g} (hg : Cl g) :
    el W (fun x => ∑ i ∈ s, c i * f i x) g = ∑ i ∈ s, c i * el W (f i) g := by
  simp only [el, ← integral_const_mul]
  --> ⊢ ∫ (x : Space), W x * ((∑ i ∈ s, c i * f i x) * g x) = ∑ i ∈ s, ∫ (a : Space), c i * (W a * (f i a * g a))
  rw [← integral_finsetSum _ fun i _ => (hW _ _ (h i) hg).const_mul _]
  --> ⊢ … = ∫ (a : Space), ∑ i ∈ s, c i * (W a * (f i a * g a)) ∂volume
  congr 1; funext x; simp only [sum_mul, mul_sum]; /-> x : Space  ⊢ ∑ i ∈ s, W x * (c i * f i x * g x) = ∑ i ∈ s, c i * (W x * (f i x * g x)) -/ exact sum_congr rfl fun _ _ => by ring
theorem el_right {W} (hW : Wt W) (s : Finset ℕ) (c : ℕ → ℝ) {f : ℕ → Space → ℝ} (h : ∀ i, Cl (f i)) {g} (hg : Cl g) :
    el W g (fun x => ∑ i ∈ s, c i * f i x) = ∑ i ∈ s, c i * el W g (f i) := by
  simp only [el_comm W g]; /-> ⊢ el W (fun x => ∑ i ∈ s, c i * f i x) g = ∑ x ∈ s, c x * el W (f x) g -/ exact el_left hW s c h hg

def bc (s : ℕ) (e : ℕ → ℕ) := cart (bA s) (nucX (bAt s)) e
theorem cl_bc (s e) : Cl (bc s e) := by
  have := rapid_ng (g := fun k => natG (-0.001) 1 k + natG (bA s) (bAt s) k) (by simp only [nat3]; /-> ⊢ 0 < -1e-3 + bA s -/ linarith [bA_gt s])
    (nucX (bAt s)) (e 0) (e 1) (e 2)
  --> this : Rapid fun x => mono (nucX (bAt s)) (e 0) (e 1) (e 2) x * ng (fun k => natG (-1e-3) 1 k + natG (bA s) (bAt s) k) x
  unfold Cl; convert this using 2
  --> x✝ : Space
  --> ⊢ ga (-1e-3) (nuc 1) x✝ * bc s e x✝ = mono (nucX (bAt s)) (e 0) (e 1) (e 2) x✝ * ng (fun k => natG (-1e-3) 1 k + natG (bA s) (bAt s) k) x✝
  simp only [ng_add, ng_nat, bc, cart_ga, mono, nuc]; /-> ⊢ ga (-1e-3) (pt (nucX 1)) x✝ * ((x✝.ofLp 0 - nucX (bAt s) 0) ^ e 0 * (x✝.ofLp 1 - nucX (bAt s) 1) ^ e 1 * (x✝.ofLp 2 - nucX (bAt s) 2) ^ e 2 * ga (bA s) (pt (nucX (bAt s))) x✝) = (x✝.ofLp 0 - nucX (bAt s) 0) ^ e 0 * (x✝.ofLp 1 - nucX (bAt s) 1) ^ e 1 * (x✝.ofLp 2 - nucX (bAt s) 2) ^ e 2 * (ga (-1e-3) (pt (nucX 1)) x✝ * ga (bA s) (pt (nucX (bAt s))) x✝) -/ ring
def fn0 (j d s : ℕ) (x : Space) : ℝ := ∑ k ∈ range (2 * d + 1), 1 * bc (bS j) (pUp (bX j) s d k) x
def fn (j d : ℕ) (x : Space) : ℝ := ∑ s ∈ range (pN (bX j)), pC (bX j) s * fn0 j d s x
theorem cl_fn0 (j d s) : Cl (fn0 j d s) := Cl.sum _ _ fun _ => cl_bc _ _
theorem cl_fn (j d) : Cl (fn j d) := Cl.sum _ _ (cl_fn0 j d)
theorem fn_zero (j) : fn j 0 = chi (bA (bS j)) (nucX (bAt (bS j))) (bX j) := by
  have this s k : pUp (bX j) s 0 k = pE (bX j) s := by funext i; /-> i : ℕ  ⊢ pUp (bX j) s 0 k i = pE (bX j) s i -/ simp [pUp]
  funext x; /-> x : Space  ⊢ fn j 0 x = chi (bA (bS j)) (nucX (bAt (bS j))) (bX j) x -/ simp [fn, fn0, chi, this, bc]

theorem harmonic (hH : Harm.Facts) {x} (hx : x < 37) (F : ℕ → ℕ → ℕ → ℝ) : ∑ s ∈ range (pN x), ∑ k ∈ range 3,
    pI x s * (pE x s k * (pE x s k - 1 : ℝ)) * F (pLow x s k 0) (pLow x s k 1) (pLow x s k 2) = 0 := by
  refine Eq.trans ?_ (sum_eq_zero (s := range (pL x + 1)) fun t ht => sum_eq_zero (s := range (pL x + 1)) fun u hu =>
    sum_eq_zero (s := range (pL x + 1)) fun v hv =>
    mul_eq_zero_of_left (hH.2.2.1 x hx t (mem_range.1 ht) u (mem_range.1 hu) v (mem_range.1 hv)) (F t u v))
  --> ⊢ … = ∑ x_1 ∈ range (pL x + 1), ∑ x_2 ∈ range (pL x + 1), ∑ x_3 ∈ range (pL x + 1), (∑ s ∈ range (pN x), ∑ k ∈ range 3, if pLow x s k 0 = x_1 ∧ pLow x s k 1 = x_2 ∧ pLow x s k 2 = x_3 then pI x s * (↑(pE x s k) * (↑(pE x s k) - 1)) else 0) * F x_1 x_2 x_3
  simp only [sum_mul]
  --> ⊢ … = ∑ x_1 ∈ range (pL x + 1), ∑ x_2 ∈ range (pL x + 1), ∑ x_3 ∈ range (pL x + 1), ∑ x_4 ∈ range (pN x), ∑ i ∈ range 3, (if pLow x x_4 i 0 = x_1 ∧ pLow x x_4 i 1 = x_2 ∧ pLow x x_4 i 2 = x_3 then pI x x_4 * (↑(pE x x_4 i) * (↑(pE x x_4 i) - 1)) else 0) * F x_1 x_2 x_3
  symm
  --> ⊢ … = ∑ s ∈ range (pN x), ∑ k ∈ range 3, pI x s * (↑(pE x s k) * (↑(pE x s k) - 1)) * F (pLow x s k 0) (pLow x s k 1) (pLow x s k 2)
  rw [in5, in5, in5]
  --> ⊢ ∑ a ∈ range (pN x), ∑ b ∈ range 3, ∑ c ∈ range (pL x + 1), ∑ d ∈ range (pL x + 1), ∑ i ∈ range (pL x + 1), (if pLow x a b 0 = c ∧ pLow x a b 1 = d ∧ pLow x a b 2 = i then pI x a * (↑(pE x a b) * (↑(pE x a b) - 1)) else 0) * F c d i = …
  refine sum_congr rfl fun s hs => sum_congr rfl fun k _ => ?_
  --> s : ℕ;  hs : s ∈ range (pN x);  k : ℕ;  x✝ : k ∈ range 3
  --> ⊢ ∑ c ∈ range (pL x + 1), ∑ d ∈ range (pL x + 1), ∑ i ∈ range (pL x + 1), (if pLow x s k 0 = c ∧ pLow x s k 1 = d ∧ pLow x s k 2 = i then … else 0) * F c d i = pI x s * (↑(pE x s k) * (↑(pE x s k) - 1)) * …
  have := hH.1 x hx s (mem_range.1 hs)
  --> this : pE x s 0 + pE x s 1 + pE x s 2 = pL x
  have b : pLow x s k 0 ≤ pL x ∧ pLow x s k 1 ≤ pL x ∧ pLow x s k 2 ≤ pL x := by unfold pLow; /-> ⊢ (if 0 = k then pE x s 0 - 2 else pE x s 0) ≤ pL x ∧ (if 1 = k then pE x s 1 - 2 else pE x s 1) ≤ pL x ∧ (if 2 = k then pE x s 2 - 2 else pE x s 2) ≤ pL x -/ split_ifs <;> omega
  simp [ite_and, b]

theorem green_fn (hH : Harm.Facts) (j) (hx : bX j < 37) {f : Space → ℝ} (hf : Trial f) : form₁ (fun _ => 0) (fn j 0) f =
    ∫ x, (bA (bS j) * (2 * pL (bX j) + 3) * fn j 0 x + -2 * bA (bS j) ^ 2 * fn j 1 x) * f x := by
  have ha := bA_pos (bS j)
  --> ha : 0 < bA (bS j)
  have t e : Trial (lap (bc (bS j) e)) := by unfold bc cart; /-> ⊢ Trial (lap (gto (bA (bS j)) (pt (nucX (bAt (bS j)))) fun k => e ↑k)) -/ fun_prop (disch := exact ha)
  have g e : form₁ (fun _ => 0) (bc (bS j) e) f = ∫ x, -lap (bc (bS j) e) x / 2 * f x :=
    green₁ [] (by fun_prop) (trial_cart ha _ _) hf (by fun_prop) (fun _ _ => contDiff_gto.contDiffAt) (by simp)
  --> g : ∀ (e : ℕ → ℕ), form₁ (fun x => 0) (bc (bS j) e) f = ∫ (x : Space), -lap (bc (bS j) e) x / 2 * f x
  rw [fn_zero]
  --> ⊢ form₁ (fun x => 0) (chi (bA (bS j)) (nucX (bAt (bS j))) (bX j)) f = ∫ (x : Space), (bA (bS j) * (2 * ↑(pL (bX j)) + 3) * chi (bA (bS j)) (nucX (bAt (bS j))) (bX j) x + -2 * bA (bS j) ^ 2 * fn j 1 x) * f x
  refine (form₁_sum (by fun_prop) _ _ (u := fun s => bc (bS j) (pE (bX j) s)) (fun _ _ => trial_cart ha _ _) hf).trans ?_
  --> ⊢ ∑ i ∈ range (pN (bX j)), pC (bX j) i * form₁ (fun x => 0) (bc (bS j) (pE (bX j) i)) f = …
  simp only [g, ← integral_const_mul]
  --> ⊢ ∑ x ∈ range (pN (bX j)), ∫ (a : Space), pC (bX j) x * (-lap (bc (bS j) (pE (bX j) x)) a / 2 * f a) = …
  rw [← integral_finsetSum _ fun _ _ => by fun_prop]
  --> ⊢ ∫ (a : Space), ∑ i ∈ range (pN (bX j)), pC (bX j) i * (-lap (bc (bS j) (pE (bX j) i)) a / 2 * f a) = …
  congr 1; funext y
  --> y : Space
  --> ⊢ ∑ i ∈ range (pN (bX j)), pC (bX j) i * (-lap (bc (bS j) (pE (bX j) i)) y / 2 * f y) = (bA (bS j) * (2 * ↑(pL (bX j)) + 3) * chi (bA (bS j)) (nucX (bAt (bS j))) (bX j) y + -2 * bA (bS j) ^ 2 * fn j 1 y) * f y
  have z := harmonic hH hx fun t u v => -pNorm (bX j) / 2 * mono (nucX (bAt (bS j))) t u v y * ga (bA (bS j)) (nuc (bAt (bS j))) y * f y
  --> z : ∑ s ∈ range (pN (bX j)), ∑ k ∈ range 3, pI (bX j) s * (↑(pE (bX j) s k) * (↑(pE (bX j) s k) - 1)) * (-pNorm (bX j) / 2 * mono (nucX (bAt (bS j))) (pLow (bX j) s k 0) (pLow (bX j) s k 1) (pLow (bX j) s k 2) y * ga (bA (bS j)) (nuc (bAt (bS j))) y * f y) = 0
  refine Eq.trans ?_ (add_eq_left.2 z)
  --> ⊢ … = … + ∑ s ∈ range (pN (bX j)), ∑ k ∈ range 3, pI (bX j) s * (↑(pE (bX j) s k) * (↑(pE (bX j) s k) - 1)) * (-pNorm (bX j) / 2 * mono (nucX (bAt (bS j))) (pLow (bX j) s k 0) (pLow (bX j) s k 1) (pLow (bX j) s k 2) y * ga (bA (bS j)) (nuc (bAt (bS j))) y * f y)
  simp only [chi, fn, mul_sum (range (pN _)), ← sum_add_distrib, sum_mul]
  refine sum_congr rfl fun s hs => ?_
  --> s : ℕ;  hs : s ∈ range (pN (bX j))
  --> ⊢ pC (bX j) s * (-lap (bc (bS j) (pE (bX j) s)) y / 2 * f y) = (bA (bS j) * (2 * ↑(pL (bX j)) + 3) * (pC (bX j) s * cart (bA (bS j)) (nucX (bAt (bS j))) (pE (bX j) s) y) + -2 * bA (bS j) ^ 2 * (pC (bX j) s * fn0 j 1 s y)) * f y + …
  rw [← hH.1 _ hx s (mem_range.1 hs)]
  --> ⊢ … = (bA (bS j) * (2 * ↑(pE (bX j) s 0 + pE (bX j) s 1 + pE (bX j) s 2) + 3) * … + …) * f y + …
  simp only [bc, cart, lap_gto, fn0]
  simp only [gto, Fin.sum_univ_three, Fin.prod_univ_three, sum_range_succ, ga, nuc, pt_apply]
  generalize Real.exp _ = E
  --> E : ℝ  ⊢ (long)
  simp [pUp, pLow, mono, pC]
  ring

end Sol
end
end

-- Module MomI
section
noncomputable section
namespace Sol
set_option maxHeartbeats 400000
open Finset QM Numerics

theorem elI (i d j e) : Iel i d j e = el WI (fn i d) (fn j e) := by
  have S {s : Finset ℕ} {c y : ℕ → ℝ} {f : ℕ → Space → ℝ} (h : ∀ i, Integrable (f i) ∧ ∫ x, f i x = y i) :
      Integrable (fun x => ∑ i ∈ s, c i * f i x) ∧ ∫ x, ∑ i ∈ s, c i * f i x = ∑ i ∈ s, c i * y i :=
    ⟨integrable_finsetSum _ fun i _ => (h i).1.const_mul _, by
      --> s : Finset ℕ;  c y : ℕ → ℝ;  f : ℕ → Space → ℝ
      --> h : ∀ (i : ℕ), Integrable (f i) volume ∧ ∫ (x : Space), f i x = y i
      --> ⊢ ∫ (x : Space), ∑ i ∈ s, c i * f i x = ∑ i ∈ s, c i * y i
      rw [integral_finsetSum _ fun i _ => (h i).1.const_mul _]; /-> ⊢ ∑ i ∈ s, ∫ (a : Space), c i * f i a ∂volume = ∑ i ∈ s, c i * y i -/ simp only [integral_const_mul, fun i => (h i).2]⟩
  have m1 s r a b c : IMom s r a b c = IMom0 s r a b c := by
    simp only [IMom]; split_ifs with z
    --> z : IoS (IoOff s r + hPos a b c) 0 = s ∧ IoS (IoOff s r + hPos a b c) 1 = r ∧ hT (hPos a b c) 0 = a ∧ hT (hPos a b c) 1 = b ∧ hT (hPos a b c) 2 = c
    --> ⊢ IMomt (IoOff s r + hPos a b c) = IMom0 s r a b c
    · simp only [IMomt, z, Nat.add_sub_cancel_left]
    --> z : ¬(IoS (IoOff s r + hPos a b c) 0 = s ∧ IoS (IoOff s r + hPos a b c) 1 = r ∧ hT (hPos a b c) 0 = a ∧ hT (hPos a b c) 1 = b ∧ hT (hPos a b c) 2 = c)
    --> ⊢ IMom0 s r a b c = IMom0 s r a b c
    · rfl
  have mm {s r n} (h : Ihas s r n = 1) x k t : Imm x (ImOff s r) n k t = x * Im0 s r n k t := by
    unfold Ihas at h; split_ifs at h with z
    --> z : n = 0 ∨ ImS (ImOff s r + n) 0 = s ∧ ImS (ImOff s r + n) 1 = r;  h : 1 = 1
    unfold Imm; split_ifs with y
    --> y : n = 0  ⊢ x = x * Im0 s r n k t
    · simp [y, Im0, mom, mco, dfac]
    --> y : ¬n = 0  ⊢ x * Im1 (ImOff s r + n) k t = x * Im0 s r n k t
    · simp only [Im1, z.resolve_left y, Nat.add_sub_cancel_left]
  have m2 s r a b c : IMom0 s r a b c = ∑ t ∈ range ItN, Ipf0 s r t * Im0 s r a 0 t * Im0 s r b 1 t * Im0 s r c 2 t := by
    simp only [IMom0]; split_ifs with z
    --> z : IpS (IpOff s r) 0 = s ∧ IpS (IpOff s r) 1 = r ∧ Ihas s r a = 1 ∧ Ihas s r b = 1 ∧ Ihas s r c = 1
    --> ⊢ ∑ t ∈ range ItN, Imm (Imm (Imm (Ipf (IpOff s r) t) (ImOff s r) a 0 t) (ImOff s r) b 1 t) (ImOff s r) c 2 t = …
    · simp only [mm z.2.2.1, mm z.2.2.2.1, mm z.2.2.2.2, Ipf, z.1, z.2.1]
    --> z : ¬(IpS (IpOff s r) 0 = s ∧ IpS (IpOff s r) 1 = r ∧ Ihas s r a = 1 ∧ Ihas s r b = 1 ∧ Ihas s r c = 1)
    --> ⊢ … = ∑ t ∈ range ItN, Ipf0 s r t * Im0 s r a 0 t * Im0 s r b 1 t * Im0 s r c 2 t
    · rfl
  let B s r x := ga (bA s) (nuc (bAt s)) x * ga (bA r) (nuc (bAt r)) x * WI x
  have m3 s r a b c : Integrable (fun x => mono (nucX (bAt s)) a b c x * B s r x) ∧
      ∫ x, mono (nucX (bAt s)) a b c x * B s r x = IMom s r a b c := by
    have p t : 0 < (fun k => bG s r k + ItG t k) 3 := by simp only [bG, nat3]; /-> ⊢ 0 < bA s + bA r + ItG t 3 -/ linarith [bA_gt s, bA_gt r, lowI t]
    have e x : mono (nucX (bAt s)) a b c x * B s r x =
        ∑ t ∈ range ItN, ItC t * (mono (nucX (bAt s)) a b c x * ng (fun k => bG s r k + ItG t k) x) := by
      simp only [B, WI_eq, mul_sum, bG, ng_add, ng_nat]; /-> ⊢ ∑ i ∈ range ItN, mono (nucX (bAt s)) a b c x * (ga (bA s) (nuc (bAt s)) x * ga (bA r) (nuc (bAt r)) x * (ItC i * ng (fun k => ItG i k) x)) = ∑ x_1 ∈ range ItN, ItC x_1 * (mono (nucX (bAt s)) a b c x * (ga (bA s) (nuc (bAt s)) x * ga (bA r) (nuc (bAt r)) x * ng (ItG x_1) x)) -/ exact sum_congr rfl fun _ _ => by ring
    simp only [e, m1, m2]
    --> ⊢ Integrable (fun x => ∑ t ∈ range ItN, ItC t * (mono (nucX (bAt s)) a b c x * ng (fun k => bG s r k + ItG t k) x)) volume ∧ ∫ (x : Space), ∑ t ∈ range ItN, ItC t * (mono (nucX (bAt s)) a b c x * ng (fun k => bG s r k + ItG t k) x) = ∑ t ∈ range ItN, Ipf0 s r t * Im0 s r a 0 t * Im0 s r b 1 t * Im0 s r c 2 t
    refine (S fun t => ⟨(rapid_ng (g := fun k => bG s r k + ItG t k) (p t) ..).integrable,
      ng_mom (g := fun k => bG s r k + ItG t k) (p t) ..⟩).imp_right fun h => h.trans (sum_congr rfl fun t _ => ?_)
    --> t : ℕ;  x✝ : t ∈ range ItN  ⊢ (long)
    simp only [Ipf0, Im0, mul_assoc]
  have m4 s r (e f : ℕ → ℕ) : Iraw s r (e 0) (e 1) (e 2) (f 0) (f 1) (f 2) = el WI (bc s e) (bc r f) := by
    unfold Iraw; split_ifs with z
    --> z : bAt r = bAt s  ⊢ IMom s r (e 0 + f 0) (e 1 + f 1) (e 2 + f 2) = el WI (bc s e) (bc r f)
    · rw [← (m3 ..).2, el]; congr 1; funext x
      --> x : Space
      --> ⊢ mono (nucX (bAt s)) (e 0 + f 0) (e 1 + f 1) (e 2 + f 2) x * B s r x = WI x * (bc s e x * bc r f x)
      simp only [B, bc, cart_ga, mono, nuc, z]; ring
    --> z : ¬bAt r = bAt s
    --> ⊢ ∑ t ∈ range (f 0 + 1), shift (bAt s) (bAt r) 0 (f 0) t * ∑ u ∈ range (f 1 + 1), shift (bAt s) (bAt r) 1 (f 1) u * ∑ v ∈ range (f 2 + 1), shift (bAt s) (bAt r) 2 (f 2) v * IMom s r (e 0 + t) (e 1 + u) (e 2 + v) = el WI (bc s e) (bc r f)
    · rw [← (S fun t => S fun u => S fun v => m3 s r (e 0 + t) (e 1 + u) (e 2 + v)).2, el]; congr 1; funext x
      --> x : Space
      --> ⊢ ∑ i ∈ range (f 0 + 1), shift (bAt s) (bAt r) 0 (f 0) i * ∑ i_1 ∈ range (f 1 + 1), shift (bAt s) (bAt r) 1 (f 1) i_1 * ∑ i_2 ∈ range (f 2 + 1), shift (bAt s) (bAt r) 2 (f 2) i_2 * (mono (nucX (bAt s)) (e 0 + i) (e 1 + i_1) (e 2 + i_2) x * B s r x) = WI x * (bc s e x * bc r f x)
      have b k n (y : ℝ) : (y - nucX (bAt r) k) ^ n = ∑ i ∈ range (n + 1), shift (bAt s) (bAt r) k n i * (y - nucX (bAt s) k) ^ i := by
        rw [← sub_add_sub_cancel y (nucX (bAt s) k), add_pow]; /-> ⊢ ∑ m ∈ range (n + 1), (y - nucX (bAt s) k) ^ m * (nucX (bAt s) k - nucX (bAt r) k) ^ (n - m) * ↑(n.choose m) = … -/ exact sum_congr rfl fun _ _ => by rw [shift]; /-> x✝ : x✝¹ ∈ range (n + 1)  ⊢ (y - nucX (bAt s) k) ^ x✝¹ * (nucX (bAt s) k - nucX (bAt r) k) ^ (n - x✝¹) * ↑(n.choose x✝¹) = (nucX (bAt s) k - nucX (bAt r) k) ^ (n - x✝¹) * ↑(n.choose x✝¹) * (y - nucX (bAt s) k) ^ x✝¹ -/ ring
      trans (x 0 - nucX (bAt r) 0) ^ f 0 * ((x 1 - nucX (bAt r) 1) ^ f 1 * ((x 2 - nucX (bAt r) 2) ^ f 2 *
        (mono (nucX (bAt s)) (e 0) (e 1) (e 2) x * B s r x)))
      --> ⊢ … = (x.ofLp 0 - nucX (bAt r) 0) ^ f 0 * ((x.ofLp 1 - nucX (bAt r) 1) ^ f 1 * ((x.ofLp 2 - nucX (bAt r) 2) ^ f 2 * (mono (nucX (bAt s)) (e 0) (e 1) (e 2) x * B s r x)))
      · rw [b 0, b 1, b 2]; simp only [sum_mul]; simp only [mul_sum, mono]
        exact sum_congr rfl fun _ _ => sum_congr rfl fun _ _ => sum_congr rfl fun _ _ => by ring
      --> ⊢ (x.ofLp 0 - nucX (bAt r) 0) ^ f 0 * ((x.ofLp 1 - nucX (bAt r) 1) ^ f 1 * ((x.ofLp 2 - nucX (bAt r) 2) ^ f 2 * (mono (nucX (bAt s)) (e 0) (e 1) (e 2) x * B s r x))) = WI x * (bc s e x * bc r f x)
      · simp only [B, bc, cart_ga, mono, nuc]; ring
  have m5 i d j e : Iel0 i d j e = el WI (fn i d) (fn j e) := by
    refine Eq.trans (sum_congr rfl fun s _ => congrArg _ ?_) (el_left wtI _ _ (cl_fn0 i d) (cl_fn j e)).symm
    --> s : ℕ;  x✝ : s ∈ range (pN (bX i))
    --> ⊢ ∑ r ∈ range (pN (bX j)), pC (bX j) r * ∑ k ∈ range (2 * d + 1), ∑ m ∈ range (2 * e + 1), Iraw (bS i) (bS j) (pUp (bX i) s d k 0) (pUp (bX i) s d k 1) (pUp (bX i) s d k 2) (pUp (bX j) r e m 0) (pUp (bX j) r e m 1) (pUp (bX j) r e m 2) = el WI (fn0 i d s) (fn j e)
    refine Eq.trans (sum_congr rfl fun r _ => congrArg _ ?_) (el_right wtI _ _ (cl_fn0 j e) (cl_fn0 i d s)).symm
    --> r : ℕ;  x✝ : r ∈ range (pN (bX j))  ⊢ … = el WI (fn0 i d s) (fn0 j e r)
    refine Eq.trans (sum_congr rfl fun k _ => ?_) (el_left wtI _ _ (fun _ => cl_bc _ _) (cl_fn0 j e r)).symm
    --> k : ℕ;  x✝ : k ∈ range (2 * d + 1)  ⊢ … = 1 * el WI (bc (bS i) (pUp (bX i) s d k)) (fn0 j e r)
    rw [one_mul]
    --> ⊢ ∑ m ∈ range (2 * e + 1), Iraw (bS i) (bS j) (pUp (bX i) s d k 0) (pUp (bX i) s d k 1) (pUp (bX i) s d k 2) (pUp (bX j) r e m 0) (pUp (bX j) r e m 1) (pUp (bX j) r e m 2) = el WI (bc (bS i) (pUp (bX i) s d k)) (fn0 j e r)
    refine Eq.trans (sum_congr rfl fun m _ => ?_) (el_right wtI _ _ (fun _ => cl_bc _ _) (cl_bc _ _)).symm
    --> m : ℕ;  x✝ : m ∈ range (2 * e + 1)
    --> ⊢ … = 1 * el WI (bc (bS i) (pUp (bX i) s d k)) (bc (bS j) (pUp (bX j) r e m))
    rw [one_mul]; /-> ⊢ Iraw (bS i) (bS j) (pUp (bX i) s d k 0) (pUp (bX i) s d k 1) (pUp (bX i) s d k 2) (pUp (bX j) r e m 0) (pUp (bX j) r e m 1) (pUp (bX j) r e m 2) = el WI (bc (bS i) (pUp (bX i) s d k)) (bc (bS j) (pUp (bX j) r e m)) -/ exact m4 ..
  rw [Iel, m5, m5, el_comm, ite_self]

end Sol
end
end

-- Module MomW
section
noncomputable section
namespace Sol
set_option maxHeartbeats 400000
open Finset QM Numerics

theorem elW (i d j e) : Wel i d j e = el WW (fn i d) (fn j e) := by
  have S {s : Finset ℕ} {c y : ℕ → ℝ} {f : ℕ → Space → ℝ} (h : ∀ i, Integrable (f i) ∧ ∫ x, f i x = y i) :
      Integrable (fun x => ∑ i ∈ s, c i * f i x) ∧ ∫ x, ∑ i ∈ s, c i * f i x = ∑ i ∈ s, c i * y i :=
    ⟨integrable_finsetSum _ fun i _ => (h i).1.const_mul _, by
      --> s : Finset ℕ;  c y : ℕ → ℝ;  f : ℕ → Space → ℝ
      --> h : ∀ (i : ℕ), Integrable (f i) volume ∧ ∫ (x : Space), f i x = y i
      --> ⊢ ∫ (x : Space), ∑ i ∈ s, c i * f i x = ∑ i ∈ s, c i * y i
      rw [integral_finsetSum _ fun i _ => (h i).1.const_mul _]; simp only [integral_const_mul, fun i => (h i).2]⟩
  have m1 s r a b c : WMom s r a b c = WMom0 s r a b c := by
    simp only [WMom]; split_ifs with z
    --> z : WoS (WoOff s r + hPos a b c) 0 = s ∧ WoS (WoOff s r + hPos a b c) 1 = r ∧ hT (hPos a b c) 0 = a ∧ hT (hPos a b c) 1 = b ∧ hT (hPos a b c) 2 = c
    --> ⊢ WMomt (WoOff s r + hPos a b c) = WMom0 s r a b c
    · simp only [WMomt, z, Nat.add_sub_cancel_left]
    --> z : ¬(WoS (WoOff s r + hPos a b c) 0 = s ∧ WoS (WoOff s r + hPos a b c) 1 = r ∧ hT (hPos a b c) 0 = a ∧ hT (hPos a b c) 1 = b ∧ hT (hPos a b c) 2 = c)
    --> ⊢ WMom0 s r a b c = WMom0 s r a b c
    · rfl
  have mm {s r n} (h : Whas s r n = 1) x k t : Wmm x (WmOff s r) n k t = x * Wm0 s r n k t := by
    unfold Whas at h; split_ifs at h with z
    --> z : n = 0 ∨ WmS (WmOff s r + n) 0 = s ∧ WmS (WmOff s r + n) 1 = r;  h : 1 = 1
    unfold Wmm; split_ifs with y
    --> y : n = 0  ⊢ x = x * Wm0 s r n k t
    · simp [y, Wm0, mom, mco, dfac]
    --> y : ¬n = 0  ⊢ x * Wm1 (WmOff s r + n) k t = x * Wm0 s r n k t
    · simp only [Wm1, z.resolve_left y, Nat.add_sub_cancel_left]
  have m2 s r a b c : WMom0 s r a b c = ∑ t ∈ range WtN, Wpf0 s r t * Wm0 s r a 0 t * Wm0 s r b 1 t * Wm0 s r c 2 t := by
    simp only [WMom0]; split_ifs with z
    --> z : WpS (WpOff s r) 0 = s ∧ WpS (WpOff s r) 1 = r ∧ Whas s r a = 1 ∧ Whas s r b = 1 ∧ Whas s r c = 1
    --> ⊢ ∑ t ∈ range WtN, Wmm (Wmm (Wmm (Wpf (WpOff s r) t) (WmOff s r) a 0 t) (WmOff s r) b 1 t) (WmOff s r) c 2 t = …
    · simp only [mm z.2.2.1, mm z.2.2.2.1, mm z.2.2.2.2, Wpf, z.1, z.2.1]
    --> z : ¬(WpS (WpOff s r) 0 = s ∧ WpS (WpOff s r) 1 = r ∧ Whas s r a = 1 ∧ Whas s r b = 1 ∧ Whas s r c = 1)
    --> ⊢ … = ∑ t ∈ range WtN, Wpf0 s r t * Wm0 s r a 0 t * Wm0 s r b 1 t * Wm0 s r c 2 t
    · rfl
  let B s r x := ga (bA s) (nuc (bAt s)) x * ga (bA r) (nuc (bAt r)) x * WW x
  have m3 s r a b c : Integrable (fun x => mono (nucX (bAt s)) a b c x * B s r x) ∧
      ∫ x, mono (nucX (bAt s)) a b c x * B s r x = WMom s r a b c := by
    have p t : 0 < (fun k => bG s r k + WtG t k) 3 := by simp only [bG, nat3]; /-> ⊢ 0 < bA s + bA r + WtG t 3 -/ linarith [bA_gt s, bA_gt r, lowW t]
    have e x : mono (nucX (bAt s)) a b c x * B s r x =
        ∑ t ∈ range WtN, WtC t * (mono (nucX (bAt s)) a b c x * ng (fun k => bG s r k + WtG t k) x) := by
      simp only [B, WW_eq, mul_sum, bG, ng_add, ng_nat]; /-> ⊢ ∑ i ∈ range WtN, mono (nucX (bAt s)) a b c x * (ga (bA s) (nuc (bAt s)) x * ga (bA r) (nuc (bAt r)) x * (WtC i * ng (fun k => WtG i k) x)) = ∑ x_1 ∈ range WtN, WtC x_1 * (mono (nucX (bAt s)) a b c x * (ga (bA s) (nuc (bAt s)) x * ga (bA r) (nuc (bAt r)) x * ng (WtG x_1) x)) -/ exact sum_congr rfl fun _ _ => by ring
    simp only [e, m1, m2]
    --> ⊢ Integrable (fun x => ∑ t ∈ range WtN, WtC t * (mono (nucX (bAt s)) a b c x * ng (fun k => bG s r k + WtG t k) x)) volume ∧ ∫ (x : Space), ∑ t ∈ range WtN, WtC t * (mono (nucX (bAt s)) a b c x * ng (fun k => bG s r k + WtG t k) x) = ∑ t ∈ range WtN, Wpf0 s r t * Wm0 s r a 0 t * Wm0 s r b 1 t * Wm0 s r c 2 t
    refine (S fun t => ⟨(rapid_ng (g := fun k => bG s r k + WtG t k) (p t) ..).integrable,
      ng_mom (g := fun k => bG s r k + WtG t k) (p t) ..⟩).imp_right fun h => h.trans (sum_congr rfl fun t _ => ?_)
    --> t : ℕ;  x✝ : t ∈ range WtN  ⊢ (long)
    simp only [Wpf0, Wm0, mul_assoc]
  have m4 s r (e f : ℕ → ℕ) : Wraw s r (e 0) (e 1) (e 2) (f 0) (f 1) (f 2) = el WW (bc s e) (bc r f) := by
    unfold Wraw; split_ifs with z
    --> z : bAt r = bAt s  ⊢ WMom s r (e 0 + f 0) (e 1 + f 1) (e 2 + f 2) = el WW (bc s e) (bc r f)
    · rw [← (m3 ..).2, el]; congr 1; funext x
      --> x : Space
      --> ⊢ mono (nucX (bAt s)) (e 0 + f 0) (e 1 + f 1) (e 2 + f 2) x * B s r x = WW x * (bc s e x * bc r f x)
      simp only [B, bc, cart_ga, mono, nuc, z]; ring
    --> z : ¬bAt r = bAt s
    --> ⊢ ∑ t ∈ range (f 0 + 1), shift (bAt s) (bAt r) 0 (f 0) t * ∑ u ∈ range (f 1 + 1), shift (bAt s) (bAt r) 1 (f 1) u * ∑ v ∈ range (f 2 + 1), shift (bAt s) (bAt r) 2 (f 2) v * WMom s r (e 0 + t) (e 1 + u) (e 2 + v) = el WW (bc s e) (bc r f)
    · rw [← (S fun t => S fun u => S fun v => m3 s r (e 0 + t) (e 1 + u) (e 2 + v)).2, el]; congr 1; funext x
      --> x : Space
      --> ⊢ ∑ i ∈ range (f 0 + 1), shift (bAt s) (bAt r) 0 (f 0) i * ∑ i_1 ∈ range (f 1 + 1), shift (bAt s) (bAt r) 1 (f 1) i_1 * ∑ i_2 ∈ range (f 2 + 1), shift (bAt s) (bAt r) 2 (f 2) i_2 * (mono (nucX (bAt s)) (e 0 + i) (e 1 + i_1) (e 2 + i_2) x * B s r x) = WW x * (bc s e x * bc r f x)
      have b k n (y : ℝ) : (y - nucX (bAt r) k) ^ n = ∑ i ∈ range (n + 1), shift (bAt s) (bAt r) k n i * (y - nucX (bAt s) k) ^ i := by
        rw [← sub_add_sub_cancel y (nucX (bAt s) k), add_pow]; exact sum_congr rfl fun _ _ => by rw [shift]; ring
      trans (x 0 - nucX (bAt r) 0) ^ f 0 * ((x 1 - nucX (bAt r) 1) ^ f 1 * ((x 2 - nucX (bAt r) 2) ^ f 2 *
        (mono (nucX (bAt s)) (e 0) (e 1) (e 2) x * B s r x)))
      --> ⊢ … = (x.ofLp 0 - nucX (bAt r) 0) ^ f 0 * ((x.ofLp 1 - nucX (bAt r) 1) ^ f 1 * ((x.ofLp 2 - nucX (bAt r) 2) ^ f 2 * (mono (nucX (bAt s)) (e 0) (e 1) (e 2) x * B s r x)))
      · rw [b 0, b 1, b 2]; simp only [sum_mul]; simp only [mul_sum, mono]
        exact sum_congr rfl fun _ _ => sum_congr rfl fun _ _ => sum_congr rfl fun _ _ => by ring
      --> ⊢ (x.ofLp 0 - nucX (bAt r) 0) ^ f 0 * ((x.ofLp 1 - nucX (bAt r) 1) ^ f 1 * ((x.ofLp 2 - nucX (bAt r) 2) ^ f 2 * (mono (nucX (bAt s)) (e 0) (e 1) (e 2) x * B s r x))) = WW x * (bc s e x * bc r f x)
      · simp only [B, bc, cart_ga, mono, nuc]; ring
  have m5 i d j e : Wel0 i d j e = el WW (fn i d) (fn j e) := by
    refine Eq.trans (sum_congr rfl fun s _ => congrArg _ ?_) (el_left wtW _ _ (cl_fn0 i d) (cl_fn j e)).symm
    --> s : ℕ;  x✝ : s ∈ range (pN (bX i))
    --> ⊢ ∑ r ∈ range (pN (bX j)), pC (bX j) r * ∑ k ∈ range (2 * d + 1), ∑ m ∈ range (2 * e + 1), Wraw (bS i) (bS j) (pUp (bX i) s d k 0) (pUp (bX i) s d k 1) (pUp (bX i) s d k 2) (pUp (bX j) r e m 0) (pUp (bX j) r e m 1) (pUp (bX j) r e m 2) = el WW (fn0 i d s) (fn j e)
    refine Eq.trans (sum_congr rfl fun r _ => congrArg _ ?_) (el_right wtW _ _ (cl_fn0 j e) (cl_fn0 i d s)).symm
    --> r : ℕ;  x✝ : r ∈ range (pN (bX j))  ⊢ … = el WW (fn0 i d s) (fn0 j e r)
    refine Eq.trans (sum_congr rfl fun k _ => ?_) (el_left wtW _ _ (fun _ => cl_bc _ _) (cl_fn0 j e r)).symm
    --> k : ℕ;  x✝ : k ∈ range (2 * d + 1)  ⊢ … = 1 * el WW (bc (bS i) (pUp (bX i) s d k)) (fn0 j e r)
    rw [one_mul]
    --> ⊢ ∑ m ∈ range (2 * e + 1), Wraw (bS i) (bS j) (pUp (bX i) s d k 0) (pUp (bX i) s d k 1) (pUp (bX i) s d k 2) (pUp (bX j) r e m 0) (pUp (bX j) r e m 1) (pUp (bX j) r e m 2) = el WW (bc (bS i) (pUp (bX i) s d k)) (fn0 j e r)
    refine Eq.trans (sum_congr rfl fun m _ => ?_) (el_right wtW _ _ (fun _ => cl_bc _ _) (cl_bc _ _)).symm
    --> m : ℕ;  x✝ : m ∈ range (2 * e + 1)
    --> ⊢ … = 1 * el WW (bc (bS i) (pUp (bX i) s d k)) (bc (bS j) (pUp (bX j) r e m))
    rw [one_mul]; /-> ⊢ Wraw (bS i) (bS j) (pUp (bX i) s d k 0) (pUp (bX i) s d k 1) (pUp (bX i) s d k 2) (pUp (bX j) r e m 0) (pUp (bX j) r e m 1) (pUp (bX j) r e m 2) = el WW (bc (bS i) (pUp (bX i) s d k)) (bc (bS j) (pUp (bX j) r e m)) -/ exact m4 ..
  rw [Wel, m5, m5, el_comm, ite_self]

end Sol
end
end

-- Module MomP
section
noncomputable section
namespace Sol
set_option maxHeartbeats 400000
open Finset QM Numerics

theorem elP (i d j e) : Pel i d j e = el WP (fn i d) (fn j e) := by
  have S {s : Finset ℕ} {c y : ℕ → ℝ} {f : ℕ → Space → ℝ} (h : ∀ i, Integrable (f i) ∧ ∫ x, f i x = y i) :
      Integrable (fun x => ∑ i ∈ s, c i * f i x) ∧ ∫ x, ∑ i ∈ s, c i * f i x = ∑ i ∈ s, c i * y i :=
    ⟨integrable_finsetSum _ fun i _ => (h i).1.const_mul _, by
      --> s : Finset ℕ;  c y : ℕ → ℝ;  f : ℕ → Space → ℝ
      --> h : ∀ (i : ℕ), Integrable (f i) volume ∧ ∫ (x : Space), f i x = y i
      --> ⊢ ∫ (x : Space), ∑ i ∈ s, c i * f i x = ∑ i ∈ s, c i * y i
      rw [integral_finsetSum _ fun i _ => (h i).1.const_mul _]; simp only [integral_const_mul, fun i => (h i).2]⟩
  have m1 s r a b c : PMom s r a b c = PMom0 s r a b c := by
    simp only [PMom]; split_ifs with z
    --> z : PoS (PoOff s r + hPos a b c) 0 = s ∧ PoS (PoOff s r + hPos a b c) 1 = r ∧ hT (hPos a b c) 0 = a ∧ hT (hPos a b c) 1 = b ∧ hT (hPos a b c) 2 = c
    --> ⊢ PMomt (PoOff s r + hPos a b c) = PMom0 s r a b c
    · simp only [PMomt, z, Nat.add_sub_cancel_left]
    --> z : ¬(PoS (PoOff s r + hPos a b c) 0 = s ∧ PoS (PoOff s r + hPos a b c) 1 = r ∧ hT (hPos a b c) 0 = a ∧ hT (hPos a b c) 1 = b ∧ hT (hPos a b c) 2 = c)
    --> ⊢ PMom0 s r a b c = PMom0 s r a b c
    · rfl
  have mm {s r n} (h : Phas s r n = 1) x k t : Pmm x (PmOff s r) n k t = x * Pm0 s r n k t := by
    unfold Phas at h; split_ifs at h with z
    --> z : n = 0 ∨ PmS (PmOff s r + n) 0 = s ∧ PmS (PmOff s r + n) 1 = r;  h : 1 = 1
    unfold Pmm; split_ifs with y
    --> y : n = 0  ⊢ x = x * Pm0 s r n k t
    · simp [y, Pm0, mom, mco, dfac]
    --> y : ¬n = 0  ⊢ x * Pm1 (PmOff s r + n) k t = x * Pm0 s r n k t
    · simp only [Pm1, z.resolve_left y, Nat.add_sub_cancel_left]
  have m2 s r a b c : PMom0 s r a b c = ∑ t ∈ range PtN, Ppf0 s r t * Pm0 s r a 0 t * Pm0 s r b 1 t * Pm0 s r c 2 t := by
    simp only [PMom0]; split_ifs with z
    --> z : PpS (PpOff s r) 0 = s ∧ PpS (PpOff s r) 1 = r ∧ Phas s r a = 1 ∧ Phas s r b = 1 ∧ Phas s r c = 1
    --> ⊢ ∑ t ∈ range PtN, Pmm (Pmm (Pmm (Ppf (PpOff s r) t) (PmOff s r) a 0 t) (PmOff s r) b 1 t) (PmOff s r) c 2 t = …
    · simp only [mm z.2.2.1, mm z.2.2.2.1, mm z.2.2.2.2, Ppf, z.1, z.2.1]
    --> z : ¬(PpS (PpOff s r) 0 = s ∧ PpS (PpOff s r) 1 = r ∧ Phas s r a = 1 ∧ Phas s r b = 1 ∧ Phas s r c = 1)
    --> ⊢ … = ∑ t ∈ range PtN, Ppf0 s r t * Pm0 s r a 0 t * Pm0 s r b 1 t * Pm0 s r c 2 t
    · rfl
  let B s r x := ga (bA s) (nuc (bAt s)) x * ga (bA r) (nuc (bAt r)) x * WP x
  have m3 s r a b c : Integrable (fun x => mono (nucX (bAt s)) a b c x * B s r x) ∧
      ∫ x, mono (nucX (bAt s)) a b c x * B s r x = PMom s r a b c := by
    have p t : 0 < (fun k => bG s r k + PtG t k) 3 := by simp only [bG, nat3]; /-> ⊢ 0 < bA s + bA r + PtG t 3 -/ linarith [bA_gt s, bA_gt r, lowP t]
    have e x : mono (nucX (bAt s)) a b c x * B s r x =
        ∑ t ∈ range PtN, PtC t * (mono (nucX (bAt s)) a b c x * ng (fun k => bG s r k + PtG t k) x) := by
      simp only [B, WP_eq, mul_sum, bG, ng_add, ng_nat]; /-> ⊢ ∑ i ∈ range PtN, mono (nucX (bAt s)) a b c x * (ga (bA s) (nuc (bAt s)) x * ga (bA r) (nuc (bAt r)) x * (PtC i * ng (fun k => PtG i k) x)) = ∑ x_1 ∈ range PtN, PtC x_1 * (mono (nucX (bAt s)) a b c x * (ga (bA s) (nuc (bAt s)) x * ga (bA r) (nuc (bAt r)) x * ng (PtG x_1) x)) -/ exact sum_congr rfl fun _ _ => by ring
    simp only [e, m1, m2]
    --> ⊢ Integrable (fun x => ∑ t ∈ range PtN, PtC t * (mono (nucX (bAt s)) a b c x * ng (fun k => bG s r k + PtG t k) x)) volume ∧ ∫ (x : Space), ∑ t ∈ range PtN, PtC t * (mono (nucX (bAt s)) a b c x * ng (fun k => bG s r k + PtG t k) x) = ∑ t ∈ range PtN, Ppf0 s r t * Pm0 s r a 0 t * Pm0 s r b 1 t * Pm0 s r c 2 t
    refine (S fun t => ⟨(rapid_ng (g := fun k => bG s r k + PtG t k) (p t) ..).integrable,
      ng_mom (g := fun k => bG s r k + PtG t k) (p t) ..⟩).imp_right fun h => h.trans (sum_congr rfl fun t _ => ?_)
    --> t : ℕ;  x✝ : t ∈ range PtN  ⊢ (long)
    simp only [Ppf0, Pm0, mul_assoc]
  have m4 s r (e f : ℕ → ℕ) : Praw s r (e 0) (e 1) (e 2) (f 0) (f 1) (f 2) = el WP (bc s e) (bc r f) := by
    unfold Praw; split_ifs with z
    --> z : bAt r = bAt s  ⊢ PMom s r (e 0 + f 0) (e 1 + f 1) (e 2 + f 2) = el WP (bc s e) (bc r f)
    · rw [← (m3 ..).2, el]; congr 1; funext x
      --> x : Space
      --> ⊢ mono (nucX (bAt s)) (e 0 + f 0) (e 1 + f 1) (e 2 + f 2) x * B s r x = WP x * (bc s e x * bc r f x)
      simp only [B, bc, cart_ga, mono, nuc, z]; ring
    --> z : ¬bAt r = bAt s
    --> ⊢ ∑ t ∈ range (f 0 + 1), shift (bAt s) (bAt r) 0 (f 0) t * ∑ u ∈ range (f 1 + 1), shift (bAt s) (bAt r) 1 (f 1) u * ∑ v ∈ range (f 2 + 1), shift (bAt s) (bAt r) 2 (f 2) v * PMom s r (e 0 + t) (e 1 + u) (e 2 + v) = el WP (bc s e) (bc r f)
    · rw [← (S fun t => S fun u => S fun v => m3 s r (e 0 + t) (e 1 + u) (e 2 + v)).2, el]; congr 1; funext x
      --> x : Space
      --> ⊢ ∑ i ∈ range (f 0 + 1), shift (bAt s) (bAt r) 0 (f 0) i * ∑ i_1 ∈ range (f 1 + 1), shift (bAt s) (bAt r) 1 (f 1) i_1 * ∑ i_2 ∈ range (f 2 + 1), shift (bAt s) (bAt r) 2 (f 2) i_2 * (mono (nucX (bAt s)) (e 0 + i) (e 1 + i_1) (e 2 + i_2) x * B s r x) = WP x * (bc s e x * bc r f x)
      have b k n (y : ℝ) : (y - nucX (bAt r) k) ^ n = ∑ i ∈ range (n + 1), shift (bAt s) (bAt r) k n i * (y - nucX (bAt s) k) ^ i := by
        rw [← sub_add_sub_cancel y (nucX (bAt s) k), add_pow]; exact sum_congr rfl fun _ _ => by rw [shift]; ring
      trans (x 0 - nucX (bAt r) 0) ^ f 0 * ((x 1 - nucX (bAt r) 1) ^ f 1 * ((x 2 - nucX (bAt r) 2) ^ f 2 *
        (mono (nucX (bAt s)) (e 0) (e 1) (e 2) x * B s r x)))
      --> ⊢ … = (x.ofLp 0 - nucX (bAt r) 0) ^ f 0 * ((x.ofLp 1 - nucX (bAt r) 1) ^ f 1 * ((x.ofLp 2 - nucX (bAt r) 2) ^ f 2 * (mono (nucX (bAt s)) (e 0) (e 1) (e 2) x * B s r x)))
      · rw [b 0, b 1, b 2]; simp only [sum_mul]; simp only [mul_sum, mono]
        exact sum_congr rfl fun _ _ => sum_congr rfl fun _ _ => sum_congr rfl fun _ _ => by ring
      --> ⊢ (x.ofLp 0 - nucX (bAt r) 0) ^ f 0 * ((x.ofLp 1 - nucX (bAt r) 1) ^ f 1 * ((x.ofLp 2 - nucX (bAt r) 2) ^ f 2 * (mono (nucX (bAt s)) (e 0) (e 1) (e 2) x * B s r x))) = WP x * (bc s e x * bc r f x)
      · simp only [B, bc, cart_ga, mono, nuc]; ring
  have m5 i d j e : Pel0 i d j e = el WP (fn i d) (fn j e) := by
    refine Eq.trans (sum_congr rfl fun s _ => congrArg _ ?_) (el_left wtP _ _ (cl_fn0 i d) (cl_fn j e)).symm
    --> s : ℕ;  x✝ : s ∈ range (pN (bX i))
    --> ⊢ ∑ r ∈ range (pN (bX j)), pC (bX j) r * ∑ k ∈ range (2 * d + 1), ∑ m ∈ range (2 * e + 1), Praw (bS i) (bS j) (pUp (bX i) s d k 0) (pUp (bX i) s d k 1) (pUp (bX i) s d k 2) (pUp (bX j) r e m 0) (pUp (bX j) r e m 1) (pUp (bX j) r e m 2) = el WP (fn0 i d s) (fn j e)
    refine Eq.trans (sum_congr rfl fun r _ => congrArg _ ?_) (el_right wtP _ _ (cl_fn0 j e) (cl_fn0 i d s)).symm
    --> r : ℕ;  x✝ : r ∈ range (pN (bX j))  ⊢ … = el WP (fn0 i d s) (fn0 j e r)
    refine Eq.trans (sum_congr rfl fun k _ => ?_) (el_left wtP _ _ (fun _ => cl_bc _ _) (cl_fn0 j e r)).symm
    --> k : ℕ;  x✝ : k ∈ range (2 * d + 1)  ⊢ … = 1 * el WP (bc (bS i) (pUp (bX i) s d k)) (fn0 j e r)
    rw [one_mul]
    --> ⊢ ∑ m ∈ range (2 * e + 1), Praw (bS i) (bS j) (pUp (bX i) s d k 0) (pUp (bX i) s d k 1) (pUp (bX i) s d k 2) (pUp (bX j) r e m 0) (pUp (bX j) r e m 1) (pUp (bX j) r e m 2) = el WP (bc (bS i) (pUp (bX i) s d k)) (fn0 j e r)
    refine Eq.trans (sum_congr rfl fun m _ => ?_) (el_right wtP _ _ (fun _ => cl_bc _ _) (cl_bc _ _)).symm
    --> m : ℕ;  x✝ : m ∈ range (2 * e + 1)
    --> ⊢ … = 1 * el WP (bc (bS i) (pUp (bX i) s d k)) (bc (bS j) (pUp (bX j) r e m))
    rw [one_mul]; /-> ⊢ Praw (bS i) (bS j) (pUp (bX i) s d k 0) (pUp (bX i) s d k 1) (pUp (bX i) s d k 2) (pUp (bX j) r e m 0) (pUp (bX j) r e m 1) (pUp (bX j) r e m 2) = el WP (bc (bS i) (pUp (bX i) s d k)) (bc (bS j) (pUp (bX j) r e m)) -/ exact m4 ..
  rw [Pel, m5, m5, el_comm, ite_self]

end Sol
end
end

-- Module MomL
section
noncomputable section
namespace Sol
set_option maxHeartbeats 400000
open Finset QM Numerics

theorem elL (i d j e) : Lel i d j e = el WL (fn i d) (fn j e) := by
  have S {s : Finset ℕ} {c y : ℕ → ℝ} {f : ℕ → Space → ℝ} (h : ∀ i, Integrable (f i) ∧ ∫ x, f i x = y i) :
      Integrable (fun x => ∑ i ∈ s, c i * f i x) ∧ ∫ x, ∑ i ∈ s, c i * f i x = ∑ i ∈ s, c i * y i :=
    ⟨integrable_finsetSum _ fun i _ => (h i).1.const_mul _, by
      --> s : Finset ℕ;  c y : ℕ → ℝ;  f : ℕ → Space → ℝ
      --> h : ∀ (i : ℕ), Integrable (f i) volume ∧ ∫ (x : Space), f i x = y i
      --> ⊢ ∫ (x : Space), ∑ i ∈ s, c i * f i x = ∑ i ∈ s, c i * y i
      rw [integral_finsetSum _ fun i _ => (h i).1.const_mul _]; simp only [integral_const_mul, fun i => (h i).2]⟩
  have m1 s r a b c : LMom s r a b c = LMom0 s r a b c := by
    simp only [LMom]; split_ifs with z
    --> z : LoS (LoOff s r + hPos a b c) 0 = s ∧ LoS (LoOff s r + hPos a b c) 1 = r ∧ hT (hPos a b c) 0 = a ∧ hT (hPos a b c) 1 = b ∧ hT (hPos a b c) 2 = c
    --> ⊢ LMomt (LoOff s r + hPos a b c) = LMom0 s r a b c
    · simp only [LMomt, z, Nat.add_sub_cancel_left]
    --> z : ¬(LoS (LoOff s r + hPos a b c) 0 = s ∧ LoS (LoOff s r + hPos a b c) 1 = r ∧ hT (hPos a b c) 0 = a ∧ hT (hPos a b c) 1 = b ∧ hT (hPos a b c) 2 = c)
    --> ⊢ LMom0 s r a b c = LMom0 s r a b c
    · rfl
  have mm {s r n} (h : Lhas s r n = 1) x k t : Lmm x (LmOff s r) n k t = x * Lm0 s r n k t := by
    unfold Lhas at h; split_ifs at h with z
    --> z : n = 0 ∨ LmS (LmOff s r + n) 0 = s ∧ LmS (LmOff s r + n) 1 = r;  h : 1 = 1
    unfold Lmm; split_ifs with y
    --> y : n = 0  ⊢ x = x * Lm0 s r n k t
    · simp [y, Lm0, mom, mco, dfac]
    --> y : ¬n = 0  ⊢ x * Lm1 (LmOff s r + n) k t = x * Lm0 s r n k t
    · simp only [Lm1, z.resolve_left y, Nat.add_sub_cancel_left]
  have m2 s r a b c : LMom0 s r a b c = ∑ t ∈ range LtN, Lpf0 s r t * Lm0 s r a 0 t * Lm0 s r b 1 t * Lm0 s r c 2 t := by
    simp only [LMom0]; split_ifs with z
    --> z : LpS (LpOff s r) 0 = s ∧ LpS (LpOff s r) 1 = r ∧ Lhas s r a = 1 ∧ Lhas s r b = 1 ∧ Lhas s r c = 1
    --> ⊢ ∑ t ∈ range LtN, Lmm (Lmm (Lmm (Lpf (LpOff s r) t) (LmOff s r) a 0 t) (LmOff s r) b 1 t) (LmOff s r) c 2 t = …
    · simp only [mm z.2.2.1, mm z.2.2.2.1, mm z.2.2.2.2, Lpf, z.1, z.2.1]
    --> z : ¬(LpS (LpOff s r) 0 = s ∧ LpS (LpOff s r) 1 = r ∧ Lhas s r a = 1 ∧ Lhas s r b = 1 ∧ Lhas s r c = 1)
    --> ⊢ … = ∑ t ∈ range LtN, Lpf0 s r t * Lm0 s r a 0 t * Lm0 s r b 1 t * Lm0 s r c 2 t
    · rfl
  let B s r x := ga (bA s) (nuc (bAt s)) x * ga (bA r) (nuc (bAt r)) x * WL x
  have m3 s r a b c : Integrable (fun x => mono (nucX (bAt s)) a b c x * B s r x) ∧
      ∫ x, mono (nucX (bAt s)) a b c x * B s r x = LMom s r a b c := by
    have p t : 0 < (fun k => bG s r k + LtG t k) 3 := by simp only [bG, nat3]; /-> ⊢ 0 < bA s + bA r + LtG t 3 -/ linarith [bA_gt s, bA_gt r, lowL t]
    have e x : mono (nucX (bAt s)) a b c x * B s r x =
        ∑ t ∈ range LtN, LtC t * (mono (nucX (bAt s)) a b c x * ng (fun k => bG s r k + LtG t k) x) := by
      simp only [B, WL_eq, mul_sum, bG, ng_add, ng_nat]; /-> ⊢ ∑ i ∈ range LtN, mono (nucX (bAt s)) a b c x * (ga (bA s) (nuc (bAt s)) x * ga (bA r) (nuc (bAt r)) x * (LtC i * ng (fun k => LtG i k) x)) = ∑ x_1 ∈ range LtN, LtC x_1 * (mono (nucX (bAt s)) a b c x * (ga (bA s) (nuc (bAt s)) x * ga (bA r) (nuc (bAt r)) x * ng (LtG x_1) x)) -/ exact sum_congr rfl fun _ _ => by ring
    simp only [e, m1, m2]
    --> ⊢ Integrable (fun x => ∑ t ∈ range LtN, LtC t * (mono (nucX (bAt s)) a b c x * ng (fun k => bG s r k + LtG t k) x)) volume ∧ ∫ (x : Space), ∑ t ∈ range LtN, LtC t * (mono (nucX (bAt s)) a b c x * ng (fun k => bG s r k + LtG t k) x) = ∑ t ∈ range LtN, Lpf0 s r t * Lm0 s r a 0 t * Lm0 s r b 1 t * Lm0 s r c 2 t
    refine (S fun t => ⟨(rapid_ng (g := fun k => bG s r k + LtG t k) (p t) ..).integrable,
      ng_mom (g := fun k => bG s r k + LtG t k) (p t) ..⟩).imp_right fun h => h.trans (sum_congr rfl fun t _ => ?_)
    --> t : ℕ;  x✝ : t ∈ range LtN  ⊢ (long)
    simp only [Lpf0, Lm0, mul_assoc]
  have m4 s r (e f : ℕ → ℕ) : Lraw s r (e 0) (e 1) (e 2) (f 0) (f 1) (f 2) = el WL (bc s e) (bc r f) := by
    unfold Lraw; split_ifs with z
    --> z : bAt r = bAt s  ⊢ LMom s r (e 0 + f 0) (e 1 + f 1) (e 2 + f 2) = el WL (bc s e) (bc r f)
    · rw [← (m3 ..).2, el]; congr 1; funext x
      --> x : Space
      --> ⊢ mono (nucX (bAt s)) (e 0 + f 0) (e 1 + f 1) (e 2 + f 2) x * B s r x = WL x * (bc s e x * bc r f x)
      simp only [B, bc, cart_ga, mono, nuc, z]; ring
    --> z : ¬bAt r = bAt s
    --> ⊢ ∑ t ∈ range (f 0 + 1), shift (bAt s) (bAt r) 0 (f 0) t * ∑ u ∈ range (f 1 + 1), shift (bAt s) (bAt r) 1 (f 1) u * ∑ v ∈ range (f 2 + 1), shift (bAt s) (bAt r) 2 (f 2) v * LMom s r (e 0 + t) (e 1 + u) (e 2 + v) = el WL (bc s e) (bc r f)
    · rw [← (S fun t => S fun u => S fun v => m3 s r (e 0 + t) (e 1 + u) (e 2 + v)).2, el]; congr 1; funext x
      --> x : Space
      --> ⊢ ∑ i ∈ range (f 0 + 1), shift (bAt s) (bAt r) 0 (f 0) i * ∑ i_1 ∈ range (f 1 + 1), shift (bAt s) (bAt r) 1 (f 1) i_1 * ∑ i_2 ∈ range (f 2 + 1), shift (bAt s) (bAt r) 2 (f 2) i_2 * (mono (nucX (bAt s)) (e 0 + i) (e 1 + i_1) (e 2 + i_2) x * B s r x) = WL x * (bc s e x * bc r f x)
      have b k n (y : ℝ) : (y - nucX (bAt r) k) ^ n = ∑ i ∈ range (n + 1), shift (bAt s) (bAt r) k n i * (y - nucX (bAt s) k) ^ i := by
        rw [← sub_add_sub_cancel y (nucX (bAt s) k), add_pow]; exact sum_congr rfl fun _ _ => by rw [shift]; ring
      trans (x 0 - nucX (bAt r) 0) ^ f 0 * ((x 1 - nucX (bAt r) 1) ^ f 1 * ((x 2 - nucX (bAt r) 2) ^ f 2 *
        (mono (nucX (bAt s)) (e 0) (e 1) (e 2) x * B s r x)))
      --> ⊢ … = (x.ofLp 0 - nucX (bAt r) 0) ^ f 0 * ((x.ofLp 1 - nucX (bAt r) 1) ^ f 1 * ((x.ofLp 2 - nucX (bAt r) 2) ^ f 2 * (mono (nucX (bAt s)) (e 0) (e 1) (e 2) x * B s r x)))
      · rw [b 0, b 1, b 2]; simp only [sum_mul]; simp only [mul_sum, mono]
        exact sum_congr rfl fun _ _ => sum_congr rfl fun _ _ => sum_congr rfl fun _ _ => by ring
      --> ⊢ (x.ofLp 0 - nucX (bAt r) 0) ^ f 0 * ((x.ofLp 1 - nucX (bAt r) 1) ^ f 1 * ((x.ofLp 2 - nucX (bAt r) 2) ^ f 2 * (mono (nucX (bAt s)) (e 0) (e 1) (e 2) x * B s r x))) = WL x * (bc s e x * bc r f x)
      · simp only [B, bc, cart_ga, mono, nuc]; ring
  have m5 i d j e : Lel0 i d j e = el WL (fn i d) (fn j e) := by
    refine Eq.trans (sum_congr rfl fun s _ => congrArg _ ?_) (el_left wtL _ _ (cl_fn0 i d) (cl_fn j e)).symm
    --> s : ℕ;  x✝ : s ∈ range (pN (bX i))
    --> ⊢ ∑ r ∈ range (pN (bX j)), pC (bX j) r * ∑ k ∈ range (2 * d + 1), ∑ m ∈ range (2 * e + 1), Lraw (bS i) (bS j) (pUp (bX i) s d k 0) (pUp (bX i) s d k 1) (pUp (bX i) s d k 2) (pUp (bX j) r e m 0) (pUp (bX j) r e m 1) (pUp (bX j) r e m 2) = el WL (fn0 i d s) (fn j e)
    refine Eq.trans (sum_congr rfl fun r _ => congrArg _ ?_) (el_right wtL _ _ (cl_fn0 j e) (cl_fn0 i d s)).symm
    --> r : ℕ;  x✝ : r ∈ range (pN (bX j))  ⊢ … = el WL (fn0 i d s) (fn0 j e r)
    refine Eq.trans (sum_congr rfl fun k _ => ?_) (el_left wtL _ _ (fun _ => cl_bc _ _) (cl_fn0 j e r)).symm
    --> k : ℕ;  x✝ : k ∈ range (2 * d + 1)  ⊢ … = 1 * el WL (bc (bS i) (pUp (bX i) s d k)) (fn0 j e r)
    rw [one_mul]
    --> ⊢ ∑ m ∈ range (2 * e + 1), Lraw (bS i) (bS j) (pUp (bX i) s d k 0) (pUp (bX i) s d k 1) (pUp (bX i) s d k 2) (pUp (bX j) r e m 0) (pUp (bX j) r e m 1) (pUp (bX j) r e m 2) = el WL (bc (bS i) (pUp (bX i) s d k)) (fn0 j e r)
    refine Eq.trans (sum_congr rfl fun m _ => ?_) (el_right wtL _ _ (fun _ => cl_bc _ _) (cl_bc _ _)).symm
    --> m : ℕ;  x✝ : m ∈ range (2 * e + 1)
    --> ⊢ … = 1 * el WL (bc (bS i) (pUp (bX i) s d k)) (bc (bS j) (pUp (bX j) r e m))
    rw [one_mul]; /-> ⊢ Lraw (bS i) (bS j) (pUp (bX i) s d k 0) (pUp (bX i) s d k 1) (pUp (bX i) s d k 2) (pUp (bX j) r e m 0) (pUp (bX j) r e m 1) (pUp (bX j) r e m 2) = el WL (bc (bS i) (pUp (bX i) s d k)) (bc (bS j) (pUp (bX j) r e m)) -/ exact m4 ..
  rw [Lel, m5, m5, el_comm, ite_self]

end Sol
end
end

-- Module MomQ
section
noncomputable section
namespace Sol
set_option maxHeartbeats 400000
open Finset QM Numerics

theorem elQ (i d j e) : Qel i d j e = el WQ (fn i d) (fn j e) := by
  have S {s : Finset ℕ} {c y : ℕ → ℝ} {f : ℕ → Space → ℝ} (h : ∀ i, Integrable (f i) ∧ ∫ x, f i x = y i) :
      Integrable (fun x => ∑ i ∈ s, c i * f i x) ∧ ∫ x, ∑ i ∈ s, c i * f i x = ∑ i ∈ s, c i * y i :=
    ⟨integrable_finsetSum _ fun i _ => (h i).1.const_mul _, by
      --> s : Finset ℕ;  c y : ℕ → ℝ;  f : ℕ → Space → ℝ
      --> h : ∀ (i : ℕ), Integrable (f i) volume ∧ ∫ (x : Space), f i x = y i
      --> ⊢ ∫ (x : Space), ∑ i ∈ s, c i * f i x = ∑ i ∈ s, c i * y i
      rw [integral_finsetSum _ fun i _ => (h i).1.const_mul _]; simp only [integral_const_mul, fun i => (h i).2]⟩
  have m1 s r a b c : QMom s r a b c = QMom0 s r a b c := by
    simp only [QMom]; split_ifs with z
    --> z : QoS (QoOff s r + hPos a b c) 0 = s ∧ QoS (QoOff s r + hPos a b c) 1 = r ∧ hT (hPos a b c) 0 = a ∧ hT (hPos a b c) 1 = b ∧ hT (hPos a b c) 2 = c
    --> ⊢ QMomt (QoOff s r + hPos a b c) = QMom0 s r a b c
    · simp only [QMomt, z, Nat.add_sub_cancel_left]
    --> z : ¬(QoS (QoOff s r + hPos a b c) 0 = s ∧ QoS (QoOff s r + hPos a b c) 1 = r ∧ hT (hPos a b c) 0 = a ∧ hT (hPos a b c) 1 = b ∧ hT (hPos a b c) 2 = c)
    --> ⊢ QMom0 s r a b c = QMom0 s r a b c
    · rfl
  have mm {s r n} (h : Qhas s r n = 1) x k t : Qmm x (QmOff s r) n k t = x * Qm0 s r n k t := by
    unfold Qhas at h; split_ifs at h with z
    --> z : n = 0 ∨ QmS (QmOff s r + n) 0 = s ∧ QmS (QmOff s r + n) 1 = r;  h : 1 = 1
    unfold Qmm; split_ifs with y
    --> y : n = 0  ⊢ x = x * Qm0 s r n k t
    · simp [y, Qm0, mom, mco, dfac]
    --> y : ¬n = 0  ⊢ x * Qm1 (QmOff s r + n) k t = x * Qm0 s r n k t
    · simp only [Qm1, z.resolve_left y, Nat.add_sub_cancel_left]
  have m2 s r a b c : QMom0 s r a b c = ∑ t ∈ range QtN, Qpf0 s r t * Qm0 s r a 0 t * Qm0 s r b 1 t * Qm0 s r c 2 t := by
    simp only [QMom0]; split_ifs with z
    --> z : QpS (QpOff s r) 0 = s ∧ QpS (QpOff s r) 1 = r ∧ Qhas s r a = 1 ∧ Qhas s r b = 1 ∧ Qhas s r c = 1
    --> ⊢ ∑ t ∈ range QtN, Qmm (Qmm (Qmm (Qpf (QpOff s r) t) (QmOff s r) a 0 t) (QmOff s r) b 1 t) (QmOff s r) c 2 t = …
    · simp only [mm z.2.2.1, mm z.2.2.2.1, mm z.2.2.2.2, Qpf, z.1, z.2.1]
    --> z : ¬(QpS (QpOff s r) 0 = s ∧ QpS (QpOff s r) 1 = r ∧ Qhas s r a = 1 ∧ Qhas s r b = 1 ∧ Qhas s r c = 1)
    --> ⊢ … = ∑ t ∈ range QtN, Qpf0 s r t * Qm0 s r a 0 t * Qm0 s r b 1 t * Qm0 s r c 2 t
    · rfl
  let B s r x := ga (bA s) (nuc (bAt s)) x * ga (bA r) (nuc (bAt r)) x * WQ x
  have m3 s r a b c : Integrable (fun x => mono (nucX (bAt s)) a b c x * B s r x) ∧
      ∫ x, mono (nucX (bAt s)) a b c x * B s r x = QMom s r a b c := by
    have p t : 0 < (fun k => bG s r k + QtG t k) 3 := by simp only [bG, nat3]; /-> ⊢ 0 < bA s + bA r + QtG t 3 -/ linarith [bA_gt s, bA_gt r, lowQ t]
    have e x : mono (nucX (bAt s)) a b c x * B s r x =
        ∑ t ∈ range QtN, QtC t * (mono (nucX (bAt s)) a b c x * ng (fun k => bG s r k + QtG t k) x) := by
      simp only [B, WQ_eq, mul_sum, bG, ng_add, ng_nat]; /-> ⊢ ∑ i ∈ range QtN, mono (nucX (bAt s)) a b c x * (ga (bA s) (nuc (bAt s)) x * ga (bA r) (nuc (bAt r)) x * (QtC i * ng (fun k => QtG i k) x)) = ∑ x_1 ∈ range QtN, QtC x_1 * (mono (nucX (bAt s)) a b c x * (ga (bA s) (nuc (bAt s)) x * ga (bA r) (nuc (bAt r)) x * ng (QtG x_1) x)) -/ exact sum_congr rfl fun _ _ => by ring
    simp only [e, m1, m2]
    --> ⊢ Integrable (fun x => ∑ t ∈ range QtN, QtC t * (mono (nucX (bAt s)) a b c x * ng (fun k => bG s r k + QtG t k) x)) volume ∧ ∫ (x : Space), ∑ t ∈ range QtN, QtC t * (mono (nucX (bAt s)) a b c x * ng (fun k => bG s r k + QtG t k) x) = ∑ t ∈ range QtN, Qpf0 s r t * Qm0 s r a 0 t * Qm0 s r b 1 t * Qm0 s r c 2 t
    refine (S fun t => ⟨(rapid_ng (g := fun k => bG s r k + QtG t k) (p t) ..).integrable,
      ng_mom (g := fun k => bG s r k + QtG t k) (p t) ..⟩).imp_right fun h => h.trans (sum_congr rfl fun t _ => ?_)
    --> t : ℕ;  x✝ : t ∈ range QtN  ⊢ (long)
    simp only [Qpf0, Qm0, mul_assoc]
  have m4 s r (e f : ℕ → ℕ) : Qraw s r (e 0) (e 1) (e 2) (f 0) (f 1) (f 2) = el WQ (bc s e) (bc r f) := by
    unfold Qraw; split_ifs with z
    --> z : bAt r = bAt s  ⊢ QMom s r (e 0 + f 0) (e 1 + f 1) (e 2 + f 2) = el WQ (bc s e) (bc r f)
    · rw [← (m3 ..).2, el]; congr 1; funext x
      --> x : Space
      --> ⊢ mono (nucX (bAt s)) (e 0 + f 0) (e 1 + f 1) (e 2 + f 2) x * B s r x = WQ x * (bc s e x * bc r f x)
      simp only [B, bc, cart_ga, mono, nuc, z]; ring
    --> z : ¬bAt r = bAt s
    --> ⊢ ∑ t ∈ range (f 0 + 1), shift (bAt s) (bAt r) 0 (f 0) t * ∑ u ∈ range (f 1 + 1), shift (bAt s) (bAt r) 1 (f 1) u * ∑ v ∈ range (f 2 + 1), shift (bAt s) (bAt r) 2 (f 2) v * QMom s r (e 0 + t) (e 1 + u) (e 2 + v) = el WQ (bc s e) (bc r f)
    · rw [← (S fun t => S fun u => S fun v => m3 s r (e 0 + t) (e 1 + u) (e 2 + v)).2, el]; congr 1; funext x
      --> x : Space
      --> ⊢ ∑ i ∈ range (f 0 + 1), shift (bAt s) (bAt r) 0 (f 0) i * ∑ i_1 ∈ range (f 1 + 1), shift (bAt s) (bAt r) 1 (f 1) i_1 * ∑ i_2 ∈ range (f 2 + 1), shift (bAt s) (bAt r) 2 (f 2) i_2 * (mono (nucX (bAt s)) (e 0 + i) (e 1 + i_1) (e 2 + i_2) x * B s r x) = WQ x * (bc s e x * bc r f x)
      have b k n (y : ℝ) : (y - nucX (bAt r) k) ^ n = ∑ i ∈ range (n + 1), shift (bAt s) (bAt r) k n i * (y - nucX (bAt s) k) ^ i := by
        rw [← sub_add_sub_cancel y (nucX (bAt s) k), add_pow]; exact sum_congr rfl fun _ _ => by rw [shift]; ring
      trans (x 0 - nucX (bAt r) 0) ^ f 0 * ((x 1 - nucX (bAt r) 1) ^ f 1 * ((x 2 - nucX (bAt r) 2) ^ f 2 *
        (mono (nucX (bAt s)) (e 0) (e 1) (e 2) x * B s r x)))
      --> ⊢ … = (x.ofLp 0 - nucX (bAt r) 0) ^ f 0 * ((x.ofLp 1 - nucX (bAt r) 1) ^ f 1 * ((x.ofLp 2 - nucX (bAt r) 2) ^ f 2 * (mono (nucX (bAt s)) (e 0) (e 1) (e 2) x * B s r x)))
      · rw [b 0, b 1, b 2]; simp only [sum_mul]; simp only [mul_sum, mono]
        exact sum_congr rfl fun _ _ => sum_congr rfl fun _ _ => sum_congr rfl fun _ _ => by ring
      --> ⊢ (x.ofLp 0 - nucX (bAt r) 0) ^ f 0 * ((x.ofLp 1 - nucX (bAt r) 1) ^ f 1 * ((x.ofLp 2 - nucX (bAt r) 2) ^ f 2 * (mono (nucX (bAt s)) (e 0) (e 1) (e 2) x * B s r x))) = WQ x * (bc s e x * bc r f x)
      · simp only [B, bc, cart_ga, mono, nuc]; ring
  have m5 i d j e : Qel0 i d j e = el WQ (fn i d) (fn j e) := by
    refine Eq.trans (sum_congr rfl fun s _ => congrArg _ ?_) (el_left wtQ _ _ (cl_fn0 i d) (cl_fn j e)).symm
    --> s : ℕ;  x✝ : s ∈ range (pN (bX i))
    --> ⊢ ∑ r ∈ range (pN (bX j)), pC (bX j) r * ∑ k ∈ range (2 * d + 1), ∑ m ∈ range (2 * e + 1), Qraw (bS i) (bS j) (pUp (bX i) s d k 0) (pUp (bX i) s d k 1) (pUp (bX i) s d k 2) (pUp (bX j) r e m 0) (pUp (bX j) r e m 1) (pUp (bX j) r e m 2) = el WQ (fn0 i d s) (fn j e)
    refine Eq.trans (sum_congr rfl fun r _ => congrArg _ ?_) (el_right wtQ _ _ (cl_fn0 j e) (cl_fn0 i d s)).symm
    --> r : ℕ;  x✝ : r ∈ range (pN (bX j))  ⊢ … = el WQ (fn0 i d s) (fn0 j e r)
    refine Eq.trans (sum_congr rfl fun k _ => ?_) (el_left wtQ _ _ (fun _ => cl_bc _ _) (cl_fn0 j e r)).symm
    --> k : ℕ;  x✝ : k ∈ range (2 * d + 1)  ⊢ … = 1 * el WQ (bc (bS i) (pUp (bX i) s d k)) (fn0 j e r)
    rw [one_mul]
    --> ⊢ ∑ m ∈ range (2 * e + 1), Qraw (bS i) (bS j) (pUp (bX i) s d k 0) (pUp (bX i) s d k 1) (pUp (bX i) s d k 2) (pUp (bX j) r e m 0) (pUp (bX j) r e m 1) (pUp (bX j) r e m 2) = el WQ (bc (bS i) (pUp (bX i) s d k)) (fn0 j e r)
    refine Eq.trans (sum_congr rfl fun m _ => ?_) (el_right wtQ _ _ (fun _ => cl_bc _ _) (cl_bc _ _)).symm
    --> m : ℕ;  x✝ : m ∈ range (2 * e + 1)
    --> ⊢ … = 1 * el WQ (bc (bS i) (pUp (bX i) s d k)) (bc (bS j) (pUp (bX j) r e m))
    rw [one_mul]; /-> ⊢ Qraw (bS i) (bS j) (pUp (bX i) s d k 0) (pUp (bX i) s d k 1) (pUp (bX i) s d k 2) (pUp (bX j) r e m 0) (pUp (bX j) r e m 1) (pUp (bX j) r e m 2) = el WQ (bc (bS i) (pUp (bX i) s d k)) (bc (bS j) (pUp (bX j) r e m)) -/ exact m4 ..
  rw [Qel, m5, m5, el_comm, ite_self]

end Sol
end
end

-- Module Sharp
def Sharp.Facts : Prop :=
  (∀ «a» : ℕ, «a» < (Numerics.«Vnao») → (∀ «t» : ℕ, «t» < (Numerics.«VaoN» «a») → (((Numerics.«VJ» «a» «t») < (Numerics.«bP»)) ∧ (((Numerics.«bLog» (Numerics.«bS» ((Numerics.«bU») + (Numerics.«VJ» «a» «t»)))) = (Numerics.«VshLog» (Numerics.«VaoS» «a» «t»))) ∧ (((Numerics.«bAt» (Numerics.«bS» ((Numerics.«bU») + (Numerics.«VJ» «a» «t»)))) = (Numerics.«VshAt» (Numerics.«VaoS» «a» «t»))) ∧ (((Numerics.«pN» (Numerics.«bX» ((Numerics.«bU») + (Numerics.«VJ» «a» «t»)))) = (1 : ℕ)) ∧ (((Numerics.«pC» (Numerics.«bX» ((Numerics.«bU») + (Numerics.«VJ» «a» «t»))) (0 : ℕ)) = (1 : ℝ)) ∧ (∀ «k» : ℕ, «k» < (3 : ℕ) → ((Numerics.«pE» (Numerics.«bX» ((Numerics.«bU») + (Numerics.«VJ» «a» «t»))) (0 : ℕ) «k») = (Numerics.«VaoL» «a» «t» «k»)))))))))) ∧
  (∀ «j» : ℕ, «j» < (Numerics.«bU») → ((Numerics.«bX» «j») < (37 : ℕ))) ∧
  ((Numerics.«eZ») ≤ (Numerics.«eV»)) ∧
  True
section
noncomputable section
namespace Sol
set_option maxHeartbeats 400000
open Finset QM Numerics

def ell (e : ℕ) (x : Space) : ℝ := ∑ i ∈ range (eN e), eC e i * fn (eI e i) 0 x
def tfn (j : ℕ) (x : Space) : ℝ := ∑ d ∈ range 2, tc j d * fn j d x
theorem cl_ell (e) : Cl (ell e) := Cl.sum _ _ fun _ => cl_fn _ _
theorem cl_tfn (e) : Cl (tfn e) := Cl.sum _ _ fun _ => cl_fn _ _
theorem trial_fn (j) : Trial (fn j 0) := by rw [fn_zero]; /-> ⊢ Trial (chi (bA (bS j)) (nucX (bAt (bS j))) (bX j)) -/ exact trial_chi (bA_pos _) _ _

theorem ell_val (hE : EngV.Facts) (h : Sharp.Facts) (p) : EV.mo p = ell (eV + p) := by
  funext x
  --> x : Space  ⊢ EV.mo p x = ell (eV + p) x
  simp only [ell, eN, eC, eI, if_neg (show ¬eV + p < eV by omega), Nat.add_sub_cancel_left, VeC, VeS, EV.mo, combine, EV.sp]
  --> ⊢ ∑ p_1 ∈ range Vnmo, VC p p_1 * ∑ s ∈ range (VmoN p_1), VmoC p_1 s * EV.ao (VmoI p_1 s) x = ∑ x_1 ∈ range bP, (∑ q ∈ range Vnmo, VC p q * ∑ s ∈ range (VmoN q), VmoC q s * ∑ t ∈ range (VaoN (VmoI q s)), if VJ (VmoI q s) t = x_1 then VaoC (VmoI q s) t else 0) * fn (bU + x_1) 0 x
  rw [← pull]; refine sum_congr rfl fun q hq => congrArg _ ?_
  --> q : ℕ;  hq : q ∈ range Vnmo
  --> ⊢ ∑ s ∈ range (VmoN q), VmoC q s * EV.ao (VmoI q s) x = ∑ k ∈ range bP, (∑ s ∈ range (VmoN q), VmoC q s * ∑ t ∈ range (VaoN (VmoI q s)), if VJ (VmoI q s) t = k then VaoC (VmoI q s) t else 0) * fn (bU + k) 0 x
  rw [← pull]; refine sum_congr rfl fun s hs => congrArg _ ?_
  --> s : ℕ;  hs : s ∈ range (VmoN q)
  --> ⊢ EV.ao (VmoI q s) x = ∑ k ∈ range bP, (∑ t ∈ range (VaoN (VmoI q s)), …) * fn (bU + k) 0 x
  have ha := hE.2.1 q (mem_range.1 hq) s (mem_range.1 hs)
  --> ha : VmoI q s < Vnao
  generalize VmoI q s = a at ha
  --> a : ℕ;  ha : a < Vnao
  --> ⊢ EV.ao a x = ∑ k ∈ range bP, (∑ t ∈ range (VaoN a), if VJ a t = k then VaoC a t else 0) * fn (bU + k) 0 x
  simp only [sum_mul]; rw [sum_comm]
  --> ⊢ EV.ao a x = ∑ y ∈ range (VaoN a), ∑ x_1 ∈ range bP, (if VJ a y = x_1 then VaoC a y else 0) * fn (bU + x_1) 0 x
  refine sum_congr rfl fun t ht => ?_
  --> t : ℕ;  ht : t ∈ range (VaoN a)
  --> ⊢ VaoC a t * EV.prim a t x = ∑ x_1 ∈ range bP, (if VJ a t = x_1 then VaoC a t else 0) * fn (bU + x_1) 0 x
  obtain ⟨h1, h2, h3, h4, h5, h6⟩ := h.1 a ha t (mem_range.1 ht)
  --> h1 : VJ a t < bP;  h2 : bLog (bS (bU + VJ a t)) = VshLog (VaoS a t)
  --> h3 : bAt (bS (bU + VJ a t)) = VshAt (VaoS a t);  h4 : pN (bX (bU + VJ a t)) = 1
  --> h5 : pC (bX (bU + VJ a t)) 0 = 1;  h6 : ∀ k < 3, pE (bX (bU + VJ a t)) 0 k = VaoL a t k
  simp only [ite_mul, zero_mul, sum_ite_eq, mem_range, h1, if_true, fn_zero, chi, h4, sum_range_one, h5, one_mul, EV.prim,
    cart_eq, bA, VshA, h2, h3, h6 0 (by omega), h6 1 (by omega), h6 2 (by omega)]

section
variable {W : Space → ℝ} (hW : Wt W) {g : Space → ℝ} (hg : Cl g)
include hW hg
theorem el_ell (e) : ∑ i ∈ range (eN e), eC e i * el W g (fn (eI e i) 0) = el W g (ell e) := (el_right hW _ _ (fun _ => cl_fn _ _) hg).symm
theorem ell_el (e) : ∑ i ∈ range (eN e), eC e i * el W (fn (eI e i) 0) g = el W (ell e) g := (el_left hW _ _ (fun _ => cl_fn _ _) hg).symm
theorem el_tfn (j) : ∑ d ∈ range 2, tc j d * el W g (fn j d) = el W g (tfn j) := (el_right hW _ _ (fun _ => cl_fn _ _) hg).symm
theorem tfn_el (j) : ∑ d ∈ range 2, tc j d * el W (fn j d) g = el W (tfn j) g := (el_left hW _ _ (fun _ => cl_fn _ _) hg).symm
end
theorem el_tri (W i j) : el W (fn (thi (tri i j)) 0) (fn (tlo (tri i j)) 0) = el W (fn i 0) (fn j 0) :=
  tri_sym (fun i j => el W (fn i 0) (fn j 0)) (fun _ _ => el_comm ..) i j
theorem oneSl_eq (e j) : oneSl e j = el WI (fn j 0) (ell e) := by simp only [oneSl, oneS, elI, el_tri, el_ell wtI (cl_fn _ _)]
theorem elI_eq (f g) : el WI f g = ∫ x, f x * g x := by simp [el, WI]
theorem oneSe_eq (e g) : oneSe e g = ∫ x, ell e x * ell g x := by
  simp only [oneSe, oneSl_eq, ell_el wtI (cl_ell _)]; /-> ⊢ el WI (ell e) (ell g) = ∫ (x : Space), ell e x * ell g x -/ exact elI_eq _ _

def HI (f : Space → ℝ) (y : ℝ) : Prop := Integrable f ∧ ∫ x, f x = y
theorem HI.add {f g y z} (h : HI f y) (c : ℝ) (k : HI g z) : HI (fun x => f x + c * g x) (y + c * z) :=
  ⟨h.1.add (k.1.const_mul c), by rw [integral_add h.1 (k.1.const_mul c), integral_const_mul, h.2, k.2]⟩
theorem HI.nonneg {f y} (h : HI f y) (k : ∀ x, 0 ≤ f x) : 0 ≤ y := h.2 ▸ integral_nonneg k
def Del (x : Space) : ℝ := 1 / omC * ga 0.002 (nuc 1) x
theorem slow_Del : Slow Del := by have := slow_ga (a := 0.002) (by norm_num) (nuc 1); unfold Del; /-> this : Slow (ga 2e-3 (nuc 1))  ⊢ Slow fun x => 1 / omC * ga 2e-3 (nuc 1) x -/ fun_prop
theorem slow_WP : Slow WP := by have := slow_Vs; have := slow_Ut; unfold WP; fun_prop

theorem quad_prod (n m : ℕ) (A B : ℕ → ℕ → ℝ) (y : ℕ → ℝ) : quad n (fun e g => ∑ i ∈ range m, A e i * B g i) y =
    ∑ i ∈ range m, (∑ e ∈ range n, y e * A e i) * ∑ e ∈ range n, y e * B e i := by
  simp only [sum_mul_sum]; rw [in3]; simp only [quad, mul_sum, sum_mul]
  exact sum_congr rfl fun _ _ => sum_congr rfl fun _ _ => sum_congr rfl fun _ _ => by ring

theorem sharp (hH : Harm.Facts) (h : Sharp.Facts)
    (rough : ∀ r, Trial r → el Del r r - 5000 * ∑ k ∈ range eZ, (∫ x, ell k x * r x) ^ 2 ≤ form₁ WP r r)
    {f : Space → ℝ} (hf : Trial f) : quad eM oneM (fun e => ∫ x, ell e x * f x) ≤ form₁ (fun x => Vs x - Ut x) f f := by
  have w0 : Weight fun _ : Space => (0 : ℝ) := by fun_prop
  --> w0 : Weight fun x => 0
  have gr {j} (hj : j ∈ range bU) {g} (hg : Trial g) : el WI (tfn j) g = form₁ (fun _ => 0) (fn j 0) g := by
    rw [green_fn hH j (h.2.1 j (mem_range.1 hj)) hg, elI_eq]; /-> ⊢ ∫ (x : Space), tfn j x * g x = ∫ (x : Space), (bA (bS j) * (2 * ↑(pL (bX j)) + 3) * fn j 0 x + -2 * bA (bS j) ^ 2 * fn j 1 x) * g x -/ simp [tfn, sum_range_succ, tc]
  --> gr : ∀ {j : ℕ}, j ∈ range bU → ∀ {g : Space → ℝ}, Trial g → el WI (tfn j) g = form₁ (fun x => 0) (fn j 0) g
  obtain ⟨y, hy⟩ : ∃ y : ℕ → ℝ, ∀ e, ∫ x, ell e x * f x = y e := ⟨_, fun _ => rfl⟩
  obtain ⟨α, hα⟩ : ∃ α : ℕ → ℝ, ∀ j, ∑ e ∈ range eM, y e * uU e j = α j := ⟨_, fun _ => rfl⟩
  obtain ⟨β, hβ⟩ : ∃ α : ℕ → ℝ, ∀ j, ∑ e ∈ range eM, y e * uF e j = α j := ⟨_, fun _ => rfl⟩
  let u x := ∑ j ∈ range bU, α j * fn j 0 x
  let t x := ∑ j ∈ range bU, α j * tfn j x
  let φ x := ∑ j ∈ range eM, β j * ell j x
  let r x := f x - u x
  have cu : Cl u := Cl.sum _ _ fun _ => cl_fn _ _
  have ct : Cl t := Cl.sum _ _ cl_tfn
  have cφ : Cl φ := Cl.sum _ _ cl_ell
  have tu : Trial u := by have := trial_fn; unfold u; /-> this : ∀ (j : ℕ), Trial (fn j 0)  ⊢ Trial fun x => ∑ j ∈ range bU, α j * fn j 0 x -/ fun_prop
  have tr : Trial r := hf.sub tu
  have lin (s : Finset ℕ) (c : ℕ → ℝ) {v : ℕ → Space → ℝ} (hv : ∀ i, Cl (v i)) {g} (hg : Trial g) :
      el WI (fun x => ∑ i ∈ s, c i * v i x) g = ∑ i ∈ s, c i * el WI (v i) g := by
    simp only [elI_eq, sum_mul, mul_assoc, ← integral_const_mul]
    --> ⊢ ∫ (x : Space), ∑ x_1 ∈ s, c x_1 * (v x_1 x * g x) = ∑ x ∈ s, ∫ (a : Space), c x * (v x a * g a)
    exact integral_finsetSum _ fun i _ => ((hv i).rapid.mul_slow hg.slow).integrable.const_mul _
  have gt {g} (hg : Trial g) : el WI t g = form₁ (fun _ => 0) u g := by
    rw [lin _ _ cl_tfn hg, form₁_sum w0 _ _ (fun _ _ => trial_fn _) hg]
    --> ⊢ ∑ i ∈ range bU, α i * el WI (tfn i) g = ∑ i ∈ range bU, α i * form₁ (fun x => 0) (fn i 0) g
    exact sum_congr rfl fun j hj => by rw [gr hj hg]
  --> gt : ∀ {g : Space → ℝ}, Trial g → el WI t g = form₁ (fun x => 0) u g
  have two {W} (hW : Wt W) (s s' : Finset ℕ) (c d : ℕ → ℝ) {v w : ℕ → Space → ℝ} (hv : ∀ i, Cl (v i)) (hw : ∀ i, Cl (w i)) :
      ∑ i ∈ s, c i * ∑ j ∈ s', el W (v i) (w j) * d j = el W (fun x => ∑ i ∈ s, c i * v i x) fun x => ∑ i ∈ s', d i * w i x := by
    rw [el_left hW _ _ hv (Cl.sum _ _ hw)]; /-> ⊢ ∑ i ∈ s, c i * ∑ j ∈ s', el W (v i) (w j) * d j = ∑ i ∈ s, c i * el W (v i) fun x => ∑ i ∈ s', d i * w i x -/ simp only [el_right hW _ _ hw (hv _), mul_comm (el _ _ _)]
  have c0 i := cl_fn i 0
  --> c0 : ∀ (i : ℕ), Cl (fn i 0)
  have e1 : ∑ i ∈ range bU, α i * ∑ j ∈ range bU, oneHf i j * α j =
      el WI t u + el WP u u - (el WW t t + el WL t u + el WL u t + el WQ u u) := by
    rw [← two wtI _ _ _ _ cl_tfn c0, ← two wtP _ _ _ _ c0 c0, ← two wtW _ _ _ _ cl_tfn cl_tfn, ← two wtL _ _ _ _ cl_tfn c0,
      ← two wtL _ _ _ _ c0 cl_tfn, ← two wtQ _ _ _ _ c0 c0]
    --> ⊢ … = ∑ i ∈ range bU, α i * ∑ j ∈ range bU, el WI (tfn i) (fn j 0) * α j + ∑ i ∈ range bU, α i * ∑ j ∈ range bU, el WP (fn i 0) (fn j 0) * α j - (∑ i ∈ range bU, α i * ∑ j ∈ range bU, el WW (tfn i) (tfn j) * α j + ∑ i ∈ range bU, α i * ∑ j ∈ range bU, el WL (tfn i) (fn j 0) * α j + ∑ i ∈ range bU, α i * ∑ j ∈ range bU, el WL (fn i 0) (tfn j) * α j + ∑ i ∈ range bU, α i * ∑ j ∈ range bU, el WQ (fn i 0) (fn j 0) * α j)
    simp only [mul_sum, ← sum_add_distrib, ← sum_sub_distrib]
    --> ⊢ ∑ x ∈ range bU, ∑ i ∈ range bU, α x * (oneHf x i * α i) = ∑ x ∈ range bU, ∑ x_1 ∈ range bU, (α x * (el WI (tfn x) (fn x_1 0) * α x_1) + α x * (el WP (fn x 0) (fn x_1 0) * α x_1) - (α x * (el WW (tfn x) (tfn x_1) * α x_1) + α x * (el WL (tfn x) (fn x_1 0) * α x_1) + α x * (el WL (fn x 0) (tfn x_1) * α x_1) + α x * (el WQ (fn x 0) (fn x_1 0) * α x_1)))
    refine sum_congr rfl fun i hi => sum_congr rfl fun j hj => ?_
    --> i : ℕ;  hi : i ∈ range bU;  j : ℕ;  hj : j ∈ range bU
    --> ⊢ α i * (oneHf i j * α j) = α i * (el WI (tfn i) (fn j 0) * α j) + α i * (el WP (fn i 0) (fn j 0) * α j) - (α i * (el WW (tfn i) (tfn j) * α j) + α i * (el WL (tfn i) (fn j 0) * α j) + α i * (el WL (fn i 0) (tfn j) * α j) + α i * (el WQ (fn i 0) (fn j 0) * α j))
    simp only [oneHf, oneH, oneH0, elI, elP, elW, elL, elQ, tfn_el wtI (c0 _), el_tfn wtW (cl_fn _ _), tfn_el wtW (cl_tfn _),
      tfn_el wtL (c0 _), el_tfn wtL (c0 _)]
    --> ⊢ α i * ((el WI (tfn (thi (tri i j))) (fn (tlo (tri i j)) 0) + el WP (fn (thi (tri i j)) 0) (fn (tlo (tri i j)) 0) - (el WW (tfn (thi (tri i j))) (tfn (tlo (tri i j))) + el WL (tfn (thi (tri i j))) (fn (tlo (tri i j)) 0) + el WL (fn (thi (tri i j)) 0) (tfn (tlo (tri i j))) + el WQ (fn (thi (tri i j)) 0) (fn (tlo (tri i j)) 0))) * α j) = …
    rcases tri_cases i j with e | e <;> rw [e.1, e.2]
    --> e : thi (tri i j) = i ∧ tlo (tri i j) = j
    --> ⊢ α i * ((el WI (tfn i) (fn j 0) + el WP (fn i 0) (fn j 0) - (el WW (tfn i) (tfn j) + el WL (tfn i) (fn j 0) + el WL (fn i 0) (tfn j) + el WQ (fn i 0) (fn j 0))) * α j) = …
    · ring
    --> e : thi (tri i j) = j ∧ tlo (tri i j) = i
    --> ⊢ α i * ((el WI (tfn j) (fn i 0) + el WP (fn j 0) (fn i 0) - (el WW (tfn j) (tfn i) + el WL (tfn j) (fn i 0) + el WL (fn j 0) (tfn i) + el WQ (fn j 0) (fn i 0))) * α j) = …
    · rw [gr hj (trial_fn _), form₁_comm, ← gr hi (trial_fn _)]; simp only [el_comm _ (fn j 0), el_comm _ (tfn j)]; /-> ⊢ α i * ((el WI (tfn i) (fn j 0) + el WP (fn i 0) (fn j 0) - (el WW (tfn i) (tfn j) + el WL (fn i 0) (tfn j) + el WL (tfn i) (fn j 0) + el WQ (fn i 0) (fn j 0))) * α j) = … -/ ring
  have e2 : ∑ i ∈ range bU, α i * ∑ j ∈ range eM, oneBl i j * β j = el WW t φ + el WL u φ - el WI u φ := by
    rw [← two wtW _ _ _ _ cl_tfn cl_ell, ← two wtL _ _ _ _ c0 cl_ell, ← two wtI _ _ _ _ c0 cl_ell]
    --> ⊢ … = ∑ i ∈ range bU, α i * ∑ j ∈ range eM, el WW (tfn i) (ell j) * β j + ∑ i ∈ range bU, α i * ∑ j ∈ range eM, el WL (fn i 0) (ell j) * β j - ∑ i ∈ range bU, α i * ∑ j ∈ range eM, el WI (fn i 0) (ell j) * β j
    simp only [oneBl, oneB, oneL, oneS, elW, elL, elI, el_tri, tfn_el wtW (c0 _), mul_add, mul_sub, add_mul, sub_mul, sum_add_distrib, sum_sub_distrib,
      el_ell wtW (cl_tfn _), el_ell wtL (c0 _), el_ell wtI (c0 _)]
  have e3 : ∑ i ∈ range eM, β i * ∑ j ∈ range eM, oneCe i j * β j = el WW φ φ := by
    rw [← two wtW _ _ _ _ cl_ell cl_ell]
    --> ⊢ … = ∑ i ∈ range eM, β i * ∑ j ∈ range eM, el WW (ell i) (ell j) * β j
    simp only [oneCe, oneCl, oneC, elW, el_tri, el_ell wtW (c0 _), ell_el wtW (cl_ell _)]
  have e4 : ∑ k ∈ range eZ, (∑ e ∈ range eM, y e * oneD e k) * ∑ e ∈ range eM, y e * oneD e k =
      ∑ k ∈ range eZ, (∫ x, ell k x * r x) ^ 2 := sum_congr rfl fun k hk => by
    --> k : ℕ;  hk : k ∈ range eZ
    --> ⊢ (∑ e ∈ range eM, y e * oneD e k) * ∑ e ∈ range eM, y e * oneD e k = (∫ (x : Space), ell k x * r x) ^ 2
    have hk : k ∈ range eM := by have := h.2.2.1; rw [mem_range] at *; unfold eM; /-> hk : k < eZ;  this : eZ ≤ eV  ⊢ k < eV + Vnmo -/ omega
    simp only [oneD, r, mul_sub, sum_sub_distrib, mul_ite, mul_one, mul_zero, sum_ite_eq', if_pos hk, oneSl_eq]
    --> ⊢ (y k - ∑ x ∈ range eM, y x * ∑ x_1 ∈ range bU, uU x x_1 * el WI (fn x_1 0) (ell k)) * y k - (y k - ∑ x ∈ range eM, y x * ∑ x_1 ∈ range bU, uU x x_1 * el WI (fn x_1 0) (ell k)) * ∑ x ∈ range eM, y x * ∑ x_1 ∈ range bU, uU x x_1 * el WI (fn x_1 0) (ell k) = (∫ (x : Space), ell k x * f x - ell k x * u x) ^ 2
    rw [pull, integral_sub ((cl_ell k).rapid.mul_slow hf.slow).integrable ((cl_ell k).rapid.mul_slow tu.slow).integrable, hy,
      ← elI_eq, el_comm _ (ell k), el_left wtI _ _ c0 (cl_ell k)]
    --> ⊢ (y k - ∑ k_1 ∈ range bU, (∑ i ∈ range eM, y i * uU i k_1) * el WI (fn k_1 0) (ell k)) * y k - (y k - ∑ k_1 ∈ range bU, (∑ i ∈ range eM, y i * uU i k_1) * el WI (fn k_1 0) (ell k)) * ∑ k_1 ∈ range bU, (∑ i ∈ range eM, y i * uU i k_1) * el WI (fn k_1 0) (ell k) = (y k - ∑ i ∈ range bU, α i * el WI (fn i 0) (ell k)) ^ 2
    simp only [hα]; /-> ⊢ (y k - ∑ x ∈ range bU, α x * el WI (fn x 0) (ell k)) * y k - (y k - ∑ x ∈ range bU, α x * el WI (fn x 0) (ell k)) * ∑ x ∈ range bU, α x * el WI (fn x 0) (ell k) = (y k - ∑ x ∈ range bU, α x * el WI (fn x 0) (ell k)) ^ 2 -/ ring
  have e5 : quad eM uF y = el WI φ f := by
    rw [lin _ _ cl_ell hf, quad, sum_comm]; /-> ⊢ ∑ y_1 ∈ range eM, ∑ x ∈ range eM, y x * uF x y_1 * y y_1 = ∑ i ∈ range eM, β i * el WI (ell i) f -/ simp only [← sum_mul, hβ, elI_eq, hy]
  have pl (s : Finset ℕ) (c : ℕ → ℝ) (F : ℕ → ℕ → ℝ) := pull' (range eM) s y c F
  --> pl : ∀ (s : Finset ℕ) (c : ℕ → ℝ) (F : ℕ → ℕ → ℝ), ∑ i ∈ range eM, y i * ∑ k ∈ s, c k * F i k = ∑ k ∈ s, c k * ∑ i ∈ range eM, y i * F i k
  have e6 i : ∑ e ∈ range eM, y e * oneP1 e i = ∑ j ∈ range bU, oneHf i j * α j + 2 * ∑ j ∈ range eM, oneBl i j * β j := by
    simp only [oneP1, two_mul, mul_add, sum_add_distrib]; rw [pl _ (oneHf i), pl _ (oneBl i)]; /-> ⊢ ∑ k ∈ range bU, oneHf i k * ∑ i ∈ range eM, y i * uU i k + (∑ k ∈ range eM, oneBl i k * ∑ i ∈ range eM, y i * uF i k + ∑ k ∈ range eM, oneBl i k * ∑ i ∈ range eM, y i * uF i k) = ∑ j ∈ range bU, oneHf i j * α j + (∑ j ∈ range eM, oneBl i j * β j + ∑ j ∈ range eM, oneBl i j * β j) -/ simp only [hα, hβ]
  have e7 i : ∑ e ∈ range eM, y e * oneP2 e i = ∑ j ∈ range eM, oneCe i j * β j := by
    simp only [oneP2]; rw [pl]; /-> ⊢ ∑ k ∈ range eM, oneCe i k * ∑ i ∈ range eM, y i * uF i k = ∑ j ∈ range eM, oneCe i j * β j -/ simp only [hβ]
  unfold oneM
  --> ⊢ (quad eM (fun e g => ∑ i ∈ range bU, uU e i * oneP1 g i - ∑ i ∈ range eM, uF e i * oneP2 g i + 2 * uF e g - 5000 * ∑ k ∈ range eZ, oneD e k * oneD g k) …) ≤ form₁ (fun x => Vs x - Ut x) f f
  simp only [hy, quad_sub, quad_add, quad_mul, quad_prod]
  --> ⊢ (∑ i ∈ range bU, (∑ e ∈ range eM, y e * uU e i) * ∑ e ∈ range eM, y e * oneP1 e i - ∑ i ∈ range eM, (∑ e ∈ range eM, y e * uF e i) * ∑ e ∈ range eM, y e * oneP2 e i + 2 * quad eM uF fun e => y e) - 5000 * ∑ i ∈ range eZ, (∑ e ∈ range eM, y e * oneD e i) * ∑ e ∈ range eM, y e * oneD e i ≤ form₁ (fun x => Vs x - Ut x) f f
  simp only [hα, hβ, e6, e7, two_mul, mul_add, sum_add_distrib]
  --> ⊢ ∑ x ∈ range bU, α x * ∑ j ∈ range bU, oneHf x j * α j + (∑ x ∈ range bU, α x * ∑ j ∈ range eM, oneBl x j * β j + ∑ x ∈ range bU, α x * ∑ j ∈ range eM, oneBl x j * β j) - ∑ x ∈ range eM, β x * ∑ j ∈ range eM, oneCe x j * β j + ((quad eM uF fun e => y e) + quad eM uF fun e => y e) - … ≤ form₁ (fun x => Vs x - Ut x) f f
  rw [e1, e2, e3, e4, e5]
  --> ⊢ el WI t u + el WP u u - (el WW t t + el WL t u + el WL u t + el WQ u u) + (el WW t φ + el WL u φ - el WI u φ + (el WW t φ + el WL u φ - el WI u φ)) - el WW φ φ + (el WI φ f + el WI φ f) - 5000 * ∑ k ∈ range eZ, (∫ (x : Space), ell k x * r x) ^ 2 ≤ form₁ (fun x => Vs x - Ut x) f f
  have sV : Slow fun x => Vs x - Ut x := slow_Vs.sub slow_Ut
  have sp {V g} (hV : Slow V) (hg : Trial g) : form₁ V g g = form₁ (fun _ => 0) g g + el V g g := by
    rw [form₁_eq hV.weight hg hg, form₁_eq w0 hg hg]; /-> ⊢ ∑ k, (∫ (x : Space), pd (unit k) g x * pd (unit k) g x) / 2 + ∫ (x : Space), V x * (g x * g x) = (∑ k, (∫ (x : Space), pd (unit k) g x * pd (unit k) g x) / 2 + ∫ (x : Space), 0 * (g x * g x)) + el V g g -/ simp [el]
  --> sp : ∀ {V g : Space → ℝ}, Slow V → Trial g → form₁ V g g = form₁ (fun x => 0) g g + el V g g
  have ad {g} (hg : Trial g) : form₁ (fun _ => 0) f g = form₁ (fun _ => 0) r g + el WI t g := by
    rw [gt hg, ← form₁_add w0 tr tu hg]; /-> ⊢ form₁ (fun x => 0) f g = form₁ (fun x => 0) (fun x => r x + u x) g -/ simp [r]
  --> ad : ∀ {g : Space → ℝ}, Trial g → form₁ (fun x => 0) f g = form₁ (fun x => 0) r g + el WI t g
  have R := rough r tr
  --> R : el Del r r - 5000 * ∑ k ∈ range eZ, (∫ (x : Space), ell k x * r x) ^ 2 ≤ form₁ WP r r
  rw [sp slow_WP tr] at R
  --> R : el Del r r - 5000 * ∑ k ∈ range eZ, (∫ (x : Space), ell k x * r x) ^ 2 ≤ form₁ (fun x => 0) r r + el WP r r
  rw [sp sV hf, ad hf, form₁_comm, ad tr]
  --> ⊢ … ≤ form₁ (fun x => 0) r r + el WI t r + el WI t f + el (fun x => Vs x - Ut x) f f
  have A {W a b} (hW : Wt W) (ha : Cl a) (hb : Cl b) : HI (fun x => W x * (a x * b x)) (el W a b) := ⟨hW _ _ ha hb, rfl⟩
  have B {W a b : Space → ℝ} (hW : Slow W) (ha : Rapid a) (hb : Trial b) : HI (fun x => W x * (a x * b x)) (el W a b) := ⟨by fun_prop, rfl⟩
  have sI : Slow WI := by unfold WI; fun_prop
  have := ((((((((((((((((B sV hf.rapid hf).add 1 (B sI ct.rapid hf)).add 1 (B sI ct.rapid tr)).add 1 (B slow_Del tr.rapid tr)).add (-1)
    (B slow_WP tr.rapid tr)).add (-1) (A wtI ct cu)).add (-1) (A wtP cu cu)).add 1 (A wtW ct ct)).add 1 (A wtL ct cu)).add 1
    (A wtL cu ct)).add 1 (A wtQ cu cu)).add (-2) (A wtW ct cφ)).add (-2) (A wtL cu cφ)).add 2 (A wtI cu cφ)).add 1 (A wtW cφ cφ)).add (-2)
    (B sI cφ.rapid hf)).nonneg fun x => by
      --> x : Space  ⊢ (long)
      have p1 : 0 ≤ Ut x := sum_nonneg fun _ _ => mul_nonneg (abs_nonneg _) (Real.exp_pos _).le
      have p2 : 0 < om x := mul_pos (Real.exp_pos _) (Real.exp_pos _)
      have p3 : Del x = (om x)⁻¹ := by simp [Del, om, ga, ← Real.exp_neg, mul_comm]
      simp only [WI, WW, WP, WL, WQ, r, p3]
      generalize u x = a; generalize t x = b; generalize φ x = c
      --> a b c : ℝ  ⊢ (long)
      refine le_of_le_of_eq (b := Ut x * (f x - 2 * a) ^ 2 + (om x * (b + Vs x * a - c) + (f x - a)) ^ 2 / om x) (by positivity) ?_
      field_simp; ring
  --> this : 0 ≤ el (fun x => Vs x - Ut x) f f + 1 * el WI t f + 1 * el WI t r + 1 * el Del r r + -1 * el WP r r + -1 * el WI t u + -1 * el WP u u + 1 * el WW t t + 1 * el WL t u + 1 * el WL u t + 1 * el WQ u u + -2 * el WW t φ + -2 * el WL u φ + 2 * el WI u φ + 1 * el WW φ φ + -2 * el WI φ f
  linarith

end Sol
end
end

-- Module Fourier
section
noncomputable section
namespace Sol
set_option maxHeartbeats 400000
open Finset QM HermiteGaussian FourierTransform

def ft (f : Space → ℝ) : Space → ℂ := 𝓕 fun x => (f x : ℂ)
def Nice (f : Space → ℝ) : Prop := Continuous f ∧ Integrable f ∧ Integrable (ft f)

theorem Nice.bdd {f} (h : Nice f) : ∀ k, ‖ft f k‖ ≤ ∫ x, ‖(f x : ℂ)‖ := fun k =>
  VectorFourier.norm_fourierIntegral_le_integral_norm ..
theorem Nice.int {f g} (hf : Nice f) (hg : Nice g) : Integrable fun k => (starRingEnd ℂ) (ft f k) * ft g k :=
  hg.2.2.bdd_mul (Complex.continuous_conj.comp_aestronglyMeasurable hf.2.2.1) (.of_forall fun k => by
    --> ⊢ ‖(starRingEnd ℂ) (ft f k)‖ ≤ ?m.30
    rw [Complex.norm_conj]; /-> ⊢ ‖ft f k‖ ≤ ?m.30 -/ exact hf.bdd k)

theorem parseval {f g} (hf : Nice f) (hg : Nice g) :
    Integrable (fun k => (ft f k).re * (ft g k).re + (ft f k).im * (ft g k).im) ∧
    ∫ k, ((ft f k).re * (ft g k).re + (ft f k).im * (ft g k).im) = ∫ x, f x * g x := by
  have e k : (ft f k).re * (ft g k).re + (ft f k).im * (ft g k).im = RCLike.re ((starRingEnd ℂ) (ft f k) * ft g k) := by simp
  simp only [e]
  --> ⊢ Integrable (fun k => RCLike.re ((starRingEnd ℂ) (ft f k) * ft g k)) volume ∧ ∫ (k : Space), RCLike.re ((starRingEnd ℂ) (ft f k) * ft g k) = ∫ (x : Space), f x * g x
  refine ⟨(hf.int hg).re, ?_⟩
  --> ⊢ ∫ (k : Space), RCLike.re ((starRingEnd ℂ) (ft f k) * ft g k) = ∫ (x : Space), f x * g x
  rw [integral_re (hf.int hg)]
  --> ⊢ RCLike.re (∫ (x : Space), (starRingEnd ℂ) (ft f x) * ft g x) = ∫ (x : Space), f x * g x
  have h := VectorFourier.integral_sesq_fourierIntegral_eq_neg_flip (innerSL ℂ (E := ℂ)) (L := innerₗ Space) (μ := volume) (ν := volume)
    Real.continuous_fourierChar continuous_inner (hf.2.1.ofReal (𝕜 := ℂ)) hg.2.2
  --> h : ∫ (ξ : Space), ((innerSL ℂ) (VectorFourier.fourierIntegral 𝐞 volume (innerₗ Space) (fun x => ↑(f x)) ξ)) (ft g ξ) = ∫ (x : Space), ((innerSL ℂ) ↑(f x)) (VectorFourier.fourierIntegral 𝐞 volume (-(innerₗ Space).flip) (ft g) x)
  have inv : 𝓕⁻ (ft g) = fun x => (g x : ℂ) :=
    Continuous.fourierInv_fourier_eq (Complex.continuous_ofReal.comp hg.1) hg.2.1.ofReal hg.2.2
  rw [flip_innerₗ] at h
  --> h : … = ∫ (x : Space), ((innerSL ℂ) ↑(f x)) (VectorFourier.fourierIntegral 𝐞 volume (-innerₗ Space) (ft g) x)
  change ∫ k, inner ℂ (ft f k) (ft g k) = ∫ x, inner ℂ (f x : ℂ) (𝓕⁻ (ft g) x) at h
  simp only [inv, RCLike.inner_apply', Complex.conj_ofReal, ← Complex.ofReal_mul] at h
  --> h : ∫ (k : Space), (starRingEnd ℂ) (ft f k) * ft g k = ∫ (x : Space), ↑(f x * g x)
  rw [h, integral_complex_ofReal]; /-> ⊢ RCLike.re ↑(∫ (x : Space), f x * g x) = ∫ (x : Space), f x * g x -/ rfl

theorem nice_test {f : Space → ℝ} (h : Test f) : Nice f :=
  ⟨h.continuous, h.integrable, (𝓕 ((h.compact.comp_left Complex.ofReal_zero).toSchwartzMap
    (Complex.ofRealCLM.contDiff.comp h.smooth))).integrable⟩

theorem ft_pd {f : Space → ℝ} (h : Test f) (j : Fin 3) (k : Space) :
    ft (pd (unit j) f) k = 2 * Real.pi * Complex.I * k j * ft f k := by
  let F : SchwartzMap Space ℂ := (h.compact.comp_left Complex.ofReal_zero).toSchwartzMap (Complex.ofRealCLM.contDiff.comp h.smooth)
  have e : (fun x => (pd (unit j) f x : ℂ)) = (LineDeriv.lineDerivOp (unit j) F : SchwartzMap Space ℂ) := by
    funext x
    --> x : Space  ⊢ ↑(pd (unit j) f x) = (LineDeriv.lineDerivOp (unit j) F) x
    rw [SchwartzMap.lineDerivOp_apply_eq_fderiv]
    --> ⊢ ↑(pd (unit j) f x) = (fderiv ℝ (⇑F) x) (unit j)
    exact congrArg (· (unit j)) (Complex.ofRealCLM.hasFDerivAt.comp x (h.differentiable x).hasFDerivAt).fderiv.symm
  have g := congrArg (· k) (SchwartzMap.fourier_lineDerivOp_eq F (unit j))
  --> g : (𝓕 (LineDeriv.lineDerivOp (unit j) F)) k = ((2 * ↑Real.pi * Complex.I) • (SchwartzMap.smulLeftCLM ℂ fun x => inner ℝ x (unit j)) (𝓕 F)) k
  have t : (fun x : Space => inner ℝ x (unit j)).HasTemperateGrowth := by fun_prop
  simp only [SchwartzMap.smul_apply, SchwartzMap.smulLeftCLM_apply_apply t] at g
  --> g : (𝓕 (LineDeriv.lineDerivOp (unit j) F)) k = (2 * ↑Real.pi * Complex.I) • inner ℝ k (unit j) • (𝓕 F) k
  rw [ft, e]
  --> ⊢ 𝓕 (⇑(LineDeriv.lineDerivOp (unit j) F)) k = 2 * ↑Real.pi * Complex.I * ↑(k.ofLp j) * ft f k
  refine g.trans ?_
  --> ⊢ (2 * ↑Real.pi * Complex.I) • inner ℝ k (unit j) • (𝓕 F) k = 2 * ↑Real.pi * Complex.I * ↑(k.ofLp j) * ft f k
  simp only [unit, EuclideanSpace.inner_single_right, smul_eq_mul, Complex.real_smul, one_mul, conj_trivial, mul_assoc]
  --> ⊢ 2 * (↑Real.pi * (Complex.I * (↑(k.ofLp j) * (𝓕 F) k))) = 2 * (↑Real.pi * (Complex.I * (↑(k.ofLp j) * ft f k)))
  rfl

def ft1 (t : ℕ) (p P k : ℝ) : ℂ := (-2 * Real.pi * Complex.I) ^ t * Complex.exp (((-2 * Real.pi * P * k : ℝ) : ℂ) * Complex.I) *
  ((√(Real.pi / p) * (k ^ t * Real.exp (-(Real.pi ^ 2 / p) * k ^ 2)) : ℝ) : ℂ)

theorem ft_D {p : ℝ} (hp : 0 < p) (t : ℕ) (P : ℝ) : 𝓕 (fun x : ℝ => (D t p (P - x) : ℂ)) = ft1 t p P := by
  induction t with
  | zero =>
    --> ⊢ (𝓕 fun x => ↑(D 0 p (P - x))) = ft1 0 p P
    funext k
    --> k : ℝ  ⊢ 𝓕 (fun x => ↑(D 0 p (P - x))) k = ft1 0 p P k
    rw [Real.fourier_real_eq_integral_exp_smul]
    --> ⊢ ∫ (v : ℝ), Complex.exp (↑(-2 * Real.pi * v * k) * Complex.I) • ↑(D 0 p (P - v)) = ft1 0 p P k
    have hc : (p : ℂ) ≠ 0 := by exact_mod_cast hp.ne'
    refine Eq.trans ?_ ((integral_cexp_quadratic (b := -p) (by simpa) (2 * p * P - 2 * Real.pi * k * Complex.I) (-p * P ^ 2)).trans ?_)
    --> ⊢ … = ∫ (x : ℝ), Complex.exp (-↑p * ↑x ^ 2 + (2 * ↑p * ↑P - 2 * ↑Real.pi * ↑k * Complex.I) * ↑x + -↑p * ↑P ^ 2)
    · congr 1; funext x
      --> x : ℝ  ⊢ Complex.exp (↑(-2 * Real.pi * x * k) * Complex.I) • ↑(D 0 p (P - x)) = …
      rw [D_zero, smul_eq_mul]; push_cast; rw [← Complex.exp_add]; congr 1; /-> ⊢ -2 * ↑Real.pi * ↑x * ↑k * Complex.I + -↑p * (↑P - ↑x) ^ 2 = … + -↑p * ↑P ^ 2 -/ ring
    --> ⊢ (↑Real.pi / - -↑p) ^ (1 / 2) * Complex.exp (-↑p * ↑P ^ 2 - (2 * ↑p * ↑P - 2 * ↑Real.pi * ↑k * Complex.I) ^ 2 / (4 * -↑p)) = ft1 0 p P k
    · rw [ft1, Real.sqrt_eq_rpow, Complex.ofReal_mul (_ ^ _), Complex.ofReal_cpow (by positivity)]
      --> ⊢ … = (-2 * ↑Real.pi * Complex.I) ^ 0 * Complex.exp (↑(-2 * Real.pi * P * k) * Complex.I) * (↑(Real.pi / p) ^ ↑(1 / 2) * ↑(k ^ 0 * Real.exp (-(Real.pi ^ 2 / p) * k ^ 2)))
      push_cast
      --> ⊢ … = (-2 * ↑Real.pi * Complex.I) ^ 0 * Complex.exp (-2 * ↑Real.pi * ↑P * ↑k * Complex.I) * ((↑Real.pi / ↑p) ^ (1 / 2) * (↑k ^ 0 * Complex.exp (-(↑Real.pi ^ 2 / ↑p) * ↑k ^ 2)))
      simp only [neg_neg, pow_zero, one_mul]
      --> ⊢ (↑Real.pi / ↑p) ^ (1 / 2) * … = … * ((↑Real.pi / ↑p) ^ (1 / 2) * …)
      rw [mul_left_comm, ← Complex.exp_add]; congr 2
      --> ⊢ -↑p * ↑P ^ 2 - … = -2 * ↑Real.pi * ↑P * ↑k * Complex.I + -(↑Real.pi ^ 2 / ↑p) * ↑k ^ 2
      field_simp; ring_nf; simp only [Complex.I_sq]; /-> ⊢ -(↑p * ↑P * ↑Real.pi * ↑k * Complex.I * 8) + ↑Real.pi ^ 2 * ↑k ^ 2 * -1 * 4 = -(↑p * ↑P * ↑Real.pi * ↑k * Complex.I * 8) - ↑Real.pi ^ 2 * ↑k ^ 2 * 4 -/ ring
  | succ t ih =>
    --> ih : (𝓕 fun x => ↑(D t p (P - x))) = ft1 t p P
    --> ⊢ (𝓕 fun x => ↑(D (t + 1) p (P - x))) = ft1 (t + 1) p P
    have I t : Integrable fun x : ℝ => (D t p (P - x) : ℂ) := ((trial_D hp t).integrable.comp_sub_left P).ofReal
    have d (x : ℝ) : HasDerivAt (fun x : ℝ => (D t p (P - x) : ℂ)) (-(D (t + 1) p (P - x) : ℂ)) x := by
      simpa using ((hasDerivAt_D t p (P - x)).comp_const_sub P x).ofReal_comp
    have e := funext fun x => (d x).deriv
    --> e : (deriv fun x => ↑(D t p (P - x))) = fun x => -↑(D (t + 1) p (P - x))
    have h := Real.fourier_deriv (I t) (fun x => (d x).differentiableAt) (by rw [e]; /-> ⊢ Integrable (fun x => -↑(D (t + 1) p (P - x))) volume -/ exact (I _).neg)
    --> h : 𝓕 (deriv fun x => ↑(D t p (P - x))) = fun x => (2 * ↑Real.pi * Complex.I * ↑x) • 𝓕 (fun x => ↑(D t p (P - x))) x
    rw [e, ih] at h
    --> h : (𝓕 fun x => -↑(D (t + 1) p (P - x))) = fun x => (2 * ↑Real.pi * Complex.I * ↑x) • ft1 t p P x
    funext k
    --> k : ℝ  ⊢ 𝓕 (fun x => ↑(D (t + 1) p (P - x))) k = ft1 (t + 1) p P k
    have h := congrFun h k
    --> h : 𝓕 (fun x => -↑(D (t + 1) p (P - x))) k = (2 * ↑Real.pi * Complex.I * ↑k) • ft1 t p P k
    rw [Real.fourier_real_eq_integral_exp_smul] at h ⊢
    --> h : ∫ (v : ℝ), Complex.exp (↑(-2 * Real.pi * v * k) * Complex.I) • -↑(D (t + 1) p (P - v)) = …
    --> ⊢ ∫ (v : ℝ), Complex.exp (↑(-2 * Real.pi * v * k) * Complex.I) • ↑(D (t + 1) p (P - v)) = ft1 (t + 1) p P k
    simp only [smul_neg, integral_neg] at h
    --> h : -∫ (a : ℝ), Complex.exp (↑(-2 * Real.pi * a * k) * Complex.I) • ↑(D (t + 1) p (P - a)) = …
    rw [neg_eq_iff_eq_neg.1 h]; simp only [ft1, smul_eq_mul]; push_cast; /-> ⊢ -(2 * ↑Real.pi * Complex.I * ↑k * ((-2 * ↑Real.pi * Complex.I) ^ t * Complex.exp (-2 * ↑Real.pi * ↑P * ↑k * Complex.I) * (↑√(Real.pi / p) * (↑k ^ t * Complex.exp (-(↑Real.pi ^ 2 / ↑p) * ↑k ^ 2))))) = (-2 * ↑Real.pi * Complex.I) ^ (t + 1) * Complex.exp (-2 * ↑Real.pi * ↑P * ↑k * Complex.I) * (↑√(Real.pi / p) * (↑k ^ (t + 1) * Complex.exp (-(↑Real.pi ^ 2 / ↑p) * ↑k ^ 2))) -/ ring

theorem ft_herm {p : ℝ} (hp : 0 < p) (P l) (k : Space) : ft (herm p P l) k = ∏ j : Fin 3, ft1 (l j) p (P j) (k j) := by
  simp only [← ft_D hp, Real.fourier_real_eq_integral_exp_smul]
  --> ⊢ ft (herm p P l) k = ∏ x, ∫ (v : ℝ), Complex.exp (↑(-2 * Real.pi * v * k.ofLp x) * Complex.I) • ↑(D (l ↑x) p (P ↑x - v))
  rw [← integral_fintype_prod_volume_eq_prod, ft, Real.fourier_eq',
    ← (PiLp.volume_preserving_toLp (Fin 3)).integral_comp (MeasurableEquiv.toLp 2 _).measurableEmbedding]
  --> ⊢ ∫ (x : Fin 3 → ℝ), Complex.exp (↑(-2 * Real.pi * inner ℝ (WithLp.toLp 2 x) k) * Complex.I) • ↑(herm p P l (WithLp.toLp 2 x)) ∂volume = ∫ (x : Fin 3 → ℝ), ∏ i, Complex.exp (↑(-2 * Real.pi * x i * k.ofLp i) * Complex.I) • ↑(D (l ↑i) p (P ↑i - x i))
  congr 1; funext x
  --> x : Fin 3 → ℝ
  --> ⊢ Complex.exp (↑(-2 * Real.pi * inner ℝ (WithLp.toLp 2 x) k) * Complex.I) • ↑(herm p P l (WithLp.toLp 2 x)) = ∏ i, Complex.exp (↑(-2 * Real.pi * x i * k.ofLp i) * Complex.I) • ↑(D (l ↑i) p (P ↑i - x i))
  simp only [smul_eq_mul, prod_mul_distrib, ← Complex.exp_sum]
  --> ⊢ … * ↑(herm p P l (WithLp.toLp 2 x)) = Complex.exp (∑ x_1, ↑(-2 * Real.pi * x x_1 * k.ofLp x_1) * Complex.I) * ∏ x_1, ↑(D (l ↑x_1) p (P ↑x_1 - x x_1))
  congr 1
  --> ⊢ Complex.exp (↑(-2 * Real.pi * inner ℝ (WithLp.toLp 2 x) k) * Complex.I) = Complex.exp (∑ x_1, ↑(-2 * Real.pi * x x_1 * k.ofLp x_1) * Complex.I)
  · congr 1; simp [PiLp.inner_apply, Fin.sum_univ_three]; /-> ⊢ -(2 * ↑Real.pi * (↑(k.ofLp 0) * ↑(x 0) + ↑(k.ofLp 1) * ↑(x 1) + ↑(k.ofLp 2) * ↑(x 2)) * Complex.I) = -(2 * ↑Real.pi * ↑(x 2) * ↑(k.ofLp 2) * Complex.I) + (-(2 * ↑Real.pi * ↑(x 1) * ↑(k.ofLp 1) * Complex.I) + -(2 * ↑Real.pi * ↑(x 0) * ↑(k.ofLp 0) * Complex.I)) -/ ring
  --> ⊢ ↑(herm p P l (WithLp.toLp 2 x)) = ∏ x_1, ↑(D (l ↑x_1) p (P ↑x_1 - x x_1))
  · simp [herm_eq, Fin.prod_univ_three]

theorem nice_herm {p : ℝ} (hp : 0 < p) (P l) : Nice (herm p P l) := by
  refine ⟨(contDiff_hermiteGauss (n := 0)).continuous.comp (by fun_prop), (rapid_herm hp P l).integrable, ?_⟩
  --> ⊢ Integrable (ft (herm p P l)) volume
  rw [funext (ft_herm hp P l)]
  --> ⊢ Integrable (fun x => ∏ j, ft1 (l ↑j) p (P ↑j) (x.ofLp j)) volume
  refine (PiLp.volume_preserving_ofLp (Fin 3)).integrable_comp_of_integrable
    (Integrable.fintype_prod (f := fun j : Fin 3 => ft1 (l j) p (P j)) fun j => ?_)
  --> j : Fin 3  ⊢ Integrable (ft1 (l ↑j) p (P ↑j)) volume
  have g : Trial fun x : ℝ => Real.exp (-(Real.pi ^ 2 / p) * x ^ 2) := by
    simpa only [D_zero] using trial_D (p := Real.pi ^ 2 / p) (by positivity) 0
  refine Integrable.bdd_mul (c := ‖(-2 * Real.pi * Complex.I) ^ l j‖)
    (Integrable.ofReal ((Trial.tempered_mul g (by fun_prop)).integrable.const_mul _))
    (Continuous.aestronglyMeasurable (by fun_prop)) (.of_forall fun k => ?_)
  --> k : ℝ
  --> ⊢ ‖(-2 * ↑Real.pi * Complex.I) ^ l ↑j * Complex.exp (↑(-2 * Real.pi * P ↑j * k) * Complex.I)‖ ≤ ‖(-2 * ↑Real.pi * Complex.I) ^ l ↑j‖
  rw [norm_mul, Complex.norm_exp_ofReal_mul_I, mul_one]

def heat1 (b p q : ℝ) (t s : ℕ) (X : ℝ) : ℝ :=
  √(1 / (1 + 4 * b * q)) * √(Real.pi / (p + q / (1 + 4 * b * q))) * (-1) ^ s *
    D (t + s) (p * (q / (1 + 4 * b * q)) / (p + q / (1 + 4 * b * q))) X

/-- A sum of heat kernels that lies above the free resolvent bounds Gram matrices. -/
theorem baz_heat {α : Type} {n c b} (hb : ∀ τ, 0 ≤ b τ) {κ m : ℝ}
    (hg : ∀ K, 0 ≤ K → 0 < gsum n c b K ∧ 1 ≤ gsum n c b K * (κ * K ^ 2 + m))
    {p : α → ℝ} (hp : ∀ a, 0 < p a) (P : α → ℕ → ℝ) (l : α → ℕ → ℕ) {f : Space → ℝ} (hf : Test f) :
    Baz (fun a => ∫ x, herm (p a) (P a) (l a) x * f x)
      (fun a a' => ∑ τ ∈ range n, c τ * ∏ j : Fin 3, heat1 (b τ) (p a) (p a') (l a j) (l a' j) (P a j - P a' j))
      (κ * (∫ x, gradSq f x) + m * ∫ x, f x ^ 2) := by
  let g (k : Space) := gsum n c b (2 * Real.pi * ‖k‖)
  have hg (k : Space) := hg (2 * Real.pi * ‖k‖) (by positivity)
  --> hg : ∀ (k : Space), 0 < gsum n c b (2 * Real.pi * ‖k‖) ∧ 1 ≤ gsum n c b (2 * Real.pi * ‖k‖) * (κ * (2 * Real.pi * ‖k‖) ^ 2 + m)
  let dot (u v : Space → ℝ) k := (ft u k).re * (ft v k).re + (ft u k).im * (ft v k).im
  let H a := herm (p a) (P a) (l a)
  have nH a := nice_herm (hp a) (P a) (l a)
  --> nH : ∀ (a : α), Nice (herm (p a) (P a) (l a))
  have q0 a τ : 0 < p a / (1 + 4 * b τ * p a) := by have := hp a; have := hb τ; /-> this✝ : 0 < p a;  this : 0 ≤ b τ -/ positivity
  let H' a τ := herm (p a / (1 + 4 * b τ * p a)) (P a) (l a)
  have sm a τ k : (Real.exp (-b τ * (2 * Real.pi * ‖k‖) ^ 2) : ℝ) * ft (H a) k = (√(1 / (1 + 4 * b τ * p a)) ^ 3 : ℝ) * ft (H' a τ) k := by
    have := hp a; have := hb τ
    --> this✝ : 0 < p a;  this : 0 ≤ b τ
    rw [show -b τ * (2 * Real.pi * ‖k‖) ^ 2 = -(4 * Real.pi ^ 2 * b τ) * ‖k‖ ^ 2 by ring, exp_norm_sq, ← Fin.prod_const 3]
    --> ⊢ ↑(∏ k_1, Real.exp (-(4 * Real.pi ^ 2 * b τ) * k.ofLp k_1 ^ 2)) * ft (H a) k = ↑(∏ _i, √(1 / (1 + 4 * b τ * p a))) * ft (H' a τ) k
    simp only [H, H', ft_herm (hp a), ft_herm (q0 a τ), Complex.ofReal_prod, ← prod_mul_distrib]
    --> ⊢ ∏ x, ↑(Real.exp (-(4 * Real.pi ^ 2 * b τ) * k.ofLp x ^ 2)) * ft1 (l a ↑x) (p a) (P a ↑x) (k.ofLp x) = ∏ x, ↑√(1 / (1 + 4 * b τ * p a)) * ft1 (l a ↑x) (p a / (1 + 4 * b τ * p a)) (P a ↑x) (k.ofLp x)
    refine prod_congr rfl fun j _ => ?_
    --> j : Fin 3;  x✝ : j ∈ univ
    --> ⊢ ↑(Real.exp (-(4 * Real.pi ^ 2 * b τ) * k.ofLp j ^ 2)) * ft1 (l a ↑j) (p a) (P a ↑j) (k.ofLp j) = ↑√(1 / (1 + 4 * b τ * p a)) * ft1 (l a ↑j) (p a / (1 + 4 * b τ * p a)) (P a ↑j) (k.ofLp j)
    rw [ft1, ft1, mul_left_comm, mul_left_comm (Complex.ofReal √_), ← Complex.ofReal_mul, ← Complex.ofReal_mul]
    congr 2
    --> ⊢ Real.exp … * (√(Real.pi / p a) * (k.ofLp j ^ l a ↑j * Real.exp (-(Real.pi ^ 2 / p a) * k.ofLp j ^ 2))) = √(1 / (1 + 4 * b τ * p a)) * (√(Real.pi / (p a / (1 + 4 * b τ * p a))) * (k.ofLp j ^ l a ↑j * Real.exp (-(Real.pi ^ 2 / (p a / (1 + 4 * b τ * p a))) * k.ofLp j ^ 2)))
    rw [← mul_assoc (√(1 / _)), ← Real.sqrt_mul (by positivity), mul_left_comm, mul_left_comm (Real.exp _), ← Real.exp_add]
    --> ⊢ √(Real.pi / p a) * (k.ofLp j ^ l a ↑j * Real.exp (-(4 * Real.pi ^ 2 * b τ) * k.ofLp j ^ 2 + -(Real.pi ^ 2 / p a) * k.ofLp j ^ 2)) = √(1 / (1 + 4 * b τ * p a) * …) * …
    congr 2
    --> ⊢ Real.pi / p a = 1 / (1 + 4 * b τ * p a) * (Real.pi / (p a / (1 + 4 * b τ * p a)))
    · field_simp
    --> ⊢ Real.exp (-(4 * Real.pi ^ 2 * b τ) * k.ofLp j ^ 2 + -(Real.pi ^ 2 / p a) * k.ofLp j ^ 2) = Real.exp (-(Real.pi ^ 2 / (p a / (1 + 4 * b τ * p a))) * k.ofLp j ^ 2)
    · congr 1; field_simp; /-> ⊢ k.ofLp j ^ 2 * (-(4 * b τ * p a) + -1) = -(k.ofLp j ^ 2 * (1 + 4 * b τ * p a)) -/ ring
  have pd' j := parseval (nice_test (hf.pd (unit j))) (nice_test (hf.pd (unit j)))
  --> pd' : ∀ (j : Fin 3), Integrable (fun k => (ft (pd (unit j) f) k).re * (ft (pd (unit j) f) k).re + (ft (pd (unit j) f) k).im * (ft (pd (unit j) f) k).im) volume ∧ ∫ (k : Space), (ft (pd (unit j) f) k).re * (ft (pd (unit j) f) k).re + (ft (pd (unit j) f) k).im * (ft (pd (unit j) f) k).im = ∫ (x : Space), pd (unit j) f x * pd (unit j) f x
  have p0 := parseval (nice_test hf) (nice_test hf)
  --> p0 : Integrable (fun k => (ft f k).re * (ft f k).re + (ft f k).im * (ft f k).im) volume ∧ ∫ (k : Space), (ft f k).re * (ft f k).re + (ft f k).im * (ft f k).im = ∫ (x : Space), f x * f x
  have pH a a' τ := parseval (nH a) (nice_herm (q0 a' τ) (P a') (l a'))
  have i1 := integrable_finsetSum univ fun j _ => (pd' j).1
  --> i1 : Integrable (fun a => ∑ i, ((ft (pd (unit i) f) a).re * (ft (pd (unit i) f) a).re + (ft (pd (unit i) f) a).im * (ft (pd (unit i) f) a).im)) volume
  refine (baz_integral (v := fun k a => dot (H a) f k)
    (R := fun k a a' => ∑ τ ∈ range n, c τ * √(1 / (1 + 4 * b τ * p a')) ^ 3 * dot (H a) (H' a' τ) k)
    (E := fun k => κ * ∑ j, dot (pd (unit j) f) (pd (unit j) f) k + m * dot f f k) (fun k => ?_)
    (fun a => (parseval (nH a) (nice_test hf)).1) (fun a a' => integrable_finsetSum _ fun τ _ => (pH a a' τ).1.const_mul _)
    ((i1.const_mul _).add (p0.1.const_mul _))).congr (fun a => (parseval (nH a) (nice_test hf)).2) (fun a a' => ?_) ?_
  --> k : Space
  --> ⊢ Baz (fun a => dot (H a) f k) (fun a a' => ∑ τ ∈ range n, c τ * √(1 / (1 + 4 * b τ * p a')) ^ 3 * dot (H a) (H' a' τ) k) (κ * ∑ j, dot (pd (unit j) f) (pd (unit j) f) k + m * dot f f k)
  · have B : Baz (fun a => dot (H a) f k) (fun a a' => ∑ τ ∈ range n, c τ * √(1 / (1 + 4 * b τ * p a')) ^ 3 * dot (H a) (H' a' τ) k) _ :=
      ((baz_point (fun a => (ft (H a) k).re) (ft f k).re (hg k).1).add
      (baz_point (fun a => (ft (H a) k).im) (ft f k).im (hg k).1)).congr (fun _ => rfl) (fun a a' => by
        --> a a' : α
        --> ⊢ gsum n c b (2 * Real.pi * ‖k‖) * ((ft (H a) k).re * (ft (H a') k).re) + gsum n c b (2 * Real.pi * ‖k‖) * ((ft (H a) k).im * (ft (H a') k).im) = …
        rw [← mul_add, gsum, sum_mul]
        --> ⊢ ∑ i ∈ range n, c i * Real.exp (-b i * (2 * Real.pi * ‖k‖) ^ 2) * ((ft (H a) k).re * (ft (H a') k).re + (ft (H a) k).im * (ft (H a') k).im) = …
        refine sum_congr rfl fun τ _ => ?_
        --> τ : ℕ;  x✝ : τ ∈ range n  ⊢ c τ * Real.exp (-b τ * (2 * Real.pi * ‖k‖) ^ 2) * … = …
        have h1 := congrArg Complex.re (sm a' τ k); have h2 := congrArg Complex.im (sm a' τ k)
        --> h1 : (↑(Real.exp (-b τ * (2 * Real.pi * ‖k‖) ^ 2)) * ft (H a') k).re = (↑(√(1 / (1 + 4 * b τ * p a')) ^ 3) * ft (H' a' τ) k).re
        --> h2 : (↑(Real.exp (-b τ * (2 * Real.pi * ‖k‖) ^ 2)) * ft (H a') k).im = (↑(√(1 / (1 + 4 * b τ * p a')) ^ 3) * ft (H' a' τ) k).im
        simp only [Complex.re_ofReal_mul, Complex.im_ofReal_mul] at h1 h2
        --> h1 : Real.exp (-b τ * (2 * Real.pi * ‖k‖) ^ 2) * (ft (H a') k).re = √(1 / (1 + 4 * b τ * p a')) ^ 3 * (ft (H' a' τ) k).re
        --> h2 : Real.exp (-b τ * (2 * Real.pi * ‖k‖) ^ 2) * (ft (H a') k).im = √(1 / (1 + 4 * b τ * p a')) ^ 3 * (ft (H' a' τ) k).im
        simp only [dot]
        --> ⊢ … = … * ((ft (H a) k).re * (ft (H' a' τ) k).re + (ft (H a) k).im * (ft (H' a' τ) k).im)
        linear_combination c τ * (ft (H a) k).re * h1 + c τ * (ft (H a) k).im * h2) rfl
    --> B : Baz (fun a => dot (H a) f k) (fun a a' => ∑ τ ∈ range n, c τ * √(1 / (1 + 4 * b τ * p a')) ^ 3 * dot (H a) (H' a' τ) k) ((gsum n c b (2 * Real.pi * ‖k‖))⁻¹ * (ft f k).re ^ 2 + (gsum n c b (2 * Real.pi * ‖k‖))⁻¹ * (ft f k).im ^ 2)
    refine fun ι s d e t => (B ι s d e t).trans (add_le_add (mul_le_mul_of_nonneg_left ?_ (sq_nonneg t)) le_rfl)
    --> ι : Type;  s : Finset ι;  d : ι → ℝ;  e : ι → α;  t : ℝ
    --> ⊢ (gsum n c b (2 * Real.pi * ‖k‖))⁻¹ * (ft f k).re ^ 2 + (gsum n c b (2 * Real.pi * ‖k‖))⁻¹ * (ft f k).im ^ 2 ≤ … + m * dot f f k
    rw [← mul_add]
    --> ⊢ (gsum n c b (2 * Real.pi * ‖k‖))⁻¹ * ((ft f k).re ^ 2 + (ft f k).im ^ 2) ≤ …
    refine (mul_le_mul_of_nonneg_right ((inv_le_iff_one_le_mul₀' (hg k).1).2 (hg k).2) (by positivity)).trans (le_of_eq ?_)
    --> ⊢ (κ * (2 * Real.pi * ‖k‖) ^ 2 + m) * ((ft f k).re ^ 2 + (ft f k).im ^ 2) = …
    simp [dot, ft_pd hf, Fin.sum_univ_three, mul_pow, EuclideanSpace.norm_sq_eq]; ring
  --> a a' : α
  --> ⊢ ∫ (x : Space), ∑ τ ∈ range n, c τ * √(1 / (1 + 4 * b τ * p a')) ^ 3 * dot (H a) (H' a' τ) x = …
  · rw [integral_finsetSum _ fun τ _ => (pH a a' τ).1.const_mul _]
    --> ⊢ ∑ i ∈ range n, ∫ (a_1 : Space), c i * √(1 / (1 + 4 * b i * p a')) ^ 3 * ((ft (herm (p a) (P a) (l a)) a_1).re * (ft (herm (p a' / (1 + 4 * b i * p a')) (P a') (l a')) a_1).re + (ft (herm (p a) (P a) (l a)) a_1).im * (ft (herm (p a' / (1 + 4 * b i * p a')) (P a') (l a')) a_1).im) = …
    refine sum_congr rfl fun τ _ => ?_
    --> τ : ℕ;  x✝ : τ ∈ range n
    --> ⊢ ∫ (a_1 : Space), c τ * √(1 / (1 + 4 * b τ * p a')) ^ 3 * (… * (ft (herm (p a' / (1 + 4 * b τ * p a')) (P a') (l a')) a_1).re + … * (ft (herm (p a' / (1 + 4 * b τ * p a')) (P a') (l a')) a_1).im) = …
    rw [integral_const_mul, (pH a a' τ).2]
    --> ⊢ … * ∫ (x : Space), herm (p a) (P a) (l a) x * herm (p a' / (1 + 4 * b τ * p a')) (P a') (l a') x = …
    simp only [herm]
    --> ⊢ … * ∫ (x : Space), hermiteGauss (p a) (fun k => l a ↑k) (pt (P a) - x) * hermiteGauss (p a' / (1 + 4 * b τ * p a')) (fun k => l a' ↑k) (pt (P a') - x) = …
    rw [hermiteGauss_overlap (hp a) (q0 a' τ).le, hermiteGauss_eq_prod]
    --> ⊢ … * ((-1) ^ (l a' ↑0 + l a' ↑1 + l a' ↑2) * √(Real.pi / (p a + p a' / (1 + 4 * b τ * p a'))) ^ 3 * ∏ k, D (((fun k => l a ↑k) + fun k => l a' ↑k) k) (p a * (p a' / (1 + 4 * b τ * p a')) / (p a + p a' / (1 + 4 * b τ * p a'))) ((pt (P a) - pt (P a')).ofLp k)) = …
    simp only [Fin.prod_univ_three, heat1, Pi.add_apply, PiLp.sub_apply, pt_apply]; ring
  --> ⊢ ∫ (x : Space), κ * ∑ j, dot (pd (unit j) f) (pd (unit j) f) x + m * dot f f x = (κ * ∫ (x : Space), gradSq f x) + m * ∫ (x : Space), f x ^ 2
  · rw [integral_add (i1.const_mul _) (p0.1.const_mul _), integral_const_mul, integral_const_mul,
      integral_finsetSum _ fun j _ => (pd' j).1, p0.2]
    --> ⊢ (κ * ∑ i, ∫ (a : Space), (ft (pd (unit i) f) a).re * (ft (pd (unit i) f) a).re + (ft (pd (unit i) f) a).im * (ft (pd (unit i) f) a).im) + m * ∫ (x : Space), f x * f x = …
    simp only [fun j => (pd' j).2, gradSq]
    --> ⊢ (κ * ∑ x, ∫ (x_1 : Space), pd (unit x) f x_1 * pd (unit x) f x_1) + m * ∫ (x : Space), f x * f x = (κ * ∫ (x : Space), ∑ k, pd (unit k) f x ^ 2) + m * ∫ (x : Space), f x ^ 2
    rw [integral_finsetSum _ fun j _ => by fun_prop]
    --> ⊢ … = (κ * ∑ i, ∫ (a : Space), pd (unit i) f a ^ 2) + m * ∫ (x : Space), f x ^ 2
    simp only [sq]

end Sol
end
end

-- Module Rough
def Rough.Facts : Prop :=
  ((∀ «t» : ℕ, «t» < (Numerics.«vN») → ((Numerics.«vAt» «t») < (5 : ℕ))) ∧ ((∀ «t» : ℕ, «t» < (Numerics.«utN») → ((Numerics.«utAt» «t») < (5 : ℕ))) ∧ (∀ «t» : ℕ, «t» < (Numerics.«rLev») → ((Numerics.«rAt0» «t») < (5 : ℕ))))) ∧
  (∀ «i» : ℕ, «i» < ((Numerics.«meshN» (1 : … (the rest restates the numerics in Lean)
section
noncomputable section
namespace Sol
set_option maxHeartbeats 400000
open Finset QM Numerics HermiteGaussian

theorem rOm_pos (s) : 0 < rOm s := Real.exp_pos _
theorem rGa_pos (s) : 0 < rGa s := Real.exp_pos _
theorem rA_pos (s) : 0 < rA s := by have := rOm_pos s; have := rGa_pos s; have := bA_pos (rSh s); unfold rA; /-> this✝¹ : 0 < rOm s;  this✝ : 0 < rGa s;  this : 0 < bA (rSh s)  ⊢ 0 < if s < rLev then rOm s / 2 + rGa s / 2 else bA (rSh s) -/ split_ifs <;> positivity
theorem hB_nn (t) : 0 ≤ hB t := by unfold hB; /-> ⊢ 0 ≤ if t < hN then |hB0 t| else 0 -/ positivity
theorem hC_nn (t) : 0 ≤ hC t := by unfold hC; /-> ⊢ 0 ≤ if t < hN then |hC0 t| else Real.exp hDelta0 -/ positivity

def ln (s n k : ℕ) (x : ℝ) : ℝ := ∑ t ∈ range (n + 1), rCo s n t * D t (rA s) (nucX (rAt s) k - x)
abbrev Q4 := ℕ × ℕ × ℕ × ℕ
def sep (q : Q4) (x : Space) : ℝ := ln q.1 q.2.1 0 (x 0) * ln q.1 q.2.2.1 1 (x 1) * ln q.1 q.2.2.2 2 (x 2)
def G3 (q p : Q4) : ℝ := rG3 q.1 q.2.1 q.2.2.1 q.2.2.2 p.1 p.2.1 p.2.2.1 p.2.2.2

theorem rEx_sum (s) {j n} (h : j ≤ n) (A x : ℝ) : ∑ t ∈ range (n + 1), rEx s j t * D t (rA s) (A - x) = Gaussian.line (rA s) A j x := by
  have e j t : rEx s j t = qm_expansion j 0 t (1 / (2 * rA s)) 0 0 := by
    induction j generalizing t with
    --> h : j ≤ n  ⊢ rEx s 0 t = qm_expansion 0 0 t (1 / (2 * rA s)) 0 0
    | zero => rw [rEx, qm_expansion]; simp
    --> ih : ∀ (t : ℕ), rEx s j t = qm_expansion j 0 t (1 / (2 * rA s)) 0 0
    --> ⊢ rEx s (j + 1) t = qm_expansion (j + 1) 0 t (1 / (2 * rA s)) 0 0
    | succ j ih => rw [rEx, qm_expansion]; simp [ih]
  simp only [e]
  --> ⊢ ∑ x_1 ∈ range (n + 1), qm_expansion j 0 x_1 (1 / (2 * rA s)) 0 0 * D x_1 (rA s) (A - x) = Gaussian.line (rA s) A j x
  rw [← sum_subset (range_subset_range.2 (show j + 0 + 1 ≤ n + 1 by omega)) fun t _ ht => by
    --> t : ℕ;  x✝ : t ∈ range (n + 1);  ht : t ∉ range (j + 0 + 1)
    --> ⊢ qm_expansion j 0 t (1 / (2 * rA s)) 0 0 * D t (rA s) (A - x) = 0
    rw [Gaussian.expansion_eq_zero (by simpa using ht), zero_mul], Gaussian.expand (i := j) (j := 0) (rA_pos s).ne', Gaussian.line, sub_sq_comm]
  --> ⊢ (0 - (A - x)) ^ j * (0 - (A - x)) ^ 0 * Real.exp (-rA s * (x - A) ^ 2) = (x - A) ^ j * Real.exp (-rA s * (x - A) ^ 2)
  simp

theorem sep_osc {s} (h : s < rLev) (a b c x) : sep (s, a, b, c) x =
    oscillatorState (fun _ => rOm s) (nuc (rAt0 s)) ![a, b, c] x * ga (rGa s / 2) (nuc (rAt0 s)) x := by
  have e n k y : ln s n k y = oscillatorMode (rOm s) (nucX (rAt0 s) k) n y * Real.exp (-(rGa s / 2) * (y - nucX (rAt0 s) k) ^ 2) := by
    simp only [ln, rCo, if_pos h, ← pull]
    --> ⊢ ∑ i ∈ range (n + 1), qm_oscillator (rOm s) n i * ∑ k_1 ∈ range (n + 1), rEx s i k_1 * D k_1 (rA s) (nucX (rAt s) k - y) = …
    rw [oscillatorMode_eq, sum_mul]
    --> ⊢ … = ∑ i ∈ range (n + 1), qm_oscillator (rOm s) n i * ((y - nucX (rAt0 s) k) ^ i * Real.exp (-(rOm s / 2) * (y - nucX (rAt0 s) k) ^ 2)) * …
    refine sum_congr rfl fun j hj => ?_
    --> j : ℕ;  hj : j ∈ range (n + 1)
    --> ⊢ qm_oscillator (rOm s) n j * ∑ k_1 ∈ range (n + 1), rEx s j k_1 * D k_1 (rA s) (nucX (rAt s) k - y) = qm_oscillator (rOm s) n j * ((y - nucX (rAt0 s) k) ^ j * …) * …
    rw [rEx_sum s (mem_range_succ_iff.1 hj), Gaussian.line]
    --> ⊢ qm_oscillator (rOm s) n j * ((y - nucX (rAt s) k) ^ j * Real.exp (-rA s * (y - nucX (rAt s) k) ^ 2)) = …
    simp only [rA, rAt, if_pos h, neg_add, add_mul, Real.exp_add, mul_assoc]
  simp only [sep, e, oscillatorState, ga_prod, ← prod_mul_distrib]
  rw [Fin.prod_univ_three]; rfl

theorem sep_cart {s} (h : rLev ≤ s) (e : ℕ → ℕ) : sep (s, e 0, e 1, e 2) = bc (rSh s) e := by
  funext x
  --> x : Space  ⊢ sep (s, e 0, e 1, e 2) x = bc (rSh s) e x
  simp only [sep, ln, rCo, if_neg h.not_gt, rEx_sum s le_rfl]
  --> ⊢ Gaussian.line (rA s) (nucX (rAt s) 0) (e 0) (x.ofLp 0) * Gaussian.line (rA s) (nucX (rAt s) 1) (e 1) (x.ofLp 1) * Gaussian.line (rA s) (nucX (rAt s) 2) (e 2) (x.ofLp 2) = bc (rSh s) e x
  simp only [rA, rAt, if_neg h.not_gt, bc, cart_eq]

theorem rH_eq (s r k t n) : rH s r k t n = √(Real.pi / rDen s r t) * D n (rAl s r t) (nucX (rAt s) k - nucX (rAt r) k) := by
  induction n using two_steps with
  --> ⊢ rH s r k t 0 = √(Real.pi / rDen s r t) * D 0 (rAl s r t) (nucX (rAt s) k - nucX (rAt r) k)
  | zero => rw [rH, D_zero]; /-> ⊢ (if 0 = 0 then √(Real.pi / rDen s r t) * Real.exp (-rAl s r t * (nucX (rAt s) k - nucX (rAt r) k) ^ 2) else -2 * rAl s r t * ((nucX (rAt s) k - nucX (rAt r) k) * rH s r k t (0 - 1) + ↑(0 - 1) * rH s r k t (0 - 2))) = √(Real.pi / rDen s r t) * Real.exp (-rAl s r t * (nucX (rAt s) k - nucX (rAt r) k) ^ 2) -/ simp
  --> a : rH s r k t n = √(Real.pi / rDen s r t) * D n (rAl s r t) (nucX (rAt s) k - nucX (rAt r) k)
  --> b : rH s r k t (n - 1) = √(Real.pi / rDen s r t) * D (n - 1) (rAl s r t) (nucX (rAt s) k - nucX (rAt r) k)
  --> ⊢ rH s r k t (n + 1) = √(Real.pi / rDen s r t) * D (n + 1) (rAl s r t) (nucX (rAt s) k - nucX (rAt r) k)
  | succ n a b => rw [rH, D_succ]; simp only [Nat.add_one_ne_zero, if_false, Nat.add_sub_cancel, show n + 1 - 2 = n - 1 by omega, a, b]; ring

theorem G3_eq (q p : Q4) : G3 q p = ∑ t ∈ range (hN + 1), hC t * rG10 q.1 q.2.1 p.1 p.2.1 0 t * rG10 q.1 q.2.2.1 p.1 p.2.2.1 1 t *
    rG10 q.1 q.2.2.2 p.1 p.2.2.2 2 t := by
  have e s n : fOk s n = 1 ↔ fS (fPos s n) = s ∧ fD (fPos s n) = n := by unfold fOk; /-> ⊢ (if fS (fPos s n) = s ∧ fD (fPos s n) = n then 1 else 0) = 1 ↔ fS (fPos s n) = s ∧ fD (fPos s n) = n -/ split_ifs with z <;> simp [z]
  unfold G3 rG3; split_ifs with z
  --> z : fOk q.1 q.2.1 = 1 ∧ fOk q.1 q.2.2.1 = 1 ∧ fOk q.1 q.2.2.2 = 1 ∧ fOk p.1 p.2.1 = 1 ∧ fOk p.1 p.2.2.1 = 1 ∧ fOk p.1 p.2.2.2 = 1
  --> ⊢ rG3f (fPos q.1 q.2.1) (fPos q.1 q.2.2.1) (fPos q.1 q.2.2.2) (fPos p.1 p.2.1) (fPos p.1 p.2.2.1) (fPos p.1 p.2.2.2) = …
  · simp only [e] at z; /-> z : (fS (fPos q.1 q.2.1) = q.1 ∧ fD (fPos q.1 q.2.1) = q.2.1) ∧ (fS (fPos q.1 q.2.2.1) = q.1 ∧ fD (fPos q.1 q.2.2.1) = q.2.2.1) ∧ (fS (fPos q.1 q.2.2.2) = q.1 ∧ fD (fPos q.1 q.2.2.2) = q.2.2.2) ∧ (fS (fPos p.1 p.2.1) = p.1 ∧ fD (fPos p.1 p.2.1) = p.2.1) ∧ (fS (fPos p.1 p.2.2.1) = p.1 ∧ fD (fPos p.1 p.2.2.1) = p.2.2.1) ∧ fS (fPos p.1 p.2.2.2) = p.1 ∧ fD (fPos p.1 p.2.2.2) = p.2.2.2 -/ simp [rG3f, rG1, z]
  --> z : ¬(fOk q.1 q.2.1 = 1 ∧ fOk q.1 q.2.2.1 = 1 ∧ fOk q.1 q.2.2.2 = 1 ∧ fOk p.1 p.2.1 = 1 ∧ fOk p.1 p.2.2.1 = 1 ∧ fOk p.1 p.2.2.2 = 1)
  --> ⊢ … = ∑ t ∈ range (hN + 1), hC t * rG10 q.1 q.2.1 p.1 p.2.1 0 t * rG10 q.1 q.2.2.1 p.1 p.2.2.1 1 t * rG10 q.1 q.2.2.2 p.1 p.2.2.2 2 t
  · rfl

theorem G3_comm (q p : Q4) : G3 q p = G3 p q := by
  have e s n r m k t : rG10 s n r m k t = rG10 r m s n k t := by
    simp only [rG10, mul_sum]; rw [sum_comm]
    --> ⊢ ∑ y ∈ range (m + 1), ∑ x ∈ range (n + 1), rCo s n x * (rCs r m y * rH s r k t (x + y)) = ∑ x ∈ range (m + 1), ∑ i ∈ range (n + 1), rCo r m x * (rCs s n i * rH r s k t (x + i))
    refine sum_congr rfl fun j _ => sum_congr rfl fun i _ => ?_
    --> j : ℕ;  x✝¹ : j ∈ range (m + 1);  i : ℕ;  x✝ : i ∈ range (n + 1)
    --> ⊢ rCo s n i * (rCs r m j * rH s r k t (i + j)) = rCo r m j * (rCs s n i * rH r s k t (j + i))
    have d : rDen r s t = rDen s r t := by unfold rDen; /-> ⊢ rA r + rA s + 4 * hB t * rA r * rA s = rA s + rA r + 4 * hB t * rA s * rA r -/ ring
    simp only [rH_eq, rAl, rCs, d]
    --> ⊢ rCo s n i * (rCo r m j * (-1) ^ j * (√(Real.pi / rDen s r t) * D (i + j) (rA s * rA r / rDen s r t) (nucX (rAt s) k - nucX (rAt r) k))) = rCo r m j * (rCo s n i * (-1) ^ i * (√(Real.pi / rDen s r t) * D (j + i) (rA r * rA s / rDen s r t) (nucX (rAt r) k - nucX (rAt s) k)))
    rw [← neg_sub (nucX (rAt s) k), D_neg, add_comm j, mul_comm (rA r), pow_add]
    --> ⊢ … = rCo r m j * (rCo s n i * (-1) ^ i * (√(Real.pi / rDen s r t) * ((-1) ^ i * (-1) ^ j * D (i + j) (rA s * rA r / rDen s r t) (nucX (rAt s) k - nucX (rAt r) k))))
    rcases neg_one_pow_eq_or ℝ i with z | z <;> rw [z] <;> ring
  simp only [G3_eq, e q.1 _ p.1]

theorem baz_sep (h : Rough.Facts) {f : Space → ℝ} (hf : Test f) :
    Baz (fun q => ∫ x, sep q x * f x) G3 (rKap * (∫ x, gradSq f x) + rMass * ∫ x, f x ^ 2) := by
  obtain ⟨-, -, -, ⟨k0, m0, top⟩, cell, -⟩ := h
  --> k0 : 0 ≤ rKap;  m0 : 0 ≤ rMass;  top : 1 ≤ hC hN * (rKap * hK 25000 ^ 2 + rMass)
  --> cell : ∀ i < 25000, 1 ≤ (∑ t ∈ range (hN + 1), hC t * Real.exp (-hB t * hK (i + 1) ^ 2)) * (rKap * hK i ^ 2 + rMass)
  have hg K (hK : 0 ≤ K) : 0 < gsum (hN + 1) hC hB K ∧ 1 ≤ gsum (hN + 1) hC hB K * (rKap * K ^ 2 + rMass) := by
    have a : hC hN ≤ gsum (hN + 1) hC hB K := by
      rw [gsum, sum_range_succ, show hB hN = 0 by simp [hB]]
      --> ⊢ hC hN ≤ ∑ x ∈ range hN, hC x * Real.exp (-hB x * K ^ 2) + hC hN * Real.exp (-0 * K ^ 2)
      simpa using sum_nonneg fun t _ => mul_nonneg (hC_nn t) (Real.exp_pos _).le
    have b : 0 < gsum (hN + 1) hC hB K := lt_of_lt_of_le (by simp [hC, Real.exp_pos]) a
    have c i : 0 ≤ Numerics.hK i := div_nonneg (sub_nonneg.2 (Real.one_le_exp (by positivity))) (by norm_num)
    refine ⟨b, ?_⟩
    --> ⊢ 1 ≤ gsum (hN + 1) hC hB K * (rKap * K ^ 2 + rMass)
    rcases le_total (Numerics.hK 25000) K with z | z
    --> z : Numerics.hK 25000 ≤ K
    · have := c 25000; /-> this : 0 ≤ Numerics.hK 25000 -/ exact top.trans (by gcongr)
    --> z : K ≤ Numerics.hK 25000
    · obtain ⟨i, hi, l, u⟩ := exists_mesh_cell Numerics.hK (by norm_num) ⟨by simpa [Numerics.hK] using hK, z⟩
      --> i : ℕ;  hi : i < 25000;  l : Numerics.hK i ≤ K;  u : K ≤ Numerics.hK (i + 1)
      have := c i
      --> this : 0 ≤ Numerics.hK i
      refine (cell i hi).trans (mul_le_mul (sum_le_sum fun t _ => ?_) (by gcongr) (by positivity) b.le)
      --> t : ℕ;  x✝ : t ∈ range (hN + 1)
      --> ⊢ hC t * Real.exp (-hB t * Numerics.hK (i + 1) ^ 2) ≤ hC t * Real.exp (-hB t * K ^ 2)
      have := hC_nn t; have := hB_nn t
      --> this✝ : 0 ≤ hC t;  this : 0 ≤ hB t
      simp only [neg_mul]; /-> ⊢ hC t * Real.exp (-(hB t * Numerics.hK (i + 1) ^ 2)) ≤ hC t * Real.exp (-(hB t * K ^ 2)) -/ gcongr
  let l (q : Q4) (k : ℕ) := if k = 0 then q.2.1 else if k = 1 then q.2.2.1 else q.2.2.2
  refine ((baz_heat hB_nn hg (fun q : Q4 => rA_pos q.1) (fun q => nucX (rAt q.1)) l hf).comp
    (fun q : Q4 => range (q.2.1 + 1) ×ˢ range (q.2.2.1 + 1) ×ˢ range (q.2.2.2 + 1))
    (fun q i => rCo q.1 q.2.1 i.1 * rCo q.1 q.2.2.1 i.2.1 * rCo q.1 q.2.2.2 i.2.2) fun q i => (q.1, i)).congr (fun q => ?_) (fun q p => ?_) rfl
  --> q : Q4
  --> ⊢ ∑ i ∈ range (q.2.1 + 1) ×ˢ range (q.2.2.1 + 1) ×ˢ range (q.2.2.2 + 1), rCo q.1 q.2.1 i.1 * rCo q.1 q.2.2.1 i.2.1 * rCo q.1 q.2.2.2 i.2.2 * ∫ (x : Space), herm (rA (q.1, i).1) (nucX (rAt (q.1, i).1)) (l (q.1, i)) x * f x = ∫ (x : Space), sep q x * f x
  all_goals have tr (A B C : Finset ℕ) (a b c : ℕ → ℝ) : (∑ i ∈ A, a i) * (∑ i ∈ B, b i) * ∑ i ∈ C, c i =
    ∑ i ∈ A ×ˢ B ×ˢ C, a i.1 * b i.2.1 * c i.2.2 := by simp only [sum_product, ← mul_sum, ← sum_mul]
  --> tr : ∀ (A B C : Finset ℕ) (a b c : ℕ → ℝ), ((∑ i ∈ A, a i) * ∑ i ∈ B, b i) * ∑ i ∈ C, c i = ∑ i ∈ A ×ˢ B ×ˢ C, a i.1 * b i.2.1 * c i.2.2
  · simp only [← integral_const_mul]
    --> ⊢ ∑ x ∈ …, ∫ (a : Space), rCo q.1 q.2.1 x.1 * rCo q.1 q.2.2.1 x.2.1 * rCo q.1 q.2.2.2 x.2.2 * (herm (rA q.1) (nucX (rAt q.1)) (l (q.1, x)) a * f a) = ∫ (x : Space), sep q x * f x
    rw [← integral_finsetSum _ fun i _ => ((rapid_herm (rA_pos _) _ _).mul_slow hf.slow).integrable.const_mul _]
    --> ⊢ ∫ (a : Space), ∑ i ∈ …, rCo q.1 q.2.1 i.1 * rCo q.1 q.2.2.1 i.2.1 * rCo q.1 q.2.2.2 i.2.2 * (herm (rA q.1) (nucX (rAt q.1)) (l (q.1, i)) a * f a) = ∫ (x : Space), sep q x * f x
    congr 1; funext x
    --> x : Space  ⊢ ∑ i ∈ …, … * (herm (rA q.1) (nucX (rAt q.1)) (l (q.1, i)) x * f x) = sep q x * f x
    simp only [sep, ln]; rw [tr, sum_mul]
    --> ⊢ … = ∑ i ∈ range (q.2.1 + 1) ×ˢ range (q.2.2.1 + 1) ×ˢ range (q.2.2.2 + 1), rCo q.1 q.2.1 i.1 * D i.1 (rA q.1) (nucX (rAt q.1) 0 - x.ofLp 0) * (rCo q.1 q.2.2.1 i.2.1 * D i.2.1 (rA q.1) (nucX (rAt q.1) 1 - x.ofLp 1)) * (rCo q.1 q.2.2.2 i.2.2 * D i.2.2 (rA q.1) (nucX (rAt q.1) 2 - x.ofLp 2)) * f x
    refine sum_congr rfl fun i _ => ?_
    --> i : ℕ × ℕ × ℕ;  x✝ : i ∈ range (q.2.1 + 1) ×ˢ range (q.2.2.1 + 1) ×ˢ range (q.2.2.2 + 1)
    --> ⊢ rCo q.1 q.2.1 i.1 * rCo q.1 q.2.2.1 i.2.1 * rCo q.1 q.2.2.2 i.2.2 * (herm (rA q.1) (nucX (rAt q.1)) (l (q.1, i)) x * f x) = rCo q.1 q.2.1 i.1 * D i.1 (rA q.1) (nucX (rAt q.1) 0 - x.ofLp 0) * (rCo q.1 q.2.2.1 i.2.1 * D i.2.1 (rA q.1) (nucX (rAt q.1) 1 - x.ofLp 1)) * (rCo q.1 q.2.2.2 i.2.2 * D i.2.2 (rA q.1) (nucX (rAt q.1) 2 - x.ofLp 2)) * f x
    simp only [herm_eq, l, if_true, one_ne_zero, if_false, OfNat.ofNat_ne_zero, OfNat.ofNat_ne_one]; /-> ⊢ … * (… * … * … * f x) = rCo q.1 q.2.1 i.1 * D i.1 (rA q.1) (nucX (rAt q.1) 0 - x.ofLp 0) * (rCo q.1 q.2.2.1 i.2.1 * D i.2.1 (rA q.1) (nucX (rAt q.1) 1 - x.ofLp 1)) * (rCo q.1 q.2.2.2 i.2.2 * D i.2.2 (rA q.1) (nucX (rAt q.1) 2 - x.ofLp 2)) * f x -/ ring
  --> p : Q4
  --> tr : ∀ (A B C : Finset ℕ) (a b c : ℕ → ℝ), ((∑ i ∈ A, a i) * ∑ i ∈ B, b i) * ∑ i ∈ C, c i = ∑ i ∈ A ×ˢ B ×ˢ C, a i.1 * b i.2.1 * c i.2.2
  --> ⊢ ∑ i ∈ …, … * ∑ j ∈ range (p.2.1 + 1) ×ˢ range (p.2.2.1 + 1) ×ˢ range (p.2.2.2 + 1), rCo p.1 p.2.1 j.1 * rCo p.1 p.2.2.1 j.2.1 * rCo p.1 p.2.2.2 j.2.2 * ∑ τ ∈ range (hN + 1), hC τ * ∏ j_1, heat1 (hB τ) (rA (q.1, i).1) (rA (p.1, j).1) (l (q.1, i) ↑j_1) (l (p.1, j) ↑j_1) (nucX (rAt (q.1, i).1) ↑j_1 - nucX (rAt (p.1, j).1) ↑j_1) = G3 q p
  · have e s r k t i j : heat1 (hB t) (rA s) (rA r) i j (nucX (rAt s) k - nucX (rAt r) k) = (-1) ^ j * rH s r k t (i + j) := by
      have := rA_pos s; have := rA_pos r; have := hB_nn t
      --> this✝¹ : 0 < rA s;  this✝ : 0 < rA r;  this : 0 ≤ hB t
      have d : rA s + rA r / (1 + 4 * hB t * rA r) = rDen s r t / (1 + 4 * hB t * rA r) := by unfold rDen; field_simp; /-> ⊢ rA s * (1 + rA r * 4 * hB t) + rA r = rA s + rA r + rA s * rA r * 4 * hB t -/ ring
      have : 0 < rDen s r t := by unfold rDen; /-> ⊢ 0 < rA s + rA r + 4 * hB t * rA s * rA r -/ positivity
      rw [heat1, rH_eq, ← Real.sqrt_mul (by positivity), mul_assoc, mul_left_comm, d, rAl]
      --> ⊢ (-1) ^ j * (√(1 / (1 + 4 * hB t * rA r) * (Real.pi / (rDen s r t / (1 + 4 * hB t * rA r)))) * D (i + j) (rA s * (rA r / (1 + 4 * hB t * rA r)) / (rDen s r t / (1 + 4 * hB t * rA r))) (nucX (rAt s) k - nucX (rAt r) k)) = (-1) ^ j * (√(Real.pi / rDen s r t) * D (i + j) (rA s * rA r / rDen s r t) (nucX (rAt s) k - nucX (rAt r) k))
      congr 3 <;> field_simp
    rw [G3_eq]
    --> ⊢ … = ∑ t ∈ range (hN + 1), hC t * rG10 q.1 q.2.1 p.1 p.2.1 0 t * rG10 q.1 q.2.2.1 p.1 p.2.2.1 1 t * rG10 q.1 q.2.2.2 p.1 p.2.2.2 2 t
    have pl (s : Finset (ℕ × ℕ × ℕ)) (c : ℕ × ℕ × ℕ → ℝ) (F : ℕ × ℕ × ℕ → ℕ → ℝ) :
        ∑ i ∈ s, c i * ∑ k ∈ range (hN + 1), hC k * F i k = ∑ k ∈ range (hN + 1), hC k * ∑ i ∈ s, c i * F i k := by
      simp only [mul_sum, mul_left_comm (c _)]; /-> ⊢ ∑ x ∈ s, ∑ x_1 ∈ range (hN + 1), hC x_1 * (c x * F x x_1) = ∑ x ∈ range (hN + 1), ∑ i ∈ s, hC x * (c i * F i x) -/ exact sum_comm
    simp only [pl]
    --> ⊢ ∑ k ∈ range (hN + 1), hC k * ∑ i ∈ …, … * ∑ i_1 ∈ …, rCo p.1 p.2.1 i_1.1 * rCo p.1 p.2.2.1 i_1.2.1 * rCo p.1 p.2.2.2 i_1.2.2 * ∏ x, heat1 (hB k) (rA q.1) (rA p.1) (l (q.1, i) ↑x) (l (p.1, i_1) ↑x) (nucX (rAt q.1) ↑x - nucX (rAt p.1) ↑x) = …
    refine sum_congr rfl fun t _ => ?_
    --> t : ℕ;  x✝ : t ∈ range (hN + 1)
    --> ⊢ hC t * ∑ i ∈ …, … * ∑ i_1 ∈ …, … * ∏ x, heat1 (hB t) (rA q.1) (rA p.1) (l (q.1, i) ↑x) (l (p.1, i_1) ↑x) … = …
    rw [mul_assoc (hC t), mul_assoc (hC t)]; congr 1
    --> ⊢ … = rG10 q.1 q.2.1 p.1 p.2.1 0 t * rG10 q.1 q.2.2.1 p.1 p.2.2.1 1 t * rG10 q.1 q.2.2.2 p.1 p.2.2.2 2 t
    simp only [rG10]; rw [tr]
    --> ⊢ … = ∑ i ∈ range (q.2.1 + 1) ×ˢ range (q.2.2.1 + 1) ×ˢ range (q.2.2.2 + 1), (rCo q.1 q.2.1 i.1 * ∑ j ∈ range (p.2.1 + 1), rCs p.1 p.2.1 j * rH q.1 p.1 0 t (i.1 + j)) * (rCo q.1 q.2.2.1 i.2.1 * ∑ j ∈ range (p.2.2.1 + 1), rCs p.1 p.2.2.1 j * rH q.1 p.1 1 t (i.2.1 + j)) * (rCo q.1 q.2.2.2 i.2.2 * ∑ j ∈ range (p.2.2.2 + 1), rCs p.1 p.2.2.2 j * rH q.1 p.1 2 t (i.2.2 + j))
    refine sum_congr rfl fun i _ => ?_
    --> i : ℕ × ℕ × ℕ;  x✝ : i ∈ range (q.2.1 + 1) ×ˢ range (q.2.2.1 + 1) ×ˢ range (q.2.2.2 + 1)  ⊢ (long)
    rw [mul_mul_mul_comm (rCo _ _ i.1), mul_mul_mul_comm (rCo _ _ i.1 * _), tr]; congr 1
    --> ⊢ … = ∑ i_1 ∈ range (p.2.1 + 1) ×ˢ range (p.2.2.1 + 1) ×ˢ range (p.2.2.2 + 1), rCs p.1 p.2.1 i_1.1 * rH q.1 p.1 0 t (i.1 + i_1.1) * (rCs p.1 p.2.2.1 i_1.2.1 * rH q.1 p.1 1 t (i.2.1 + i_1.2.1)) * (rCs p.1 p.2.2.2 i_1.2.2 * rH q.1 p.1 2 t (i.2.2 + i_1.2.2))
    refine sum_congr rfl fun j _ => ?_
    --> j : ℕ × ℕ × ℕ;  x✝ : j ∈ range (p.2.1 + 1) ×ˢ range (p.2.2.1 + 1) ×ˢ range (p.2.2.2 + 1)
    --> ⊢ rCo p.1 p.2.1 j.1 * rCo p.1 p.2.2.1 j.2.1 * rCo p.1 p.2.2.2 j.2.2 * ∏ x, heat1 (hB t) (rA q.1) (rA p.1) (l (q.1, i) ↑x) (l (p.1, j) ↑x) … = rCs p.1 p.2.1 j.1 * rH q.1 p.1 0 t (i.1 + j.1) * (rCs p.1 p.2.2.1 j.2.1 * rH q.1 p.1 1 t (i.2.1 + j.2.1)) * (rCs p.1 p.2.2.2 j.2.2 * rH q.1 p.1 2 t (i.2.2 + j.2.2))
    simp only [Fin.prod_univ_three, e, Fin.val_zero, Fin.val_one, Fin.val_two, l, if_true, one_ne_zero, if_false, OfNat.ofNat_ne_zero, OfNat.ofNat_ne_one, rCs]; /-> ⊢ … * ((-1) ^ j.1 * rH q.1 p.1 0 t (i.1 + j.1) * ((-1) ^ j.2.1 * rH q.1 p.1 1 t (i.2.1 + j.2.1)) * ((-1) ^ j.2.2 * rH q.1 p.1 2 t (i.2.2 + j.2.2))) = rCo p.1 p.2.1 j.1 * (-1) ^ j.1 * rH q.1 p.1 0 t (i.1 + j.1) * (rCo p.1 p.2.2.1 j.2.1 * (-1) ^ j.2.1 * rH q.1 p.1 1 t (i.2.1 + j.2.1)) * (rCo p.1 p.2.2.2 j.2.2 * (-1) ^ j.2.2 * rH q.1 p.1 2 t (i.2.2 + j.2.2)) -/ ring

theorem Baz.ext {α : Type} {v : α → ℝ} {R E} (h : Baz v R E) (n : ℕ → ℕ) (c : ℕ → ℕ → ℝ) (e : ℕ → ℕ → α) :
    Baz (Sum.elim v fun b => ∑ i ∈ range (n b), c b i * v (e b i))
      (Sum.elim (fun a => Sum.elim (R a) fun b => ∑ i ∈ range (n b), c b i * R a (e b i))
        fun b => Sum.elim (fun a => ∑ i ∈ range (n b), c b i * R (e b i) a)
          fun d => ∑ i ∈ range (n b), c b i * ∑ j ∈ range (n d), c d j * R (e b i) (e d j)) E :=
  (h.comp (Sum.elim (fun _ => {0}) fun b => range (n b)) (Sum.elim (fun _ _ => 1) c) (Sum.elim (fun a _ => a) e)).congr
    (by rintro (a | a) <;> simp) (by rintro (a | a) (b | b) <;> simp) rfl

def oq (o : ℕ) : Q4 := (oR o, oM o 0, oM o 1, oM o 2)
theorem osc_le (hS : Sharp.Facts) (h : Rough.Facts) {f : Space → ℝ} (hf : Test f) :
    ∑ o ∈ range oN, (oW o * ∫ x, sep (oq o) x * f x) ^ 2 ≤
      rKap * (∫ x, gradSq f x) + rMass * (∫ x, f x ^ 2) + 5000 * ∑ k ∈ range eZ, (∫ x, ell k x * f x) ^ 2 := by
  have B := ((baz_sep h hf).ext (fun i => pN (bX (zJ i))) (fun i => pC (bX (zJ i)))
    fun i u => (zR i, pE (bX (zJ i)) u 0, pE (bX (zJ i)) u 1, pE (bX (zJ i)) u 2)).ext (fun _ => zN) eC0 fun _ i => .inr i
  obtain ⟨-, -, -, -, -, -, hz, p1, p2, p3, -⟩ := h
  --> hz : ∀ i < zN, rLev ≤ zR i ∧ rSh (zR i) = bS (zJ i)
  --> p1 : psd eZ fun k l => (if k = l then 1 else 0) - ∑ i ∈ range zN, eC0 k i * rGxz l i
  --> p2 : psd oN fun o p => (if o = p then 0.999 else 0) - if p < o then 2 * rK o p else if o = p then rK o p else 0
  --> p3 : ∑ k ∈ range eZ, ∑ o ∈ range oN, (rF o k - rFq o k) ^ 2 ≤ 1e-7
  obtain ⟨v, hv⟩ : ∃ v : ℕ → ℝ, ∀ o, oW o * ∫ x, sep (oq o) x * f x = v o := ⟨_, fun _ => rfl⟩
  obtain ⟨d, hd⟩ : ∃ d : ℕ → ℝ, ∀ k, ∑ o ∈ range oN, v o * rFq o k = d k := ⟨_, fun _ => rfl⟩
  obtain ⟨d', hd'⟩ : ∃ d : ℕ → ℝ, ∀ k, ∑ o ∈ range oN, v o * rF o k = d k := ⟨_, fun _ => rfl⟩
  have er : ∑ k ∈ range eZ, (d' k - d k) ^ 2 ≤ (∑ o ∈ range oN, v o ^ 2) * 0.0000001 := by
    refine le_trans ?_ (mul_le_mul_of_nonneg_left p3 (by positivity))
    --> ⊢ ∑ k ∈ range eZ, (d' k - d k) ^ 2 ≤ (∑ o ∈ range oN, v o ^ 2) * ∑ k ∈ range eZ, ∑ o ∈ range oN, (rF o k - rFq o k) ^ 2
    rw [mul_sum]; refine sum_le_sum fun k _ => ?_
    --> k : ℕ;  x✝ : k ∈ range eZ
    --> ⊢ (d' k - d k) ^ 2 ≤ (∑ o ∈ range oN, v o ^ 2) * ∑ o ∈ range oN, (rF o k - rFq o k) ^ 2
    simp only [← hd, ← hd', ← sum_sub_distrib, ← mul_sub]; /-> ⊢ (∑ x ∈ range oN, v x * (rF x k - rFq x k)) ^ 2 ≤ … -/ exact sum_mul_sq_le_sq_mul_sq ..
  have eK : rK = fun o p => oW o * oW p * rG3 (oR o) (oM o 0) (oM o 1) (oM o 2) (oR p) (oM p 0) (oM p 1) (oM p 2) -
      0.9997 * ∑ k ∈ range eZ, rFq o k * rFq p k := by
    funext o p
    --> o p : ℕ
    --> ⊢ rK o p = oW o * oW p * rG3 (oR o) (oM o 0) (oM o 1) (oM o 2) (oR p) (oM p 0) (oM p 1) (oM p 2) - 0.9997 * ∑ k ∈ range eZ, rFq o k * rFq p k
    have e (n : ℕ) : ((64 * n : ℕ) : ℝ) = ∑ _ ∈ range n, 64 := by simp [mul_comm]
    --> e : ∀ (n : ℕ), ↑(64 * n) = ∑ x ∈ range n, 64
    have b o k : rFn o k ≤ 67108864 := (Nat.mod_lt _ (by omega)).le
    rw [rK, e, Nat.cast_sum, sum_div, ← sum_sub_distrib]
    --> ⊢ … - 0.9997 * ∑ x ∈ range eZ, (↑(rMac (rFn o x) (rFn p x)) / 35184372088832 - 64) = oW o * oW p * rG3 (oR o) (oM o 0) (oM o 1) (oM o 2) (oR p) (oM p 0) (oM p 1) (oM p 2) - …
    refine congrArg _ (congrArg _ (sum_congr rfl fun k _ => ?_))
    --> k : ℕ;  x✝ : k ∈ range eZ  ⊢ ↑(rMac (rFn o k) (rFn p k)) / 35184372088832 - 64 = rFq o k * rFq p k
    simp only [rMac, rFq]; push_cast [Nat.cast_sub (b _ _)]; /-> ⊢ (↑(rFn o k) * ↑(rFn p k) + (67108864 - ↑(rFn o k)) * (67108864 - ↑(rFn p k))) / 35184372088832 - 64 = (↑(rFn o k) - 33554432) / 4194304 * ((↑(rFn p k) - 33554432) / 4194304) -/ ring
  let Z k l := ∑ i ∈ range zN, eC0 k i * rGxz l i
  have main {V : (Q4 ⊕ ℕ) ⊕ ℕ → ℝ} {R E} (B : Baz V R E) (v1 : ∀ o, oW o * V (.inl (.inl (oq o))) = v o)
      (v2 : ∀ k < eZ, V (.inr k) = ∫ x, ell k x * f x) (r1 : ∀ q p, R (.inl (.inl q)) (.inl (.inl p)) = G3 q p)
      (r2 : ∀ o k, oW o * R (.inl (.inl (oq o))) (.inr k) = rF o k) (r3 : ∀ q k, R (.inr k) (.inl (.inl q)) = R (.inl (.inl q)) (.inr k))
      (r4 : ∀ k l, R (.inr k) (.inr l) = Z k l) : ∑ o ∈ range oN, v o ^ 2 ≤ E + 5000 * ∑ k ∈ range eZ, (∫ x, ell k x * f x) ^ 2 := by
    have b := B _ ((range oN).disjSum (range eZ)) (Sum.elim (fun o => v o * oW o) fun k => -d k) (Sum.elim (fun o => .inl (.inl (oq o))) .inr) 1
    simp only [sum_disjSum, Sum.elim_inl, Sum.elim_inr, mul_add, sum_add_distrib, r1, r3, r4] at b
    have a1 : ∑ o ∈ range oN, v o * oW o * V (.inl (.inl (oq o))) = ∑ o ∈ range oN, v o ^ 2 := by simp only [mul_assoc, v1, sq]
    have a2 k : ∑ o ∈ range oN, v o * oW o * R (.inl (.inl (oq o))) (.inr k) = d' k := by simp only [mul_assoc, r2, hd']
    rw [pull' (range oN) (range eZ), a1] at b
    simp only [a2, neg_mul, sum_neg_distrib, mul_neg, neg_neg] at b
    --> b : 2 * 1 * ∑ o ∈ range oN, v o ^ 2 + -(2 * 1 * ∑ x ∈ range eZ, d x * V (Sum.inr x)) ≤ 1 ^ 2 * E + (∑ x ∈ range oN, v x * oW x * ∑ x_1 ∈ range oN, v x_1 * oW x_1 * G3 (oq x) (oq x_1) + -∑ x ∈ range eZ, d x * d' x + (-∑ x ∈ range eZ, d x * d' x + ∑ x ∈ range eZ, d x * ∑ x_1 ∈ range eZ, d x_1 * Z x x_1))
    have q1 : ∑ k ∈ range eZ, d k * ∑ l ∈ range eZ, d l * Z k l ≤ ∑ k ∈ range eZ, d k * d k := by
      refine le_trans (le_of_eq ?_) ((quad_le (A := Z) p1 d).trans (by simp [quad_diag, sq]))
      --> ⊢ ∑ k ∈ range eZ, d k * ∑ l ∈ range eZ, d l * Z k l = quad eZ Z d
      exact sum_congr rfl fun _ _ => by rw [mul_sum]; /-> x✝¹ : ℕ;  x✝ : x✝¹ ∈ range eZ  ⊢ ∑ i ∈ range eZ, d x✝¹ * (d i * Z x✝¹ i) = ∑ j ∈ range eZ, d x✝¹ * Z x✝¹ j * d j -/ exact sum_congr rfl fun _ _ => by ring
    have q2 := quad_le p2 v
    --> q2 : quad oN (fun i j => if j < i then 2 * rK i j else if i = j then rK i j else 0) v ≤ quad oN (fun i j => if i = j then 0.999 else 0) v
    rw [quad_diag, quad_sym (B := rK) fun o p => by
      --> q2 : … ≤ 0.999 * ∑ i ∈ range oN, v i ^ 2;  o p : ℕ
      --> ⊢ ((if p < o then 2 * rK o p else if o = p then rK o p else 0) + if o < p then 2 * rK p o else if p = o then rK p o else 0) = rK o p + rK p o
      have : rK p o = rK o p := by
        have g := G3_comm (oq p) (oq o)
        --> g : G3 (oq p) (oq o) = G3 (oq o) (oq p)
        simp only [G3, oq] at g
        --> g : rG3 (oR p) (oM p 0) (oM p 1) (oM p 2) (oR o) (oM o 0) (oM o 1) (oM o 2) = rG3 (oR o) (oM o 0) (oM o 1) (oM o 2) (oR p) (oM p 0) (oM p 1) (oM p 2)
        simp only [eK]; rw [g, mul_comm (oW p)]; /-> ⊢ oW o * oW p * rG3 (oR o) (oM o 0) (oM o 1) (oM o 2) (oR p) (oM p 0) (oM p 1) (oM p 2) - 0.9997 * ∑ k ∈ range eZ, rFq p k * rFq o k = oW o * oW p * rG3 (oR o) (oM o 0) (oM o 1) (oM o 2) (oR p) (oM p 0) (oM p 1) (oM p 2) - 0.9997 * ∑ k ∈ range eZ, rFq o k * rFq p k -/ simp only [mul_comm (rFq p _)]
      rw [this]; split_ifs <;> first | omega | ring1] at q2
    --> q2 : quad oN rK v ≤ 0.999 * ∑ i ∈ range oN, v i ^ 2
    rw [eK, quad_sub, quad_mul, quad_prod] at q2
    --> q2 : quad oN (fun o p => oW o * oW p * rG3 (oR o) (oM o 0) (oM o 1) (oM o 2) (oR p) (oM p 0) (oM p 1) (oM p 2)) v - 0.9997 * ∑ i ∈ range eZ, (∑ e ∈ range oN, v e * rFq e i) * ∑ e ∈ range oN, v e * rFq e i ≤ 0.999 * ∑ i ∈ range oN, v i ^ 2
    simp only [hd] at q2
    --> q2 : … - 0.9997 * ∑ x ∈ range eZ, d x * d x ≤ 0.999 * ∑ i ∈ range oN, v i ^ 2
    have q3 : quad oN (fun o p => oW o * oW p * rG3 (oR o) (oM o 0) (oM o 1) (oM o 2) (oR p) (oM p 0) (oM p 1) (oM p 2)) v =
        ∑ o ∈ range oN, v o * oW o * ∑ p ∈ range oN, v p * oW p * G3 (oq o) (oq p) :=
      sum_congr rfl fun _ _ => by rw [mul_sum]; /-> x✝¹ : ℕ;  x✝ : x✝¹ ∈ range oN  ⊢ ∑ j ∈ range oN, v x✝¹ * (fun o p => oW o * oW p * rG3 (oR o) (oM o 0) (oM o 1) (oM o 2) (oR p) (oM p 0) (oM p 1) (oM p 2)) x✝¹ j * v j = ∑ i ∈ range oN, v x✝¹ * oW x✝¹ * (v i * oW i * G3 (oq x✝¹) (oq i)) -/ exact sum_congr rfl fun _ _ => by simp only [G3, oq]; /-> x✝² : x✝³ ∈ range oN  ⊢ v x✝³ * (oW x✝³ * oW x✝¹ * rG3 (oR x✝³) (oM x✝³ 0) (oM x✝³ 1) (oM x✝³ 2) (oR x✝¹) (oM x✝¹ 0) (oM x✝¹ 1) (oM x✝¹ 2)) * v x✝¹ = v x✝³ * oW x✝³ * (v x✝¹ * oW x✝¹ * rG3 (oR x✝³) (oM x✝³ 0) (oM x✝³ 1) (oM x✝³ 2) (oR x✝¹) (oM x✝¹ 0) (oM x✝¹ 1) (oM x✝¹ 2)) -/ ring
    have q4 : 2 * ∑ k ∈ range eZ, d k * V (.inr k) + 1.9997 * ∑ k ∈ range eZ, d k * d k ≤ 2 * ∑ k ∈ range eZ, d k * d' k +
        10000 * ∑ k ∈ range eZ, (d' k - d k) ^ 2 + 5000 * ∑ k ∈ range eZ, (∫ x, ell k x * f x) ^ 2 := by
      simp only [mul_sum, ← sum_add_distrib]
      --> ⊢ ∑ x ∈ range eZ, (2 * (d x * V (Sum.inr x)) + 1.9997 * (d x * d x)) ≤ ∑ x ∈ range eZ, (2 * (d x * d' x) + 10000 * (d' x - d x) ^ 2 + 5000 * (∫ (x_1 : Space), ell x x_1 * f x_1) ^ 2)
      exact sum_le_sum fun k hk => by rw [← v2 k (mem_range.1 hk)]; /-> k : ℕ;  hk : k ∈ range eZ  ⊢ 2 * (d k * V (Sum.inr k)) + 1.9997 * (d k * d k) ≤ 2 * (d k * d' k) + 10000 * (d' k - d k) ^ 2 + 5000 * V (Sum.inr k) ^ 2 -/ linarith [sq_nonneg (d k - 5000 * V (.inr k)), sq_nonneg (d k + 10000 * (d' k - d k))]
    linarith
  simp only [hv]
  --> ⊢ ∑ x ∈ range oN, v x ^ 2 ≤ …
  refine main B hv (fun k hk => ?_) (fun _ _ => rfl) (fun _ _ => rfl) (fun q k => ?_) fun _ _ => rfl
  --> k : ℕ;  hk : k < eZ  ⊢ (long)
  · simp only [Sum.elim_inr, ell, eN, eC, eI, if_pos hk, if_pos (hk.trans_le hS.2.2.1), sum_mul, mul_assoc]
    --> ⊢ ∑ i ∈ range zN, eC0 k i * ∑ i_1 ∈ range (pN (bX (zJ i))), pC (bX (zJ i)) i_1 * ∫ (x : Space), sep (zR i, pE (bX (zJ i)) i_1 0, pE (bX (zJ i)) i_1 1, pE (bX (zJ i)) i_1 2) x * f x = ∫ (x : Space), ∑ x_1 ∈ range zN, eC0 k x_1 * (fn (zJ x_1) 0 x * f x)
    rw [integral_finsetSum _ fun i _ => ((cl_fn _ _).rapid.mul_slow hf.slow).integrable.const_mul _]
    --> ⊢ … = ∑ i ∈ range zN, ∫ (a : Space), eC0 k i * (fn (zJ i) 0 a * f a)
    refine sum_congr rfl fun i hi => ?_
    --> i : ℕ;  hi : i ∈ range zN
    --> ⊢ eC0 k i * ∑ i_1 ∈ range (pN (bX (zJ i))), pC (bX (zJ i)) i_1 * ∫ (x : Space), sep (zR i, pE (bX (zJ i)) i_1 0, pE (bX (zJ i)) i_1 1, pE (bX (zJ i)) i_1 2) x * f x = ∫ (a : Space), eC0 k i * (fn (zJ i) 0 a * f a)
    obtain ⟨z1, z2⟩ := hz i (mem_range.1 hi)
    --> z1 : rLev ≤ zR i;  z2 : rSh (zR i) = bS (zJ i)
    simp only [integral_const_mul, fn_zero, chi, sum_mul, mul_assoc, fun u => sep_cart z1 (pE (bX (zJ i)) u), z2]
    --> ⊢ eC0 k i * ∑ x ∈ range (pN (bX (zJ i))), pC (bX (zJ i)) x * ∫ (x_1 : Space), bc (bS (zJ i)) (pE (bX (zJ i)) x) x_1 * f x_1 = eC0 k i * ∫ (a : Space), ∑ x ∈ range (pN (bX (zJ i))), pC (bX (zJ i)) x * (cart (bA (bS (zJ i))) (nucX (bAt (bS (zJ i)))) (pE (bX (zJ i)) x) a * f a)
    rw [integral_finsetSum _ fun i _ => ((trial_cart (bA_pos _) _ _).rapid.mul_slow hf.slow).integrable.const_mul _]
    --> ⊢ … = eC0 k i * ∑ i_1 ∈ range (pN (bX (zJ i))), ∫ (a : Space), pC (bX (zJ i)) i_1 * (cart (bA (bS (zJ i))) (nucX (bAt (bS (zJ i)))) (pE (bX (zJ i)) i_1) a * f a)
    simp only [integral_const_mul, bc]
  --> q : Q4;  k : ℕ  ⊢ (long)
  · simp only [Sum.elim_inr, Sum.elim_inl, G3_comm q]

theorem level_le {a Ω : ℝ} (ha : 0 < a) (hΩ : 0 < Ω) (c : Space) (n : ℕ) {f : Space → ℝ} (hf : Test f) :
    ∫ x, (Ω * (n + 1.5) - 1.5 * a + (a ^ 2 - Ω ^ 2) / 2 * ‖x - c‖ ^ 2) * ga a c x * f x ^ 2 ≤ (∫ x, ga a c x * gradSq f x) / 2 +
      ∑ m ∈ shellsBelow n, Ω * (n - m 0 - m 1 - m 2) * (∫ x, oscillatorState (fun _ => Ω) c m x * ga (a / 2) c x * f x) ^ 2 := by
  obtain ⟨g, eg⟩ : ∃ g, ga (a / 2) c = g := ⟨_, rfl⟩
  have e0 : g = gto (a / 2) c 0 := by funext x; /-> x : Space  ⊢ g x = gto (a / 2) c 0 x -/ simp [← eg, gto, ga]
  have sm : ContDiff ℝ (⊤ : ℕ∞) g := e0 ▸ contDiff_gto
  have sq' x : ga a c x = g x ^ 2 := by simp only [← eg, ga, sq, ← Real.exp_add]; congr 1; /-> ⊢ -a * (‖x - c‖ * ‖x - c‖) = -(a / 2) * (‖x - c‖ * ‖x - c‖) + -(a / 2) * (‖x - c‖ * ‖x - c‖) -/ ring
  have dd k x : pd (unit k) (pd (unit k) g) x = (a ^ 2 * (x k - c k) ^ 2 - a) * g x := by
    rw [e0, pd_gto]
    --> ⊢ pd (unit k) (fun x => ↑(0 k) * gto (a / 2) c (Function.update 0 k (0 k - 1)) x - 2 * (a / 2) * gto (a / 2) c (Function.update 0 k (0 k + 1)) x) x = … * gto (a / 2) c 0 x
    simp (disch := fun_prop) only [pd_sub, pd_const_mul]
    --> ⊢ ↑(0 k) * pd (unit k) (gto (a / 2) c (Function.update 0 k (0 k - 1))) x - 2 * (a / 2) * pd (unit k) (gto (a / 2) c (Function.update 0 k (0 k + 1))) x = …
    simp only [pd_gto, gto, Fin.prod_univ_three]
    fin_cases k <;> simp <;> ring
  have tv : Test fun x => g x * f x := ⟨sm.mul hf.smooth, hf.compact.mul_left⟩
  have sg : Slow g := eg ▸ slow_ga (by positivity) c
  have o := oscillator_shells hΩ c n tv.trial
  --> o : (Ω * (↑n + 3 / 2) * ∫ (x : Space), (g x * f x) ^ 2) - ∑ m ∈ shellsBelow n, Ω * (↑n - ↑(m 0) - ↑(m 1) - ↑(m 2)) * (∫ (x : Space), oscillatorState (fun x => Ω) c m x * (g x * f x)) ^ 2 ≤ form₁ (fun x => Ω ^ 2 / 2 * ‖x - c‖ ^ 2) (fun x => g x * f x) fun x => g x * f x
  rw [form₁_eq (by fun_prop) tv.trial tv.trial] at o
  --> o : … ≤ ∑ k, (∫ (x : Space), pd (unit k) (fun x => g x * f x) x * pd (unit k) (fun x => g x * f x) x) / 2 + ∫ (x : Space), Ω ^ 2 / 2 * ‖x - c‖ ^ 2 * (g x * f x * (g x * f x))
  simp only [← sq, integral_pd_mul_sq sm hf, dd, Fin.sum_univ_three] at o
  simp only [eg, sq', mul_assoc (oscillatorState _ _ _ _)]
  --> ⊢ ∫ (x : Space), … * g x ^ 2 * f x ^ 2 ≤ (∫ (x : Space), g x ^ 2 * gradSq f x) / 2 + ∑ x ∈ shellsBelow n, Ω * (↑n - ↑(x 0) - ↑(x 1) - ↑(x 2)) * (∫ (x_1 : Space), oscillatorState (fun x => Ω) c x x_1 * (g x_1 * f x_1)) ^ 2
  have H {u : Space → ℝ} (hu : Integrable u) : HI u (∫ x, u x) := ⟨hu, rfl⟩
  have A k := @H (fun x => g x ^ 2 * pd (unit k) f x ^ 2) (by fun_prop)
  --> A : ∀ (k : Fin 3), HI (fun x => g x ^ 2 * pd (unit k) f x ^ 2) (∫ (x : Space), g x ^ 2 * pd (unit k) f x ^ 2)
  have B (k : Fin 3) := @H (fun x => g x * ((a ^ 2 * (x k - c k) ^ 2 - a) * g x) * f x ^ 2) (by fun_prop)
  --> B : ∀ (k : Fin 3), HI (fun x => g x * ((a ^ 2 * (x.ofLp k - c.ofLp k) ^ 2 - a) * g x) * f x ^ 2) (∫ (x : Space), g x * ((a ^ 2 * (x.ofLp k - c.ofLp k) ^ 2 - a) * g x) * f x ^ 2)
  have := ((((((((((@H (fun x => g x ^ 2 * gradSq f x) (by fun_prop)).add (-1) (A 0)).add (-1) (A 1)).add (-1) (A 2)).add 1 (B 0)).add 1 (B 1)).add 1 (B 2)).add (-2)
    (@H (fun x => Ω ^ 2 / 2 * ‖x - c‖ ^ 2 * (g x * f x) ^ 2) (by fun_prop))).add (2 * Ω * (n + 3 / 2)) (@H (fun x => (g x * f x) ^ 2) (by fun_prop))).add (-2)
    (@H (fun x => (Ω * (n + 1.5) - 1.5 * a + (a ^ 2 - Ω ^ 2) / 2 * ‖x - c‖ ^ 2) * g x ^ 2 * f x ^ 2) (by fun_prop))).nonneg
    fun x => le_of_eq (by simp only [gradSq, nsq, Fin.sum_univ_three]; /-> x : Space  ⊢ (long) -/ ring)
  linarith

theorem by_atom {n : ℕ} {at' : ℕ → ℕ} (h : ∀ t < n, at' t < 5) (c : ℕ → ℝ) (F : ℕ → ℕ → ℝ) :
    ∑ A ∈ range 5, ∑ t ∈ range n, (if at' t = A then c t else 0) * F t A = ∑ t ∈ range n, c t * F t (at' t) := by
  rw [sum_comm]; /-> ⊢ ∑ y ∈ range n, ∑ x ∈ range 5, (if at' y = x then c y else 0) * F y x = ∑ t ∈ range n, c t * F t (at' t) -/ exact sum_congr rfl fun t ht => by simp [h t (mem_range.1 ht)]

theorem rough (hS : Sharp.Facts) (h : Rough.Facts) (r) (hr : Trial r) :
    el Del r r - 5000 * ∑ k ∈ range eZ, (∫ x, ell k x * r x) ^ 2 ≤ form₁ WP r r := by
  have sW := slow_WP; have sD := slow_Del
  --> sW : Slow WP;  sD : Slow Del
  have w : Weight fun x => WP x - Del x := by fun_prop
  suffices H : 0 * (∫ x, r x ^ 2) - ∑ k ∈ range eZ, 5000 * (∫ x, ell k x * r x) ^ 2 ≤ form₁ (fun x => WP x - Del x) r r by
    --> H : (0 * ∫ (x : Space), r x ^ 2) - ∑ k ∈ range eZ, 5000 * (∫ (x : Space), ell k x * r x) ^ 2 ≤ form₁ (fun x => WP x - Del x) r r
    rw [form₁_eq w hr hr, ← mul_sum] at H
    --> H : (0 * ∫ (x : Space), r x ^ 2) - 5000 * ∑ i ∈ range eZ, (∫ (x : Space), ell i x * r x) ^ 2 ≤ ∑ k, (∫ (x : Space), pd (unit k) r x * pd (unit k) r x) / 2 + ∫ (x : Space), (WP x - Del x) * (r x * r x)
    simp only [sub_mul] at H
    --> H : … ≤ … + ∫ (x : Space), WP x * (r x * r x) - Del x * (r x * r x)
    rw [integral_sub (by fun_prop) (by fun_prop)] at H
    --> H : … ≤ … + ((∫ (a : Space), WP a * (r a * r a)) - ∫ (a : Space), Del a * (r a * r a))
    rw [form₁_eq sW.weight hr hr, el]; /-> ⊢ (∫ (x : Space), Del x * (r x * r x)) - … ≤ ∑ k, (∫ (x : Space), pd (unit k) r x * pd (unit k) r x) / 2 + ∫ (x : Space), WP x * (r x * r x) -/ linarith
  refine hr.le_form₁ w (fun k _ => (cl_ell k).rapid.weight) fun f hf => ?_
  --> f : Space → ℝ;  hf : Test f
  --> ⊢ (0 * ∫ (x : Space), f x ^ 2) - ∑ a ∈ range eZ, 5000 * (∫ (x : Space), ell a x * f x) ^ 2 ≤ form₁ (fun x => WP x - Del x) f f
  have o := osc_le hS h hf
  --> o : ∑ o ∈ range oN, (oW o * ∫ (x : Space), sep (oq o) x * f x) ^ 2 ≤ ((rKap * ∫ (x : Space), gradSq f x) + rMass * ∫ (x : Space), f x ^ 2) + 5000 * ∑ k ∈ range eZ, (∫ (x : Space), ell k x * f x) ^ 2
  obtain ⟨⟨a1, a2, a3⟩, pw, th, -, -, cov, -⟩ := h
  --> a1 : ∀ t < vN, vAt t < 5;  a2 : ∀ t < utN, utAt t < 5;  a3 : ∀ t < rLev, rAt0 t < 5
  --> pw : ∀ i < meshN 1 + 1, ∀ A < 5, rM A ≤ rP A (mesh 1 i) (mesh 1 (i + 1)) 0 + ∑ k ∈ range 5, min 0 (rP A (mesh 1 i) (mesh 1 (i + 1)) (k + 1))
  --> th : ∀ i < 5001, ∑ s ∈ range rLev, rW s * Real.exp (-rGa s * max 0 (|↑i / 500 - 5 - nucX (rAt0 s) 2| - 2e-3) ^ 2) ≤ 1 - 2 * rKap
  --> cov : ∀ s < rLev, ∀ i < rDeg s, ∀ j < rDeg s - i, ∀ k < rDeg s - i - j, (∑ o ∈ range oN, if oR o = s ∧ oM o 0 = i ∧ oM o 1 = j ∧ oM o 2 = k then 1 else 0) = 1
  obtain ⟨g, eg⟩ : ∃ g : ℕ → Space → ℝ, ∀ s, ga (rGa s) (nuc (rAt0 s)) = g s := ⟨_, fun _ => rfl⟩
  have sg s : Slow (g s) := eg s ▸ slow_ga (rGa_pos s).le _
  have p1 x : rMass ≤ WP x - Del x + ∑ s ∈ range rLev, rW s * ((rE s + rQ s * ‖x - nuc (rAt0 s)‖ ^ 2) * g s x) := by
    have k A (hA : A ∈ range 5) := to_zero (by fun_prop) (fun x => on_mesh (x := x) 1 (((((min_gsum (J := vN) (fun t => if vAt t = A then vC t else 0) vA_nn).add
      (min_gsum (J := utN) (fun t => if utAt t = A then -2 * utC t else 0) utA_nn)).add (minorant_gaussian (a := 0.002) (if 1 = A then -(1 / omC) else 0) (by norm_num))).add
      (min_gsum (J := rLev) (fun s => if rAt0 s = A then rW s * rE s else 0) fun s => (rGa_pos s).le)).add
      (.sum (J := rLev) fun s _ => minorant_shell (if rAt0 s = A then rW s * rQ s else 0) (rGa_pos s))) fun i hi => pw i hi A (mem_range.1 hA)) (norm_nonneg (x - nuc A))
    refine (sum_le_sum k).trans (le_of_eq ?_)
    simp only [sum_add_distrib, gsum, mul_assoc (ite _ _ _), by_atom a1, by_atom a2, by_atom a3]
    --> ⊢ ∑ t ∈ range vN, vC t * Real.exp (-vA t * ‖x - nuc (vAt t)‖ ^ 2) + ∑ t ∈ range utN, -2 * utC t * Real.exp (-utA t * ‖x - nuc (utAt t)‖ ^ 2) + ∑ x_1 ∈ range 5, (if 1 = x_1 then -(1 / omC) else 0) * Real.exp (-2e-3 * ‖x - nuc x_1‖ ^ 2) + ∑ t ∈ range rLev, rW t * rE t * Real.exp (-rGa t * ‖x - nuc (rAt0 t)‖ ^ 2) + ∑ t ∈ range rLev, rW t * rQ t * (‖x - nuc (rAt0 t)‖ ^ 2 * Real.exp (-rGa t * ‖x - nuc (rAt0 t)‖ ^ 2)) = …
    simp only [ite_mul, zero_mul, sum_ite_eq, if_pos (show 1 ∈ range 5 by simp), WP, Vs, Ut, Del, ← eg, ga, add_mul, mul_add, sum_add_distrib, mul_assoc, ← mul_sum]
    ring
  have p2 x : ∑ s ∈ range rLev, rW s * g s x ≤ 1 - 2 * rKap := by
    obtain ⟨z, z1, z2, z3⟩ : ∃ z : ℝ, -5 ≤ z ∧ z ≤ 5 ∧ ∀ c : ℝ, -5 ≤ c ∧ c ≤ 5 → |z - c| ≤ |x 2 - c| :=
      ⟨max (-5) (min 5 (x 2)), by simp, by simp, fun c hc => by grind⟩
    have f1 := Nat.floor_le (show 0 ≤ 500 * (z + 5) by linarith)
    --> f1 : ↑⌊500 * (z + 5)⌋₊ ≤ 500 * (z + 5)
    have f2 := Nat.lt_floor_add_one (500 * (z + 5))
    --> f2 : 500 * (z + 5) < ↑⌊500 * (z + 5)⌋₊ + 1
    generalize ⌊500 * (z + 5)⌋₊ = i at f1 f2
    --> i : ℕ;  f1 : ↑i ≤ 500 * (z + 5);  f2 : 500 * (z + 5) < ↑i + 1
    refine le_trans (sum_le_sum fun s _ => mul_le_mul_of_nonneg_left ?_ (abs_nonneg _)) (th i (by exact_mod_cast (by linarith : (i : ℝ) < 5001)))
    --> s : ℕ;  x✝ : s ∈ range rLev
    --> ⊢ g s x ≤ Real.exp (-rGa s * max 0 (|↑i / 500 - 5 - nucX (rAt0 s) 2| - 2e-3) ^ 2)
    have := z3 (nucX (rAt0 s) 2) (by unfold nucX; norm_num; /-> ⊢ (-5 ≤ if rAt0 s = 0 then 1803 / 500 else if rAt0 s = 1 then 1123 / 1000 else if rAt0 s = 2 then -(2643 / 1000) else if rAt0 s = 3 then 903 / 200 else -(4617 / 1000)) ∧ (if rAt0 s = 0 then 1803 / 500 else if rAt0 s = 1 then 1123 / 1000 else if rAt0 s = 2 then -(2643 / 1000) else if rAt0 s = 3 then 903 / 200 else -(4617 / 1000)) ≤ 5 -/ split_ifs <;> norm_num)
    --> this : |z - nucX (rAt0 s) 2| ≤ |x.ofLp 2 - nucX (rAt0 s) 2|
    have m : max 0 (|(i : ℝ) / 500 - 5 - nucX (rAt0 s) 2| - 0.002) ≤ |x 2 - nucX (rAt0 s) 2| :=
      max_le (abs_nonneg _) (by rw [sub_le_iff_le_add, abs_le]; rw [abs_le] at this; /-> this : -|x.ofLp 2 - nucX (rAt0 s) 2| ≤ z - nucX (rAt0 s) 2 ∧ z - nucX (rAt0 s) 2 ≤ |x.ofLp 2 - nucX (rAt0 s) 2|  ⊢ -(|x.ofLp 2 - nucX (rAt0 s) 2| + 2e-3) ≤ ↑i / 500 - 5 - nucX (rAt0 s) 2 ∧ ↑i / 500 - 5 - nucX (rAt0 s) 2 ≤ |x.ofLp 2 - nucX (rAt0 s) 2| + 2e-3 -/ constructor <;> linarith)
    have m := pow_le_pow_left₀ (le_max_left _ _) m 2
    --> m : max 0 (|↑i / 500 - 5 - nucX (rAt0 s) 2| - 2e-3) ^ 2 ≤ |x.ofLp 2 - nucX (rAt0 s) 2| ^ 2
    rw [sq_abs] at m
    --> m : max 0 (|↑i / 500 - 5 - nucX (rAt0 s) 2| - 2e-3) ^ 2 ≤ (x.ofLp 2 - nucX (rAt0 s) 2) ^ 2
    rw [← eg, ga, Real.exp_le_exp, nsq]
    --> ⊢ -rGa s * ((x.ofLp 0 - (nuc (rAt0 s)).ofLp 0) ^ 2 + (x.ofLp 1 - (nuc (rAt0 s)).ofLp 1) ^ 2 + (x.ofLp 2 - (nuc (rAt0 s)).ofLp 2) ^ 2) ≤ -rGa s * …
    exact mul_le_mul_of_nonpos_left (m.trans (le_add_of_nonneg_left (by positivity))) (neg_nonpos.2 (rGa_pos s).le)
  have lv := sum_le_sum fun s (_ : s ∈ range rLev) => mul_le_mul_of_nonneg_left
    (level_le (rGa_pos s) (rOm_pos s) (nuc (rAt0 s)) (rDeg s) hf) (show 0 ≤ rW s from abs_nonneg _)
  simp only [mul_add (rW _), sum_add_distrib, eg, ← mul_div_assoc, ← sum_div] at lv
  have cv : ∑ s ∈ range rLev, rW s * ∑ m ∈ shellsBelow (rDeg s), rOm s * (rDeg s - m 0 - m 1 - m 2) *
      (∫ x, oscillatorState (fun _ => rOm s) (nuc (rAt0 s)) m x * ga (rGa s / 2) (nuc (rAt0 s)) x * f x) ^ 2 ≤
      ∑ o ∈ range oN, (oW o * ∫ x, sep (oq o) x * f x) ^ 2 := by
    obtain ⟨F, hF⟩ : ∃ F : ℕ → ℝ, ∀ o, (oW o * ∫ x, sep (oq o) x * f x) ^ 2 = F o := ⟨_, fun _ => rfl⟩
    refine le_trans (b := ∑ o ∈ range oN, ∑ s ∈ range rLev, ∑ i ∈ range (rDeg s), ∑ j ∈ range (rDeg s - i), ∑ k ∈ range (rDeg s - i - j),
      (if oR o = s ∧ oM o 0 = i ∧ oM o 1 = j ∧ oM o 2 = k then 1 else 0) * F o) (le_of_eq ?_) (sum_le_sum fun o _ => ?_)
    --> ⊢ … = ∑ o ∈ range oN, ∑ s ∈ range rLev, ∑ i ∈ range (rDeg s), ∑ j ∈ range (rDeg s - i), ∑ k ∈ range (rDeg s - i - j), (if oR o = s ∧ oM o 0 = i ∧ oM o 1 = j ∧ oM o 2 = k then 1 else 0) * F o
    · rw [sum_comm]; refine sum_congr rfl fun s hs => ?_
      --> s : ℕ;  hs : s ∈ range rLev
      --> ⊢ … = ∑ x ∈ range oN, ∑ i ∈ range (rDeg s), ∑ j ∈ range (rDeg s - i), ∑ k ∈ range (rDeg s - i - j), (if oR x = s ∧ oM x 0 = i ∧ oM x 1 = j ∧ oM x 2 = k then 1 else 0) * F x
      rw [sum_shellsBelow, mul_sum, sum_comm]; refine sum_congr rfl fun i hi => ?_
      --> i : ℕ;  hi : i ∈ range (rDeg s)
      --> ⊢ rW s * ∑ j ∈ range (rDeg s - i), ∑ k ∈ range (rDeg s - i - j), rOm s * (↑(rDeg s) - ↑(![i, j, k] 0) - ↑(![i, j, k] 1) - ↑(![i, j, k] 2)) * (∫ (x : Space), oscillatorState (fun x => rOm s) (nuc (rAt0 s)) ![i, j, k] x * ga (rGa s / 2) (nuc (rAt0 s)) x * f x) ^ 2 = ∑ x ∈ range oN, …
      rw [mul_sum, sum_comm]; refine sum_congr rfl fun j hj => ?_
      --> j : ℕ;  hj : j ∈ range (rDeg s - i)  ⊢ rW s * … = ∑ x ∈ range oN, …
      rw [mul_sum, sum_comm]; refine sum_congr rfl fun k hk => ?_
      --> k : ℕ;  hk : k ∈ range (rDeg s - i - j)  ⊢ rW s * (… * …) = ∑ x ∈ range oN, …
      rw [mem_range] at hs hi hj hk
      --> hs : s < rLev;  hi : i < rDeg s;  hj : j < rDeg s - i;  hk : k < rDeg s - i - j
      refine ((collect (cov s hs i hi j hj k hk) 1 _ F fun o z => ?_).trans (one_mul _)).symm
      --> o : ℕ;  z : oR o = s ∧ oM o 0 = i ∧ oM o 1 = j ∧ oM o 2 = k
      --> ⊢ F o = rW s * (rOm s * (↑(rDeg s) - ↑(![i, j, k] 0) - ↑(![i, j, k] 1) - ↑(![i, j, k] 2)) * (∫ (x : Space), oscillatorState (fun x => rOm s) (nuc (rAt0 s)) ![i, j, k] x * ga (rGa s / 2) (nuc (rAt0 s)) x * f x) ^ 2)
      have : (0 : ℝ) ≤ rDeg s - i - j - k := by
        have : (i + j + k : ℝ) ≤ rDeg s := by exact_mod_cast (by omega : i + j + k ≤ rDeg s)
        linarith
      simp only [← hF, oW, oq, z, sep_osc hs, mul_pow]
      --> ⊢ √(rW s * (rOm s * (↑(rDeg s) - ↑i - ↑j - ↑k))) ^ 2 * … = rW s * (rOm s * (↑(rDeg s) - ↑(![i, j, k] 0) - ↑(![i, j, k] 1) - ↑(![i, j, k] 2)) * (∫ (x : Space), oscillatorState (fun x => rOm s) (nuc (rAt0 s)) ![i, j, k] x * ga (rGa s / 2) (nuc (rAt0 s)) x * f x) ^ 2)
      rw [Real.sq_sqrt (mul_nonneg (show 0 ≤ rW s from abs_nonneg _) (mul_nonneg (rOm_pos s).le this)), mul_assoc]; /-> ⊢ rW s * (rOm s * (↑(rDeg s) - ↑i - ↑j - ↑k) * …) = … -/ rfl
    --> o : ℕ;  x✝ : o ∈ range oN
    --> ⊢ ∑ s ∈ range rLev, ∑ i ∈ range (rDeg s), ∑ j ∈ range (rDeg s - i), ∑ k ∈ range (rDeg s - i - j), (if oR o = s ∧ oM o 0 = i ∧ oM o 1 = j ∧ oM o 2 = k then 1 else 0) * F o ≤ …
    · have : 0 ≤ F o := hF o ▸ sq_nonneg _
      simp only [hF, ite_and, ite_mul, zero_mul, one_mul, sum_ite_irrel, sum_const_zero, sum_ite_eq]
      --> ⊢ (if oR o ∈ range rLev then if oM o 0 ∈ range (rDeg (oR o)) then if oM o 1 ∈ range (rDeg (oR o) - oM o 0) then if oM o 2 ∈ range (rDeg (oR o) - oM o 0 - oM o 1) then F o else 0 else 0 else 0 else 0) ≤ F o
      split_ifs <;> linarith
  --> cv : ∑ s ∈ range rLev, rW s * ∑ m ∈ shellsBelow (rDeg s), rOm s * (↑(rDeg s) - ↑(m 0) - ↑(m 1) - ↑(m 2)) * (∫ (x : Space), oscillatorState (fun x => rOm s) (nuc (rAt0 s)) m x * ga (rGa s / 2) (nuc (rAt0 s)) x * f x) ^ 2 ≤ ∑ o ∈ range oN, (oW o * ∫ (x : Space), sep (oq o) x * f x) ^ 2
  have H {u : Space → ℝ} (hu : Integrable u) : HI u (∫ x, u x) := ⟨hu, rfl⟩
  have S {u : ℕ → Space → ℝ} (hu : ∀ s, Integrable (u s)) : HI (fun x => ∑ s ∈ range rLev, rW s * u s x) (∑ s ∈ range rLev, rW s * ∫ x, u s x) :=
    ⟨integrable_finsetSum _ fun s _ => (hu s).const_mul _, by rw [integral_finsetSum _ fun s _ => (hu s).const_mul _]; /-> u : ℕ → Space → ℝ;  hu : ∀ (s : ℕ), Integrable (u s) volume  ⊢ ∑ i ∈ range rLev, ∫ (a : Space), rW i * u i a ∂volume = ∑ s ∈ range rLev, rW s * ∫ (x : Space), u s x -/ simp only [integral_const_mul]⟩
  have := (((((@H (fun x => (WP x - Del x) * f x ^ 2) (by fun_prop)).add (-rMass) (@H (fun x => f x ^ 2) (by fun_prop))).add ((1 - 2 * rKap) / 2)
    (@H (fun x => gradSq f x) (by fun_prop))).add 1 (@S (fun s x => (rE s + rQ s * ‖x - nuc (rAt0 s)‖ ^ 2) * g s x * f x ^ 2) fun s => by fun_prop)).add (-1 / 2)
    (@S (fun s x => g s x * gradSq f x) fun s => by fun_prop)).nonneg fun x => by
      --> x : Space
      --> ⊢ 0 ≤ (WP x - Del x) * f x ^ 2 + -rMass * f x ^ 2 + (1 - 2 * rKap) / 2 * gradSq f x + 1 * ∑ s ∈ range rLev, rW s * ((rE s + rQ s * ‖x - nuc (rAt0 s)‖ ^ 2) * g s x * f x ^ 2) + -1 / 2 * ∑ s ∈ range rLev, rW s * (g s x * gradSq f x)
      simp only [← mul_assoc (rW _) _ (f x ^ 2), ← mul_assoc (rW _) _ (gradSq f x), ← sum_mul]
      --> ⊢ 0 ≤ … + 1 * ((∑ i ∈ range rLev, rW i * ((rE i + rQ i * ‖x - nuc (rAt0 i)‖ ^ 2) * g i x)) * f x ^ 2) + -1 / 2 * ((∑ i ∈ range rLev, rW i * g i x) * gradSq f x)
      have a := mul_le_mul_of_nonneg_right (p1 x) (sq_nonneg (f x))
      --> a : rMass * f x ^ 2 ≤ (WP x - Del x + ∑ s ∈ range rLev, rW s * ((rE s + rQ s * ‖x - nuc (rAt0 s)‖ ^ 2) * g s x)) * f x ^ 2
      have b := mul_le_mul_of_nonneg_right (p2 x) (show 0 ≤ gradSq f x by unfold gradSq; /-> ⊢ 0 ≤ ∑ k, pd (unit k) f x ^ 2 -/ positivity)
      --> b : (∑ s ∈ range rLev, rW s * g s x) * gradSq f x ≤ (1 - 2 * rKap) * gradSq f x
      linarith
  --> this : 0 ≤ ((((∫ (x : Space), (WP x - Del x) * f x ^ 2) + -rMass * ∫ (x : Space), f x ^ 2) + (1 - 2 * rKap) / 2 * ∫ (x : Space), gradSq f x) + 1 * ∑ s ∈ range rLev, rW s * ∫ (x : Space), (rE s + rQ s * ‖x - nuc (rAt0 s)‖ ^ 2) * g s x * f x ^ 2) + -1 / 2 * ∑ s ∈ range rLev, rW s * ∫ (x : Space), g s x * gradSq f x
  simp only [rE, rQ] at this
  --> this : 0 ≤ (… + 1 * ∑ s ∈ range rLev, rW s * ∫ (x : Space), (rOm s * (↑(rDeg s) + 1.5) - 1.5 * rGa s + (rGa s ^ 2 - rOm s ^ 2) / 2 * ‖x - nuc (rAt0 s)‖ ^ 2) * g s x * f x ^ 2) + …
  rw [form₁_self w hf.trial, ← mul_sum]
  --> ⊢ (0 * ∫ (x : Space), f x ^ 2) - 5000 * ∑ i ∈ range eZ, (∫ (x : Space), ell i x * f x) ^ 2 ≤ (∫ (x : Space), gradSq f x) / 2 + ∫ (x : Space), (WP x - Del x) * f x ^ 2
  linarith

end Sol
end
end

-- Module Split
def Split.Facts : Prop :=
  (∀ «i» : ℕ, «i» < ((Numerics.«meshN» (2 : ℕ)) + (1 : ℕ)) → ((1.0001 : ℝ) ≤ ((Numerics.«krP» (Numerics.«mesh» (2 : ℕ) «i») (Numerics.«mesh» (2 : ℕ) («i» + (1 : ℕ))) (0 : ℕ)) + (∑ «k» ∈ Finset.range (8 : ℕ), (min (0 : ℝ) (Numerics.«krP» (Numerics.«mesh» (2 : ℕ) «i») … (the rest restates the numerics in Lean)
section
noncomputable section
namespace Sol
set_option maxHeartbeats 400000
open Finset QM Numerics

theorem lE_pos (t) : 0 < lE t := Real.exp_pos _
theorem lS_pos (t j) : 0 < lS t j := Real.exp_pos _
def Vons (y : Space) : ℝ := ∑ t ∈ range lN, ∑ A ∈ range 5, gsum lR (lVc A t) (lVt t) ‖y - nuc A‖

theorem onsager (x : Config 28) : ∑ i, Vons (x i) - lConst ≤ ∑ i, ∑ j ∈ Iio i, gsum lN lC lT ‖x i - x j‖ := by
  have k t := mul_le_mul_of_nonneg_left ((posKernel_cloud_overlap (X := Space ⊕ ℕ × ℕ) (Sum.elim id fun a => nuc a.1)
    (s := Sum.elim (fun _ => lE t) fun a => lS t a.2) (by rintro (_ | _); exacts [lE_pos _, lS_pos _ _])).onsager
    (fun i => .inl (x i)) (range 5 ×ˢ range lR) (fun a => lQ t a.1 a.2) .inr) (show 0 ≤ lW t from abs_nonneg _)
  simp only [Sum.elim_inl, Sum.elim_inr, id, sum_product, sum_sub_distrib, sub_self, norm_zero, ← nucD_eq] at k
  refine le_trans (le_of_eq ?_) ((sum_le_sum fun t (_ : t ∈ range lN) => k t).trans (le_of_eq ?_))
  · simp only [Vons]; rw [sum_comm, lConst, ← sum_sub_distrib]
    refine sum_congr rfl fun t _ => ?_
    --> t : ℕ;  x✝ : t ∈ range lN  ⊢ (long)
    rw [sub_sub, mul_sub, mul_add, mul_div_assoc]
    refine congrArg₂ _ ?_ (congrArg₂ _ (by simp [lC]; ring) rfl)
    --> ⊢ ∑ x_1, ∑ A ∈ range 5, gsum lR (lVc A t) (lVt t) ‖x x_1 - nuc A‖ = lW t * ∑ x_1, ∑ x_2 ∈ range 5, ∑ x_3 ∈ range lR, lQ t x_2 x_3 * (Real.exp (-‖x x_1 - nuc x_2‖ ^ 2 / (lE t + lS t x_3)) / √(lE t + lS t x_3) ^ 3)
    simp only [gsum, mul_sum]
    --> ⊢ ∑ x_1, ∑ A ∈ range 5, ∑ k ∈ range lR, lVc A t k * Real.exp (-lVt t k * ‖x x_1 - nuc A‖ ^ 2) = ∑ x_1, ∑ x_2 ∈ range 5, ∑ i ∈ range lR, lW t * (lQ t x_2 i * (Real.exp (-‖x x_1 - nuc x_2‖ ^ 2 / (lE t + lS t i)) / √(lE t + lS t i) ^ 3))
    exact sum_congr rfl fun _ _ => sum_congr rfl fun _ _ => sum_congr rfl fun _ _ => by rw [lVc, lVt, neg_mul, one_div_mul_eq_div, neg_div]; /-> x✝⁵ : Fin 28;  x✝⁴ : x✝⁵ ∈ univ;  x✝² : x✝³ ∈ range 5;  x✝ : x✝¹ ∈ range lR  ⊢ lW t * lQ t x✝³ x✝¹ / √(lE t + lS t x✝¹) ^ 3 * Real.exp (-(‖x x✝⁵ - nuc x✝³‖ ^ 2 / (lE t + lS t x✝¹))) = lW t * (lQ t x✝³ x✝¹ * (Real.exp (-(‖x x✝⁵ - nuc x✝³‖ ^ 2 / (lE t + lS t x✝¹))) / √(lE t + lS t x✝¹) ^ 3)) -/ ring
  --> ⊢ ∑ i ∈ range lN, lW i * ∑ i_1, ∑ j < i_1, Real.exp (-‖x i_1 - x j‖ ^ 2 / (lE i + lE i)) / √(lE i + lE i) ^ 3 = …
  · simp only [gsum, mul_sum]; rw [sum_comm]; refine sum_congr rfl fun _ _ => ?_; rw [sum_comm]
    --> x✝¹ : Fin 28;  x✝ : x✝¹ ∈ univ
    --> ⊢ ∑ y < x✝¹, ∑ x_1 ∈ range lN, lW x_1 * (Real.exp (-‖x x✝¹ - x y‖ ^ 2 / (lE x_1 + lE x_1)) / √(lE x_1 + lE x_1) ^ 3) = ∑ j < x✝¹, ∑ k ∈ range lN, lC k * Real.exp (-lT k * ‖x x✝¹ - x j‖ ^ 2)
    exact sum_congr rfl fun _ _ => sum_congr rfl fun _ _ => by rw [lC, lT, neg_mul, one_div_mul_eq_div, neg_div]; /-> x✝⁴ : x✝⁵ ∈ univ;  x✝² : x✝³ ∈ Iio x✝⁵;  x✝¹ : ℕ;  x✝ : x✝¹ ∈ range lN  ⊢ lW x✝¹ * (Real.exp (-(‖x x✝⁵ - x x✝³‖ ^ 2 / (lE x✝¹ + lE x✝¹))) / √(lE x✝¹ + lE x✝¹) ^ 3) = lW x✝¹ / √(lE x✝¹ + lE x✝¹) ^ 3 * Real.exp (-(‖x x✝⁵ - x x✝³‖ ^ 2 / (lE x✝¹ + lE x✝¹))) -/ ring

theorem ker_le (hP : Point.Facts) (h : Split.Facts) : (∀ r, 0 ≤ r → 1.0001 ≤ EV.ker r * (gsum loN loC loT r - gsum lN lC lT r + lFloor)) := by
  have a j : 0 ≤ VkT j := abs_nonneg _
  have b j : 0 ≤ lT j := by have := lE_pos j; unfold lT; /-> this : 0 < lE j  ⊢ 0 ≤ 1 / (lE j + lE j) -/ positivity
  intro r
  --> r : ℝ
  refine to_zero (f := fun r => EV.ker r * (gsum loN loC loT r - gsum lN lC lT r + lFloor)) (by unfold EV.ker; fun_prop) fun x hx => ?_
  --> x : ℝ;  hx : 0 < x  ⊢ 1.0001 ≤ EV.ker x * (gsum loN loC loT x - gsum lN lC lT x + lFloor)
  refine (on_mesh 2 (.sum (J := Vnk) fun j _ => ((min_gsum (J := loN) (fun i => VkC j * loC i) (t := fun i => VkT j + loT i) fun i => add_nonneg (a j) (abs_nonneg _)).add
    (min_gsum (J := lN) (fun i => VkC j * -lC i) fun i => add_nonneg (a j) (b i))).add (minorant_gaussian (VkC j * lFloor) (a j))) h.1 hx).trans (le_of_eq ?_)
  --> ⊢ ∑ j ∈ range Vnk, (gsum loN (fun i => VkC j * loC i) (fun i => VkT j + loT i) x + gsum lN (fun i => VkC j * -lC i) (fun i => VkT j + lT i) x + VkC j * lFloor * Real.exp (-VkT j * x ^ 2)) = …
  have e n (c t : ℕ → ℝ) (d s : ℝ) : gsum n (fun i => d * c i) (fun i => s + t i) x = d * Real.exp (-s * x ^ 2) * gsum n c t x := by
    simp only [gsum, mul_sum, neg_add, add_mul, Real.exp_add]; /-> ⊢ ∑ x_1 ∈ range n, d * c x_1 * (Real.exp (-s * x ^ 2) * Real.exp (-t x_1 * x ^ 2)) = ∑ i ∈ range n, d * Real.exp (-s * x ^ 2) * (c i * Real.exp (-t i * x ^ 2)) -/ exact sum_congr rfl fun _ _ => by ring
  simp only [e, gsum_neg]
  --> ⊢ ∑ x_1 ∈ range Vnk, (VkC x_1 * Real.exp (-VkT x_1 * x ^ 2) * gsum loN loC loT x + VkC x_1 * Real.exp (-VkT x_1 * x ^ 2) * -gsum lN lC lT x + VkC x_1 * lFloor * Real.exp (-VkT x_1 * x ^ 2)) = …
  rw [show EV.ker x = ∑ j ∈ range Vnk, VkC j * Real.exp (-VkT j * x ^ 2) from rfl, sum_mul]; /-> ⊢ … = ∑ i ∈ range Vnk, VkC i * Real.exp (-VkT i * x ^ 2) * … -/ exact sum_congr rfl fun _ _ => by ring

theorem ker_pos (hP : Point.Facts) (h : Split.Facts) {r} (hr : 0 ≤ r) : 0 < EV.ker r := by
  by_contra! z
  --> z : EV.ker r ≤ 0  ⊢ False
  obtain ⟨s, hs, e⟩ := intermediate_value_Icc' hr (cont_gsum Vnk VkC VkT).continuousOn ⟨z, by simpa [gsum] using h.2.1⟩
  --> s : ℝ;  hs : s ∈ Set.Icc 0 r;  e : gsum Vnk VkC VkT s = 0
  have := ker_le hP h s hs.1
  --> this : 1.0001 ≤ EV.ker s * (gsum loN loC loT s - gsum lN lC lT s + lFloor)
  rw [EV.ker, e] at this; /-> this : 1.0001 ≤ 0 * (gsum loN loC loT s - gsum lN lC lT s + lFloor) -/ norm_num at this

theorem up_le (h : Split.Facts) {x : ℝ} (hx : 0 < x) : yuk x ≤ gsum upN upC upT x + tip * (1 / x ^ 2) := by
  have := on_mesh 3 ((max_yuk (d := tip) (Real.exp_pos _)).add (min_gsum (J := upN) upC (t := upT) fun _ => abs_nonneg _)) h.2.2.1 hx
  --> this : 0 ≤ tip / x ^ 2 - yuk x + gsum upN upC upT x
  rw [mul_one_div]; /-> ⊢ yuk x ≤ gsum upN upC upT x + tip / x ^ 2 -/ linarith

theorem nuc_le (hR : Rough.Facts) (h : Split.Facts) {y : Space} (hy : ∀ a, 0 < ‖y - nuc a‖) :
    ∑ A ∈ range 5, vB A + keep * (Vs y - Ut y) ≤ Vons y - Vnuc y + ∑ a ∈ range 5, tip * nucZ a * (1 / ‖y - nuc a‖ ^ 2) := by
  have b t j : 0 ≤ lVt t j := by have := lE_pos t; have := lS_pos t j; unfold lVt; /-> this✝ : 0 < lE t;  this : 0 < lS t j  ⊢ 0 ≤ 1 / (lE t + lS t j) -/ positivity
  have k := sum_le_sum fun A (hA : A ∈ range 5) => on_mesh 1 ((((min_gsum (J := upN) (fun j => -nucZ A * upC j) (t := upT) fun _ => abs_nonneg _).add
    (.sum (J := lN) fun t _ => min_gsum (J := lR) (lVc A t) (b t))).add (min_gsum (J := vN) (fun t => if vAt t = A then -keep * vC t else 0) vA_nn)).add
    (min_gsum (J := utN) (fun t => if utAt t = A then keep * utC t else 0) utA_nn)) (fun i hi => h.2.2.2.2.1 i hi A (mem_range.1 hA)) (hy A)
  --> k : ∑ i ∈ range 5, vB i ≤ ∑ i ∈ range 5, (gsum upN (fun j => -nucZ i * upC j) upT ‖y - nuc i‖ + ∑ j ∈ range lN, gsum lR (lVc i j) (lVt j) ‖y - nuc i‖ + gsum vN (fun t => if vAt t = i then -keep * vC t else 0) vA ‖y - nuc i‖ + gsum utN (fun t => if utAt t = i then keep * utC t else 0) utA ‖y - nuc i‖)
  have u := sum_le_sum fun A (_ : A ∈ range 5) => mul_le_mul_of_nonneg_left (up_le h (hy A)) (nucZ_pos A).le
  --> u : ∑ i ∈ range 5, nucZ i * yuk ‖y - nuc i‖ ≤ ∑ i ∈ range 5, nucZ i * (gsum upN upC upT ‖y - nuc i‖ + tip * (1 / ‖y - nuc i‖ ^ 2))
  simp only [sum_add_distrib, gsum, by_atom hR.1.1, by_atom hR.1.2.1] at k
  --> k : ∑ i ∈ range 5, vB i ≤ ∑ x ∈ range 5, ∑ x_1 ∈ range upN, -nucZ x * upC x_1 * Real.exp (-upT x_1 * ‖y - nuc x‖ ^ 2) + ∑ x ∈ range 5, ∑ j ∈ range lN, ∑ k ∈ range lR, lVc x j k * Real.exp (-lVt j k * ‖y - nuc x‖ ^ 2) + ∑ t ∈ range vN, -keep * vC t * Real.exp (-vA t * ‖y - nuc (vAt t)‖ ^ 2) + ∑ t ∈ range utN, keep * utC t * Real.exp (-utA t * ‖y - nuc (utAt t)‖ ^ 2)
  simp only [mul_assoc, ← mul_sum, neg_mul, sum_neg_distrib] at k
  --> k : ∑ i ∈ range 5, vB i ≤ -∑ x ∈ range 5, nucZ x * ∑ i ∈ range upN, upC i * Real.exp (-(upT i * ‖y - nuc x‖ ^ 2)) + ∑ x ∈ range 5, ∑ x_1 ∈ range lN, ∑ x_2 ∈ range lR, lVc x x_1 x_2 * Real.exp (-(lVt x_1 x_2 * ‖y - nuc x‖ ^ 2)) + -(keep * ∑ i ∈ range vN, vC i * Real.exp (-(vA i * ‖y - nuc (vAt i)‖ ^ 2))) + keep * ∑ i ∈ range utN, utC i * Real.exp (-(utA i * ‖y - nuc (utAt i)‖ ^ 2))
  simp only [mul_add, sum_add_distrib, gsum, neg_mul, mul_left_comm (nucZ _) tip] at u
  --> u : … ≤ ∑ x ∈ range 5, nucZ x * ∑ x_1 ∈ range upN, upC x_1 * Real.exp (-(upT x_1 * ‖y - nuc x‖ ^ 2)) + ∑ x ∈ range 5, tip * (nucZ x * (1 / ‖y - nuc x‖ ^ 2))
  rw [Vons, sum_comm]
  --> ⊢ … ≤ ∑ y_1 ∈ range 5, ∑ x ∈ range lN, gsum lR (lVc y_1 x) (lVt x) ‖y - nuc y_1‖ - Vnuc y + …
  simp only [Vs, Ut, Vnuc, ga, gsum, neg_mul, mul_assoc tip]
  --> ⊢ ∑ A ∈ range 5, vB A + keep * (∑ x ∈ range vN, vC x * Real.exp (-(vA x * ‖y - nuc (vAt x)‖ ^ 2)) - ∑ x ∈ range utN, utC x * Real.exp (-(utA x * ‖y - nuc (utAt x)‖ ^ 2))) ≤ ∑ x ∈ range 5, ∑ x_1 ∈ range lN, ∑ x_2 ∈ range lR, lVc x x_1 x_2 * Real.exp (-(lVt x_1 x_2 * ‖y - nuc x‖ ^ 2)) - ∑ a ∈ range 5, nucZ a * yuk ‖y - nuc a‖ + ∑ x ∈ range 5, tip * (nucZ x * (1 / ‖y - nuc x‖ ^ 2))
  linarith

def far (x y : Space) (a : ℕ) : ℝ := √(‖x - nuc a‖ ^ 2 + ‖y - nuc a‖ ^ 2)
theorem far_tri (x y a b) : √(2 * nucD a b) - far x y b ≤ far x y a := by
  have := dist_triangle_left (WithLp.toLp 2 (nuc a, nuc a)) (WithLp.toLp 2 (nuc b, nuc b)) (WithLp.toLp 2 (x, y))
  --> this : dist (WithLp.toLp 2 (nuc a, nuc a)) (WithLp.toLp 2 (nuc b, nuc b)) ≤ dist (WithLp.toLp 2 (x, y)) (WithLp.toLp 2 (nuc a, nuc a)) + dist (WithLp.toLp 2 (x, y)) (WithLp.toLp 2 (nuc b, nuc b))
  simp only [WithLp.prod_dist_eq_of_L2] at this
  simpa [dist_eq_norm, far, nucD_eq, two_mul] using this
theorem win_far (c b x y a) : c * (ga b (nuc a) x * ga b (nuc a) y) = win c b (far x y a) := by
  rw [win, far, max_eq_right (Real.sqrt_nonneg _), Real.sq_sqrt (by positivity), mul_add, Real.exp_add]; /-> ⊢ … = c * (Real.exp (-b * ‖x - nuc a‖ ^ 2) * Real.exp (-b * ‖y - nuc a‖ ^ 2)) -/ rfl
theorem win_le {c c' b b' t t' : ℝ} (h0 : 0 ≤ c) (hc : c ≤ c') (h1 : 0 ≤ b') (hb : b' ≤ b) (ht : t' ≤ t) : win c b t ≤ win c' b' t' := by
  have := h0.trans hc; have := h1.trans hb
  --> this✝ : 0 ≤ c';  this : 0 ≤ b
  simp only [win, neg_mul]; /-> ⊢ c * Real.exp (-(b * max 0 t ^ 2)) ≤ c' * Real.exp (-(b' * max 0 t' ^ 2)) -/ gcongr
theorem rho_atom (c b a x y) (hc : 0 < c) : rho EV.ker 2 (fun w => if w = 0 then 1 else 1 / c) (fun w => ga (if w = 0 then 0 else -b) (nuc a)) x y =
    EV.ker ‖x - y‖ / share (win c b (far x y a)) := by
  rw [← win_far]
  --> ⊢ … = EV.ker ‖x - y‖ / share (c * (ga b (nuc a) x * ga b (nuc a) y))
  have e z : ga (-b) (nuc a) z = (ga b (nuc a) z)⁻¹ := by simp [ga, ← Real.exp_neg]
  have p z : 0 < ga b (nuc a) z := Real.exp_pos _
  have := p x; have := p y
  --> this✝ : 0 < ga b (nuc a) x;  this : 0 < ga b (nuc a) y
  simp [rho, sum_range_succ, e, show ∀ z, ga 0 (nuc a) z = 1 by simp [ga], share]
  --> ⊢ EV.ker ‖x - y‖ * (1 + c⁻¹ * ((ga b (nuc a) x)⁻¹ * (ga b (nuc a) y)⁻¹)) = EV.ker ‖x - y‖ / (c * (ga b (nuc a) x * ga b (nuc a) y) / (1 + c * (ga b (nuc a) x * ga b (nuc a) y)))
  field_simp; /-> ⊢ EV.ker ‖x - y‖ * (c * ga b (nuc a) x * ga b (nuc a) y + 1) = EV.ker ‖x - y‖ * (1 + c * ga b (nuc a) x * ga b (nuc a) y) -/ ring

theorem partition (h : Split.Facts) (x y : Space) : ∃ a o b v : ℝ, (0 < a ∧ 0 < o ∧ 0 < b ∧ 0 < v) ∧ a + o + b + v ≤ 1.0001 ∧
    rhoA x y = EV.ker ‖x - y‖ / a ∧ rhoO x y = EV.ker ‖x - y‖ / o ∧ rhoB x y = EV.ker ‖x - y‖ / b ∧ rhoV x y = EV.ker ‖x - y‖ / v := by
  obtain ⟨-, -, -, -, -, ⟨n5, c0, b0, t1, t2, t3, t4, c1, c2, c3, c4, b1, b2⟩, ⟨s1, s2, s3⟩, cell, -⟩ := h
  --> n5 : Vnw = 5;  c0 : VwC 0 = 1;  b0 : VwB 0 = 0;  t1 : VwAt 1 = Aat;  t2 : VwAt 2 = Oat
  --> t3 : VwAt 3 = Bat;  t4 : VwAt 4 = Bat;  c1 : Aamp ≤ VwC 1;  c2 : Oamp ≤ VwC 2;  c3 : 0 ≤ VwC 3
  --> c4 : 0 ≤ VwC 4;  b1 : VwB 1 ≤ Abeta;  b2 : VwB 2 ≤ Obeta;  s1 : win Oamp Obeta 3.4 ≤ 4e-5
  --> s2 : win Aamp Abeta (√(2 * nucD Aat Oat) - 3.4) ≤ 4e-5;  s3 : win Bamp Bbeta 3 ≤ 6e-5
  --> cell : ∀ i < 30000, shares (↑i / 10000) ((↑i + 1) / 10000) ≤ 1.00006
  have pa : 0 < Aamp := Real.exp_pos _
  have po : 0 < Oamp := Real.exp_pos _
  have pb : 0 < Bamp := Real.exp_pos _
  have wp {c} (h : 0 < c) b t : 0 < win c b t := mul_pos h (Real.exp_pos _)
  have wn {c} (h : 0 ≤ c) b t : 0 ≤ win c b t := mul_nonneg h (Real.exp_pos _).le
  have mA {t u} : t ≤ u → win Aamp Abeta u ≤ win Aamp Abeta t := win_le pa.le le_rfl (Real.exp_pos _).le le_rfl
  have mO {t u} : t ≤ u → win Oamp Obeta u ≤ win Oamp Obeta t := win_le po.le le_rfl (Real.exp_pos _).le le_rfl
  have mB {t u} : t ≤ u → win Bamp Bbeta u ≤ win Bamp Bbeta t := win_le pb.le le_rfl (Real.exp_pos _).le le_rfl
  have sp {s} (h : 0 < s) : 0 < share s := by unfold share; /-> ⊢ 0 < s / (1 + s) -/ positivity
  have sl {s} (h : 0 < s) : share s ≤ s := div_le_self h.le (by linarith)
  have a0 := wp pa Abeta (far x y Aat); have o0 := wp po Obeta (far x y Oat); have e0 := wp pb Bbeta (far x y Bat)
  --> a0 : 0 < win Aamp Abeta (far x y Aat);  o0 : 0 < win Oamp Obeta (far x y Oat)
  --> e0 : 0 < win Bamp Bbeta (far x y Bat)
  have a1 := win_le pa.le c1 (abs_nonneg _) b1 (le_refl (far x y Aat))
  --> a1 : win Aamp Abeta (far x y Aat) ≤ win (VwC 1) |VwB0 1| (far x y Aat)
  have o1 := win_le po.le c2 (abs_nonneg _) b2 (le_refl (far x y Oat))
  --> o1 : win Oamp Obeta (far x y Oat) ≤ win (VwC 2) |VwB0 2| (far x y Oat)
  change _ ≤ win _ (VwB 1) _ at a1; change _ ≤ win _ (VwB 2) _ at o1
  --> a1 : win Aamp Abeta (far x y Aat) ≤ win (VwC 1) (VwB 1) (far x y Aat)
  --> o1 : win Oamp Obeta (far x y Oat) ≤ win (VwC 2) (VwB 2) (far x y Oat)
  have d0 t := add_nonneg (wn c3 (VwB 3) t) (wn c4 (VwB 4) t)
  --> d0 : ∀ (t : ℝ), 0 ≤ win (VwC 3) (VwB 3) t + win (VwC 4) (VwB 4) t
  refine ⟨_, _, _, 1 / (1 + (win (VwC 3) (VwB 3) (far x y Bat) + win (VwC 4) (VwB 4) (far x y Bat)) +
    (win (VwC 1) (VwB 1) (far x y Aat) + win (VwC 2) (VwB 2) (far x y Oat))), ⟨sp a0, sp o0, sp e0, one_div_pos.2 (by linarith [d0 (far x y Bat)])⟩, ?_,
    rho_atom _ _ _ _ _ pa, rho_atom _ _ _ _ _ po, rho_atom _ _ _ _ _ pb, ?_⟩
  swap
  --> ⊢ rhoV x y = EV.ker ‖x - y‖ / (1 / (1 + (win (VwC 3) (VwB 3) (far x y Bat) + win (VwC 4) (VwB 4) (far x y Bat)) + (win (VwC 1) (VwB 1) (far x y Aat) + win (VwC 2) (VwB 2) (far x y Oat))))
  · simp only [rhoV, rho, n5, sum_range_succ, sum_range_zero, EV.wt, win_far, t1, t2, t3, t4, c0, b0, show ∀ t, win 1 0 t = 1 by simp [win], one_div, div_inv_eq_mul]; /-> ⊢ EV.ker ‖x - y‖ * (0 + 1 + win (VwC 1) (VwB 1) (far x y Aat) + win (VwC 2) (VwB 2) (far x y Oat) + win (VwC 3) (VwB 3) (far x y Bat) + win (VwC 4) (VwB 4) (far x y Bat)) = EV.ker ‖x - y‖ * … -/ ring
  --> ⊢ share (win Aamp Abeta (far x y Aat)) + share (win Oamp Obeta (far x y Oat)) + share (win Bamp Bbeta (far x y Bat)) + 1 / (1 + (win (VwC 3) (VwB 3) (far x y Bat) + win (VwC 4) (VwB 4) (far x y Bat)) + (win (VwC 1) (VwB 1) (far x y Aat) + win (VwC 2) (VwB 2) (far x y Oat))) ≤ 1.0001
  have small : win Aamp Abeta (far x y Aat) ≤ 0.00004 ∨ win Oamp Obeta (far x y Oat) ≤ 0.00004 :=
    (le_total (far x y Oat) 3.4).imp (fun z => (mA (by linarith [far_tri x y Aat Oat])).trans s2) fun z => (mO z).trans s1
  have mono {s S d D : ℝ} (h0 : 0 < s) (h1 : s ≤ S) (h2 : 0 ≤ d) (h3 : d ≤ D) : share s + 1 / (1 + D + s) ≤ share S + 1 / (1 + d + S) := by
    have := h0.trans_le h1; have := sub_nonneg.2 h1
    --> this✝ : 0 < S;  this : 0 ≤ S - s
    refine le_trans (b := share s + 1 / (1 + d + s)) (by gcongr) (sub_nonneg.1 ?_)
    --> ⊢ 0 ≤ share S + 1 / (1 + d + S) - (share s + 1 / (1 + d + s))
    refine le_of_le_of_eq (b := (S - s) * d * (2 + d + s + S) / ((1 + s) * (1 + S) * (1 + d + s) * (1 + d + S))) (by positivity) ?_
    --> ⊢ (S - s) * d * (2 + d + s + S) / ((1 + s) * (1 + S) * (1 + d + s) * (1 + d + S)) = …
    unfold share; field_simp; /-> ⊢ (S - s) * d * (2 + d + s + S) = (1 + s) * (1 + d + s) * (S * (1 + d + S) + (1 + S)) - (1 + S) * (1 + d + S) * (s * (1 + d + s) + (1 + s)) -/ ring
  have m0 : 0 < max (win Aamp Abeta (far x y Aat)) (win Oamp Obeta (far x y Oat)) := lt_max_of_lt_left a0
  have key : share (max (win Aamp Abeta (far x y Aat)) (win Oamp Obeta (far x y Oat))) +
      1 / (1 + (win (VwC 3) (VwB 3) (far x y Bat) + win (VwC 4) (VwB 4) (far x y Bat)) + max (win Aamp Abeta (far x y Aat)) (win Oamp Obeta (far x y Oat))) +
      share (win Bamp Bbeta (far x y Bat)) ≤ 1.00006 := by
    rcases le_or_gt 3 (far x y Bat) with z | z
    --> z : 3 ≤ far x y Bat
    · refine (add_le_add (mono m0 le_rfl le_rfl (d0 _)) ((sl e0).trans ((mB z).trans s3))).trans (le_of_eq ?_)
      --> ⊢ … + 1 / (1 + 0 + …) + 6e-5 = 1.00006
      unfold share; field_simp; ring
    --> z : far x y Bat < 3
    have f1 := Nat.floor_le (show 0 ≤ 10000 * far x y Bat by unfold far; /-> ⊢ 0 ≤ 10000 * √(‖x - nuc Bat‖ ^ 2 + ‖y - nuc Bat‖ ^ 2) -/ positivity)
    --> f1 : ↑⌊10000 * far x y Bat⌋₊ ≤ 10000 * far x y Bat
    have f2 := Nat.lt_floor_add_one (10000 * far x y Bat)
    --> f2 : 10000 * far x y Bat < ↑⌊10000 * far x y Bat⌋₊ + 1
    generalize ⌊10000 * far x y Bat⌋₊ = i at f1 f2
    --> i : ℕ;  f1 : ↑i ≤ 10000 * far x y Bat;  f2 : 10000 * far x y Bat < ↑i + 1
    refine le_trans (add_le_add (mono m0 (max_le_max (mA ?_) (mO ?_)) (d0 _) (add_le_add (win_le c3 le_rfl (abs_nonneg _) le_rfl ?_)
      (win_le c4 le_rfl (abs_nonneg _) le_rfl ?_))) ?_) (cell i (by exact_mod_cast (by linarith : (i : ℝ) < 30000)))
    --> ⊢ √(2 * nucD Aat Bat) - (↑i + 1) / 10000 ≤ far x y Aat
    iterate 4 linarith [far_tri x y Aat Bat, far_tri x y Oat Bat]
    --> ⊢ share (win Bamp Bbeta (far x y Bat)) ≤ share (win Bamp Bbeta (↑i / 10000))
    have := mB (show (i : ℝ) / 10000 ≤ far x y Bat by linarith)
    --> this : win Bamp Bbeta (far x y Bat) ≤ win Bamp Bbeta (↑i / 10000)
    unfold share; /-> ⊢ win Bamp Bbeta (far x y Bat) / (1 + win Bamp Bbeta (far x y Bat)) ≤ win Bamp Bbeta (↑i / 10000) / (1 + win Bamp Bbeta (↑i / 10000)) -/ rw [div_le_div_iff₀] <;> linarith
  have d0 := d0 (far x y Bat)
  --> d0 : 0 ≤ win (VwC 3) (VwB 3) (far x y Bat) + win (VwC 4) (VwB 4) (far x y Bat)
  generalize win (VwC 3) (VwB 3) (far x y Bat) + win (VwC 4) (VwB 4) (far x y Bat) = d at *
  --> d : ℝ;  key : … + 1 / (1 + d + …) + … ≤ 1.00006;  d0 : 0 ≤ d  ⊢ … + 1 / (1 + d + …) ≤ 1.0001
  generalize win Aamp Abeta (far x y Aat) = a at *
  --> a : ℝ;  a0 : 0 < a;  a1 : a ≤ win (VwC 1) (VwB 1) (far x y Aat)
  --> small : a ≤ 4e-5 ∨ win Oamp Obeta (far x y Oat) ≤ 4e-5;  m0 : 0 < max a (win Oamp Obeta (far x y Oat))
  --> key : share (max a (win Oamp Obeta (far x y Oat))) + 1 / (1 + d + max a (win Oamp Obeta (far x y Oat))) + … ≤ 1.00006
  --> ⊢ share a + … + … + … ≤ 1.0001
  generalize win Oamp Obeta (far x y Oat) = o at *
  --> o : ℝ;  o0 : 0 < o;  o1 : o ≤ win (VwC 2) (VwB 2) (far x y Oat);  small : a ≤ 4e-5 ∨ o ≤ 4e-5
  --> m0 : 0 < max a o
  --> key : share (max a o) + 1 / (1 + d + max a o) + share (win Bamp Bbeta (far x y Bat)) ≤ 1.00006
  --> ⊢ share a + share o + … + … ≤ 1.0001
  have : 1 / (1 + d + (win (VwC 1) (VwB 1) (far x y Aat) + win (VwC 2) (VwB 2) (far x y Oat))) ≤ 1 / (1 + d + max a o) := by
    gcongr; /-> ⊢ max a o ≤ win (VwC 1) (VwB 1) (far x y Aat) + win (VwC 2) (VwB 2) (far x y Oat) -/ exact max_le (by linarith) (by linarith)
  rcases le_total a o with z | z <;> simp only [max_eq_left, max_eq_right, z] at key this <;> rcases small with w | w <;> linarith [sl a0, sl o0]

end Sol
end
end

-- Module LinkA
def LinkA.Facts : Prop :=
  (∀ «a» : ℕ, «a» < (Numerics.«An») → (∀ «m» : ℕ, «m» < (((2 : ℕ) * (Numerics.«Al» «a»)) + (1 : ℕ)) → (((Numerics.«Ae» «a» «m») < Numerics.«eM») ∧ (((Numerics.«eN» (Numerics.«Ae» «a» «m»)) = (Numerics.«Alen» «a»)) ∧ (∀ «i» : ℕ, «i» < (Numerics.«Alen» «a») → … (the rest restates the numerics in Lean)
section
noncomputable section
namespace Sol
set_option maxHeartbeats 400000
open Finset QM Numerics

theorem linkA (h : LinkA.Facts) {a m} (ha : a < An) (hm : m < 2 * Al a + 1) : phiA (a, m) = ell (Ae a m) := by
  obtain ⟨-, h1, h2⟩ := h.1 a ha m hm
  --> h1 : eN (Ae a m) = Alen a
  --> h2 : ∀ i < Alen a, eC (Ae a m) i = Aco a i ∧ bS (eI (Ae a m) i) = Ash (Alo a + i) ∧ bAt (Ash (Alo a + i)) = Aat ∧ bX (eI (Ae a m) i) = xid (Al a) m ∧ 0.51 * Abeta ≤ bA (Ash (Alo a + i))
  funext x
  --> x : Space  ⊢ phiA (a, m) x = ell (Ae a m) x
  rw [ell, h1]
  --> ⊢ phiA (a, m) x = ∑ i ∈ range (Alen a), eC (Ae a m) i * fn (eI (Ae a m) i) 0 x
  refine sum_congr rfl fun i hi => ?_
  --> i : ℕ;  hi : i ∈ range (Alen a)
  --> ⊢ Aco (a, m).1 i * chi (Aex (Alo (a, m).1 + i)) (nucX Aat) (xid (Al (a, m).1) (a, m).2) x = …
  obtain ⟨a1, a2, a3, a4, a5⟩ := h2 i (mem_range.1 hi)
  --> a1 : eC (Ae a m) i = Aco a i;  a2 : bS (eI (Ae a m) i) = Ash (Alo a + i)
  --> a3 : bAt (Ash (Alo a + i)) = Aat;  a4 : bX (eI (Ae a m) i) = xid (Al a) m
  --> a5 : 0.51 * Abeta ≤ bA (Ash (Alo a + i))
  rw [fn_zero, a1, a2, a3, a4, Aex, max_eq_left a5]

theorem fragA (hA : Angle.Facts) (hC : CertA.Facts) (hH : Harm.Facts) (hW : Wick.Facts) (hT : AtomA.Facts) (h : LinkA.Facts)
    (pos : ∀ x y, 0 < rhoA x y) (hw : Weight fun x : Config 2 => (rhoA (x 0) (x 1))⁻¹) {ψ : Config 28 → ℝ} (hψ : Test ψ)
    (hP : Pauli 14 ψ) (h1 : ∫ x, ψ x ^ 2 = 1) :
    0 ≤ Aconst + ∑ e ∈ range eM, ∑ g ∈ range eM, AXg e g * gam ψ (ell e) (ell g) + 2 * pairE ψ fun x y => (rhoA x y)⁻¹ := by
  refine (fragment (goodA hA hC hT) (intsA hH hW hT ⟨9, fun a => ?_, psd_congr h.2.1 fun p hp q hq => ?_⟩) pos hw hψ hP h1).trans (le_of_eq ?_)
  --> a : ℕ  ⊢ 2 * Al a < 9
  · have : Al a < 5 := Nat.mod_lt _ (by decide); omega
  --> p : ℕ;  hp : p < 2 * (An * 9);  q : ℕ;  hq : q < 2 * (An * 9)
  --> ⊢ ((if p = q then 1 else 0) - if p % 2 = q % 2 then Aov (p / 2 / 9) (p / 2 % 9) (q / 2 / 9) (q / 2 % 9) else 0) = (if p = q then 1 else 0) - if p % 2 = q % 2 then ∫ (x : Space), phiA (p / 2 / 9, p / 2 % 9) x * phiA (q / 2 / 9, q / 2 % 9) x else 0
  · refine congrArg _ (if_congr .rfl ?_ rfl)
    --> ⊢ Aov (p / 2 / 9) (p / 2 % 9) (q / 2 / 9) (q / 2 % 9) = ∫ (x : Space), phiA (p / 2 / 9, p / 2 % 9) x * phiA (q / 2 / 9, q / 2 % 9) x
    have z {a m} (h : ¬m ≤ 2 * Al a) x : phiA (a, m) x = 0 := by simp only [phiA, xid, if_neg h]; /-> ⊢ ∑ x_1 ∈ range (Alen a), Aco a x_1 * chi (Aex (Alo a + x_1)) (nucX Aat) 36 x = 0 -/ simp [chi, pC, pNorm]
    unfold Aov; split_ifs with y
    --> y : p / 2 % 9 ≤ 2 * Al (p / 2 / 9) ∧ q / 2 % 9 ≤ 2 * Al (q / 2 / 9)
    --> ⊢ oneSe (Ae (p / 2 / 9) (p / 2 % 9)) (Ae (q / 2 / 9) (q / 2 % 9)) = …
    · rw [oneSe_eq, linkA h (by omega) (by omega), linkA h (by omega) (by omega)]
    --> y : ¬(p / 2 % 9 ≤ 2 * Al (p / 2 / 9) ∧ q / 2 % 9 ≤ 2 * Al (q / 2 / 9))
    --> ⊢ 0 = ∫ (x : Space), phiA (p / 2 / 9, p / 2 % 9) x * phiA (q / 2 / 9, q / 2 % 9) x
    · rcases not_and_or.1 y with y | y <;> simp [z y]
  --> ⊢ ((certA.const (ang AnJ Anl) + certA.one (ang AnJ Anl) fun p q => gam ψ (phiA p) (phiA q)) + 2 * pairE ψ fun x y => (rhoA x y)⁻¹) = …
  rw [constA, Cert.one, XA]
  --> ⊢ (Aconst + ∑ a ∈ range certA.n, ∑ c ∈ range certA.n, ∑ i ∈ mr (certA.l a), ∑ k ∈ mr (certA.l c), AX a i c k * gam ψ (phiA (a, i)) (phiA (c, k)) + 2 * pairE ψ fun x y => (rhoA x y)⁻¹) = …
  refine congrArg₂ _ (congrArg _ ?_) rfl
  --> ⊢ ∑ a ∈ range certA.n, ∑ c ∈ range certA.n, ∑ i ∈ mr (certA.l a), ∑ k ∈ mr (certA.l c), AX a i c k * gam ψ (phiA (a, i)) (phiA (c, k)) = ∑ e ∈ range eM, ∑ g ∈ range eM, AXg e g * gam ψ (ell e) (ell g)
  simp only [AXg, sum_mul]
  --> ⊢ … = ∑ x ∈ range eM, ∑ g ∈ range eM, ∑ x_1 ∈ range An, ∑ i ∈ range (2 * Al x_1 + 1), (if Ae x_1 i = x then AXh x_1 i g else 0) * gam ψ (ell x) (ell g)
  symm
  --> ⊢ … = ∑ a ∈ range certA.n, ∑ c ∈ range certA.n, ∑ i ∈ mr (certA.l a), ∑ k ∈ mr (certA.l c), AX a i c k * gam ψ (phiA (a, i)) (phiA (c, k))
  rw [sw23, sum_comm]
  --> ⊢ ∑ y ∈ range An, ∑ x ∈ range eM, ∑ b ∈ range eM, ∑ i ∈ range (2 * Al y + 1), (if Ae y i = x then AXh y i b else 0) * gam ψ (ell x) (ell b) = …
  refine sum_congr rfl fun a ha => ?_
  --> a : ℕ;  ha : a ∈ range certA.n
  --> ⊢ ∑ x ∈ range eM, ∑ b ∈ range eM, ∑ i ∈ range (2 * Al a + 1), (if Ae a i = x then AXh a i b else 0) * gam ψ (ell x) (ell b) = …
  rw [sw23, sum_comm]
  --> ⊢ ∑ y ∈ range (2 * Al a + 1), ∑ x ∈ range eM, ∑ b ∈ range eM, (if Ae a y = x then AXh a y b else 0) * gam ψ (ell x) (ell b) = …
  refine Eq.trans (sum_congr rfl fun i hi => ?_) sum_comm
  --> i : ℕ;  hi : i ∈ range (2 * Al a + 1)
  --> ⊢ ∑ x ∈ range eM, ∑ b ∈ range eM, (if Ae a i = x then AXh a i b else 0) * gam ψ (ell x) (ell b) = ∑ y ∈ range certA.n, ∑ k ∈ mr (certA.l y), AX a i y k * gam ψ (phiA (a, i)) (phiA (y, k))
  rw [mem_range] at ha hi
  --> ha : a < certA.n;  hi : i < 2 * Al a + 1
  simp only [ite_mul, zero_mul, sum_ite_irrel, sum_const_zero, sum_ite_eq, mem_range, (h.1 a ha i hi).1, if_true, AXh, hi, sum_mul]
  --> ⊢ (∑ x ∈ range eM, ∑ x_1 ∈ range An, ∑ x_2 ∈ range (2 * Al x_1 + 1), if Ae x_1 x_2 = x then AX a i x_1 x_2 * gam ψ (ell (Ae a i)) (ell x) else 0) = …
  rw [sum_comm]; refine sum_congr rfl fun c hc => ?_
  --> c : ℕ;  hc : c ∈ range certA.n
  --> ⊢ (∑ x ∈ range eM, ∑ x_1 ∈ range (2 * Al c + 1), if Ae c x_1 = x then AX a i c x_1 * gam ψ (ell (Ae a i)) (ell x) else 0) = ∑ k ∈ mr (certA.l c), AX a i c k * gam ψ (phiA (a, i)) (phiA (c, k))
  rw [sum_comm]; refine sum_congr rfl fun k hk => ?_
  --> k : ℕ;  hk : k ∈ mr (certA.l c)
  --> ⊢ (∑ x ∈ range eM, if Ae c k = x then AX a i c k * gam ψ (ell (Ae a i)) (ell x) else 0) = …
  rw [mem_range] at hc hk
  --> hc : c < certA.n;  hk : k < 2 * certA.l c + 1
  rw [sum_ite_eq, if_pos (mem_range.2 (h.1 c hc k hk).1), linkA h ha hi, linkA h hc hk]

end Sol
end
end

-- Module LinkO
def LinkO.Facts : Prop :=
  (∀ «a» : ℕ, «a» < (Numerics.«On») → (∀ «m» : ℕ, «m» < (((2 : ℕ) * (Numerics.«Ol» «a»)) + (1 : ℕ)) → (((Numerics.«Oe» «a» «m») < Numerics.«eM») ∧ (((Numerics.«eN» (Numerics.«Oe» «a» «m»)) = (Numerics.«Olen» «a»)) ∧ (∀ «i» : ℕ, «i» < (Numerics.«Olen» «a») → … (the rest restates the numerics in Lean)
section
noncomputable section
namespace Sol
set_option maxHeartbeats 400000
open Finset QM Numerics

theorem linkO (h : LinkO.Facts) {a m} (ha : a < On) (hm : m < 2 * Ol a + 1) : phiO (a, m) = ell (Oe a m) := by
  obtain ⟨-, h1, h2⟩ := h.1 a ha m hm
  --> h1 : eN (Oe a m) = Olen a
  --> h2 : ∀ i < Olen a, eC (Oe a m) i = Oco a i ∧ bS (eI (Oe a m) i) = Osh (Olo a + i) ∧ bAt (Osh (Olo a + i)) = Oat ∧ bX (eI (Oe a m) i) = xid (Ol a) m ∧ 0.51 * Obeta ≤ bA (Osh (Olo a + i))
  funext x
  --> x : Space  ⊢ phiO (a, m) x = ell (Oe a m) x
  rw [ell, h1]
  --> ⊢ phiO (a, m) x = ∑ i ∈ range (Olen a), eC (Oe a m) i * fn (eI (Oe a m) i) 0 x
  refine sum_congr rfl fun i hi => ?_
  --> i : ℕ;  hi : i ∈ range (Olen a)
  --> ⊢ Oco (a, m).1 i * chi (Oex (Olo (a, m).1 + i)) (nucX Oat) (xid (Ol (a, m).1) (a, m).2) x = …
  obtain ⟨a1, a2, a3, a4, a5⟩ := h2 i (mem_range.1 hi)
  --> a1 : eC (Oe a m) i = Oco a i;  a2 : bS (eI (Oe a m) i) = Osh (Olo a + i)
  --> a3 : bAt (Osh (Olo a + i)) = Oat;  a4 : bX (eI (Oe a m) i) = xid (Ol a) m
  --> a5 : 0.51 * Obeta ≤ bA (Osh (Olo a + i))
  rw [fn_zero, a1, a2, a3, a4, Oex, max_eq_left a5]

theorem fragO (hA : Angle.Facts) (hC : CertO.Facts) (hH : Harm.Facts) (hW : Wick.Facts) (hT : AtomO.Facts) (h : LinkO.Facts)
    (pos : ∀ x y, 0 < rhoO x y) (hw : Weight fun x : Config 2 => (rhoO (x 0) (x 1))⁻¹) {ψ : Config 28 → ℝ} (hψ : Test ψ)
    (hP : Pauli 14 ψ) (h1 : ∫ x, ψ x ^ 2 = 1) :
    0 ≤ Oconst + ∑ e ∈ range eM, ∑ g ∈ range eM, OXg e g * gam ψ (ell e) (ell g) + 2 * pairE ψ fun x y => (rhoO x y)⁻¹ := by
  refine (fragment (goodO hA hC hT) (intsO hH hW hT ⟨9, fun a => ?_, psd_congr h.2.1 fun p hp q hq => ?_⟩) pos hw hψ hP h1).trans (le_of_eq ?_)
  --> a : ℕ  ⊢ 2 * Ol a < 9
  · have : Ol a < 5 := Nat.mod_lt _ (by decide); omega
  --> p : ℕ;  hp : p < 2 * (On * 9);  q : ℕ;  hq : q < 2 * (On * 9)
  --> ⊢ ((if p = q then 1 else 0) - if p % 2 = q % 2 then Oov (p / 2 / 9) (p / 2 % 9) (q / 2 / 9) (q / 2 % 9) else 0) = (if p = q then 1 else 0) - if p % 2 = q % 2 then ∫ (x : Space), phiO (p / 2 / 9, p / 2 % 9) x * phiO (q / 2 / 9, q / 2 % 9) x else 0
  · refine congrArg _ (if_congr .rfl ?_ rfl)
    --> ⊢ Oov (p / 2 / 9) (p / 2 % 9) (q / 2 / 9) (q / 2 % 9) = ∫ (x : Space), phiO (p / 2 / 9, p / 2 % 9) x * phiO (q / 2 / 9, q / 2 % 9) x
    have z {a m} (h : ¬m ≤ 2 * Ol a) x : phiO (a, m) x = 0 := by simp only [phiO, xid, if_neg h]; /-> ⊢ ∑ x_1 ∈ range (Olen a), Oco a x_1 * chi (Oex (Olo a + x_1)) (nucX Oat) 36 x = 0 -/ simp [chi, pC, pNorm]
    unfold Oov; split_ifs with y
    --> y : p / 2 % 9 ≤ 2 * Ol (p / 2 / 9) ∧ q / 2 % 9 ≤ 2 * Ol (q / 2 / 9)
    --> ⊢ oneSe (Oe (p / 2 / 9) (p / 2 % 9)) (Oe (q / 2 / 9) (q / 2 % 9)) = …
    · rw [oneSe_eq, linkO h (by omega) (by omega), linkO h (by omega) (by omega)]
    --> y : ¬(p / 2 % 9 ≤ 2 * Ol (p / 2 / 9) ∧ q / 2 % 9 ≤ 2 * Ol (q / 2 / 9))
    --> ⊢ 0 = ∫ (x : Space), phiO (p / 2 / 9, p / 2 % 9) x * phiO (q / 2 / 9, q / 2 % 9) x
    · rcases not_and_or.1 y with y | y <;> simp [z y]
  --> ⊢ ((certO.const (ang OnJ Onl) + certO.one (ang OnJ Onl) fun p q => gam ψ (phiO p) (phiO q)) + 2 * pairE ψ fun x y => (rhoO x y)⁻¹) = …
  rw [constO, Cert.one, XO]
  --> ⊢ (Oconst + ∑ a ∈ range certO.n, ∑ c ∈ range certO.n, ∑ i ∈ mr (certO.l a), ∑ k ∈ mr (certO.l c), OX a i c k * gam ψ (phiO (a, i)) (phiO (c, k)) + 2 * pairE ψ fun x y => (rhoO x y)⁻¹) = …
  refine congrArg₂ _ (congrArg _ ?_) rfl
  --> ⊢ ∑ a ∈ range certO.n, ∑ c ∈ range certO.n, ∑ i ∈ mr (certO.l a), ∑ k ∈ mr (certO.l c), OX a i c k * gam ψ (phiO (a, i)) (phiO (c, k)) = ∑ e ∈ range eM, ∑ g ∈ range eM, OXg e g * gam ψ (ell e) (ell g)
  simp only [OXg, sum_mul]
  --> ⊢ … = ∑ x ∈ range eM, ∑ g ∈ range eM, ∑ x_1 ∈ range On, ∑ i ∈ range (2 * Ol x_1 + 1), (if Oe x_1 i = x then OXh x_1 i g else 0) * gam ψ (ell x) (ell g)
  symm
  --> ⊢ … = ∑ a ∈ range certO.n, ∑ c ∈ range certO.n, ∑ i ∈ mr (certO.l a), ∑ k ∈ mr (certO.l c), OX a i c k * gam ψ (phiO (a, i)) (phiO (c, k))
  rw [sw23, sum_comm]
  --> ⊢ ∑ y ∈ range On, ∑ x ∈ range eM, ∑ b ∈ range eM, ∑ i ∈ range (2 * Ol y + 1), (if Oe y i = x then OXh y i b else 0) * gam ψ (ell x) (ell b) = …
  refine sum_congr rfl fun a ha => ?_
  --> a : ℕ;  ha : a ∈ range certO.n
  --> ⊢ ∑ x ∈ range eM, ∑ b ∈ range eM, ∑ i ∈ range (2 * Ol a + 1), (if Oe a i = x then OXh a i b else 0) * gam ψ (ell x) (ell b) = …
  rw [sw23, sum_comm]
  --> ⊢ ∑ y ∈ range (2 * Ol a + 1), ∑ x ∈ range eM, ∑ b ∈ range eM, (if Oe a y = x then OXh a y b else 0) * gam ψ (ell x) (ell b) = …
  refine Eq.trans (sum_congr rfl fun i hi => ?_) sum_comm
  --> i : ℕ;  hi : i ∈ range (2 * Ol a + 1)
  --> ⊢ ∑ x ∈ range eM, ∑ b ∈ range eM, (if Oe a i = x then OXh a i b else 0) * gam ψ (ell x) (ell b) = ∑ y ∈ range certO.n, ∑ k ∈ mr (certO.l y), OX a i y k * gam ψ (phiO (a, i)) (phiO (y, k))
  rw [mem_range] at ha hi
  --> ha : a < certO.n;  hi : i < 2 * Ol a + 1
  simp only [ite_mul, zero_mul, sum_ite_irrel, sum_const_zero, sum_ite_eq, mem_range, (h.1 a ha i hi).1, if_true, OXh, hi, sum_mul]
  --> ⊢ (∑ x ∈ range eM, ∑ x_1 ∈ range On, ∑ x_2 ∈ range (2 * Ol x_1 + 1), if Oe x_1 x_2 = x then OX a i x_1 x_2 * gam ψ (ell (Oe a i)) (ell x) else 0) = …
  rw [sum_comm]; refine sum_congr rfl fun c hc => ?_
  --> c : ℕ;  hc : c ∈ range certO.n
  --> ⊢ (∑ x ∈ range eM, ∑ x_1 ∈ range (2 * Ol c + 1), if Oe c x_1 = x then OX a i c x_1 * gam ψ (ell (Oe a i)) (ell x) else 0) = ∑ k ∈ mr (certO.l c), OX a i c k * gam ψ (phiO (a, i)) (phiO (c, k))
  rw [sum_comm]; refine sum_congr rfl fun k hk => ?_
  --> k : ℕ;  hk : k ∈ mr (certO.l c)
  --> ⊢ (∑ x ∈ range eM, if Oe c k = x then OX a i c k * gam ψ (ell (Oe a i)) (ell x) else 0) = …
  rw [mem_range] at hc hk
  --> hc : c < certO.n;  hk : k < 2 * certO.l c + 1
  rw [sum_ite_eq, if_pos (mem_range.2 (h.1 c hc k hk).1), linkO h ha hi, linkO h hc hk]

end Sol
end
end

-- Module LinkB
def LinkB.Facts : Prop :=
  (∀ «a» : ℕ, «a» < (Numerics.«Bn») → (∀ «m» : ℕ, «m» < (((2 : ℕ) * (Numerics.«Bl» «a»)) + (1 : ℕ)) → (((Numerics.«Be» «a» «m») < Numerics.«eM») ∧ (((Numerics.«eN» (Numerics.«Be» «a» «m»)) = (Numerics.«Blen» «a»)) ∧ (∀ «i» : ℕ, «i» < (Numerics.«Blen» «a») → … (the rest restates the numerics in Lean)
section
noncomputable section
namespace Sol
set_option maxHeartbeats 400000
open Finset QM Numerics

theorem linkB (h : LinkB.Facts) {a m} (ha : a < Bn) (hm : m < 2 * Bl a + 1) : phiB (a, m) = ell (Be a m) := by
  obtain ⟨-, h1, h2⟩ := h.1 a ha m hm
  --> h1 : eN (Be a m) = Blen a
  --> h2 : ∀ i < Blen a, eC (Be a m) i = Bco a i ∧ bS (eI (Be a m) i) = Bsh (Blo a + i) ∧ bAt (Bsh (Blo a + i)) = Bat ∧ bX (eI (Be a m) i) = xid (Bl a) m ∧ 0.51 * Bbeta ≤ bA (Bsh (Blo a + i))
  funext x
  --> x : Space  ⊢ phiB (a, m) x = ell (Be a m) x
  rw [ell, h1]
  --> ⊢ phiB (a, m) x = ∑ i ∈ range (Blen a), eC (Be a m) i * fn (eI (Be a m) i) 0 x
  refine sum_congr rfl fun i hi => ?_
  --> i : ℕ;  hi : i ∈ range (Blen a)
  --> ⊢ Bco (a, m).1 i * chi (Bex (Blo (a, m).1 + i)) (nucX Bat) (xid (Bl (a, m).1) (a, m).2) x = …
  obtain ⟨a1, a2, a3, a4, a5⟩ := h2 i (mem_range.1 hi)
  --> a1 : eC (Be a m) i = Bco a i;  a2 : bS (eI (Be a m) i) = Bsh (Blo a + i)
  --> a3 : bAt (Bsh (Blo a + i)) = Bat;  a4 : bX (eI (Be a m) i) = xid (Bl a) m
  --> a5 : 0.51 * Bbeta ≤ bA (Bsh (Blo a + i))
  rw [fn_zero, a1, a2, a3, a4, Bex, max_eq_left a5]

theorem fragB (hA : Angle.Facts) (hC : CertB.Facts) (hH : Harm.Facts) (hW : Wick.Facts) (hT : AtomB.Facts) (h : LinkB.Facts)
    (pos : ∀ x y, 0 < rhoB x y) (hw : Weight fun x : Config 2 => (rhoB (x 0) (x 1))⁻¹) {ψ : Config 28 → ℝ} (hψ : Test ψ)
    (hP : Pauli 14 ψ) (h1 : ∫ x, ψ x ^ 2 = 1) :
    0 ≤ Bconst + ∑ e ∈ range eM, ∑ g ∈ range eM, BXg e g * gam ψ (ell e) (ell g) + 2 * pairE ψ fun x y => (rhoB x y)⁻¹ := by
  refine (fragment (goodB hA hC hT) (intsB hH hW hT ⟨9, fun a => ?_, psd_congr h.2.1 fun p hp q hq => ?_⟩) pos hw hψ hP h1).trans (le_of_eq ?_)
  --> a : ℕ  ⊢ 2 * Bl a < 9
  · have : Bl a < 5 := Nat.mod_lt _ (by decide); omega
  --> p : ℕ;  hp : p < 2 * (Bn * 9);  q : ℕ;  hq : q < 2 * (Bn * 9)
  --> ⊢ ((if p = q then 1 else 0) - if p % 2 = q % 2 then Bov (p / 2 / 9) (p / 2 % 9) (q / 2 / 9) (q / 2 % 9) else 0) = (if p = q then 1 else 0) - if p % 2 = q % 2 then ∫ (x : Space), phiB (p / 2 / 9, p / 2 % 9) x * phiB (q / 2 / 9, q / 2 % 9) x else 0
  · refine congrArg _ (if_congr .rfl ?_ rfl)
    --> ⊢ Bov (p / 2 / 9) (p / 2 % 9) (q / 2 / 9) (q / 2 % 9) = ∫ (x : Space), phiB (p / 2 / 9, p / 2 % 9) x * phiB (q / 2 / 9, q / 2 % 9) x
    have z {a m} (h : ¬m ≤ 2 * Bl a) x : phiB (a, m) x = 0 := by simp only [phiB, xid, if_neg h]; /-> ⊢ ∑ x_1 ∈ range (Blen a), Bco a x_1 * chi (Bex (Blo a + x_1)) (nucX Bat) 36 x = 0 -/ simp [chi, pC, pNorm]
    unfold Bov; split_ifs with y
    --> y : p / 2 % 9 ≤ 2 * Bl (p / 2 / 9) ∧ q / 2 % 9 ≤ 2 * Bl (q / 2 / 9)
    --> ⊢ oneSe (Be (p / 2 / 9) (p / 2 % 9)) (Be (q / 2 / 9) (q / 2 % 9)) = …
    · rw [oneSe_eq, linkB h (by omega) (by omega), linkB h (by omega) (by omega)]
    --> y : ¬(p / 2 % 9 ≤ 2 * Bl (p / 2 / 9) ∧ q / 2 % 9 ≤ 2 * Bl (q / 2 / 9))
    --> ⊢ 0 = ∫ (x : Space), phiB (p / 2 / 9, p / 2 % 9) x * phiB (q / 2 / 9, q / 2 % 9) x
    · rcases not_and_or.1 y with y | y <;> simp [z y]
  --> ⊢ ((certB.const (ang BnJ Bnl) + certB.one (ang BnJ Bnl) fun p q => gam ψ (phiB p) (phiB q)) + 2 * pairE ψ fun x y => (rhoB x y)⁻¹) = …
  rw [constB, Cert.one, XB]
  --> ⊢ (Bconst + ∑ a ∈ range certB.n, ∑ c ∈ range certB.n, ∑ i ∈ mr (certB.l a), ∑ k ∈ mr (certB.l c), BX a i c k * gam ψ (phiB (a, i)) (phiB (c, k)) + 2 * pairE ψ fun x y => (rhoB x y)⁻¹) = …
  refine congrArg₂ _ (congrArg _ ?_) rfl
  --> ⊢ ∑ a ∈ range certB.n, ∑ c ∈ range certB.n, ∑ i ∈ mr (certB.l a), ∑ k ∈ mr (certB.l c), BX a i c k * gam ψ (phiB (a, i)) (phiB (c, k)) = ∑ e ∈ range eM, ∑ g ∈ range eM, BXg e g * gam ψ (ell e) (ell g)
  simp only [BXg, sum_mul]
  --> ⊢ … = ∑ x ∈ range eM, ∑ g ∈ range eM, ∑ x_1 ∈ range Bn, ∑ i ∈ range (2 * Bl x_1 + 1), (if Be x_1 i = x then BXh x_1 i g else 0) * gam ψ (ell x) (ell g)
  symm
  --> ⊢ … = ∑ a ∈ range certB.n, ∑ c ∈ range certB.n, ∑ i ∈ mr (certB.l a), ∑ k ∈ mr (certB.l c), BX a i c k * gam ψ (phiB (a, i)) (phiB (c, k))
  rw [sw23, sum_comm]
  --> ⊢ ∑ y ∈ range Bn, ∑ x ∈ range eM, ∑ b ∈ range eM, ∑ i ∈ range (2 * Bl y + 1), (if Be y i = x then BXh y i b else 0) * gam ψ (ell x) (ell b) = …
  refine sum_congr rfl fun a ha => ?_
  --> a : ℕ;  ha : a ∈ range certB.n
  --> ⊢ ∑ x ∈ range eM, ∑ b ∈ range eM, ∑ i ∈ range (2 * Bl a + 1), (if Be a i = x then BXh a i b else 0) * gam ψ (ell x) (ell b) = …
  rw [sw23, sum_comm]
  --> ⊢ ∑ y ∈ range (2 * Bl a + 1), ∑ x ∈ range eM, ∑ b ∈ range eM, (if Be a y = x then BXh a y b else 0) * gam ψ (ell x) (ell b) = …
  refine Eq.trans (sum_congr rfl fun i hi => ?_) sum_comm
  --> i : ℕ;  hi : i ∈ range (2 * Bl a + 1)
  --> ⊢ ∑ x ∈ range eM, ∑ b ∈ range eM, (if Be a i = x then BXh a i b else 0) * gam ψ (ell x) (ell b) = ∑ y ∈ range certB.n, ∑ k ∈ mr (certB.l y), BX a i y k * gam ψ (phiB (a, i)) (phiB (y, k))
  rw [mem_range] at ha hi
  --> ha : a < certB.n;  hi : i < 2 * Bl a + 1
  simp only [ite_mul, zero_mul, sum_ite_irrel, sum_const_zero, sum_ite_eq, mem_range, (h.1 a ha i hi).1, if_true, BXh, hi, sum_mul]
  --> ⊢ (∑ x ∈ range eM, ∑ x_1 ∈ range Bn, ∑ x_2 ∈ range (2 * Bl x_1 + 1), if Be x_1 x_2 = x then BX a i x_1 x_2 * gam ψ (ell (Be a i)) (ell x) else 0) = …
  rw [sum_comm]; refine sum_congr rfl fun c hc => ?_
  --> c : ℕ;  hc : c ∈ range certB.n
  --> ⊢ (∑ x ∈ range eM, ∑ x_1 ∈ range (2 * Bl c + 1), if Be c x_1 = x then BX a i c x_1 * gam ψ (ell (Be a i)) (ell x) else 0) = ∑ k ∈ mr (certB.l c), BX a i c k * gam ψ (phiB (a, i)) (phiB (c, k))
  rw [sum_comm]; refine sum_congr rfl fun k hk => ?_
  --> k : ℕ;  hk : k ∈ mr (certB.l c)
  --> ⊢ (∑ x ∈ range eM, if Be c k = x then BX a i c k * gam ψ (ell (Be a i)) (ell x) else 0) = …
  rw [mem_range] at hc hk
  --> hc : c < certB.n;  hk : k < 2 * certB.l c + 1
  rw [sum_ite_eq, if_pos (mem_range.2 (h.1 c hc k hk).1), linkB h ha hi, linkB h hc hk]

end Sol
end
end

-- Module Lower
def Lower.Facts : Prop :=
  (Numerics.psd Numerics.«eM» fun «e» «g» : ℕ => (((Numerics.«keep» * (Numerics.«oneM» «e» «g»)) + (Numerics.«yM» «e» «g»)) - ((0.5 : ℝ) * ((((Numerics.«AXg» «e» «g») + (Numerics.«OXg» «e» «g»)) + (Numerics.«BXg» «e» «g»)) + (Numerics.«VXg» «e» «g»))))) ∧
  True
section
noncomputable section
namespace Sol
set_option maxHeartbeats 400000
open Finset QM Numerics

theorem HS {X ι : Type} [MeasureSpace X] (s : Finset ι) {f : ι → X → ℝ} {y : ι → ℝ} (h : ∀ i ∈ s, Integrable (f i) ∧ ∫ x, f i x = y i) :
    Integrable (fun x => ∑ i ∈ s, f i x) ∧ ∫ x, ∑ i ∈ s, f i x = ∑ i ∈ s, y i :=
  ⟨integrable_finsetSum _ fun i hi => (h i hi).1, (integral_finsetSum _ fun i hi => (h i hi).1).trans (sum_congr rfl fun i hi => (h i hi).2)⟩
theorem HA {X : Type} [MeasureSpace X] {f g : X → ℝ} {y z} (h : Integrable f ∧ ∫ x, f x = y) (c : ℝ) (k : Integrable g ∧ ∫ x, g x = z) :
    Integrable (fun x => f x + c * g x) ∧ ∫ x, (f x + c * g x) = y + c * z :=
  ⟨h.1.add (k.1.const_mul c), by rw [integral_add h.1 (k.1.const_mul c), integral_const_mul, h.2, k.2]⟩

theorem lower (hB : Base.Facts) (hE : EngV.Facts) (hA : Angle.Facts) (hH : Harm.Facts) (hW : Wick.Facts)
    (cA : CertA.Facts) (cO : CertO.Facts) (cB : CertB.Facts) (cV : CertV.Facts) (aA : AtomA.Facts) (aO : AtomO.Facts) (aB : AtomB.Facts)
    (hV : Val.Facts) (lA : LinkA.Facts) (lO : LinkO.Facts) (lB : LinkB.Facts) (hS : Sharp.Facts) (hR : Rough.Facts) (hP : Point.Facts)
    (hX : Split.Facts) (h : Lower.Facts) : lowerE ≤ quantity := by
  refine sys_regular.le_groundEnergy_iff_states.2 fun ψ ⟨s1, s2, pa, n1⟩ => ?_
  --> ψ : (Fin 28 → Space) → ℝ;  x✝ : Sys.IsState ψ;  s1 : ContDiff ℝ (↑⊤) ψ;  s2 : HasCompactSupport ψ
  --> pa : Sys.Allowed ψ;  n1 : ∫ (x : Fin 28 → Space), ψ x ^ 2 = 1  ⊢ lowerE ≤ Sys.energy ψ
  have hψ : Test ψ := ⟨s1, s2⟩
  have pa : Pauli 14 ψ := pa
  have part x y : (0 < rhoA x y ∧ 0 < rhoO x y ∧ 0 < rhoB x y ∧ 0 < rhoV x y) ∧
      (rhoA x y)⁻¹ + (rhoO x y)⁻¹ + (rhoB x y)⁻¹ + (rhoV x y)⁻¹ ≤ gsum loN loC loT ‖x - y‖ - gsum lN lC lT ‖x - y‖ + lFloor := by
    obtain ⟨a, o, b, v, ⟨_, _, _, _⟩, s, e1, e2, e3, e4⟩ := partition hX x y
    --> a o b v : ℝ;  left✝² : 0 < a;  left✝¹ : 0 < o;  left✝ : 0 < b;  right✝ : 0 < v
    --> s : a + o + b + v ≤ 1.0001;  e1 : rhoA x y = EV.ker ‖x - y‖ / a;  e2 : rhoO x y = EV.ker ‖x - y‖ / o
    --> e3 : rhoB x y = EV.ker ‖x - y‖ / b;  e4 : rhoV x y = EV.ker ‖x - y‖ / v
    have p := ker_pos hP hX (norm_nonneg (x - y))
    --> p : 0 < EV.ker ‖x - y‖
    rw [e1, e2, e3, e4]
    --> ⊢ (0 < EV.ker ‖x - y‖ / a ∧ 0 < EV.ker ‖x - y‖ / o ∧ 0 < EV.ker ‖x - y‖ / b ∧ 0 < EV.ker ‖x - y‖ / v) ∧ (EV.ker ‖x - y‖ / a)⁻¹ + (EV.ker ‖x - y‖ / o)⁻¹ + (EV.ker ‖x - y‖ / b)⁻¹ + (EV.ker ‖x - y‖ / v)⁻¹ ≤ …
    refine ⟨by refine ⟨?_, ?_, ?_, ?_⟩ <;> positivity, ?_⟩
    --> ⊢ (EV.ker ‖x - y‖ / a)⁻¹ + (EV.ker ‖x - y‖ / o)⁻¹ + (EV.ker ‖x - y‖ / b)⁻¹ + (EV.ker ‖x - y‖ / v)⁻¹ ≤ gsum loN loC loT ‖x - y‖ - gsum lN lC lT ‖x - y‖ + lFloor
    simp only [inv_div, ← add_div]
    --> ⊢ (a + o + b + v) / EV.ker ‖x - y‖ ≤ gsum loN loC loT ‖x - y‖ - gsum lN lC lT ‖x - y‖ + lFloor
    exact (div_le_iff₀' p).2 (s.trans (ker_le hP hX _ (norm_nonneg _)))
  have bd {ρ : Space → Space → ℝ} (hm : Measurable fun p : Space × Space => ρ p.1 p.2) (p : ∀ x y, 0 < ρ x y)
      (le : ∀ x y, (ρ x y)⁻¹ ≤ gsum loN loC loT ‖x - y‖ - gsum lN lC lT ‖x - y‖ + lFloor) {n} (i j : Fin n) :
      Weight fun x : Config n => (ρ (x i) (x j))⁻¹ := by
    have m : Measurable fun x : Config n => (x i, x j) := by fun_prop
    refine (Slow.of_bounded (hm.comp m).inv (∑ k ∈ range loN, |loC k| + lFloor) fun x => ?_).weight
    --> x : Config n
    --> ⊢ |((fun p => ρ p.1 p.2) ∘ fun x => (x i, x j))⁻¹ x| ≤ ∑ k ∈ range loN, |loC k| + lFloor
    refine (abs_of_pos (inv_pos.2 (p (x i) (x j)))).le.trans ((le _ _).trans (add_le_add ((sub_le_self _ ?_).trans (sum_le_sum fun k _ => ?_)) le_rfl))
    --> ⊢ 0 ≤ gsum lN lC lT ‖x i - x j‖
    · unfold gsum lC lW; /-> ⊢ 0 ≤ ∑ k ∈ range lN, |lW0 k| / √(lE k + lE k) ^ 3 * Real.exp (-lT k * ‖x i - x j‖ ^ 2) -/ positivity
    --> k : ℕ;  x✝ : k ∈ range loN  ⊢ loC k * Real.exp (-loT k * ‖x i - x j‖ ^ 2) ≤ |loC k|
    · refine (mul_le_mul_of_nonneg_right (le_abs_self _) (Real.exp_pos _).le).trans (mul_le_of_le_one_right (abs_nonneg _) ?_)
      --> ⊢ Real.exp (-loT k * ‖x i - x j‖ ^ 2) ≤ 1
      rw [Real.exp_le_one_iff, neg_mul, neg_nonpos, loT]; /-> ⊢ 0 ≤ |loT0 k| * ‖x i - x j‖ ^ 2 -/ positivity
  have me n c (b : ℕ → ℝ) (A : ℕ → Space) : Measurable fun p : Space × Space => rho EV.ker n c (fun w => ga (b w) (A w)) p.1 p.2 :=
    Continuous.measurable (by unfold rho EV.ker ga; /-> n : ℕ;  c b : ℕ → ℝ;  A : ℕ → Space  ⊢ Continuous fun p => gsum Vnk VkC VkT ‖p.1 - p.2‖ * ∑ i ∈ range n, c i * ((fun w x => Real.exp (-b w * ‖x - A w‖ ^ 2)) i p.1 * (fun w x => Real.exp (-b w * ‖x - A w‖ ^ 2)) i p.2) -/ fun_prop)
  have pA x y := (part x y).1.1; have pO x y := (part x y).1.2.1; have pB x y := (part x y).1.2.2.1; have pV x y := (part x y).1.2.2.2
  --> pA : ∀ (x y : Space), 0 < rhoA x y;  pO : ∀ (x y : Space), 0 < rhoO x y
  --> pB : ∀ (x y : Space), 0 < rhoB x y;  pV : ∀ (x y : Space), 0 < rhoV x y
  have wA := @bd rhoA (me _ _ _ _) pA fun x y => by linarith [(part x y).2, inv_pos.2 (pO x y), inv_pos.2 (pB x y), inv_pos.2 (pV x y)]
  --> wA : ∀ {n : ℕ} (i j : Fin n), Weight fun x => (rhoA (x i) (x j))⁻¹
  have wO := @bd rhoO (me _ _ _ _) pO fun x y => by linarith [(part x y).2, inv_pos.2 (pA x y), inv_pos.2 (pB x y), inv_pos.2 (pV x y)]
  --> wO : ∀ {n : ℕ} (i j : Fin n), Weight fun x => (rhoO (x i) (x j))⁻¹
  have wB := @bd rhoB (me _ _ _ _) pB fun x y => by linarith [(part x y).2, inv_pos.2 (pO x y), inv_pos.2 (pA x y), inv_pos.2 (pV x y)]
  --> wB : ∀ {n : ℕ} (i j : Fin n), Weight fun x => (rhoB (x i) (x j))⁻¹
  have wV := @bd rhoV (me _ _ _ _) pV fun x y => by linarith [(part x y).2, inv_pos.2 (pO x y), inv_pos.2 (pB x y), inv_pos.2 (pA x y)]
  --> wV : ∀ {n : ℕ} (i j : Fin n), Weight fun x => (rhoV (x i) (x j))⁻¹
  have fA := fragA hA cA hH hW aA lA pA (wA 0 1) hψ pa n1
  --> fA : 0 ≤ Aconst + ∑ e ∈ range eM, ∑ g ∈ range eM, AXg e g * gam ψ (ell e) (ell g) + 2 * pairE ψ fun x y => (rhoA x y)⁻¹
  have fO := fragO hA cO hH hW aO lO pO (wO 0 1) hψ pa n1
  --> fO : 0 ≤ Oconst + ∑ e ∈ range eM, ∑ g ∈ range eM, OXg e g * gam ψ (ell e) (ell g) + 2 * pairE ψ fun x y => (rhoO x y)⁻¹
  have fB := fragB hA cB hH hW aB lB pB (wB 0 1) hψ pa n1
  --> fB : 0 ≤ Bconst + ∑ e ∈ range eM, ∑ g ∈ range eM, BXg e g * gam ψ (ell e) (ell g) + 2 * pairE ψ fun x y => (rhoB x y)⁻¹
  have fV := fragment (goodV hA cV hV) (intsV hB hE hV hV.2.2.2.1) pV (wV 0 1) hψ pa n1
  --> fV : 0 ≤ (certV.const (ang VnJ Vnl) + certV.one (ang VnJ Vnl) fun p q => gam ψ (phiV p) (phiV q)) + 2 * pairE ψ fun x y => (rhoV x y)⁻¹
  have eV' : certV.one (ang VnJ Vnl) (fun p q => gam ψ (phiV p) (phiV q)) = ∑ e ∈ range eM, ∑ g ∈ range eM, VXg e g * gam ψ (ell e) (ell g) := by
    have hl a : Vl a = 0 := Nat.mod_one _
    rw [Cert.one, XV, eM, sum_range_add, sum_eq_zero (s := range eV) fun e he => by simp [VXg, mem_range.1 he], zero_add]
    --> ⊢ ∑ a ∈ range certV.n, ∑ c ∈ range certV.n, ∑ i ∈ mr (certV.l a), ∑ k ∈ mr (certV.l c), VX a i c k * gam ψ (phiV (a, i)) (phiV (c, k)) = ∑ x ∈ range Vnmo, ∑ g ∈ range (eV + Vnmo), VXg (eV + x) g * gam ψ (ell (eV + x)) (ell g)
    simp only [certV, hl, show mr 0 = {0} from rfl, sum_singleton, hV.2.2.1, phiV, ell_val hE hS]
    --> ⊢ ∑ x ∈ range Vnmo, ∑ x_1 ∈ range Vnmo, VX x 0 x_1 0 * gam ψ (ell (eV + x)) (ell (eV + x_1)) = …
    refine sum_congr rfl fun a _ => ?_
    --> a : ℕ;  x✝ : a ∈ range Vnmo
    --> ⊢ ∑ x ∈ range Vnmo, VX a 0 x 0 * gam ψ (ell (eV + a)) (ell (eV + x)) = ∑ g ∈ range (eV + Vnmo), VXg (eV + a) g * gam ψ (ell (eV + a)) (ell g)
    rw [sum_range_add, sum_eq_zero (s := range eV) fun e he => by simp [VXg, mem_range.1 he]]
    --> ⊢ … = 0 + ∑ x ∈ range Vnmo, VXg (eV + a) (eV + x) * gam ψ (ell (eV + a)) (ell (eV + x))
    simp [VXg]
  rw [constV, eV'] at fV
  --> fV : 0 ≤ Vconst + ∑ e ∈ range eM, ∑ g ∈ range eM, VXg e g * gam ψ (ell e) (ell g) + 2 * pairE ψ fun x y => (rhoV x y)⁻¹
  have re e := (cl_ell e).rapid
  --> re : ∀ (e : ℕ), Rapid (ell e)
  have sV : Slow fun x => Vs x - Ut x := slow_Vs.sub slow_Ut
  have gs (M : ℕ → ℕ → ℝ) : ∑ e ∈ range eM, ∑ g ∈ range eM, M e g * gam ψ (ell e) (ell g) =
      ∑ i, ∑ e ∈ range eM, ∑ g ∈ range eM, M e g * rdm₁ ψ i (ell e) (ell g) := by simp only [gam, mul_sum]; /-> ⊢ ∑ x ∈ range eM, ∑ g ∈ range eM, ∑ i, M x g * rdm₁ ψ i (ell x) (ell g) = … -/ exact (in3 _).symm
  have o1 : ∑ e ∈ range eM, ∑ g ∈ range eM, oneM e g * gam ψ (ell e) (ell g) ≤
      (∑ i, ∫ x, gradSqOf i ψ x) / 2 + ∑ i, ∫ x : Config 28, (Vs (x i) - Ut (x i)) * ψ x ^ 2 := by
    rw [gs, sum_div, ← sum_add_distrib]
    --> ⊢ ∑ i, ∑ e ∈ range eM, ∑ g ∈ range eM, oneM e g * rdm₁ ψ i (ell e) (ell g) ≤ ∑ x, ((∫ (x_1 : Config 28), gradSqOf x ψ x_1) / 2 + ∫ (x_1 : Config 28), (Vs (x_1 x) - Ut (x_1 x)) * ψ x_1 ^ 2)
    refine sum_le_sum fun i _ => ?_
    --> i : Fin 28;  x✝ : i ∈ univ
    --> ⊢ … ≤ (∫ (x : Config 28), gradSqOf i ψ x) / 2 + ∫ (x : Config 28), (Vs (x i) - Ut (x i)) * ψ x ^ 2
    have := lift₁ hψ i (t := range eM) (e := 0) (M := fun e g => -oneM e g) sV.weight (fun e _ => (re e).weight) fun u hu => by
      --> u : Space → ℝ;  hu : Test u
      --> ⊢ 0 * ∫ (y : Space), u y ^ 2 ≤ form₁ (fun x => Vs x - Ut x) u u + ∑ a ∈ range eM, ∑ b ∈ range eM, -oneM a b * ((∫ (y : Space), ell a y * u y) * ∫ (y : Space), ell b y * u y)
      have := sharp hH hS (rough hS hR) hu.trial
      --> this : (quad eM oneM fun e => ∫ (x : Space), ell e x * u x) ≤ form₁ (fun x => Vs x - Ut x) u u
      simp only [quad, mul_comm _ (oneM _ _), mul_assoc] at this
      --> this : ∑ x ∈ range eM, ∑ x_1 ∈ range eM, oneM x x_1 * ((∫ (x_2 : Space), ell x x_2 * u x_2) * ∫ (x : Space), ell x_1 x * u x) ≤ form₁ (fun x => Vs x - Ut x) u u
      simp only [neg_mul, sum_neg_distrib]; /-> ⊢ 0 * ∫ (y : Space), u y ^ 2 ≤ form₁ (fun x => Vs x - Ut x) u u + -∑ x ∈ range eM, ∑ x_1 ∈ range eM, oneM x x_1 * ((∫ (y : Space), ell x y * u y) * ∫ (y : Space), ell x_1 y * u y) -/ linarith
    --> this : 0 * ∫ (x : Config 28), ψ x ^ 2 ≤ ((∫ (x : Config 28), gradSqOf i ψ x) / 2 + ∫ (x : Config 28), (Vs (x i) - Ut (x i)) * ψ x ^ 2) + ∑ a ∈ range eM, ∑ b ∈ range eM, -oneM a b * rdm₁ ψ i (ell a) (ell b)
    simp only [neg_mul, sum_neg_distrib] at this; /-> this : 0 * ∫ (x : Config 28), ψ x ^ 2 ≤ … + -∑ x ∈ range eM, ∑ x_1 ∈ range eM, oneM x x_1 * rdm₁ ψ i (ell x) (ell x_1) -/ linarith
  have o2 := sum_nonneg fun i (_ : i ∈ univ) => (Slice.one i).rdm_nonneg hψ.rapid (t := range eM) (fun e _ => (re e).weight) h.1
  --> o2 : 0 ≤ ∑ i, ∑ a ∈ range eM, ∑ b ∈ range eM, (keep * oneM a b + yM a b - 0.5 * (AXg a b + OXg a b + BXg a b + VXg a b)) * (Slice.one i).rdm ψ (ell a) (ell b)
  simp only [Slice.one_rdm] at o2
  --> o2 : 0 ≤ ∑ x, ∑ x_1 ∈ range eM, ∑ x_2 ∈ range eM, (keep * oneM x_1 x_2 + yM x_1 x_2 - 0.5 * (AXg x_1 x_2 + OXg x_1 x_2 + BXg x_1 x_2 + VXg x_1 x_2)) * rdm₁ ψ x (ell x_1) (ell x_2)
  rw [← gs] at o2
  --> o2 : 0 ≤ ∑ e ∈ range eM, ∑ g ∈ range eM, (keep * oneM e g + yM e g - 0.5 * (AXg e g + OXg e g + BXg e g + VXg e g)) * gam ψ (ell e) (ell g)
  simp only [sub_mul, add_mul, mul_assoc, sum_sub_distrib, sum_add_distrib, ← mul_sum] at o2
  have o3 : ∑ e ∈ range eM, ∑ g ∈ range eM, yM e g * gam ψ (ell e) (ell g) ≤ 2 * ∑ e ∈ range eM, ∑ g ∈ range eM, yM e g * oneSe e g := by
    have k s := (sum_spinRdm₁_mem (n := eM) (M := yM) s pa hψ.rapid (fun e _ => re e) (psd_gram eM (range yN) fun e k => yC k e)).2
    --> k : ∀ (s : ℕ), ∑ a ∈ range eM, ∑ b ∈ range eM, yM a b * spinRdm₁ 14 ψ s (ell a) (ell b) ≤ (∑ a ∈ range eM, ∑ b ∈ range eM, yM a b * ∫ (y : Space), ell a y * ell b y) * ∫ (x : Config 28), ψ x ^ 2
    have e f g : gam ψ f g = spinRdm₁ 14 ψ 0 f g + spinRdm₁ 14 ψ 1 f g := by
      rw [gam, sum_by_spin 14, sum_range_succ, sum_range_one]; /-> ⊢ ∑ i with spin 14 i = 0, rdm₁ ψ i f g + ∑ i with spin 14 i = 1, rdm₁ ψ i f g = … -/ rfl
    simp only [n1, mul_one] at k
    --> k : ∀ (s : ℕ), … ≤ ∑ a ∈ range eM, …
    simp only [e, mul_add, sum_add_distrib, oneSe_eq]; /-> ⊢ ∑ x ∈ range eM, ∑ x_1 ∈ range eM, yM x x_1 * spinRdm₁ 14 ψ 0 (ell x) (ell x_1) + ∑ x ∈ range eM, ∑ x_1 ∈ range eM, yM x x_1 * spinRdm₁ 14 ψ 1 (ell x) (ell x_1) ≤ 2 * ∑ x ∈ range eM, ∑ x_1 ∈ range eM, yM x x_1 * ∫ (x_2 : Space), ell x x_2 * ell x_1 x_2 -/ linarith [k 0, k 1]
  have H {W : Config 28 → ℝ} (h : Weight W) : Integrable (fun x => W x * ψ x ^ 2) ∧ ∫ x, W x * ψ x ^ 2 = ∫ x, W x * ψ x ^ 2 :=
    ⟨(h.mul_rapid (by fun_prop)).integrable, rfl⟩
  have P {ρ : Space → Space → ℝ} (h : ∀ i j, Weight fun x : Config 28 => (ρ (x i) (x j))⁻¹) := HS univ fun i _ => HS (Iio i) fun j _ => H (h i j)
  --> P : ∀ {ρ : Space → Space → ℝ}, (∀ (i j : Fin 28), Weight fun x => (ρ (x i) (x j))⁻¹) → Integrable (fun x => ∑ i, ∑ i_1 < i, (ρ (x i) (x i_1))⁻¹ * ψ x ^ 2) volume ∧ ∫ (x : Config 28), ∑ i, ∑ i_1 < i, (ρ (x i) (x i_1))⁻¹ * ψ x ^ 2 = ∑ i, ∑ i_1 < i, ∫ (x : Config 28), (ρ (x i) (x i_1))⁻¹ * ψ x ^ 2
  have w1 i : Weight fun x : Config 28 => Vs (x i) - Ut (x i) := by have := slow_Vs; have := slow_Ut; /-> this✝ : Slow Vs;  this : Slow Ut -/ fun_prop
  have T := HA (HA (HA (HA (HA (HA (HA (H sys_regular.weight) 1 (H (weight_tips tip 0))) (-1) (P wA)) (-1) (P wO)) (-1) (P wB)) (-1) (P wV))
    (-keep) (HS univ fun i _ => H (w1 i))) (-(nucE - 378 * lFloor - lConst + 28 * ∑ A ∈ range 5, vB A)) ⟨by fun_prop, n1⟩
  have T := (integral_nonneg_of_ae (ae_off.mono fun x hx => by
    --> x : Config 28
    --> hx : (∀ (i : Fin 28) (a : ℕ), 0 < ‖x i - nuc a‖) ∧ ∀ (i j : Fin 28), i ≠ j → 0 < ‖x i - x j‖
    --> ⊢ 0 x ≤ Sys.potential x * ψ x ^ 2 + 1 * (tips tip 0 x * ψ x ^ 2) + -1 * ∑ i, ∑ i_1 < i, (rhoA (x i) (x i_1))⁻¹ * ψ x ^ 2 + -1 * ∑ i, ∑ i_1 < i, (rhoO (x i) (x i_1))⁻¹ * ψ x ^ 2 + -1 * ∑ i, ∑ i_1 < i, (rhoB (x i) (x i_1))⁻¹ * ψ x ^ 2 + -1 * ∑ i, ∑ i_1 < i, (rhoV (x i) (x i_1))⁻¹ * ψ x ^ 2 + -keep * ∑ i, (Vs (x i) - Ut (x i)) * ψ x ^ 2 + -(nucE - 378 * lFloor - lConst + 28 * ∑ A ∈ range 5, vB A) * ψ x ^ 2
    have a := sum_le_sum fun i (_ : i ∈ univ) => nuc_le hR hX (hx.1 i)
    --> a : ∑ i, (∑ A ∈ range 5, vB A + keep * (Vs (x i) - Ut (x i))) ≤ ∑ i, (Vons (x i) - Vnuc (x i) + ∑ a ∈ range 5, tip * nucZ a * (1 / ‖x i - nuc a‖ ^ 2))
    have b := sum_le_sum fun i (_ : i ∈ univ) => sum_le_sum fun j (_ : j ∈ Iio i) => (part (x i) (x j)).2
    --> b : ∑ i, ∑ i_1 < i, ((rhoA (x i) (x i_1))⁻¹ + (rhoO (x i) (x i_1))⁻¹ + (rhoB (x i) (x i_1))⁻¹ + (rhoV (x i) (x i_1))⁻¹) ≤ ∑ i, ∑ i_1 < i, (gsum loN loC loT ‖x i - x i_1‖ - gsum lN lC lT ‖x i - x i_1‖ + lFloor)
    have c := sum_le_sum fun i (_ : i ∈ univ) => sum_le_sum fun j (hj : j ∈ Iio i) => lo_le hP (hx.2 i j (mem_Iio.1 hj).ne')
    --> c : ∑ i, ∑ i_1 < i, gsum loN loC loT ‖x i - x i_1‖ ≤ ∑ i, ∑ i_1 < i, yuk ‖x i - x i_1‖
    have d := onsager x
    --> d : ∑ i, Vons (x i) - lConst ≤ ∑ i, ∑ j < i, gsum lN lC lT ‖x i - x j‖
    have e : ∑ i : Fin 28, ∑ j ∈ Iio i, lFloor = 378 * lFloor := by
      simp only [sum_const, Fin.card_Iio, ← sum_smul, show ∑ i : Fin 28, (i : ℕ) = 378 by decide]; /-> ⊢ 378 • lFloor = 378 * lFloor -/ simp
    simp only [sum_add_distrib, sum_sub_distrib, e] at b
    --> b : ∑ x_1, ∑ x_2 < x_1, (rhoA (x x_1) (x x_2))⁻¹ + ∑ x_1, ∑ x_2 < x_1, (rhoO (x x_1) (x x_2))⁻¹ + ∑ x_1, ∑ x_2 < x_1, (rhoB (x x_1) (x x_2))⁻¹ + ∑ x_1, ∑ x_2 < x_1, (rhoV (x x_1) (x x_2))⁻¹ ≤ ∑ x_1, ∑ x_2 < x_1, gsum loN loC loT ‖x x_1 - x x_2‖ - ∑ x_1, ∑ x_2 < x_1, gsum lN lC lT ‖x x_1 - x x_2‖ + 378 * lFloor
    rw [sum_add_distrib, sum_add_distrib, sum_sub_distrib, ← mul_sum, sum_const, card_univ, Fintype.card_fin, nsmul_eq_mul, Nat.cast_ofNat] at a
    --> a : 28 * ∑ A ∈ range 5, vB A + keep * ∑ i, (Vs (x i) - Ut (x i)) ≤ ∑ x_1, Vons (x x_1) - ∑ x_1, Vnuc (x x_1) + ∑ x_1, ∑ a ∈ range 5, tip * nucZ a * (1 / ‖x x_1 - nuc a‖ ^ 2)
    simp only [Pi.zero_apply, ← sum_mul, ← mul_assoc _ _ (ψ x ^ 2), ← add_mul _ _ (ψ x ^ 2)]
    --> ⊢ 0 ≤ (Sys.potential x + 1 * tips tip 0 x + -1 * ∑ i, ∑ i_1 < i, (rhoA (x i) (x i_1))⁻¹ + -1 * ∑ i, ∑ i_1 < i, (rhoO (x i) (x i_1))⁻¹ + -1 * ∑ i, ∑ i_1 < i, (rhoB (x i) (x i_1))⁻¹ + -1 * ∑ i, ∑ i_1 < i, (rhoV (x i) (x i_1))⁻¹ + -keep * ∑ i, (Vs (x i) - Ut (x i)) + …) * ψ x ^ 2
    refine mul_nonneg ?_ (sq_nonneg _)
    --> ⊢ 0 ≤ Sys.potential x + 1 * tips tip 0 x + -1 * ∑ i, ∑ i_1 < i, (rhoA (x i) (x i_1))⁻¹ + -1 * ∑ i, ∑ i_1 < i, (rhoO (x i) (x i_1))⁻¹ + -1 * ∑ i, ∑ i_1 < i, (rhoB (x i) (x i_1))⁻¹ + -1 * ∑ i, ∑ i_1 < i, (rhoV (x i) (x i_1))⁻¹ + -keep * ∑ i, (Vs (x i) - Ut (x i)) + -(nucE - 378 * lFloor - lConst + 28 * ∑ A ∈ range 5, vB A)
    simp only [sys_pot, tips, zero_mul, sum_const_zero, add_zero]
    --> ⊢ 0 ≤ nucE + ∑ i, ∑ j < i, yuk ‖x i - x j‖ - ∑ i, Vnuc (x i) + 1 * ∑ x_1, ∑ a ∈ range 5, tip * nucZ a * (1 / ‖x x_1 - nuc a‖ ^ 2) + … + … + … + … + -keep * ∑ i, (Vs (x i) - Ut (x i)) + …
    linarith)).trans_eq T.2
  have t := tips_le (d := tip) (Real.exp_pos _).le le_rfl hψ
  --> t : ∫ (x : Config 28), tips tip 0 x * ψ x ^ 2 ≤ 112 * (tip + 0) * ∑ i, ∫ (x : Config 28), gradSqOf i ψ x
  have o1 := mul_le_mul_of_nonneg_left o1 hX.2.2.2.1
  --> o1 : keep * … ≤ keep * (… + …)
  have ke : keep * ∑ i, ∫ x, gradSqOf i ψ x = (1 - 224 * tip) * ∑ i, ∫ x, gradSqOf i ψ x := rfl
  rw [energy_eq sys_regular.weight hψ.trial, lowerE]
  --> ⊢ nucE - 378 * lFloor - lConst + 28 * ∑ A ∈ range 5, vB A - (Aconst + Oconst + Bconst + Vconst) / 2 - 2 * ∑ e ∈ range eM, ∑ g ∈ range eM, yM e g * oneSe e g ≤ ∑ i, (∫ (x : Config 28), gradSqOf i ψ x) / (2 * Sys.mass i) + ∫ (x : Fin 28 → Space), Sys.potential x * ψ x ^ 2
  simp only [show ∀ i, Sys.mass i = 1 from fun _ => rfl, mul_one, ← sum_div]
  --> ⊢ … ≤ (∑ i, ∫ (x : Config 28), gradSqOf i ψ x) / 2 + …
  simp only [pairE] at fA fO fB fV
  --> fA : 0 ≤ … + 2 * ∑ x, ∑ x_1 < x, ∫ (x_2 : Config 28), (rhoA (x_2 x) (x_2 x_1))⁻¹ * ψ x_2 ^ 2
  --> fO : 0 ≤ … + 2 * ∑ x, ∑ x_1 < x, ∫ (x_2 : Config 28), (rhoO (x_2 x) (x_2 x_1))⁻¹ * ψ x_2 ^ 2
  --> fB : 0 ≤ … + 2 * ∑ x, ∑ x_1 < x, ∫ (x_2 : Config 28), (rhoB (x_2 x) (x_2 x_1))⁻¹ * ψ x_2 ^ 2
  --> fV : 0 ≤ … + 2 * ∑ x, ∑ x_1 < x, ∫ (x_2 : Config 28), (rhoV (x_2 x) (x_2 x_1))⁻¹ * ψ x_2 ^ 2
  linarith only [T, t, o1, o2, o3, ke, fA, fO, fB, fV]

end Sol
end
end

-- Module Main
def Main.Facts : Prop :=
  ((-(325.556 : ℝ)) ≤ Numerics.«lowerE») ∧
  (Numerics.«upperE» < (-(321.001 : ℝ))) ∧
  True
theorem Facts.Base (h : _root_.Facts) : Base.Facts :=
  ⟨h.1, trivial⟩
theorem Facts.EngU (h : _root_.Facts) : EngU.Facts :=
  ⟨h.2.1, h.2.2.1, h.2.2.2.1, h.2.2.2.2.1, trivial⟩
theorem Facts.Angle (h : _root_.Facts) : Angle.Facts :=
  ⟨h.2.2.2.2.2.1, h.2.2.2.2.2.2.1, trivial⟩
theorem Facts.Point (h : _root_.Facts) : Point.Facts :=
  ⟨h.2.2.2.2.2.2.2.1, trivial⟩
theorem Facts.Upper (h : _root_.Facts) : Upper.Facts := …  -- left out, as it's much like another proof
theorem Facts.EngV (h : _root_.Facts) : EngV.Facts := …  -- left out, as it's much like another proof
theorem Facts.Harm (h : _root_.Facts) : Harm.Facts := …  -- left out, as it's much like another proof
theorem Facts.Wick (h : _root_.Facts) : Wick.Facts :=
  ⟨h.2.2.2.2.2.2.2.2.2.2.2.2.2.2.2.2.2.2.2.2.1, trivial⟩
theorem Facts.CertA (h : _root_.Facts) : CertA.Facts :=
  ⟨h.2.2.2.2.2.2.2.2.2.2.2.2.2.2.2.2.2.2.2.2.2.1, h.2.2.2.2.2.2.2.2.2.2.2.2.2.2.2.2.2.2.2.2.2.2.1, h.2.2.2.2.2.2.2.2.2.2.2.2.2.2.2.2.2.2.2.2.2.2.2.1, trivial⟩
theorem Facts.AtomA (h : _root_.Facts) : AtomA.Facts :=
  ⟨h.2.2.2.2.2.2.2.2.2.2.2.2.2.2.2.2.2.2.2.2.2.2.2.2.1, h.2.2.2.2.2.2.2.2.2.2.2.2.2.2.2.2.2.2.2.2.2.2.2.2.2.1, trivial⟩
theorem Facts.CertO (h : _root_.Facts) : CertO.Facts :=
  ⟨h.2.2.2.2.2.2.2.2.2.2.2.2.2.2.2.2.2.2.2.2.2.2.2.2.2.2.1, h.2.2.2.2.2.2.2.2.2.2.2.2.2.2.2.2.2.2.2.2.2.2.2.2.2.2.2.1, h.2.2.2.2.2.2.2.2.2.2.2.2.2.2.2.2.2.2.2.2.2.2.2.2.2.2.2.2.1, trivial⟩
theorem Facts.AtomO (h : _root_.Facts) : AtomO.Facts :=
  ⟨h.2.2.2.2.2.2.2.2.2.2.2.2.2.2.2.2.2.2.2.2.2.2.2.2.2.2.2.2.2.1, h.2.2.2.2.2.2.2.2.2.2.2.2.2.2.2.2.2.2.2.2.2.2.2.2.2.2.2.2.2.2.1, trivial⟩
theorem Facts.CertB (h : _root_.Facts) : CertB.Facts := …  -- left out, as it's much like another proof
theorem Facts.AtomB (h : _root_.Facts) : AtomB.Facts :=
  ⟨h.2.2.2.2.2.2.2.2.2.2.2.2.2.2.2.2.2.2.2.2.2.2.2.2.2.2.2.2.2.2.2.2.2.2.1, h.2.2.2.2.2.2.2.2.2.2.2.2.2.2.2.2.2.2.2.2.2.2.2.2.2.2.2.2.2.2.2.2.2.2.2.1, trivial⟩
theorem Facts.CertV (h : _root_.Facts) : CertV.Facts :=
  ⟨h.2.2.2.2.2.2.2.2.2.2.2.2.2.2.2.2.2.2.2.2.2.2.2.2.2.2.2.2.2.2.2.2.2.2.2.2.1, h.2.2.2.2.2.2.2.2.2.2.2.2.2.2.2.2.2.2.2.2.2.2.2.2.2.2.2.2.2.2.2.2.2.2.2.2.2.1, h.2.2.2.2.2.2.2.2.2.2.2.2.2.2.2.2.2.2.2.2.2.2.2.2.2.2.2.2.2.2.2.2.2.2.2.2.2.2.1, trivial⟩
theorem Facts.Val (h : _root_.Facts) : Val.Facts := …  -- left out, as it's much like another proof
theorem Facts.Sharp (h : _root_.Facts) : Sharp.Facts :=
  ⟨h.2.2.2.2.2.2.2.2.2.2.2.2.2.2.2.2.2.2.2.2.2.2.2.2.2.2.2.2.2.2.2.2.2.2.2.2.2.2.2.2.2.2.2.1, h.2.2.2.2.2.2.2.2.2.2.2.2.2.2.2.2.2.2.2.2.2.2.2.2.2.2.2.2.2.2.2.2.2.2.2.2.2.2.2.2.2.2.2.2.1, h.2.2.2.2.2.2.2.2.2.2.2.2.2.2.2.2.2.2.2.2.2.2.2.2.2.2.2.2.2.2.2.2.2.2.2.2.2.2.2.2.2.2.2.2.2.1, trivial⟩
theorem Facts.Rough (h : _root_.Facts) : Rough.Facts := …  -- left out, as it's much like another proof
theorem Facts.Split (h : _root_.Facts) : Split.Facts := …  -- left out, as it's much like another proof
theorem Facts.LinkA (h : _root_.Facts) : LinkA.Facts :=
  ⟨h.2.2.2.2.2.2.2.2.2.2.2.2.2.2.2.2.2.2.2.2.2.2.2.2.2.2.2.2.2.2.2.2.2.2.2.2.2.2.2.2.2.2.2.2.2.2.2.2.2.2.2.2.2.2.2.2.2.2.2.2.2.2.2.2.1, h.2.2.2.2.2.2.2.2.2.2.2.2.2.2.2.2.2.2.2.2.2.2.2.2.2.2.2.2.2.2.2.2.2.2.2.2.2.2.2.2.2.2.2.2.2.2.2.2.2.2.2.2.2.2.2.2.2.2.2.2.2.2.2.2.2.1, trivial⟩
theorem Facts.LinkO (h : _root_.Facts) : LinkO.Facts :=
  ⟨h.2.2.2.2.2.2.2.2.2.2.2.2.2.2.2.2.2.2.2.2.2.2.2.2.2.2.2.2.2.2.2.2.2.2.2.2.2.2.2.2.2.2.2.2.2.2.2.2.2.2.2.2.2.2.2.2.2.2.2.2.2.2.2.2.2.2.1, h.2.2.2.2.2.2.2.2.2.2.2.2.2.2.2.2.2.2.2.2.2.2.2.2.2.2.2.2.2.2.2.2.2.2.2.2.2.2.2.2.2.2.2.2.2.2.2.2.2.2.2.2.2.2.2.2.2.2.2.2.2.2.2.2.2.2.2.1, trivial⟩
theorem Facts.LinkB (h : _root_.Facts) : LinkB.Facts :=
  ⟨h.2.2.2.2.2.2.2.2.2.2.2.2.2.2.2.2.2.2.2.2.2.2.2.2.2.2.2.2.2.2.2.2.2.2.2.2.2.2.2.2.2.2.2.2.2.2.2.2.2.2.2.2.2.2.2.2.2.2.2.2.2.2.2.2.2.2.2.2.1, h.2.2.2.2.2.2.2.2.2.2.2.2.2.2.2.2.2.2.2.2.2.2.2.2.2.2.2.2.2.2.2.2.2.2.2.2.2.2.2.2.2.2.2.2.2.2.2.2.2.2.2.2.2.2.2.2.2.2.2.2.2.2.2.2.2.2.2.2.2.1, trivial⟩
theorem Facts.Lower (h : _root_.Facts) : Lower.Facts :=
  ⟨h.2.2.2.2.2.2.2.2.2.2.2.2.2.2.2.2.2.2.2.2.2.2.2.2.2.2.2.2.2.2.2.2.2.2.2.2.2.2.2.2.2.2.2.2.2.2.2.2.2.2.2.2.2.2.2.2.2.2.2.2.2.2.2.2.2.2.2.2.2.2.1, trivial⟩
theorem Facts.Main (h : _root_.Facts) : Main.Facts :=
  ⟨h.2.2.2.2.2.2.2.2.2.2.2.2.2.2.2.2.2.2.2.2.2.2.2.2.2.2.2.2.2.2.2.2.2.2.2.2.2.2.2.2.2.2.2.2.2.2.2.2.2.2.2.2.2.2.2.2.2.2.2.2.2.2.2.2.2.2.2.2.2.2.2.1, h.2.2.2.2.2.2.2.2.2.2.2.2.2.2.2.2.2.2.2.2.2.2.2.2.2.2.2.2.2.2.2.2.2.2.2.2.2.2.2.2.2.2.2.2.2.2.2.2.2.2.2.2.2.2.2.2.2.2.2.2.2.2.2.2.2.2.2.2.2.2.2.2.1, trivial⟩
section
theorem main : Facts → Claim (-325.556) ∧ ¬Claim (-321.001) := fun h =>
  ⟨le_trans h.Main.1 (Sol.lower h.Base h.EngV h.Angle h.Harm h.Wick h.CertA h.CertO h.CertB h.CertV h.AtomA h.AtomO h.AtomB h.Val
    h.LinkA h.LinkO h.LinkB h.Sharp h.Rough h.Point h.Split h.Lower),
    not_le.2 (lt_of_le_of_lt (Sol.upper h.Base h.EngU h.Point h.Upper) h.Main.2.1)⟩
end
```
